# Entropy of solid partitions in a four-dimensional box: bounds proved in Lean

## Problem

Let N(L) be the number of L by L by L arrays of whole numbers from 0 to L that are weakly decreasing along each of the three axes. These are the solid partitions that fit in a four-dimensional cube of side L. The number is the limit superior of log N(L) / L³, with the natural logarithm.

## Result

The exact value is between 0.582805979 and 0.583278122. The gap is 0.081% of its size. This result is probabilistic: some of the numerical facts use random numbers, and the proof shows that the chance of a false bound passing is at most 10⁻⁹.

## The claim in Lean 4

```lean
import Mathlib

namespace Problem

noncomputable section

/-- Triples are ordered coordinate by coordinate. -/
def count (L : ℕ) : ℕ := Nat.card {h : Fin L × Fin L × Fin L → Fin (L + 1) // Antitone h}

end

end Problem

noncomputable def value : ℝ :=
  Filter.limsup (fun L : ℕ => Real.log (Problem.count L) / (L : ℝ) ^ 3) Filter.atTop

def Lower (b : ℝ) : Prop := b ≤ value

def Upper (b : ℝ) : Prop := value ≤ b
```

## Numerical facts for the lower bound

The proof assumes some finite numerical facts, as the proposition `Facts`, with their definitions in the namespace `Numerics`. They were checked in ball arithmetic by a generated program, which isn't shown.

Some assertions are random. `Passes d` says that those hold for a draw `d` of independent uniform numbers, whose law is `Chance.law`. Of them, `Facts` says only that they hold with probability above 10⁻⁹.

## Proof for the lower bound

Comments that start with `-->` or `/->` are Lean's own output: what is new in the first goal and its hypotheses before the next tactic, apart from very long entries. In them, … is a subterm that hasn't changed since that goal or hypothesis was last shown.

```lean
section -- C.Prob

/-! Expectations of finitely valued functions of a draw. -/
namespace SP
open MeasureTheory ProbabilityTheory Chance Finset
open scoped BigOperators
noncomputable section
variable {α β γ ι : Type} {S T : Set ℕ} {X : Draw → α} {Y : Draw → β} {f g : Draw → ℝ}

def Ex (f : Draw → ℝ) : ℝ := ∫ d, f d ∂law

@[reducible] def alg (S : Set ℕ) : MeasurableSpace Draw :=
  ⨆ k ∈ {k : List ℕ × ℕ | k.1.headD k.2 ∈ S}, MeasurableSpace.comap (fun d : Draw => d k) inferInstance

/-- `X` takes finitely many values, and looks only at the numbers and parts with index in `S`. -/
def Dep (S : Set ℕ) (X : Draw → α) : Prop := ∃ f : @SimpleFunc Draw (alg S) α, @SimpleFunc.toFun _ (alg S) _ f = X

abbrev Sim (X : Draw → α) := Dep Set.univ X

theorem Dep.const (a : α) : Dep S fun _ => a := ⟨@SimpleFunc.const _ _ (alg S) a, rfl⟩

theorem Dep.bind (h : Dep S X) (F : α → Draw → β) (hF : ∀ a, Dep S (F a)) : Dep S fun d => F (X d) d := by
  obtain ⟨f, rfl⟩ := h
  --> f : SimpleFunc Draw α  ⊢ Dep S fun d => F (f.toFun d) d
  choose g hg using hF
  --> g : α → SimpleFunc Draw β;  hg : ∀ (a : α), (g a).toFun = F a
  exact ⟨@SimpleFunc.bind _ _ _ (alg S) f g, funext fun d => congrFun (hg _) d⟩

theorem Dep.map (h : Dep S X) (F : α → β) : Dep S fun d => F (X d) :=
  h.bind (fun a _ => F a) fun _ => .const _

theorem Dep.map2 (h : Dep S X) (k : Dep S Y) (F : α → β → γ) : Dep S fun d => F (X d) (Y d) :=
  h.bind (fun a d => F a (Y d)) fun _ => k.map _

theorem Dep.ite (p : Prop) [Decidable p] {Y : Draw → α} (h : Dep S X) (k : Dep S Y) :
    Dep S fun d => if p then X d else Y d := h.map2 k fun a b => if p then a else b

theorem Dep.comp (h : Dep S X) {m : Draw → Draw} (hm : Measurable[alg T, alg S] m) : Dep T fun d => X (m d) := by
  obtain ⟨f, rfl⟩ := h
  --> f : SimpleFunc Draw α  ⊢ Dep T fun d => f.toFun (m d)
  exact ⟨@SimpleFunc.comp _ _ _ (alg T) (alg S) f m hm, rfl⟩

theorem Dep.mono (h : Dep S X) (s : S ⊆ T) : Dep T X :=
  h.comp (m := id) (measurable_id'' (biSup_mono fun _ k => s k))

theorem Dep.sim (h : Dep S X) : Sim X := h.mono (Set.subset_univ _)

theorem alg_eval {k : List ℕ × ℕ} (h : k.1.headD k.2 ∈ S) : Measurable[alg S] fun d : Draw => d k :=
  Measurable.of_comap_le (le_iSup₂_of_le k h le_rfl)

theorem Dep.part (h : Dep T X) {i : ℕ} (hi : i ∈ S) : Dep S fun d => X (part d i) := by
  refine h.comp (@Measurable.of_comap_le _ _ (alg S) (alg T) _ ?_)
  --> ⊢ MeasurableSpace.comap (fun d => Chance.part d i) (alg T) ≤ alg S
  simp only [MeasurableSpace.comap_iSup]
  --> ⊢ ⨆ i_1 ∈ {k | k.1.headD k.2 ∈ T}, MeasurableSpace.comap (fun d => Chance.part d i) (MeasurableSpace.comap (fun d => d i_1) inferInstance) ≤ alg S
  refine iSup₂_le fun k _ => ?_
  --> k : List ℕ × ℕ;  x✝ : k ∈ {k | k.1.headD k.2 ∈ T}
  --> ⊢ MeasurableSpace.comap (fun d => Chance.part d i) (MeasurableSpace.comap (fun d => d k) inferInstance) ≤ alg S
  rw [MeasurableSpace.comap_comp]
  --> ⊢ MeasurableSpace.comap ((fun d => d k) ∘ fun d => Chance.part d i) inferInstance ≤ alg S
  exact (alg_eval (k := (i :: k.1, k.2)) hi).comap_le

theorem Dep.at (h : Dep T X) (i : ℕ) : Dep {i} fun d => X (Chance.part d i) := h.part rfl

theorem Dep.randint {j : ℕ} (hj : j ∈ S) (n : ℕ) : Dep S fun d => randint d j n := by
  let _ := alg S
  have : Measurable[alg S] fun d => Chance.randint d j n :=
    (measurable_from_nat (f := … (left out)
  refine ⟨@SimpleFunc.mk _ (alg S) _ _ (fun _ => this trivial) ((Set.finite_Iic n).subset ?_), rfl⟩
  --> ⊢ (Set.range fun d => Chance.randint d j n) ⊆ Set.Iic n
  rintro _ ⟨d, rfl⟩
  --> d : Draw  ⊢ (fun d => Chance.randint d j n) d ∈ Set.Iic n
  rcases n.eq_zero_or_pos with rfl | h
  --> this : Measurable fun d => Chance.randint d j 0  ⊢ (fun d => Chance.randint d j 0) d ∈ Set.Iic 0
  · simp [Chance.randint]
  --> h : n > 0
  · exact (randint_lt _ _ h).le

theorem Dep.num (j n : ℕ) : Dep {j} fun d => Chance.randint d j n := .randint (Set.mem_singleton j) n

@[to_additive] theorem Dep.prod [CommMonoid α] {s : Finset ι} {F : ι → Draw → α} (h : ∀ i ∈ s, Dep S (F i)) :
    Dep S fun d => ∏ i ∈ s, F i d := by
  rw [← Finset.prod_fn]
  --> ⊢ Dep S (∏ c ∈ s, F c)
  exact prod_induction _ _ (fun _ _ a b => a.map2 b (· * ·)) (Dep.const _) h

theorem Dep.pi [Fintype ι] {F : ι → Draw → α} (h : ∀ i, Dep S (F i)) : Dep S fun d i => F i d := by
  choose g hg using h
  --> g : ι → SimpleFunc Draw α;  hg : ∀ (i : ι), (g i).toFun = F i
  obtain rfl := funext hg
  --> hg : ∀ (i : ι), (g i).toFun = (fun x => (g x).toFun) i  ⊢ Dep S fun d i => (fun x => (g x).toFun) i d
  let _ := alg S
  refine ⟨⟨_, fun v => ?_, (Set.Finite.pi' fun i => (g i).finite_range).subset ?_⟩, rfl⟩
  --> v : ι → α  ⊢ MeasurableSet ((fun d i => (g i).1 d) ⁻¹' {v})
  · convert MeasurableSet.iInter fun i => (g i).measurableSet_fiber' (v i)
    --> ⊢ (fun d i => (g i).1 d) ⁻¹' {v} = ⋂ b, (g b).toFun ⁻¹' {v b}
    ext; /-> x✝ : Draw  ⊢ x✝ ∈ (fun d i => (g i).1 d) ⁻¹' {v} ↔ x✝ ∈ ⋂ b, (g b).toFun ⁻¹' {v b} -/ simp [funext_iff]
  --> ⊢ (Set.range fun d i => (g i).1 d) ⊆ {f | ∀ (i : ι), f i ∈ Set.range ⇑(g i)}
  · rintro _ ⟨d, rfl⟩ i; /-> d : Draw;  i : ι  ⊢ (fun d i => (g i).1 d) d i ∈ Set.range ⇑(g i) -/ exact ⟨d, rfl⟩

theorem alg_le (S) : alg S ≤ MeasurableSpace.pi := iSup₂_le fun k _ => (measurable_pi_apply k).comap_le

theorem Dep.meas (h : Dep S f) : Measurable[alg S] f := by
  obtain ⟨f, rfl⟩ := h
  --> f : SimpleFunc Draw ℝ  ⊢ Measurable f.toFun
  exact @SimpleFunc.measurable _ _ (alg S) _ f

theorem Dep.int (h : Dep S f) : Integrable f law := by
  obtain ⟨f, rfl⟩ := h
  --> f : SimpleFunc Draw ℝ  ⊢ Integrable f.toFun law
  exact (@SimpleFunc.toLargerSpace _ _ (alg S) _ (alg_le S) f).integrable_of_isFiniteMeasure

@[simp] theorem Ex_const (c : ℝ) : Ex (fun _ => c) = c := by simp [Ex]
theorem Ex_const_mul (c : ℝ) (f : Draw → ℝ) : Ex (fun d => c * f d) = c * Ex f := integral_const_mul _ _
theorem Ex_mul_const (c : ℝ) (f : Draw → ℝ) : Ex (fun d => f d * c) = Ex f * c := integral_mul_const _ _
theorem Ex_add (h : Dep S f) (k : Dep T g) : Ex (fun d => f d + g d) = Ex f + Ex g := integral_add h.int k.int
theorem Ex_const_sub (h : Dep S f) (c : ℝ) : Ex (fun d => c - f d) = c - Ex f := by
  simp [Ex, integral_sub (integrable_const c) h.int]
theorem Ex_mono (h : Dep S f) (k : Dep T g) (l : ∀ d, f d ≤ g d) : Ex f ≤ Ex g := integral_mono h.int k.int l
theorem Ex_le {c : ℝ} (h : Dep S f) (l : ∀ d, f d ≤ c) : Ex f ≤ c :=
  (Ex_mono h (.const (S := S) c) l).trans_eq (Ex_const c)
theorem Ex_nonneg (l : ∀ d, 0 ≤ f d) : 0 ≤ Ex f := integral_nonneg l
theorem Ex_congr (l : ∀ d, f d = g d) : Ex f = Ex g := congrArg Ex (funext l)
theorem Ex_sum {s : Finset ι} {F : ι → Draw → ℝ} (h : ∀ i, Dep S (F i)) :
    Ex (fun d => ∑ i ∈ s, F i d) = ∑ i ∈ s, Ex (F i) := integral_finset_sum _ fun i _ => (h i).int

theorem Ex_part (h : Dep S f) (i : ℕ) : Ex (fun d => f (part d i)) = Ex f := by
  unfold Ex
  --> ⊢ ∫ (d : Draw), (fun d => f (part d i)) d ∂law = ∫ (d : Draw), f d ∂law
  … (left out)

theorem Ex_mul (h : Dep S f) (k : Dep T g) (l : Disjoint S T) : Ex (fun d => f d * g d) = Ex f * Ex g := by
  have i : iIndepFun (fun k (d : Draw) => d k) law := iIndepFun_infinitePi (X := fun _ u => u) (by fun_prop)
  have : Indep (alg S) (alg T) law :=
    indep_iSup_of_disjoint (fun k => (measurable_pi_apply k).comap_le) i (l.preimage _)
  exact IndepFun.integral_mul_eq_mul_integral
    (indep_of_indep_of_le_right (indep_of_indep_of_le_left this h.meas.comap_le) k.meas.comap_le) h.int.1 k.int.1

open Classical in
def ind (p : Prop) : ℝ := if p then 1 else 0

@[simp] theorem ind_true : ind True = 1 := by simp [ind]
@[simp] theorem ind_false : ind False = 0 := by simp [ind]
@[simp] theorem ind_nonneg (p) : 0 ≤ ind p := by by_cases h : p <;> simp [h]
theorem prod_ind (s : Finset ι) (p : ι → Prop) : ∏ i ∈ s, ind (p i) = ind (∀ i ∈ s, p i) := by
  classical
  unfold ind; convert prod_boole

theorem sum_ind {s : Finset α} {x : α} (h : x ∈ s) (F : α → ℝ) : ∑ a ∈ s, ind (x = a) * F a = F x := by
  classical simp [ind, h]

theorem Ex_law (h : Dep S X) {s : Finset α} (hs : ∀ d, X d ∈ s) (F : α → ℝ) :
    Ex (fun d => F (X d)) = ∑ a ∈ s, Ex (fun d => ind (X d = a)) * F a := by
  rw [← Ex_congr fun d => sum_ind (hs d) F, Ex_sum fun a => h.map fun x => ind (x = a) * F a]
  --> ⊢ (∑ i ∈ s, Ex fun d => ind (X d = i) * F i) = ∑ a ∈ s, (Ex fun d => ind (X d = a)) * F a
  simp only [Ex_mul_const]

theorem Dep.fin (h : Dep S X) : ∃ s : Finset α, ∀ d, X d ∈ s := by
  obtain ⟨f, rfl⟩ := h
  --> f : SimpleFunc Draw α  ⊢ ∃ s, ∀ (d : Draw), f.toFun d ∈ s
  let _ := alg S
  exact ⟨f.range, f.mem_range_self⟩

theorem Ex_bind (h : Dep S X) (F : α → Draw → ℝ) (k : ∀ a, Dep T (F a)) (l : Disjoint S T) :
    Ex (fun d => F (X d) d) = Ex fun d => Ex (F (X d)) := by
  obtain ⟨s, hs⟩ := h.fin
  --> s : Finset α;  hs : ∀ (d : Draw), X d ∈ s
  rw [← Ex_congr fun d => sum_ind (hs d) (F · d), Ex_law h hs fun a => Ex (F a),
    Ex_sum fun a => h.sim.map2 (k a).sim fun x y => ind (x = a) * y]
  --> ⊢ (∑ i ∈ s, Ex fun d => ind (X d = i) * F i d) = ∑ a ∈ s, (Ex fun d => ind (X d = a)) * Ex (F a)
  exact sum_congr rfl fun a _ => Ex_mul (h.map fun x => ind (x = a)) (k a) l

theorem Ex_ind {p : Draw → Prop} (h : Dep S p) : Ex (fun d => ind (p d)) = law.real {d | p d} := by
  obtain ⟨f, rfl⟩ := h
  --> f : SimpleFunc Draw Prop  ⊢ (Ex fun d => ind (f.toFun d)) = law.real {d | f.toFun d}
  exact integral_indicator_one (alg_le S _ (@SimpleFunc.measurableSet_preimage _ _ (alg S) f {p | p}))

theorem Ex_randint (j : ℕ) {n : ℕ} (h : 0 < n) (F : ℕ → ℝ) :
    Ex (fun d => F (randint d j n)) = (∑ r ∈ range n, F r) / n := by
  rw [Ex_law (.num j n) fun d => mem_range.2 (randint_lt d j h), sum_div]
  refine sum_congr rfl fun r hr => ?_
  rw [Ex_ind ((Dep.num j n).map (· = r)), law_randint _ (mem_range.1 hr)]
  ring

theorem Ex_draw {j n : ℕ} (h : 0 < n) (F : ℕ → Draw → ℝ) (k : ∀ a, Dep T (F a)) (l : j ∉ T) :
    Ex (fun d => F (randint d j n) d) = (∑ r ∈ range n, Ex (F r)) / n := by
  rw [Ex_bind (.num j n) F k (by simpa), Ex_randint j h fun r => Ex (F r)]

theorem Ex_prod {s : Finset ι} {F : ι → Draw → ℝ} {e : ι → ℕ} (he : Set.InjOn e s) (h : ∀ i, Dep {e i} (F i)) :
    Ex (fun d => ∏ i ∈ s, F i d) = ∏ i ∈ s, Ex (F i) := by
  classical
  induction s using Finset.induction with
  --> he : Set.InjOn e ↑∅  ⊢ (Ex fun d => ∏ i ∈ ∅, F i d) = ∏ i ∈ ∅, Ex (F i)
  | empty => simp
  | insert a s ha ih =>
    --> a : ι;  ha : a ∉ s;  ih : Set.InjOn e ↑s → (Ex fun d => ∏ i ∈ s, F i d) = ∏ i ∈ s, Ex (F i)
    --> he : Set.InjOn e ↑(insert a s)  ⊢ (Ex fun d => ∏ i ∈ insert a s, F i d) = ∏ i ∈ insert a s, Ex (F i)
    rw [coe_insert, Set.injOn_insert ha] at he
    --> he : Set.InjOn e ↑s ∧ e a ∉ e '' ↑s
    simp only [prod_insert ha]
    --> ⊢ (Ex fun d => F a d * ∏ i ∈ s, F i d) = Ex (F a) * ∏ i ∈ s, Ex (F i)
    rw [Ex_mul (T := e '' s) (h a) (.prod fun i hi => (h i).mono (by aesop))
      (Set.disjoint_singleton_left.2 he.2), ih he.1]

theorem Ex_prod_part (s : Finset ℕ) (F : ℕ → Draw → ℝ) (h : ∀ i, Sim (F i)) :
    Ex (fun d => ∏ i ∈ s, F i (part d i)) = ∏ i ∈ s, Ex (F i) := by
  rw [Ex_prod (Set.injOn_id _) fun i => (h i).at i]
  --> ⊢ (∏ i ∈ s, Ex fun d => F i (part d i)) = ∏ i ∈ s, Ex (F i)
  exact prod_congr rfl fun i _ => Ex_part (h i) i

theorem sum_zmod (n : ℕ) [NeZero n] (F : ℕ → ℝ) : ∑ x : ZMod n, F x.val = ∑ r ∈ range n, F r := by
  obtain ⟨k, rfl⟩ := Nat.exists_eq_succ_of_ne_zero (NeZero.ne n)
  --> k : ℕ  ⊢ ∑ x, F x.val = ∑ r ∈ range k.succ, F r
  exact (sum_range _).symm

/-- Distinct numbers of a draw make a uniform vector. -/
theorem Ex_vector [Fintype ι] [DecidableEq ι] {e : ι → ℕ} (he : e.Injective) {n : ℕ} [NeZero n]
    (F : (ι → ZMod n) → ℝ) : Ex (fun d => F fun i => randint d (e i) n) = 𝔼 v, F v := by
  rw [Ex_law (.pi fun i => (Dep.num (e i) n).sim.map Nat.cast) fun _ => mem_univ _,
    expect_eq_sum_div_card, sum_div]
  --> ⊢ ∑ a, (Ex fun d => ind ((fun i => ↑(randint d (e i) n)) = a)) * F a = ∑ i, F i / ↑(#univ)
  refine sum_congr rfl fun v _ => ?_
  --> v : ι → ZMod n;  x✝ : v ∈ univ
  --> ⊢ (Ex fun d => ind ((fun i => ↑(randint d (e i) n)) = v)) * F v = F v / ↑(#univ)
  have t (i : ι) : Ex (fun d => ind (randint d (e i) n = v i)) = 1 / n := by
    rw [Ex_randint _ (NeZero.pos n) fun r => ind (r = v i), ← sum_zmod]
    --> ⊢ (∑ x, ind (↑x.val = v i)) / ↑n = 1 / ↑n
    simp [ind]
  have h := Ex_prod (s := univ) he.injOn fun i => (Dep.num (e i) n).map fun r : ℕ => ind (r = v i)
  --> h : (Ex fun d => ∏ i, ind (↑(randint d (e i) n) = v i)) = ∏ i, Ex fun d => ind (↑(randint d (e i) n) = v i)
  simp only [prod_ind, mem_univ, true_implies, t] at h
  --> h : (Ex fun d => ind (∀ (i : ι), ↑(randint d (e i) n) = v i)) = ∏ x, 1 / ↑n
  simp [funext_iff, h, div_eq_inv_mul]

theorem markov (h : Dep S f) (h0 : ∀ d, 0 ≤ f d) {p : Draw → Prop} (hp : ∀ d, p d → 1 ≤ f d) :
    law.real {d | p d} ≤ Ex f :=
  (measureReal_mono hp).trans ((one_mul _).ge.trans (mul_meas_ge_le_integral_of_nonneg (.of_forall h0) h.int 1))

/-- The state after `n` steps. -/
def iter (F : ℕ → α → α) (a : α) : ℕ → α
  | 0 => a
  | n + 1 => F n (iter F a n)

/-- Operators composed in the opposite order. -/
def back (F : ℕ → α → α) : ℕ → α → α
  | 0, a => a
  | n + 1, a => back F n (F n a)

theorem iter_inv {F : ℕ → α → α} {a : α} (P : α → Prop) (h : P a) (k : ∀ n a, P a → P (F n a)) (n) :
    P (iter F a n) := by
  induction n with
  --> ⊢ P (iter F a 0)
  | zero => exact h
  --> ih : P (iter F a n)  ⊢ P (iter F a (n + 1))
  | succ n ih => exact k _ _ ih

theorem Dep.iter {F : Draw → ℕ → α → α} (a : α) {n : ℕ} (h : ∀ k < n, ∀ a, Dep S (F · k a)) :
    Dep S fun d => iter (F d) a n := by
  induction n with
  --> h : ∀ k < 0, ∀ (a : α), Dep S fun x => F x k a  ⊢ Dep S fun d => SP.iter (F d) a 0
  | zero => exact .const _
  --> ih : (∀ k < n, ∀ (a : α), Dep S fun x => F x k a) → Dep S fun d => SP.iter (F d) a n
  --> h : ∀ k < n + 1, ∀ (a : α), Dep S fun x => F x k a  ⊢ Dep S fun d => SP.iter (F d) a (n + 1)
  | succ n ih => exact (ih fun k hk => h k (by omega)).bind (fun a d => F d n a) (h n (by omega))

def pathWt (w : ℕ → α → α → ℝ) (F : ℕ → α → α) (a : α) (n : ℕ) : ℝ :=
  ∏ k ∈ range n, w k (iter F a k) (iter F a (k + 1))

theorem Dep.pathWt {F : Draw → ℕ → α → α} (w) (a : α) {n : ℕ} (h : ∀ k < n, ∀ a, Dep S (F · k a)) :
    Dep S fun d => pathWt w (F d) a n :=
  .prod fun k hk => (Dep.iter a fun j _ => h j (by grind)).map2 (.iter a fun j _ => h j (by grind)) _

/-- A weighted chain whose steps, seen through `ab`, have the transition operators `K`. -/
theorem Ex_chain (F : Draw → ℕ → α → α) (w) (ab : ℕ → α → β) (K : ℕ → (β → ℝ) → β → ℝ) (P : α → Prop)
    (blk : ℕ → ℕ) {a : α} (ha : P a) (hP : ∀ d k a, P a → P (F d k a)) {n : ℕ}
    (h : ∀ k < n, ∀ a, Dep {j | blk j = k} (F · k a))
    (hK : ∀ k < n, ∀ a, P a → ∀ f, Ex (fun d => w k a (F d k a) * f (ab (k + 1) (F d k a))) = K k f (ab k a))
    (f : β → ℝ) : Ex (fun d => pathWt w (F d) a n * f (ab n (iter (F d) a n))) = back K n f (ab 0 a) := by
  induction n generalizing f with
  --> h : ∀ k < 0, ∀ (a : α), Dep {j | blk j = k} fun x => F x k a
  --> hK : ∀ k < 0, ∀ (a : α), P a → ∀ (f : β → ℝ), (Ex fun d => w k a (F d k a) * f (ab (k + 1) (F d k a))) = K k f (ab k a)
  --> ⊢ (Ex fun d => pathWt w (F d) a 0 * f (ab 0 (iter (F d) a 0))) = back K 0 f (ab 0 a)
  | zero => simp [pathWt, iter, back]
  | succ n ih =>
    --> ih : (∀ k < n, ∀ (a : α), Dep {j | blk j = k} fun x => F x k a) → (∀ k < n, ∀ (a : α), P a → ∀ (f : β → ℝ), (Ex fun d => w k a (F d k a) * f (ab (k + 1) (F d k a))) = K k f (ab k a)) → ∀ (f : β → ℝ), (Ex fun d => pathWt w (F d) a n * f (ab n (iter (F d) a n))) = back K n f (ab 0 a)
    --> h : ∀ k < n + 1, ∀ (a : α), Dep {j | blk j = k} fun x => F x k a;  hK : ∀ k < n + 1, …
    --> ⊢ (Ex fun d => pathWt w (F d) a (n + 1) * f (ab (n + 1) (iter (F d) a (n + 1)))) = back K (n + 1) f (ab 0 a)
    have h' (k) (hk : k < n) (a) : Dep {j | blk j < n} (F · k a) := (h k (by omega) a).mono (by grind)
    rw [back, ← ih (fun k _ => h k (by omega)) fun k _ => hK k (by omega)]
    --> ⊢ … = Ex fun d => pathWt w (F d) a n * K n f (ab n (iter (F d) a n))
    have := Ex_bind ((Dep.pathWt w a h').map2 (.iter a h') Prod.mk)
      (fun p d => p.1 * (w n p.2 (F d n p.2) * f (ab (n + 1) (F d n p.2))))
      (fun p => (h n (by omega) p.2).map fun b => p.1 * (w n p.2 b * f (ab (n + 1) b))) (by grind)
    simp only [Ex_const_mul, fun d => hK n (by omega) _ (iter_inv P ha (hP d) n)] at this
    --> this : (Ex fun d => pathWt w (F d) a n * (w n (iter (F d) a n) (F d n (iter (F d) a n)) * f (ab (n + 1) (F d n (iter (F d) a n))))) = Ex fun d => pathWt w (F d) a n * K n f (ab n (iter (F d) a n))
    rw [← this]
    --> ⊢ … = Ex fun d => pathWt w (F d) a n * (w n (iter (F d) a n) (F d n (iter (F d) a n)) * f (ab (n + 1) (F d n (iter (F d) a n))))
    simp only [pathWt, prod_range_succ, mul_assoc, iter]

end
end SP
end

section -- C.Word

/-! 64-bit words as 32 lanes of two bits. -/
namespace SP
open Finset

notation "MAXN" => (18446744073709551615 : ℕ)

def wor (a b : ℕ) := (a ||| b) % 2 ^ 63 + (if 2 ^ 63 ≤ a ∨ 2 ^ 63 ≤ b then 1 else 0) * 2 ^ 63
def wxor (a b : ℕ) := (a ^^^ b) % 2 ^ 64
def wror (k x : ℕ) := x / 2 ^ k + x % 2 ^ k * 2 ^ (64 - k)
def Wd (x : ℕ) := x < 2 ^ 64
def bt (x : ℕ) (i : Fin 64) := x.testBit i
def ev (x : ℕ) (l : Fin 32) := x.testBit (2 * l)
def od (x : ℕ) (l : Fin 32) := x.testBit (2 * l + 1)

variable {a b x k K t : ℕ} {l : Fin 32}

theorem bit_step (hk : k < 64) (h : K = 2 ^ k) (ht : t = if x.testBit k then K else 0) :
    MAXN - (MAXN - x % 2 ^ k % K - t) = x % 2 ^ (k + 1) := by
  have := (Nat.mod_lt x (Nat.two_pow_pos (k + 1))).trans_le (Nat.pow_le_pow_right two_pos hk)
  --> this : x % 2 ^ (k + 1) < 2 ^ 64
  rw [Nat.mod_pow_succ, ← Nat.toNat_testBit] at *
  --> this : x % 2 ^ k + 2 ^ k * (x.testBit k).toNat < 2 ^ 64
  --> ⊢ 18446744073709551615 - (18446744073709551615 - x % 2 ^ k % K - t) = x % 2 ^ k + 2 ^ k * (x.testBit k).toNat
  subst h ht
  --> ⊢ 18446744073709551615 - (18446744073709551615 - x % 2 ^ k % 2 ^ k - if x.testBit k = true then 2 ^ k else 0) = …
  cases h : x.testBit k <;> simp [h] at * <;> omega

theorem or_step (hk : k < 64) (h : K = 2 ^ k) :
    MAXN - (MAXN - (a ||| b) % 2 ^ k % K - if a / K % 2 ≠ 0 ∨ b / K % 2 ≠ 0 then K else 0) = (a ||| b) % 2 ^ (k + 1) :=
  bit_step hk h (by rw [Nat.testBit_or]; /-> ⊢ (if a / K % 2 ≠ 0 ∨ b / K % 2 ≠ 0 then K else 0) = if (a.testBit k || b.testBit k) = true then K else 0 -/ simp [h, Nat.testBit_eq_decide_div_mod_eq])

theorem xor_bit : (a ^^^ b).testBit k ↔ a / 2 ^ k % 2 ≠ b / 2 ^ k % 2 := by
  simp only [← Nat.toNat_testBit, Nat.testBit_xor]
  --> ⊢ (a.testBit k ^^ b.testBit k) = true ↔ (a.testBit k).toNat ≠ (b.testBit k).toNat
  cases a.testBit k <;> cases b.testBit k <;> simp

theorem xor_step (hk : k < 64) (h : K = 2 ^ k) :
    MAXN - (MAXN - (a ^^^ b) % 2 ^ k % K - if a / K % 2 ≠ b / K % 2 then K else 0) = (a ^^^ b) % 2 ^ (k + 1) :=
  bit_step hk h (by simp only [xor_bit, h])

@[simp] theorem wd_or : Wd (wor a b) := by unfold Wd wor; /-> ⊢ (a ||| b) % 2 ^ 63 + (if 2 ^ 63 ≤ a ∨ 2 ^ 63 ≤ b then 1 else 0) * 2 ^ 63 < 2 ^ 64 -/ split <;> omega
@[simp] theorem wd_xor : Wd (wxor a b) := Nat.mod_lt _ (by simp)
@[simp] theorem wd_not : Wd (MAXN - a) := by unfold Wd; /-> ⊢ 18446744073709551615 - a < 2 ^ 64 -/ omega
@[simp] theorem wd_num : Wd (no_index (OfNat.ofNat k)) ↔ OfNat.ofNat k < 2 ^ 64 := .rfl
@[simp] theorem wd_ite {p} [Decidable p] (ha : Wd a) (hb : Wd b) : Wd (if p then a else b) := by grind

theorem or_top : MAXN - (MAXN - (a ||| b) % 2 ^ 63 % 2 ^ 63 -
    (MAXN - (MAXN - a) / 2 ^ 63 * ((MAXN - b) / 2 ^ 63) * 2 ^ 63) / 2 ^ 63 * 2 ^ 63) = wor a b := by
  have h (a : ℕ) : (MAXN - a) / 2 ^ 63 = if 2 ^ 63 ≤ a then 0 else 1 := by split <;> omega
  rw [h a, h b, wor]; /-> ⊢ 18446744073709551615 - (… - (18446744073709551615 - ((if 2 ^ 63 ≤ a then 0 else 1) * if 2 ^ 63 ≤ b then 0 else 1) * 2 ^ 63) / 2 ^ 63 * 2 ^ 63) = (a ||| b) % 2 ^ 63 + (if 2 ^ 63 ≤ a ∨ 2 ^ 63 ≤ b then 1 else 0) * 2 ^ 63 -/ split_ifs <;> omega

theorem xor_top : MAXN - (MAXN - (a ^^^ b) % 2 ^ 63 % 2 ^ 63 -
    (if a / 2 / 2 ^ 62 % 2 ≠ b / 2 / 2 ^ 62 % 2 then 2 ^ 63 else 0) / 2 ^ 63 * 2 ^ 63 / 2 * 2) = wxor a b :=
  bit_step (by simp) rfl (by simp only [xor_bit]; /-> ⊢ (if a / 2 / 2 ^ 62 % 2 ≠ b / 2 / 2 ^ 62 % 2 then 2 ^ 63 else 0) / 2 ^ 63 * 2 ^ 63 / 2 * 2 = if a / 2 ^ 63 % 2 ≠ b / 2 ^ 63 % 2 then 2 ^ 63 else 0 -/ split_ifs <;> omega)

theorem bit_cat (h : a < 2 ^ k) : (a + b * 2 ^ k).testBit t = if t < k then a.testBit t else b.testBit (t - k) := by
  rw [add_comm, mul_comm, Nat.testBit_two_pow_mul_add _ h]

theorem bit_or (ha : Wd a) (hb : Wd b) (h : t < 64) : (wor a b).testBit t = (a.testBit t || b.testBit t) := by
  rw [wor, bit_cat (by omega), Nat.testBit_mod_two_pow]
  --> ⊢ (if t < 63 then decide (t < 63) && (a ||| b).testBit t else (if 2 ^ 63 ≤ a ∨ 2 ^ 63 ≤ b then 1 else 0).testBit (t - 63)) = (a.testBit t || b.testBit t)
  split
  --> h✝ : t < 63  ⊢ (decide (t < 63) && (a ||| b).testBit t) = (a.testBit t || b.testBit t)
  · simp [*]
  --> h✝ : ¬t < 63
  --> ⊢ (if 2 ^ 63 ≤ a ∨ 2 ^ 63 ≤ b then 1 else 0).testBit (t - 63) = (a.testBit t || b.testBit t)
  obtain rfl : t = 63 := by omega
  --> ⊢ (if 2 ^ 63 ≤ a ∨ 2 ^ 63 ≤ b then 1 else 0).testBit (63 - 63) = (a.testBit 63 || b.testBit 63)
  simp only [Nat.testBit_eq_decide_div_mod_eq, Wd] at *
  --> ha : a < 2 ^ 64;  hb : b < 2 ^ 64
  --> ⊢ decide (… / 2 ^ (63 - 63) % 2 = 1) = (decide (a / 2 ^ 63 % 2 = 1) || decide (b / 2 ^ 63 % 2 = 1))
  grind

theorem bit_xor (h : t < 64) : (wxor a b).testBit t = (a.testBit t ^^ b.testBit t) := by
  rw [wxor, Nat.testBit_mod_two_pow]; /-> ⊢ (decide (t < 64) && (a ^^^ b).testBit t) = (a.testBit t ^^ b.testBit t) -/ simp [h]

theorem Wd.div (h : Wd x) (hk : k ≤ 64) : x / 2 ^ k < 2 ^ (64 - k) :=
  Nat.div_lt_of_lt_mul (by rwa [pow_mul_pow_sub _ hk])

theorem Wd.high (h : Wd x) (hk : 64 ≤ k) : x.testBit k = false :=
  Nat.testBit_lt_two_pow (lt_of_lt_of_le h (Nat.pow_le_pow_right two_pos hk))

@[simp] theorem wd_ror (h : Wd x) (hk : k ≤ 64) : Wd (wror k x) :=
  Nat.lt_pow_two_of_testBit _ fun i hi => by rw [wror, bit_cat (h.div hk), if_neg (by omega)]; simp; /-> ⊢ i - (64 - k) < k → x.testBit (i - (64 - k)) = false -/ omega

theorem bit_ror (h : Wd x) (hk : k ≤ 64) (ht : t < 64 ∧ (t + k) % 64 = a) : (wror k x).testBit t = x.testBit a := by
  rw [wror, bit_cat (h.div hk), Nat.testBit_div_two_pow, Nat.testBit_mod_two_pow]
  --> ⊢ (if t < 64 - k then x.testBit (t + k) else decide (t - (64 - k) < k) && x.testBit (t - (64 - k))) = x.testBit a
  split
  --> h✝ : t < 64 - k  ⊢ x.testBit (t + k) = x.testBit a
  · congr 1; /-> ⊢ t + k = a -/ omega
  --> h✝ : ¬t < 64 - k  ⊢ (decide (t - (64 - k) < k) && x.testBit (t - (64 - k))) = x.testBit a
  · rw [decide_eq_true (by omega), Bool.true_and]; congr 1; /-> ⊢ t - (64 - k) = a -/ omega

theorem Wd.ext (ha : Wd a) (hb : Wd b) (h : ∀ l, ev a l = ev b l ∧ od a l = od b l) : a = b := by
  refine Nat.eq_of_testBit_eq fun i => (lt_or_ge i 64).elim (fun hi => ?_) fun hi => by rw [ha.high hi, hb.high hi]
  --> i : ℕ;  hi : i < 64  ⊢ a.testBit i = b.testBit i
  obtain ⟨k, rfl | rfl⟩ := i.even_or_odd'
  --> k : ℕ;  hi : 2 * k < 64  ⊢ a.testBit (2 * k) = b.testBit (2 * k)
  exacts [(h ⟨k, by omega⟩).1, (h ⟨k, by omega⟩).2]

theorem bit_not (h : Wd a) (ht : t < 64) : (MAXN - a).testBit t = !a.testBit t := by
  rw [show MAXN - a = 2 ^ 64 - (a + 1) by omega, Nat.testBit_two_pow_sub_succ h]; /-> ⊢ (decide (t < 64) && !a.testBit t) = !a.testBit t -/ simp [ht]

@[simp] theorem ev_or (ha : Wd a) (hb : Wd b) : ev (wor a b) l = (ev a l || ev b l) := bit_or ha hb (by omega)
@[simp] theorem od_or (ha : Wd a) (hb : Wd b) : od (wor a b) l = (od a l || od b l) := bit_or ha hb (by omega)
@[simp] theorem ev_xor : ev (wxor a b) l = (ev a l ^^ ev b l) := bit_xor (by omega)
@[simp] theorem od_xor : od (wxor a b) l = (od a l ^^ od b l) := bit_xor (by omega)
@[simp] theorem ev_not (h : Wd a) : ev (MAXN - a) l = !ev a l := bit_not h (by omega)
@[simp] theorem od_not (h : Wd a) : od (MAXN - a) l = !od a l := bit_not h (by omega)
@[simp] theorem ror_even (h : Wd x) (hk : k % 2 = 0 ∧ k ≤ 64) :
    ev (wror k x) l = ev x (l + .ofNat 32 (k / 2)) ∧ od (wror k x) l = od x (l + .ofNat 32 (k / 2)) := by
  constructor <;> exact bit_ror h hk.2 (by simp only [Fin.val_add, Fin.val_ofNat]; omega)
@[simp] theorem ror_odd (h : Wd x) : ev (wror 1 x) l = od x l ∧ od (wror 63 x) l = ev x l ∧
    ev (wror 63 x) l = od x (l - 1) := by
  refine ⟨?_, ?_, ?_⟩ <;> apply bit_ror h <;> omega
@[simp] theorem lanes_const : ∀ l, ev 0 l = false ∧ od 0 l = false ∧ ev MAXN l ∧ od MAXN l := by decide

theorem low_bit (h : Wd x) (h0 : x ≠ 0) : ∃ i < 64, x.testBit i ∧ wxor (wor x (x - 1)) (x - 1) = 2 ^ i := by
  obtain ⟨i, _, ⟨m, rfl⟩, e⟩ := Nat.exists_eq_two_pow_mul_odd h0
  --> i m : ℕ;  e : x = 2 ^ i * (2 * m + 1)
  have e1 : x = 2 ^ i + m * 2 ^ (i + 1) := by rw [e]; /-> ⊢ 2 ^ i * (2 * m + 1) = 2 ^ i + m * 2 ^ (i + 1) -/ ring
  have p := Nat.two_pow_pos i
  --> p : 0 < 2 ^ i
  have e2 : x - 1 = 2 ^ i - 1 + m * 2 ^ (i + 1) := by omega
  have b : x.testBit i := by rw [e1, bit_cat (by omega)]; /-> ⊢ (if i < i + 1 then (2 ^ i).testBit i else m.testBit (i - (i + 1))) = true -/ simp
  have hi : i < 64 := by_contra fun k => by simp [h.high (not_lt.1 k)] at b
  refine ⟨i, hi, b, Nat.eq_of_testBit_eq fun j => ?_⟩
  --> j : ℕ  ⊢ (wxor (wor x (x - 1)) (x - 1)).testBit j = (2 ^ i).testBit j
  rcases lt_or_ge j 64 with hj | hj
  --> hj : j < 64
  · rw [bit_xor hj, bit_or h (Nat.sub_lt_of_lt h) hj, e2, e1, bit_cat (by omega), bit_cat (by omega),
      Nat.testBit_two_pow, Nat.testBit_two_pow_sub_one]
    --> ⊢ (((if j < i + 1 then decide (i = j) else m.testBit (j - (i + 1))) || if j < i + 1 then decide (j < i) else m.testBit (j - (i + 1))) ^^ if j < i + 1 then decide (j < i) else m.testBit (j - (i + 1))) = decide (i = j)
    clear * -; grind
  --> hj : 64 ≤ j
  · rw [wd_xor.high hj, Nat.testBit_two_pow_of_ne (by omega)]

/-- The mean of `h` when `a` is changed by `x` with probability `p`. -/
def mx (p : ℝ) (x a : Bool) (h : Bool → ℝ) := p * h (a ^^ x) + (1 - p) * h a
@[simp] theorem mx_false (p a h) : mx p false a h = h a := by simp [mx]; /-> ⊢ p * h a + (1 - p) * h a = h a -/ ring

def lanes (g : Fin 32 → Bool → Bool → ℝ) (v : ℕ) := ∏ l, g l (ev v l) (od v l)
def mix (p : ℝ) (g : Fin 32 → Bool → Bool → ℝ) (x a : ℕ) :=
  ∏ l, mx p (ev x l) (ev a l) fun e => mx p (od x l) (od a l) (g l e)

theorem mix_split (p g) (hk : k < 64) (h : x.testBit k) :
    mix p g x a = p * mix p g (wxor x (2 ^ k)) (wxor a (2 ^ k)) + (1 - p) * mix p g (wxor x (2 ^ k)) a := by
  obtain ⟨l, hl⟩ : ∃ l : Fin 32, k = 2 * l ∨ k = 2 * l + 1 := ⟨⟨k / 2, by omega⟩, by simp; /-> ⊢ k = 2 * (k / 2) ∨ k = 2 * (k / 2) + 1 -/ omega⟩
  simp only [mix, ← mul_prod_erase _ _ (mem_univ l), ev_xor, od_xor]
  have e (j) (hj : j ∈ univ.erase l) : ev (2 ^ k) j = false ∧ od (2 ^ k) j = false := by
    constructor <;> exact Nat.testBit_two_pow_of_ne (by simp at hj; omega)
  simp +contextual only [e, Bool.xor_false, ← mul_assoc, ← add_mul]
  congr 1
  --> ⊢ (mx p (ev x l) (ev a l) fun e => mx p (od x l) (od a l) (g l e)) = (p * mx p (ev x l ^^ ev (2 ^ k) l) (ev a l ^^ ev (2 ^ k) l) fun e => mx p (od x l ^^ od (2 ^ k) l) (od a l ^^ od (2 ^ k) l) (g l e)) + (1 - p) * mx p (ev x l ^^ ev (2 ^ k) l) (ev a l) fun e => mx p (od x l ^^ od (2 ^ k) l) (od a l) (g l e)
  rcases hl with rfl | rfl <;> simp [ev, od, h, mx] <;> ring

def ones (x : ℕ) := #{i ∈ range 64 | x.testBit i}

theorem ones_lt (hk : k < 64) (h : x.testBit k) : ones (wxor x (2 ^ k)) < ones x := by
  refine (card_le_card fun i => ?_).trans_lt (card_erase_lt_of_mem (a := k) (by simp [*]))
  --> i : ℕ
  --> ⊢ i ∈ {i ∈ range 64 | (wxor x (2 ^ k)).testBit i = true} → i ∈ {i ∈ range 64 | x.testBit i = true}.erase k
  grind [bit_xor]

/-- Three counters packed in a word. -/
def tv (e o : Bool) : ℕ := (e && !o).toNat + 2 ^ 21 * (!e && o).toNat + 2 ^ 42 * (e && o).toNat

noncomputable def pr (a : ℕ) : ℝ := a / 2 ^ 20

noncomputable def wv (a b : ℕ) (e o : Bool) : ℝ :=
  (pr (max a 1))⁻¹ ^ (e && !o).toNat * pr b ^ (!e && o).toNat * ((1 - pr b) / (1 - pr a)) ^ (e && o).toNat

theorem pr_mem (h : a < 2 ^ 20) : 0 ≤ pr a ∧ 0 < 1 - pr a :=
  ⟨by unfold pr; positivity, sub_pos.2 ((div_lt_one (by simp)).2 (mod_cast h))⟩

theorem wv_nonneg (ha : a < 2 ^ 20) (hb : b < 2 ^ 20) (e o) : 0 ≤ wv a b e o := by
  have := (pr_mem ha).2; have := (pr_mem hb).2
  --> this✝ : 0 < 1 - pr a;  this : 0 < 1 - pr b
  unfold wv pr at *; /-> this✝ : 0 < 1 - ↑a / 2 ^ 20;  this : 0 < 1 - ↑b / 2 ^ 20  ⊢ 0 ≤ (↑(max a 1) / 2 ^ 20)⁻¹ ^ (e && !o).toNat * (↑b / 2 ^ 20) ^ (!e && o).toNat * ((1 - ↑b / 2 ^ 20) / (1 - ↑a / 2 ^ 20)) ^ (e && o).toNat -/ positivity

/-- Weight times probability that a free site flips (`t`) or not, if it differs from the reference (`e`) or not. -/
noncomputable def kap (a b : ℕ) (e t : Bool) : ℝ :=
  if e then (if t then pr b else 0) else if t then pr a / pr (max a 1) else 1 - pr b

def SubInv (κ : Bool → Bool → ℝ) := (∀ e t, 0 ≤ κ e t) ∧ ∀ e, κ e false + κ (!e) true ≤ 1

theorem kap_sub (hb : b < 2 ^ 20) : SubInv (kap a b) := by
  have : 0 ≤ pr a / pr (max a 1) ∧ pr a / pr (max a 1) ≤ 1 := by
    unfold pr; /-> ⊢ 0 ≤ ↑a / 2 ^ 20 / (↑(max a 1) / 2 ^ 20) ∧ ↑a / 2 ^ 20 / (↑(max a 1) / 2 ^ 20) ≤ 1 -/ exact ⟨by positivity, div_le_one_of_le₀ (by gcongr; simp) (by positivity)⟩
  simp [SubInv, kap, this, pr_mem hb, (sub_pos.1 (pr_mem hb).2).le]

def sort4 (a b c e : ℕ) : List ℕ := [min (min a b) (min c e), min (max (min a b) (min c e)) (min (max a b) (max c e)),
  max (max (min a b) (min c e)) (min (max a b) (max c e)), max (max a b) (max c e)]

theorem sort_inv (P : ℕ → ℕ → ℕ → ℕ → Prop) (h1 : ∀ a b c e, P a b c e → P b a c e)
    (h2 : ∀ a b c e, P a b c e → P a c b e) (h3 : ∀ a b c e, P a b c e → P a b e c) {c e : ℕ}
    (h : P (min (min a b) (min c e)) (min (max (min a b) (min c e)) (min (max a b) (max c e)))
      (max (max (min a b) (min c e)) (min (max a b) (max c e))) (max (max a b) (max c e))) : P a b c e := by
  have s (Q : ℕ → ℕ → Prop) (h : ∀ a b, Q a b → Q b a) {a b} : Q (min a b) (max a b) → Q a b := by
    rcases le_total a b with k | k <;> simp [k]; /-> k : b ≤ a  ⊢ Q b a → Q a b -/ apply h
  refine s (P · · c e) (h1 · · _ _) (s (P _ _) (h3 _ _) (s (P · _ · _) ?_ (s (fun x => P (min (min a b) (min c e)) x (max (min a b) (min c e))) ?_
    (s (P (min (min a b) (min c e)) · · (max (max a b) (max c e))) (h2 _ · · _) (by rwa [min_comm (min (max a b) _), max_comm (min (max a b) _)])))))
  --> ⊢ ∀ (a_1 b_1 : ℕ), P a_1 (max a b) b_1 (max c e) → P b_1 (max a b) a_1 (max c e)
  exacts [fun _ _ h => h1 _ _ _ _ (h2 _ _ _ _ (h1 _ _ _ _ h)), fun _ _ h => h3 _ _ _ _ (h2 _ _ _ _ (h3 _ _ _ _ h))]

end SP
end

section -- C.Lift

/-! `lift_lets` names the inner functions of a translated program and proves that nothing has changed. -/
namespace SP
theorem let_step {α β : Type} (v c : α) (b : α → β) (r : β) (h : v = c) (k : b c = r) : b v = r := h ▸ k

open Lean Meta Elab

structure LiftCfg where
  (groups keep cut : List Name)
  (xs cs : Array Expr)

/-- Makes `v` a definition. The variables named like the fields of a group are passed as one structure. -/
partial def liftDef (n : Name) (v : Expr) (gs mks : Array Expr) : List Name → MetaM Expr
  | s :: rest => do
    let fs := getStructureFields (← getEnv) s
    let ctx ← getLCtx
    let xs := fs.filterMap fun f => (ctx.findFromUserName? f).map (·.toExpr)
    if xs.size < fs.size || !v.hasAnyFVar (xs.contains <| .fvar ·) then return ← liftDef n v gs mks rest
    let mk := mkAppN (mkConst (s ++ `mk)) xs
    withLocalDeclD (if s == `SP.Par then `G else `S) (mkConst s) fun g =>
      liftDef (if s == `SP.Par then `Par ++ n else n) (v.replace fun e => if e == mk then g else
        (xs.idxOf? e).map fun i => .app (mkConst (s ++ fs[i]!)) g) (gs.push g) (mks.push mk) rest
  | [] => do
    let xs := (← getLCtx).getFVars.filter fun x => v.containsFVar x.fvarId! && !gs.contains x
    let value ← mkLambdaFVars (gs ++ xs) v
    let name := `SP ++ n
    if !(← getEnv).contains name then
      addDecl (.defnDecl (← mkDefinitionValInferringUnsafe name [] (← inferType value) value
        (.regular (getMaxHeight (← getEnv) value + 1))))
      modifyEnv (addNoncomputable · name)
      enableRealizationsForConst name
      if n.getString!.startsWith "rd" then discard <| addDeclToUnfold simpExtension name true false 1000 .global
    return mkAppN (mkConst name) (mks ++ xs)

def letProof (v c b : Expr) (h : Expr) (r : Expr × Expr) : MetaM (Expr × Expr) :=
  return (r.1, mkAppN (mkConst ``let_step) #[b.bindingDomain!, ← inferType r.1, v, c, b, r.1, h, r.2])

partial def liftExpr (cfg : LiftCfg) : Expr → MetaM (Expr × Expr)
  | .mdata _ e => liftExpr cfg e
  | e@(.lam n t b _) => withLocalDeclD n t fun x => do
    let (r, p) ← liftExpr cfg (b.instantiate1 x)
    let f ← mkLambdaFVars #[x] r
    return (f, mkAppN (mkConst ``funext [1, 1]) #[t, ← mkLambdaFVars #[x] (← inferType r), e, f, ← mkLambdaFVars #[x] p])
  | .letE n t v b _ => do
    let (w, h) ← liftExpr cfg v
    let c ← if t.isForall || n ∈ cfg.keep && !w.isFVar then liftDef n w #[] #[] cfg.groups else pure w
    letProof v c (.lam n t b .default) h <| ← if n ∉ cfg.cut then 
      -- Keeping the binder keeps the subterms identical to the program's, so nanoda needn't compare them.
      withLocalDeclD `_x t fun x => do
        let (r, p) ← liftExpr {cfg with xs := cfg.xs.push x, cs := cfg.cs.push c} (b.instantiate1 x)
        return (r, .letE n t c (p.abstract #[x]) false)
      else
      withLocalDeclD n t fun x => do
        let (r, p) ← liftExpr cfg (b.instantiate1 x)
        return (r.replaceFVar x c, .app (← mkLambdaFVars #[x] p) c)
  | e => return (e.replaceFVars cfg.xs cfg.cs, ← mkEqRefl e)

def liftRw (cfg : LiftCfg) (e : Expr) : List Name → MetaM (Expr × Expr)
  | [] => liftExpr cfg e
  | h :: hs => do
    let some (t, v, c) := (← getConstInfo h).type.eq? | failure
    let b ← withLocalDeclD `x t fun x => mkLambdaFVars #[x] (e.replace fun s => if s == v then x else none)
    letProof v c b (mkConst h) (← liftRw cfg (b.bindingBody!.instantiate1 c) hs)

elab "lift_lets" f:ident "[" hs:ident* "]" "[" gs:ident* "]" "[" ks:ident* "]" "[" cs:ident* "]" : command =>
  Command.liftTermElabM do
    let ns (p : Name) (a : Array Ident) := a.toList.map (p ++ ·.getId)
    let n := `Numerics ++ f.getId
    let (r, value) ← liftRw ⟨ns `SP gs, ns .anonymous ks, ns .anonymous cs, #[], #[]⟩ (← getConstInfo n).value! (ns `SP hs)
    addDecl (.thmDecl {name := `SP ++ f.getId.appendAfter "_eq", levelParams := [], type := ← mkEq (mkConst n) r, value})

end SP
end

section -- L.Ops



/-! Written by gen/mkops.py. -/
namespace SP
open Numerics
theorem or_0 (a b e : ℕ) (h : e = (a ||| b) % 2 ^ 0) : bor0 Z Z Z Z Z Z Z Z Z Z e a b = (a ||| b) % 2 ^ 1 := by
  delta bor0 bor0w shr0; rw [h]; /-> ⊢ (have x := a; have y := b; 18446744073709551615 - (18446744073709551615 - (a ||| b) % 2 ^ 0 % 1 - if x / 1 % 2 ≠ 0 ∨ y / 1 % 2 ≠ 0 then 1 else 0)) = (a ||| b) % 2 ^ 1 -/ exact or_step (k := 0) (K := 1) (by decide) rfl

-- Left out here: 62 repetitive declarations (or_1, or_2, or_3, …, or_62).
theorem or_63 (a b e : ℕ) (h : e = (a ||| b) % 2 ^ 63) : bor63 Z Z Z Z Z Z Z Z Z Z Z Z Z Z Z Z Z Z Z Z Z Z Z Z Z Z Z Z Z Z e a b = wor a b := by
  delta bor63 bor63w topnor topnorw topnorww shr63; rw [h, ← or_top]; simp only [Nat.reducePow]
theorem bor_eq : bor Z Z Z Z Z Z Z Z Z Z Z Z Z Z Z Z Z Z Z Z Z Z Z Z Z Z Z Z Z Z Z Z Z Z Z Z Z Z Z Z Z Z Z Z Z Z Z Z Z Z Z Z Z Z Z Z Z Z Z Z Z Z Z Z Z Z Z Z Z Z Z Z Z Z Z Z Z Z Z Z Z Z Z Z Z Z Z Z Z Z Z Z Z Z Z Z Z Z Z Z Z Z Z Z Z Z Z Z Z Z Z Z Z Z Z Z Z Z Z Z Z Z Z Z Z Z Z Z Z Z Z Z Z Z Z Z Z Z Z Z Z Z Z Z Z Z Z Z Z Z Z Z Z Z Z Z Z Z Z Z Z Z Z Z Z Z Z Z Z Z Z Z Z Z Z Z Z Z Z Z Z Z Z Z Z Z Z Z Z Z Z Z Z Z Z Z Z Z Z Z Z Z Z Z Z Z Z Z Z Z Z Z Z Z Z Z Z Z Z Z Z Z Z Z Z Z Z Z Z Z Z Z Z Z Z Z Z Z Z Z Z Z Z Z Z Z Z Z Z Z Z Z Z Z Z Z Z Z Z Z Z Z Z Z Z Z Z Z Z Z Z Z Z Z Z Z Z Z Z Z Z Z Z Z Z Z Z Z Z Z Z Z Z Z Z Z Z Z Z Z Z Z Z Z Z Z Z Z Z Z Z Z Z Z Z Z Z Z Z Z Z Z Z Z Z Z Z Z Z Z Z Z Z Z Z Z Z Z Z Z Z Z Z Z Z Z Z Z Z Z Z Z Z Z Z Z Z Z Z Z Z Z Z Z Z Z Z Z Z Z Z Z Z Z Z Z Z Z Z Z Z Z Z Z Z Z Z Z Z Z Z Z Z Z Z Z Z Z Z Z Z Z Z Z Z Z Z Z Z Z Z Z Z Z Z Z Z Z Z Z Z Z Z Z Z Z Z Z Z Z Z Z Z Z Z Z Z Z Z Z Z Z Z Z Z Z Z Z Z Z Z Z Z Z Z Z Z Z Z Z Z Z Z Z Z Z Z Z Z Z Z Z Z Z Z Z Z Z Z Z Z Z Z Z Z Z Z Z Z Z Z Z Z Z Z Z Z Z Z Z Z Z Z Z Z Z Z Z Z Z Z Z Z Z Z Z Z Z Z Z Z Z Z Z Z Z Z Z Z Z = wor := by
  funext a b
  --> a b : ℕ  ⊢ (long)
  have := (or_63 a b _ (or_62 a b _ (or_61 a b _ (or_60 a b _ (or_59 a b _ (or_58 a b _ (or_57 a b _ (or_56 a b _ (or_55 a b _ (or_54 a b _ (or_53 a b _ (or_52 a b _ (or_51 a b _ (or_50 a b _ (or_49 a b _ (or_48 a b _ (or_47 a b _ (or_46 a b _ (or_45 a b _ (or_44 a b _ (or_43 a b _ (or_42 a b _ (or_41 a b _ (or_40 a b _ (or_39 a b _ (or_38 a b _ (or_37 a b _ (or_36 a b _ (or_35 a b _ (or_34 a b _ (or_33 a b _ (or_32 a b _ (or_31 a b _ (or_30 a b _ (or_29 a b _ (or_28 a b _ (or_27 a b _ (or_26 a b _ (or_25 a b _ (or_24 a b _ (or_23 a b _ (or_22 a b _ (or_21 a b _ (or_20 a b _ (or_19 a b _ (or_18 a b _ (or_17 a b _ (or_16 a b _ (or_15 a b _ (or_14 a b _ (or_13 a b _ (or_12 a b _ (or_11 a b _ (or_10 a b _ (or_9 a b _ (or_8 a b _ (or_7 a b _ (or_6 a b _ (or_5 a b _ (or_4 a b _ (or_3 a b _ (or_2 a b _ (or_1 a b _ (or_0 a b _ (Nat.mod_one _).symm))))))))))))))))))))))))))))))))))))))))))))))))))))))))))))))))
  delta bor
  exact this
theorem xor_0 (a b e : ℕ) (h : e = (a ^^^ b) % 2 ^ 0) : bxor0 Z Z Z Z Z Z Z Z Z Z e a b = (a ^^^ b) % 2 ^ 1 := by
  delta bxor0 bxor0w shr0; rw [h]; /-> ⊢ (have x := a; have y := b; 18446744073709551615 - (18446744073709551615 - (a ^^^ b) % 2 ^ 0 % 1 - if x / 1 % 2 ≠ y / 1 % 2 then 1 else 0)) = (a ^^^ b) % 2 ^ 1 -/ exact xor_step (k := 0) (K := 1) (by decide) rfl

-- Left out here: 62 repetitive declarations (xor_1, xor_2, xor_3, …, xor_62).
theorem xor_63 (a b e : ℕ) (h : e = (a ^^^ b) % 2 ^ 63) : bxor63 Z Z Z Z Z Z Z Z Z Z Z Z Z Z Z Z Z Z Z Z Z Z Z Z Z Z Z Z Z Z e a b = wxor a b := by
  delta bxor63 bxor63w topxor topxorw topxorww topne topnew topneww shr62 shr1; rw [h, ← xor_top]; simp only [Nat.reducePow]
theorem bxor_eq : bxor Z Z Z Z Z Z Z Z Z Z Z Z Z Z Z Z Z Z Z Z Z Z Z Z Z Z Z Z Z Z Z Z Z Z Z Z Z Z Z Z Z Z Z Z Z Z Z Z Z Z Z Z Z Z Z Z Z Z Z Z Z Z Z Z Z Z Z Z Z Z Z Z Z Z Z Z Z Z Z Z Z Z Z Z Z Z Z Z Z Z Z Z Z Z Z Z Z Z Z Z Z Z Z Z Z Z Z Z Z Z Z Z Z Z Z Z Z Z Z Z Z Z Z Z Z Z Z Z Z Z Z Z Z Z Z Z Z Z Z Z Z Z Z Z Z Z Z Z Z Z Z Z Z Z Z Z Z Z Z Z Z Z Z Z Z Z Z Z Z Z Z Z Z Z Z Z Z Z Z Z Z Z Z Z Z Z Z Z Z Z Z Z Z Z Z Z Z Z Z Z Z Z Z Z Z Z Z Z Z Z Z Z Z Z Z Z Z Z Z Z Z Z Z Z Z Z Z Z Z Z Z Z Z Z Z Z Z Z Z Z Z Z Z Z Z Z Z Z Z Z Z Z Z Z Z Z Z Z Z Z Z Z Z Z Z Z Z Z Z Z Z Z Z Z Z Z Z Z Z Z Z Z Z Z Z Z Z Z Z Z Z Z Z Z Z Z Z Z Z Z Z Z Z Z Z Z Z Z Z Z Z Z Z Z Z Z Z Z Z Z Z Z Z Z Z Z Z Z Z Z = wxor := by
  funext a b
  --> a b : ℕ  ⊢ (long)
  have := (xor_63 a b _ (xor_62 a b _ (xor_61 a b _ (xor_60 a b _ (xor_59 a b _ (xor_58 a b _ (xor_57 a b _ (xor_56 a b _ (xor_55 a b _ (xor_54 a b _ (xor_53 a b _ (xor_52 a b _ (xor_51 a b _ (xor_50 a b _ (xor_49 a b _ (xor_48 a b _ (xor_47 a b _ (xor_46 a b _ (xor_45 a b _ (xor_44 a b _ (xor_43 a b _ (xor_42 a b _ (xor_41 a b _ (xor_40 a b _ (xor_39 a b _ (xor_38 a b _ (xor_37 a b _ (xor_36 a b _ (xor_35 a b _ (xor_34 a b _ (xor_33 a b _ (xor_32 a b _ (xor_31 a b _ (xor_30 a b _ (xor_29 a b _ (xor_28 a b _ (xor_27 a b _ (xor_26 a b _ (xor_25 a b _ (xor_24 a b _ (xor_23 a b _ (xor_22 a b _ (xor_21 a b _ (xor_20 a b _ (xor_19 a b _ (xor_18 a b _ (xor_17 a b _ (xor_16 a b _ (xor_15 a b _ (xor_14 a b _ (xor_13 a b _ (xor_12 a b _ (xor_11 a b _ (xor_10 a b _ (xor_9 a b _ (xor_8 a b _ (xor_7 a b _ (xor_6 a b _ (xor_5 a b _ (xor_4 a b _ (xor_3 a b _ (xor_2 a b _ (xor_1 a b _ (xor_0 a b _ (Nat.mod_one _).symm))))))))))))))))))))))))))))))))))))))))))))))))))))))))))))))))
  delta bxor
  exact this
theorem r1 : ror1 Z Z Z Z Z Z Z Z Z Z Z Z Z Z Z Z Z Z Z Z Z Z Z Z = wror 1 := by
  delta ror1 ror1w ror1ww wror; /-> ⊢ (fun a => have x := a; x / 2 + x % 2 * 9223372036854775808) = fun x => x / 2 ^ 1 + x % 2 ^ 1 * 2 ^ (64 - 1) -/ simp only [Nat.reduceSub, Nat.reducePow]

-- Left out here: 9 repetitive declarations (r2, r12, r20, …, r63).
end SP
namespace SP
open Numerics Chance Finset
noncomputable section
@[simp] theorem Z_eq : Z = 0 := rfl
@[simp] theorem ONES_eq : ONES = MAXN := rfl
@[simp] theorem two_eq (k) : two k = 2 ^ k := rfl
notation "K48" => (281474976710656 : ℕ)
notation "K63" => (9223372036854775808 : ℕ)
variable {a b x j n K : ℕ} {l : Fin 32} {d : Draw}

@[simp] theorem wd_const : Wd EVEN ∧ Wd ODD := by simp [EVEN, ODD]
@[simp] theorem lanes_even : ∀ l, ev EVEN l ∧ od EVEN l = false ∧ ev ODD l = false ∧ od ODD l := by decide

theorem dec_dep (j a K x r R acc n) : Dep (Set.Ioc j (j + n)) (dec · j a K x r R acc n) := by
  induction n generalizing x r R acc with
  --> ⊢ Dep (Set.Ioc j (j + 0)) fun x_1 => dec x_1 j a K x r R acc 0
  | zero => unfold dec; /-> ⊢ Dep (Set.Ioc j (j + 0)) fun x_1 => if x = 0 ∨ 0 = 0 then acc else if R / K ≤ r / K then dec x_1 j a K x (randint x_1 (j + 0) (9223372036854775808 / K * K)) (9223372036854775808 / K * K) acc (0 - 1) else if r < R / K * a then dec x_1 j a K (ixor x (low x (x - 1))) r (R / K * a) (ixor acc (low x (x - 1))) (0 - 1) else dec x_1 j a K (ixor x (low x (x - 1))) (r - R / K * a) (R / K * (K - a)) acc (0 - 1) -/ simp [Dep.const]
  | succ n ih =>
    --> ih : ∀ (x r R acc : ℕ), Dep (Set.Ioc j (j + n)) fun x_1 => dec x_1 j a K x r R acc n
    --> ⊢ Dep (Set.Ioc j (j + (n + 1))) fun x_1 => dec x_1 j a K x r R acc (n + 1)
    have h (x r R acc) := (ih x r R acc).mono (Set.Ioc_subset_Ioc_right (Nat.add_le_add_left n.le_succ j))
    --> h : ∀ (x r R acc : ℕ), Dep (Set.Ioc j (j + n.succ)) fun x_1 => dec x_1 j a K x r R acc n
    unfold dec
    exact .ite _ (.const _) (.ite _ ((Dep.randint (by simp) _).bind _ (h x · _ acc)) (.ite _ (h ..) (h ..)))

theorem dec_inv (j a K x r R acc n) (hx : Wd x) (ha : Wd acc) : Wd (dec d j a K x r R acc n) ∧
    ∀ i < 64, x.testBit i = false → (dec d j a K x r R acc n).testBit i = acc.testBit i := by
  induction n generalizing x r R acc with
  --> ⊢ Wd (dec d j a K x r R acc 0) ∧ ∀ i < 64, x.testBit i = false → (dec d j a K x r R acc 0).testBit i = acc.testBit i
  | zero => unfold dec; simpa
  | succ n ih =>
    --> ih : ∀ (x r R acc : ℕ), Wd x → Wd acc → Wd (dec d j a K x r R acc n) ∧ ∀ i < 64, x.testBit i = false → (dec d j a K x r R acc n).testBit i = acc.testBit i
    --> ⊢ Wd (dec d j a K x r R acc (n + 1)) ∧ ∀ i < 64, x.testBit i = false → (dec d j a K x r R acc (n + 1)).testBit i = acc.testBit i
    rw [dec]
    split
    --> h✝ : x = 0 ∨ n + 1 = 0  ⊢ Wd acc ∧ ∀ i < 64, x.testBit i = false → acc.testBit i = acc.testBit i
    · simpa
    --> h✝ : ¬(x = 0 ∨ n + 1 = 0)  ⊢ (long)
    obtain ⟨i, -, hi, e⟩ := low_bit hx (by omega)
    --> i : ℕ;  hi : x.testBit i = true;  e : wxor (wor x (x - 1)) (x - 1) = 2 ^ i  ⊢ (long)
    simp only [ixor_eq, low_eq, e, Nat.add_sub_cancel]
    split_ifs
    --> h✝ : R / K ≤ r / K
    --> ⊢ Wd (dec d j a K x (randint d (j + (n + 1)) (9223372036854775808 / K * K)) (9223372036854775808 / K * K) acc n) ∧ ∀ i < 64, x.testBit i = false → (dec d j a K x (randint d (j + (n + 1)) (9223372036854775808 / K * K)) (9223372036854775808 / K * K) acc n).testBit i = acc.testBit i
    · exact ih _ _ _ _ hx ha
    --> h✝¹ : ¬R / K ≤ r / K;  h✝ : r < R / K * a
    --> ⊢ Wd (dec d j a K (wxor x (2 ^ i)) r (R / K * a) (wxor acc (2 ^ i)) n) ∧ ∀ i_1 < 64, x.testBit i_1 = false → (dec d j a K (wxor x (2 ^ i)) r (R / K * a) (wxor acc (2 ^ i)) n).testBit i_1 = acc.testBit i_1
    all_goals
      refine (ih _ _ _ _ wd_xor (by simp [ha])).imp id fun h k hk hx => ?_
      have : i ≠ k := by rintro rfl; simp [hi] at hx
      rw [h k hk] <;> simp [bit_xor hk, this, hx]

theorem dec_law (g j x R acc n) (h : a ≤ K) (h0 : 0 < K) (h1 : K ≤ 2 ^ 63) (hx : Wd x)
    (hn : 2 * ones x ≤ n + if R % K = 0 then 1 else 0) :
    ∑ r ∈ range R, Ex (fun d => lanes g (dec d j a K x r R acc n)) = R * mix (a / K) g x acc := by
  induction n using Nat.strong_induction_on generalizing x R acc with | _ n ih => ?_
  --> ih : ∀ m < n, ∀ (x R acc : ℕ), Wd x → (2 * ones x ≤ m + if R % K = 0 then 1 else 0) → (∑ r ∈ range R, Ex fun d => lanes g (dec d j a K x r R acc m)) = ↑R * mix (↑a / ↑K) g x acc
  by_cases x0 : x = 0
  --> x0 : x = 0
  · unfold dec; simp [x0, mix, lanes]
  --> x0 : ¬x = 0
  obtain ⟨i, hi, hb, e⟩ := low_bit hx x0
  --> i : ℕ;  hi : i < 64;  hb : x.testBit i = true;  e : wxor (wor x (x - 1)) (x - 1) = 2 ^ i
  have o := ones_lt hi hb
  --> o : ones (wxor x (2 ^ i)) < ones x
  have n0 : n ≠ 0 := by grind
  replace ih := ih (n - 1) (by omega)
  --> ih : ∀ (x R acc : ℕ), Wd x → (2 * ones x ≤ n - 1 + if R % K = 0 then 1 else 0) → (∑ r ∈ range R, Ex fun d => lanes g (dec d j a K x r R acc (n - 1))) = ↑R * mix (↑a / ↑K) g x acc
  unfold dec
  simp only [x0, n0, or_self, if_false, ixor_eq, low_eq, e, Nat.le_div_iff_mul_le h0]
  --> ⊢ (∑ x_1 ∈ range R, Ex fun d => lanes g (if R / K * K ≤ x_1 then dec d j a K x (randint d (j + n) (9223372036854775808 / K * K)) (9223372036854775808 / K * K) acc (n - 1) else if x_1 < R / K * a then dec d j a K (wxor x (2 ^ i)) x_1 (R / K * a) (wxor acc (2 ^ i)) (n - 1) else dec d j a K (wxor x (2 ^ i)) (x_1 - R / K * a) (R / K * (K - a)) acc (n - 1))) = ↑R * mix (↑a / ↑K) g x acc
  obtain ⟨b, hK⟩ := Nat.exists_eq_add_of_le h
  --> b : ℕ;  hK : K = a + b
  have hR := (Nat.div_add_mod' R K).symm
  --> hR : R = R / K * K + R % K
  generalize R / K = q, R % K = s at hR hn
  --> q s : ℕ;  hR : R = q * K + s;  hn : 2 * ones x ≤ n + if s = 0 then 1 else 0
  --> ⊢ (∑ x_1 ∈ range R, Ex fun d => lanes g (if q * K ≤ x_1 then … else if x_1 < q * a then dec d j a K (wxor x (2 ^ i)) x_1 (q * a) (wxor acc (2 ^ i)) (n - 1) else dec d j a K (wxor x (2 ^ i)) (x_1 - q * a) (q * (K - a)) acc (n - 1))) = ↑R * mix (↑a / ↑K) g x acc
  have hq : q * K = q * a + q * b := by rw [hK, mul_add]
  rw [hR, hq, sum_range_add, sum_range_add, show K - a = b by omega]
  have t1 := ih (wxor x (2 ^ i)) (q * a) (wxor acc (2 ^ i)) wd_xor (by clear * - hn o; /-> ⊢ 2 * ones (wxor x (2 ^ i)) ≤ n - 1 + if q * a % K = 0 then 1 else 0 -/ grind)
  --> t1 : (∑ r ∈ range (q * a), Ex fun d => lanes g (dec d j a K (wxor x (2 ^ i)) r (q * a) (wxor acc (2 ^ i)) (n - 1))) = ↑(q * a) * mix (↑a / ↑K) g (wxor x (2 ^ i)) (wxor acc (2 ^ i))
  --> ⊢ (long)
  have t2 := ih (wxor x (2 ^ i)) (q * b) acc wd_xor (by clear * - hn o; /-> ⊢ 2 * ones (wxor x (2 ^ i)) ≤ n - 1 + if q * b % K = 0 then 1 else 0 -/ grind)
  --> t2 : (∑ r ∈ range (q * b), Ex fun d => lanes g (dec d j a K (wxor x (2 ^ i)) r (q * b) acc (n - 1))) = ↑(q * b) * mix (↑a / ↑K) g (wxor x (2 ^ i)) acc
  --> ⊢ (long)
  refine (congrArg₂ (· + ·) (congrArg₂ (· + ·) ((sum_congr rfl fun r hr => ?_).trans t1)
    ((sum_congr rfl fun r hr => ?_).trans t2)) (sum_eq_card_nsmul (b := mix (a / K) g x acc) fun r hr => ?_)).trans ?_
  --> r : ℕ;  hr : r ∈ range (q * a)
  --> ⊢ (Ex fun d => lanes g (if q * a + q * b ≤ r then … else if r < q * a then dec d j a K (wxor x (2 ^ i)) r (q * a) (wxor acc (2 ^ i)) (n - 1) else dec d j a K (wxor x (2 ^ i)) (r - q * a) (q * b) acc (n - 1))) = Ex fun d => lanes g (dec d j a K (wxor x (2 ^ i)) r (q * a) (wxor acc (2 ^ i)) (n - 1))
  any_goals rw [mem_range] at hr
  --> hr : r < q * a
  · simp [hr, (hr.trans_le (Nat.le_add_right _ _)).not_ge]
  --> hr : r < q * b
  --> ⊢ (Ex fun d => lanes g (if q * a + q * b ≤ q * a + r then … else if q * a + r < q * a then dec d j a K (wxor x (2 ^ i)) (q * a + r) (q * a) (wxor acc (2 ^ i)) (n - 1) else dec d j a K (wxor x (2 ^ i)) (q * a + r - q * a) (q * b) acc (n - 1))) = Ex fun d => lanes g (dec d j a K (wxor x (2 ^ i)) r (q * b) acc (n - 1))
  · simp [hr.not_ge]
  --> hr : r < s
  --> ⊢ (Ex fun d => lanes g (if q * a + q * b ≤ q * a + q * b + r then … else if q * a + q * b + r < q * a then dec d j a K (wxor x (2 ^ i)) (q * a + q * b + r) (q * a) (wxor acc (2 ^ i)) (n - 1) else dec d j a K (wxor x (2 ^ i)) (q * a + q * b + r - q * a) (q * b) acc (n - 1))) = mix (↑a / ↑K) g x acc
  · have p : 0 < 9223372036854775808 / K * K := mul_pos (Nat.div_pos h1 h0) h0
    simp only [Nat.le_add_right, if_true]
    --> ⊢ (Ex fun d => lanes g (dec d j a K x … (9223372036854775808 / K * K) acc (n - 1))) = mix (↑a / ↑K) g x acc
    rw [Ex_draw p _ (fun r => (dec_dep j a K x r _ acc (n - 1)).map _) (by simp),
      ih _ _ _ hx (by rw [if_neg (by omega)] at hn; rw [if_pos (Nat.mul_mod_left ..)]; /-> hn : 2 * ones x ≤ n + 0  ⊢ 2 * ones x ≤ n - 1 + 1 -/ omega)]
    --> ⊢ ↑(9223372036854775808 / K * K) * mix (↑a / ↑K) g x acc / ↑(9223372036854775808 / K * K) = mix (↑a / ↑K) g x acc
    exact mul_div_cancel_left₀ _ (Nat.cast_ne_zero.2 p.ne')
  --> ⊢ ↑(q * a) * mix (↑a / ↑K) g (wxor x (2 ^ i)) (wxor acc (2 ^ i)) + ↑(q * b) * mix (↑a / ↑K) g (wxor x (2 ^ i)) acc + #(range s) • mix (↑a / ↑K) g x acc = ↑(q * a + q * b + s) * mix (↑a / ↑K) g x acc
  · rw [mix_split (x := x) _ g hi hb]
    --> ⊢ … + #(range s) • (↑a / ↑K * mix (↑a / ↑K) g (wxor x (2 ^ i)) (wxor acc (2 ^ i)) + (1 - ↑a / ↑K) * mix (↑a / ↑K) g (wxor x (2 ^ i)) acc) = ↑(q * a + q * b + s) * (↑a / ↑K * mix (↑a / ↑K) g (wxor x (2 ^ i)) (wxor acc (2 ^ i)) + (1 - ↑a / ↑K) * mix (↑a / ↑K) g (wxor x (2 ^ i)) acc)
    have : (b : ℝ) = K - a := by simp [hK]
    simp [this]; field_simp; /-> ⊢ (↑a * … + (↑K - ↑a) * …) * (↑q * ↑K + ↑s) = (↑a * … + (↑K - ↑a) * …) * (↑q * (↑a + (↑K - ↑a)) + ↑s) -/ ring

theorem coin_sum (g j acc) (h : a ≤ K) (h0 : 0 < K) (h1 : K ≤ 2 ^ 63) (hx : Wd x) :
    (∑ r ∈ range (2 ^ 63), Ex fun d => lanes g (dec d j a K x r (2 ^ 63) acc 128)) / (2 ^ 63 : ℕ) =
      mix (a / K) g x acc := by
  have : ones x ≤ 64 := (card_filter_le _ _).trans_eq (card_range _)
  rw [dec_law g j x _ _ _ h h0 h1 hx (by omega)]; /-> ⊢ ↑(2 ^ 63) * mix (↑a / ↑K) g x acc / ↑(2 ^ 63) = mix (↑a / ↑K) g x acc -/ simp

def coin (d j a x r acc) := dec d j (a % 2 ^ 20) (2 ^ 20) x r (2 ^ 63) acc 128


theorem coin_dep (j a x acc) : Dep (Set.Icc j (j + 128)) fun d => coin d j a x (randint d j K63) acc :=
  (Dep.randint (by simp) _).bind (fun r d => coin d j a x r acc) fun _ => (dec_dep ..).mono Set.Ioc_subset_Icc_self

theorem coin_law (g j a acc) (hx : Wd x) :
    Ex (fun d => lanes g (coin d j a x (randint d j K63) acc)) = mix (pr (a % 2 ^ 20)) g x acc := by
  unfold coin
  --> ⊢ (Ex fun d => lanes g (dec d j (a % 2 ^ 20) (2 ^ 20) x (randint d j 9223372036854775808) (2 ^ 63) acc 128)) = mix (pr (a % 2 ^ 20)) g x acc
  rw [Ex_draw (by simp) _ (fun r => (dec_dep j _ _ x r _ acc _).map _) (by simp), show K63 = 2 ^ 63 from rfl,
    coin_sum g j acc (by omega) (by simp) (by simp) hx, pr]; /-> ⊢ mix (↑(a % 2 ^ 20) / ↑(2 ^ 20)) g x acc = mix (↑(a % 2 ^ 20) / 2 ^ 20) g x acc -/ norm_num

/-- `f` is `dec` unrolled `n` times, and may give up. -/
def Unrolled (f : ℕ → ℕ → ℕ → ℕ → ℕ → ℕ → ℕ) (n : ℕ) := ∀ d j U r acc x a m, n ≤ m → x ≠ 0 →
  f U r acc x (x - 1) a ≠ MAXN → f U r acc x (x - 1) a = dec d j (a % 2 ^ 20) (2 ^ 20) x r U acc m

theorem Unrolled.zero : Unrolled (fun _ _ _ _ _ _ => MAXN) 0 := by simp [Unrolled]

theorem dec_zero (r R acc) : dec d j a K 0 r R acc n = acc := by rw [dec]; /-> ⊢ (if 0 = 0 ∨ n = 0 then acc else if R / K ≤ r / K then dec d j a K 0 (randint d (j + n) (9223372036854775808 / K * K)) (9223372036854775808 / K * K) acc (n - 1) else if r < R / K * a then dec d j a K (ixor 0 (low 0 (0 - 1))) r (R / K * a) (ixor acc (low 0 (0 - 1))) (n - 1) else dec d j a K (ixor 0 (low 0 (0 - 1))) (r - R / K * a) (R / K * (K - a)) acc (n - 1)) = acc -/ simp

theorem Unrolled.succ {f} (h : Unrolled f n) (g : ℕ → ℕ → ℕ → ℕ → ℕ → ℕ → ℕ) (e : ∀ U r acc x y a, g U r acc x y a =
    let l := wxor (wor x y) y; let z := wxor x l; let A := U / 1048576 * (a % 1048576); let B := U / 1048576 * 1048576
    if r < A then if z = 0 then wxor acc l else f A r (wxor acc l) z (z - 1) a else if B ≤ r then MAXN else
      if z = 0 then acc else f (B - A) (r - A) acc z (z - 1) a := by intros; rfl) : Unrolled g (n + 1) := by
  intro d j U r acc x a m hm hx
  --> d : Draw;  j U r acc x a m : ℕ;  hm : n + 1 ≤ m;  hx : x ≠ 0
  --> ⊢ g U r acc x (x - 1) a ≠ 18446744073709551615 → g U r acc x (x - 1) a = dec d j (a % 2 ^ 20) (2 ^ 20) x r U acc m
  have := Nat.mul_le_mul_left (U / 1048576) (show a % 1048576 ≤ 1048576 by omega)
  --> this : U / 1048576 * (a % 1048576) ≤ U / 1048576 * 1048576
  rw [dec, if_neg (by omega), e]
  simp only [ixor_eq, low_eq, Nat.reducePow, Nat.mul_sub]
  generalize wxor x _ = z
  --> z : ℕ  ⊢ (long)
  by_cases hz : z = 0 <;> simp only [hz, dec_zero, if_true, if_false] <;> split_ifs <;> intro k
  --> hz : z = 0;  h✝¹ : r < U / 1048576 * (a % 1048576);  h✝ : U / 1048576 ≤ r / 1048576
  --> k : wxor acc (wxor (wor x (x - 1)) (x - 1)) ≠ 18446744073709551615
  --> ⊢ wxor acc (wxor (wor x (x - 1)) (x - 1)) = dec d j (a % 1048576) 1048576 x (randint d (j + m) (9223372036854775808 / 1048576 * 1048576)) (9223372036854775808 / 1048576 * 1048576) acc (m - 1)
  all_goals first | omega | exact h _ _ _ _ _ _ _ (m - 1) (by omega) hz k

theorem Unrolled.coin {f} (h : Unrolled f 32) (d j a x r acc) :
    (let v := if x = 0 then acc else f (2 ^ 63) r acc x (x - 1) a; if v ≠ MAXN then v else coin d j a x r acc) =
      coin d j a x r acc := by
  refine ite_eq_right_iff.2 ?_
  --> ⊢ (if x = 0 then acc else f (2 ^ 63) r acc x (x - 1) a) ≠ 18446744073709551615 → (if x = 0 then acc else f (2 ^ 63) r acc x (x - 1) a) = SP.coin d j a x r acc
  split
  --> h✝ : x = 0  ⊢ acc ≠ 18446744073709551615 → acc = SP.coin d j a x r acc
  · simp [SP.coin, dec_zero, *]
  --> h✝ : ¬x = 0
  --> ⊢ f (2 ^ 63) r acc x (x - 1) a ≠ 18446744073709551615 → f (2 ^ 63) r acc x (x - 1) a = SP.coin d j a x r acc
  · exact h _ _ _ _ _ _ _ _ (by simp) ‹_›


theorem tally_eq (x) : tally (x % 65536) = ∑ k ∈ range 8, tv (x.testBit (2 * k)) (x.testBit (2 * k + 1)) := by
  refine sum_congr rfl fun k hk => ?_
  --> k : ℕ;  hk : k ∈ range 8
  --> ⊢ (if x % 65536 / two (2 * k) % 4 = 0 then 0 else if x % 65536 / two (2 * k) % 4 = 1 then 1 else if x % 65536 / two (2 * k) % 4 = 2 then 2097152 else 4398046511104) = …
  have h (i) (hi : i < 2) : x.testBit (2 * k + i) = (x % 2 ^ 16 / 2 ^ (2 * k) % 2 ^ 2).testBit i := by
    simp only [Nat.testBit_mod_two_pow, Nat.testBit_div_two_pow]; /-> ⊢ x.testBit (2 * k + i) = (decide (i < 2) && (decide (i + 2 * k < 16) && x.testBit (i + 2 * k))) -/ grind
  erw [h 0 two_pos, h 1 one_lt_two]
  --> ⊢ … = tv ((x % 2 ^ 16 / 2 ^ (2 * k) % 2 ^ 2).testBit 0) ((x % 2 ^ 16 / 2 ^ (2 * k) % 2 ^ 2).testBit 1)
  exact (by decide : ∀ v < 4, (if v = 0 then 0 else if v = 1 then 1 else if v = 2 then 2 ^ 21 else 2 ^ 42) =
    tv (Nat.testBit v 0) (Nat.testBit v 1)) _ (Nat.mod_lt _ four_pos)

theorem tally_sum (h : Wd x) : tally (x % 65536) + tally (x / 65536 % 65536) + tally (x / 4294967296 % 65536) +
    tally (x / K48) = ∑ l, tv (ev x l) (od x l) := by
  rw [show x / K48 = x / 2 ^ 48 % 65536 by unfold Wd at h; omega, show x / 65536 = x / 2 ^ 16 by simp,
    show 4294967296 = 2 ^ 32 from rfl]
  --> ⊢ tally (x % 65536) + tally (x / 2 ^ 16 % 65536) + tally (x / 2 ^ 32 % 65536) + tally (x / 2 ^ 48 % 65536) = ∑ l, tv (ev x l) (od x l)
  refine .trans ?_ (sum_range fun l => tv (x.testBit (2 * l)) (x.testBit (2 * l + 1)))
  --> ⊢ … = ∑ i ∈ range 32, tv (x.testBit (2 * i)) (x.testBit (2 * i + 1))
  simp only [tally_eq, Nat.testBit_div_two_pow, sum_range_succ, sum_range_zero]
  ring

theorem weight_pow (c) : weight a b c = (1048576 / (max a 1 : ℕ)) ^ (c % 2097152) * (b / 1048576) ^ (c / 2097152 % 2097152) *
    ((1048576 - b : ℕ) / (1048576 - a : ℕ)) ^ (c / 4398046511104) := by
  refine ite_eq_right_iff.2 fun h => ?_
  --> h : 0 < b ∧ b < 1048576 ∧ a < 1048576
  --> ⊢ Real.exp (↑(c / 2097152 % 2097152) * ln b + ↑(c / 4398046511104) * (ln (1048576 - b) - ln (1048576 - a)) - ↑(c % 2097152) * ln a) = …
  have e (k) : Real.exp (ln k) = (max k 1 : ℕ) / 1048576 := Real.exp_log (by positivity)
  simp only [Real.exp_sub, Real.exp_add, Real.exp_nat_mul, e]
  --> ⊢ (↑(max b 1) / 1048576) ^ (c / 2097152 % 2097152) * (↑(max (1048576 - b) 1) / 1048576 / (↑(max (1048576 - a) 1) / 1048576)) ^ (c / 4398046511104) / (↑(max a 1) / 1048576) ^ (c % 2097152) = …
  rw [@max_eq_left _ _ b, @max_eq_left _ _ (_ - b), @max_eq_left _ _ (_ - a), div_div_div_cancel_right₀ (by simp), div_eq_inv_mul, ← inv_pow, inv_div, ← mul_assoc]
  --> ⊢ 1 ≤ 1048576 - a
  all_goals first | omega | rfl

theorem weight_eq {ι} (s : Finset ι) (e o : ι → Bool) (h : #s < 2 ^ 21) (ha' : a ≤ 2 ^ 20) (hb : b ≤ 2 ^ 20) :
    weight a b (∑ i ∈ s, tv (e i) (o i)) = ∏ i ∈ s, wv a b (e i) (o i) := by
  have k (f : ι → Bool) : ∑ i ∈ s, (f i).toNat < 2 ^ 21 :=
    (sum_le_card_nsmul _ _ 1 fun _ _ => Bool.toNat_le _).trans_lt (by simpa using h)
  have := k fun i => e i && !o i
  --> this : ∑ i ∈ s, (e i && !o i).toNat < 2 ^ 21
  have := k fun i => !e i && o i
  --> this : ∑ i ∈ s, (!e i && o i).toNat < 2 ^ 21
  simp only [weight_pow, tv, wv, pr, prod_mul_distrib, prod_pow_eq_pow_sum, sum_add_distrib, ← mul_sum]
  erw [Nat.cast_sub ha', Nat.cast_sub hb, one_sub_div (by simp), one_sub_div (by simp),
    div_div_div_cancel_right₀ (by simp)]
  refine congr($(?_) ^ $(?_) * $(?_) ^ $(?_) * $(?_) ^ $(?_)) <;> first | omega | norm_num

end
end SP
end

section -- L.Defs

namespace SP
structure Par where (a1 a2 a3 W c2 c3 al be v1 v2 v3 tt : ℕ)
structure Src where (pool : ℕ → ℕ) (lim off1 off2 : ℕ)
lift_lets main [bor_eq bxor_eq r1 r2 r12 r20 r30 r34 r44 r52 r62 r63 Z_eq ONES_eq] [Par Src] [N D Ta C CW] [W pool lim size]

end SP
end

section -- L.Thin

namespace SP
theorem unrolled : Unrolled th31 32 := by
  have h := Unrolled.zero
  replace h := h.succ th0
  replace h := h.succ th1
  replace h := h.succ th2
  replace h := h.succ th3
  replace h := h.succ th4
  replace h := h.succ th5
  … (25 more lines like those above)
  replace h := h.succ th31
  exact h
theorem thin_eq : thin = coin := by
  funext d j a x r acc
  --> d : Chance.Draw;  j a x r acc : ℕ  ⊢ thin d j a x r acc = coin d j a x r acc
  rw [← unrolled.coin]
  --> ⊢ thin d j a x r acc = have v := if x = 0 then acc else th31 (2 ^ 63) r acc x (x - 1) a; if v ≠ 18446744073709551615 then v else coin d j a x r acc
  simp only [thin, thr, coin, zero_ne_one, false_and, if_false, add_zero, Nat.reducePow]

end SP
end

section -- C.Kern

/-! Height functions on a graph, their parities, and kernels that flip an independent set of sites. -/
namespace SP
open Finset Chance
noncomputable section
variable {V : Type}

/-- Every edge lies on a 4-cycle with exactly one marked edge. -/
structure Gr (V : Type) where
  R : V → V → Bool → Prop
  irr : ∀ u c, ¬R u u c
  ex : ∀ u, ∃ v c, R u v c
  cyc : ∀ {u v c}, R u v c → ∃ w z a b e, R v w a ∧ R w z b ∧ R z u e ∧ c.toNat + a.toNat + b.toNat + e.toNat = 1

def parity (t : V → ℤ) (u : V) : Bool := t u % 2 = 1

theorem parity_inc {t : V → ℤ} {u v c} : (parity t u ^^ parity t v ^^ c) ↔ (t u + t v + c.toNat) % 2 = 1 := by
  cases c <;> simp [parity] <;> omega

namespace Gr
variable (Γ : Gr V)
def Ht (t : V → ℤ) := ∀ ⦃u v c⦄, Γ.R u v c → t u ≤ t v + c.toNat
def Up (x : V → Bool) (u : V) := ∀ v c, Γ.R u v c → (x u ^^ x v ^^ c)
def Dn (x : V → Bool) (u : V) := ∀ v c, Γ.R v u c → (x u ^^ x v ^^ c)
def Near (u v : V) := v = u ∨ ∃ c, Γ.R u v c ∨ Γ.R v u c
def Valid (Λ : Finset V) (x : V → Bool) := ∃ t, Γ.Ht t ∧ (∀ u ∉ Λ, t u = 0) ∧ parity t = x
def Indep (I : Finset V) := ∀ u ∈ I, ∀ v ∈ I, ∀ c, ¬Γ.R u v c

def rev : Gr V where
  R u v := Γ.R v u
  irr := Γ.irr
  ex u := by obtain ⟨v, c, h⟩ := Γ.ex u; obtain ⟨_, _, _, _, _, -, -, k, -⟩ := Γ.cyc h; /-> v : V;  c : Bool;  h : Γ.R u v c;  w✝² w✝¹ w✝ : Bool;  k : Γ.R w✝³ u w✝  ⊢ ∃ v c, Γ.R v u c -/ exact ⟨_, _, k⟩
  cyc h := by obtain ⟨_, _, _, _, _, a, b, c, _⟩ := Γ.cyc h; /-> a : Γ.R u✝ w✝⁴ w✝²;  b : Γ.R w✝⁴ w✝³ w✝¹;  c : Γ.R w✝³ v✝ w✝;  right✝ : c✝.toNat + w✝².toNat + w✝¹.toNat + w✝.toNat = 1  ⊢ ∃ w z a b e, Γ.R w v✝ a ∧ Γ.R z w b ∧ Γ.R u✝ z e ∧ c✝.toNat + a.toNat + b.toNat + e.toNat = 1 -/ exact ⟨_, _, _, _, _, c, b, a, by omega⟩

variable {Γ} {t : V → ℤ} {x y : V → Bool} {u v : V} {c : Bool}

theorem Ht.rev (h : Γ.Ht t) : Γ.rev.Ht (-t) := fun _ _ _ k => by have := h k; simp only [Pi.neg_apply]; /-> this : t x✝¹ ≤ t x✝² + ↑x✝.toNat  ⊢ -t x✝² ≤ -t x✝¹ + ↑x✝.toNat -/ omega

theorem Ht.le (h : Γ.Ht t) (k : Γ.R u v c) : t v + c.toNat ≤ t u + 1 := by
  obtain ⟨_, _, _, _, _, a, b, c, _⟩ := Γ.cyc k
  --> k : Γ.R u v c✝;  a : Γ.R v w✝⁴ w✝²;  b : Γ.R w✝⁴ w✝³ w✝¹;  c : Γ.R w✝³ u w✝
  --> right✝ : c✝.toNat + w✝².toNat + w✝¹.toNat + w✝.toNat = 1  ⊢ t v + ↑c✝.toNat ≤ t u + 1
  have := h a; have := h b; have := h c; /-> this✝¹ : t v ≤ t w✝⁴ + ↑w✝².toNat;  this✝ : t w✝⁴ ≤ t w✝³ + ↑w✝¹.toNat;  this : t w✝³ ≤ t u + ↑w✝.toNat -/ omega

theorem Ht.up (h : Γ.Ht t) : Γ.Up (parity t) u ↔ ∀ v c, Γ.R u v c → t u < t v + c.toNat :=
  forall₃_congr fun _ _ k => by have := h k; have := h.le k; rw [parity_inc]; /-> this✝ : t u ≤ t x✝¹ + ↑x✝.toNat;  this : t x✝¹ + ↑x✝.toNat ≤ t u + 1  ⊢ (t u + t x✝¹ + ↑x✝.toNat) % 2 = 1 ↔ t u < t x✝¹ + ↑x✝.toNat -/ omega

theorem Ht.dn (h : Γ.Ht t) : Γ.Dn (parity t) u ↔ ∀ v c, Γ.R v u c → t v < t u + c.toNat :=
  forall₃_congr fun _ _ k => by have := h k; have := h.le k; rw [parity_inc]; /-> this✝ : t x✝¹ ≤ t u + ↑x✝.toNat;  this : t u + ↑x✝.toNat ≤ t x✝¹ + 1  ⊢ (t u + t x✝¹ + ↑x✝.toNat) % 2 = 1 ↔ t x✝¹ < t u + ↑x✝.toNat -/ omega

theorem Ht.not_dn (h : Γ.Ht t) (k : Γ.Up (parity t) u) : ¬Γ.Dn (parity t) u := fun l => by
  --> ⊢ False
  obtain ⟨v, c, r⟩ := Γ.ex u
  --> v : V;  c : Bool;  r : Γ.R u v c
  obtain ⟨_, _, _, _, _, a, b, c, _⟩ := Γ.cyc r
  --> r : Γ.R u v c✝;  a : Γ.R v w✝⁴ w✝²;  b : Γ.R w✝⁴ w✝³ w✝¹;  c : Γ.R w✝³ u w✝
  --> right✝ : c✝.toNat + w✝².toNat + w✝¹.toNat + w✝.toNat = 1
  have := h a; have := h b; have := h.dn.1 l _ _ c; have := h.up.1 k _ _ r; /-> this✝² : t v ≤ t w✝⁴ + ↑w✝².toNat;  this✝¹ : t w✝⁴ ≤ t w✝³ + ↑w✝¹.toNat;  this✝ : t w✝³ < t u + ↑w✝.toNat;  this : t u < t v + ↑c✝.toNat -/ omega

theorem near_congr (h : ∀ v, Γ.Near u v → x v = y v) : (Γ.Up x u ↔ Γ.Up y u) ∧ (Γ.Dn x u ↔ Γ.Dn y u) := by
  constructor <;> exact forall₃_congr fun v c k => by rw [h u (.inl rfl), h v (.inr ⟨c, by simp [k]⟩)]
end Gr

@[simp] theorem parity_neg (t : V → ℤ) : parity (-t) = parity t := by ext; /-> x✝ : V  ⊢ parity (-t) x✝ = parity t x✝ -/ simp [parity]

variable [DecidableEq V] {Γ : Gr V} {x y : V → Bool} {u v : V} {I Λ : Finset V} {t : V → ℤ}

def tog (s : Finset V) (x : V → Bool) (u : V) := x u ^^ decide (u ∈ s)
@[simp] theorem tog_tog (s : Finset V) (x) : tog s (tog s x) = x := by ext; /-> x✝ : V  ⊢ tog s (tog s x) x✝ = x x✝ -/ simp [tog]

theorem Gr.Ht.raise (h : Γ.Ht t) (k : Γ.Up (parity t) u) : Γ.Ht (t + Pi.single u 1) := fun a b c r => by
  --> ⊢ (t + Pi.single u 1) a ≤ (t + Pi.single u 1) b + ↑c.toNat
  have := h r; have := h.up.1 k b c
  --> this✝ : t a ≤ t b + ↑c.toNat;  this : Γ.R u b c → t u < t b + ↑c.toNat
  simp only [Pi.add_apply, Pi.single_apply]; /-> ⊢ (t a + if a = u then 1 else 0) ≤ (t b + if b = u then 1 else 0) + ↑c.toNat -/ grind

theorem parity_raise : parity (t + Pi.single u 1) = tog {u} (parity t) := by
  ext v; simp only [parity, tog, Pi.add_apply, Pi.single_apply]; /-> v : V  ⊢ decide ((t v + if v = u then 1 else 0) % 2 = 1) = (decide (t v % 2 = 1) ^^ decide (v ∈ {u})) -/ grind

theorem Gr.Valid.up (h : Γ.Valid Λ x) (hu : u ∈ Λ) (k : Γ.Up x u) : Γ.Valid Λ (tog {u} x) ∧ Γ.Dn (tog {u} x) u := by
  obtain ⟨t, h, z, rfl⟩ := h
  --> t : V → ℤ;  h : Γ.Ht t;  z : ∀ u ∉ Λ, t u = 0;  k : Γ.Up (parity t) u
  --> ⊢ Γ.Valid Λ (tog {u} (parity t)) ∧ Γ.Dn (tog {u} (parity t)) u
  rw [← parity_raise]
  --> ⊢ Γ.Valid Λ (parity (t + Pi.single u 1)) ∧ Γ.Dn (parity (t + Pi.single u 1)) u
  refine ⟨⟨_, h.raise k, fun v hv => by simp [z v hv, ne_of_mem_of_not_mem hu hv], rfl⟩, (h.raise k).dn.2 fun v c r => ?_⟩
  --> v : V;  c : Bool;  r : Γ.R v u c  ⊢ (t + Pi.single u 1) v < (t + Pi.single u 1) u + ↑c.toNat
  have := h r; have := Γ.irr u c
  --> this✝ : t v ≤ t u + ↑c.toNat;  this : ¬Γ.R u u c
  simp only [Pi.add_apply, Pi.single_apply]; /-> ⊢ (t v + if v = u then 1 else 0) < (t u + if True then 1 else 0) + ↑c.toNat -/ grind

theorem Gr.Valid.rev (h : Γ.Valid Λ x) : Γ.rev.Valid Λ x := by
  obtain ⟨t, h, z⟩ := h
  --> t : V → ℤ;  h : Γ.Ht t;  z : (∀ u ∉ Λ, t u = 0) ∧ parity t = x
  exact ⟨_, h.rev, by simpa using z⟩

theorem Gr.Valid.dn (h : Γ.Valid Λ x) (hu : u ∈ Λ) (k : Γ.Dn x u) : Γ.Valid Λ (tog {u} x) ∧ Γ.Up (tog {u} x) u :=
  (h.rev.up hu k).imp (Gr.Valid.rev (Γ := Γ.rev)) id

def kern (I : Finset V) (k : V → Bool → ℝ) (f : (V → Bool) → ℝ) (x : V → Bool) : ℝ :=
  ∑ s ∈ I.powerset, (∏ u ∈ I, k u (u ∈ s)) * f (tog s x)

@[simp] theorem kern_empty (k f) : kern ∅ k f x = f x := by unfold kern tog; /-> ⊢ (∑ s ∈ ∅.powerset, (∏ u ∈ ∅, k u (decide (u ∈ s))) * f fun u => x u ^^ decide (u ∈ s)) = f x -/ simp

theorem kern_insert (h : u ∉ I) (k f) :
    kern (insert u I) k f x = k u false * kern I k f x + k u true * kern I k f (tog {u} x) := by
  simp only [kern, sum_powerset_insert h, prod_insert h, mul_sum, mul_assoc]
  --> ⊢ ∑ t ∈ I.powerset, k u (decide (u ∈ t)) * ((∏ u ∈ I, k u (decide (u ∈ t))) * f (tog t x)) + ∑ t ∈ I.powerset, k u (decide (u ∈ insert u t)) * ((∏ u_1 ∈ I, k u_1 (decide (u_1 ∈ insert u t))) * f (tog (insert u t) x)) = ∑ i ∈ I.powerset, k u false * ((∏ u ∈ I, k u (decide (u ∈ i))) * f (tog i x)) + ∑ i ∈ I.powerset, k u true * ((∏ u ∈ I, k u (decide (u ∈ i))) * f (tog i (tog {u} x)))
  congr! 3 with s hs s hs
  --> s : Finset V;  hs : s ∈ I.powerset  ⊢ k u (decide (u ∈ s)) = k u false
  any_goals grind
  --> s : Finset V;  hs : s ∈ I.powerset
  --> ⊢ (∏ u_1 ∈ I, k u_1 (decide (u_1 ∈ insert u s))) * f (tog (insert u s) x) = (∏ u ∈ I, k u (decide (u ∈ s))) * f (tog s (tog {u} x))
  congr! 2 <;> grind [tog]

theorem kern_ind (f) (h : ∀ u ∉ I, y u = x u) : kern I (fun u b => ind ((x u ^^ y u) = b)) f x = f y := by
  rw [kern, sum_eq_single {u ∈ I | x u ^^ y u} _ (by simp), prod_eq_one, one_mul]
  --> ⊢ f (tog ({u ∈ I | (x u ^^ y u) = true}) x) = f y
  · congr; ext u; by_cases k : u ∈ I <;> simp [tog, k, h u]; /-> u : V;  k : u ∈ I  ⊢ (x u != decide (x u = y u)) = !y u -/ cases x u <;> simp
  --> ⊢ ∀ x_1 ∈ I, ind ((x x_1 ^^ y x_1) = decide (x_1 ∈ {u ∈ I | (x u ^^ y u) = true})) = 1
  · grind [ind]
  --> ⊢ ∀ b ∈ I.powerset, b ≠ {u ∈ I | (x u ^^ y u) = true} → (∏ u ∈ I, ind ((x u ^^ y u) = decide (u ∈ b))) * f (tog b x) = 0
  · intro s hs k
    --> s : Finset V;  hs : s ∈ I.powerset;  k : s ≠ {u ∈ I | (x u ^^ y u) = true}
    --> ⊢ (∏ u ∈ I, ind ((x u ^^ y u) = decide (u ∈ s))) * f (tog s x) = 0
    rw [prod_ind, ind, if_neg, zero_mul]
    --> ⊢ ¬∀ i ∈ I, (x i ^^ y i) = decide (i ∈ s)
    exact fun l => k (by grind)

theorem Ex_kern {α} {X : Draw → α} (hX : Sim X) (w : α → ℝ) (Y : α → V → Bool) (k : V → Bool → ℝ) (f)
    (h : ∀ d, ∀ u ∉ I, Y (X d) u = x u)
    (l : ∀ g : V → Bool → ℝ, Ex (fun d => w (X d) * ∏ u ∈ I, g u (x u ^^ Y (X d) u)) =
      ∏ u ∈ I, (k u false * g u false + k u true * g u true)) :
    Ex (fun d => w (X d) * f (Y (X d))) = kern I k f x := by
  simp only [fun d => (kern_ind f (h d)).symm, kern, mul_sum, ← mul_assoc]
  --> ⊢ (Ex fun d => ∑ x_1 ∈ I.powerset, (w (X d) * ∏ x_2 ∈ I, ind ((x x_2 ^^ Y (X d) x_2) = decide (x_2 ∈ x_1))) * f (tog x_1 x)) = ∑ s ∈ I.powerset, (∏ u ∈ I, k u (decide (u ∈ s))) * f (tog s x)
  rw [Ex_sum fun s => hX.map fun a => w a * (∏ u ∈ I, ind ((x u ^^ Y a u) = decide (u ∈ s))) * f (tog s x)]
  --> ⊢ (∑ i ∈ I.powerset, Ex fun d => (w (X d) * ∏ u ∈ I, ind ((x u ^^ Y (X d) u) = decide (u ∈ i))) * f (tog i x)) = …
  refine sum_congr rfl fun s _ => ?_
  --> s : Finset V;  x✝ : s ∈ I.powerset
  --> ⊢ (Ex fun d => (w (X d) * ∏ u ∈ I, ind ((x u ^^ Y (X d) u) = decide (u ∈ s))) * f (tog s x)) = …
  rw [Ex_mul_const, l fun u b => ind (b = decide (u ∈ s))]
  --> ⊢ (∏ u ∈ I, (k u false * ind (false = decide (u ∈ s)) + k u true * ind (true = decide (u ∈ s)))) * f (tog s x) = …
  congr! 2 with u
  --> u : V;  a✝ : u ∈ I
  --> ⊢ k u false * ind (false = decide (u ∈ s)) + k u true * ind (true = decide (u ∈ s)) = k u (decide (u ∈ s))
  cases decide (u ∈ s) <;> simp

/-- `K` is positive and does not increase sums against `π`. -/
def Shrinks {α} (Ω : Finset α) (π : α → ℝ) (K : (α → ℝ) → α → ℝ) :=
  ∀ f, (∀ x, 0 ≤ f x) → (∀ x, 0 ≤ K f x) ∧ ∑ x ∈ Ω, π x * K f x ≤ ∑ x ∈ Ω, π x * f x

theorem Shrinks.comp {α} {Ω : Finset α} {π K L} (h : Shrinks Ω π K) (k : Shrinks Ω π L) : Shrinks Ω π fun f => K (L f) :=
  fun f hf => (h _ (k f hf).1).imp id (·.trans (k f hf).2)

theorem Shrinks.back {α} {Ω : Finset α} {π K} (h : ∀ k, Shrinks Ω π (K k)) : ∀ n, Shrinks Ω π (back K n)
  | 0 => fun _ hf => ⟨hf, le_rfl⟩
  | n + 1 => (Shrinks.back h n).comp (h n)

theorem shrinks_kern {Ω π} (k : (V → Bool) → V → Bool → ℝ) (h0 : ∀ x u b, 0 ≤ k x u b) (hI : Γ.Indep I)
    (loc : ∀ x y u, (∀ v, Γ.Near u v → x v = y v) → k x u = k y u) (hΩ : ∀ u ∈ I, ∀ x ∈ Ω, tog {u} x ∈ Ω)
    (h : ∀ u ∈ I, ∀ x, π x * k x u false + π (tog {u} x) * k (tog {u} x) u true ≤ π x) :
    Shrinks Ω π fun f x => kern I (k x) f x := by
  refine I.induction_on' (fun f hf => by simp [hf]) fun u s hu hs n ih => ?_
  --> u : V;  s : Finset V;  hu : u ∈ I;  hs : s ⊆ I;  n : u ∉ s
  --> ih : Shrinks Ω π fun f x => kern s (k x) f x  ⊢ Shrinks Ω π fun f x => kern (insert u s) (k x) f x
  have e (x f y) : kern s (k (tog {u} x)) f y = kern s (k x) f y := by
    unfold kern
    --> ⊢ ∑ s_1 ∈ s.powerset, (∏ u_1 ∈ s, k (tog {u} x) u_1 (decide (u_1 ∈ s_1))) * f (tog s_1 y) = ∑ s_1 ∈ s.powerset, (∏ u ∈ s, k x u (decide (u ∈ s_1))) * f (tog s_1 y)
    congr! 3 with _ _ v hv
    --> a✝ : x✝ ∈ s.powerset;  v : V;  hv : v ∈ s
    --> ⊢ k (tog {u} x) v (decide (v ∈ x✝)) = k x v (decide (v ∈ x✝))
    refine congrFun (loc _ _ _ fun w hw => ?_) _
    --> w : V;  hw : Γ.Near v w  ⊢ tog {u} x w = x w
    have : w ≠ u := by
      rintro rfl
      --> hu : w ∈ I;  n : w ∉ s  ⊢ False
      obtain rfl | ⟨c, r | r⟩ := hw
      --> hv : w ∈ s
      exacts [n hv, hI _ (hs hv) _ hu _ r, hI _ hu _ (hs hv) _ r]
    simp [tog, this]
  suffices Shrinks Ω π fun f x => k x u false * f x + k x u true * f (tog {u} x) by
    --> this : Shrinks Ω π fun f x => k x u false * f x + k x u true * f (tog {u} x)
    simpa only [e, kern_insert n] using this.comp ih
  refine fun f hf => ⟨fun x => by simp [add_nonneg, mul_nonneg, h0, hf], ?_⟩
  --> f : (V → Bool) → ℝ;  hf : ∀ (x : V → Bool), 0 ≤ f x
  --> ⊢ ∑ x ∈ Ω, π x * (fun f x => k x u false * f x + k x u true * f (tog {u} x)) f x ≤ ∑ x ∈ Ω, π x * f x
  have : ∑ x ∈ Ω, π x * (k x u true * f (tog {u} x)) = ∑ x ∈ Ω, π (tog {u} x) * (k (tog {u} x) u true * f x) := by
    apply sum_nbij' (tog {u}) (tog {u}) (hΩ u hu) (hΩ u hu) <;> simp
  simp only [mul_add, sum_add_distrib, this]
  --> ⊢ ∑ x ∈ Ω, π x * (k x u false * f x) + ∑ x ∈ Ω, π (tog {u} x) * (k (tog {u} x) u true * f x) ≤ ∑ x ∈ Ω, π x * f x
  rw [← sum_add_distrib]
  --> ⊢ ∑ x ∈ Ω, (π x * (k x u false * f x) + π (tog {u} x) * (k (tog {u} x) u true * f x)) ≤ ∑ x ∈ Ω, π x * f x
  exact sum_le_sum fun x _ => by nlinarith [h u hu x, hf x]

/-- The chance that a site is let through, if that is `p` for a step up and `q` for a step down. -/
def Gr.pass (Γ : Gr V) (p q : ℝ) (x : V → Bool) (u : V) := 1 - (1 - ind (Γ.Up x u) * p) * (1 - ind (Γ.Dn x u) * q)

def metro (g : ℝ) (κ : Bool → ℝ) (b : Bool) := (if b then 0 else 1 - g) + g * κ b

theorem pass_balance {o : (V → Bool) → ℝ} {p q} (hu : u ∈ Λ)
    (h : ∀ x, Γ.Valid Λ x → Γ.Up x u → o x * p = o (tog {u} x) * q) (x) :
    ind (Γ.Valid Λ (tog {u} x)) * o (tog {u} x) * Γ.pass p q (tog {u} x) u = ind (Γ.Valid Λ x) * o x * Γ.pass p q x u := by
  set F := fun x => ind (Γ.Valid Λ x) * o x * Γ.pass p q x u
  change F _ = F x
  --> ⊢ F (tog {u} x) = F x
  have n {x} : Γ.Valid Λ x → Γ.Up x u → ¬Γ.Dn x u := fun ⟨t, h, _, e⟩ => e ▸ h.not_dn
  have a (x) (v : Γ.Valid Λ x) (k : Γ.Up x u) : F (tog {u} x) = F x := by
    have l := v.up hu k
    --> l : Γ.Valid Λ (tog {u} x) ∧ Γ.Dn (tog {u} x) u
    simp [F, Gr.pass, v, k, l, n v k, imp_not_comm.1 (n l.1) l.2, h x v k]
  have b (x) : F (tog {u} x) = F x ∨ F x = 0 := by
    by_cases v : Γ.Valid Λ x; swap; /-> v : ¬Γ.Valid Λ x -/ simp [F, v]
    --> v : Γ.Valid Λ x
    by_cases k : Γ.Up x u; /-> k : Γ.Up x u -/ exact .inl (a x v k)
    --> k : ¬Γ.Up x u
    by_cases l : Γ.Dn x u; /-> l : Γ.Dn x u -/ simp [← (v.dn hu l).elim (a _)]
    --> l : ¬Γ.Dn x u
    simp [F, Gr.pass, k, l]
  have := b x; have := b (tog {u} x); clear_value F; /-> this✝ : F (tog {u} x) = F x ∨ F x = 0;  this : F (tog {u} (tog {u} x)) = F (tog {u} x) ∨ F (tog {u} x) = 0 -/ grind only [tog_tog]

theorem shrinks_metro {Ω} {o : (V → Bool) → ℝ} (p q : V → ℝ) (κ : V → Bool → Bool → ℝ) (ho : ∀ x, 0 ≤ o x)
    (hp : ∀ u, p u ∈ Set.Icc 0 1 ∧ q u ∈ Set.Icc 0 1) (hκ : ∀ u, SubInv (κ u)) (hI : Γ.Indep I) (hΛ : I ⊆ Λ)
    (hΩ : ∀ u ∈ I, ∀ x ∈ Ω, tog {u} x ∈ Ω) (h : ∀ u ∈ I, ∀ x, Γ.Valid Λ x → Γ.Up x u → o x * p u = o (tog {u} x) * q u) :
    Shrinks Ω (fun x => ind (Γ.Valid Λ x) * o x)
      fun f x => kern I (fun u => metro (Γ.pass (p u) (q u) x u) (κ u (x u))) f x := by
  have g (x u) : Γ.pass (p u) (q u) x u ∈ Set.Icc 0 1 := by
    obtain ⟨⟨_, _⟩, _, _⟩ := hp u
    --> left✝¹ : 0 ≤ p u;  right✝¹ : p u ≤ 1;  left✝ : 0 ≤ q u;  right✝ : q u ≤ 1
    unfold Gr.pass ind; /-> ⊢ 1 - (1 - (if Γ.Up x u then 1 else 0) * p u) * (1 - (if Γ.Dn x u then 1 else 0) * q u) ∈ Set.Icc 0 1 -/ split_ifs <;> constructor <;> nlinarith
  refine shrinks_kern _ (fun x u b => add_nonneg (by split <;> simp [(g x u).2]) (mul_nonneg (g x u).1 ((hκ u).1 ..)))
    hI (fun x y u e => by simp only [Gr.pass, Gr.near_congr e, e u (.inl rfl)]) hΩ fun u hu x => ?_
  --> u : V;  hu : u ∈ I;  x : V → Bool
  --> ⊢ ind (Γ.Valid Λ x) * o x * metro (Γ.pass (p u) (q u) x u) (κ u (x u)) false + ind (Γ.Valid Λ (tog {u} x)) * o (tog {u} x) * metro (Γ.pass (p u) (q u) (tog {u} x) u) (κ u (tog {u} x u)) true ≤ ind (Γ.Valid Λ x) * o x
  have a := pass_balance (hΛ hu) (h u hu) x
  --> a : ind (Γ.Valid Λ (tog {u} x)) * o (tog {u} x) * Γ.pass (p u) (q u) (tog {u} x) u = ind (Γ.Valid Λ x) * o x * Γ.pass (p u) (q u) x u
  have b := mul_le_mul_of_nonneg_left ((hκ u).2 (x u)) (mul_nonneg (mul_nonneg (ind_nonneg (Γ.Valid Λ x)) (ho x)) (g x u).1)
  --> b : ind (Γ.Valid Λ x) * o x * Γ.pass (p u) (q u) x u * (κ u (x u) false + κ u (!x u) true) ≤ ind (Γ.Valid Λ x) * o x * Γ.pass (p u) (q u) x u * 1
  simp only [metro, show tog {u} x u = !x u by simp [tog], if_true, Bool.false_eq_true, if_false]
  --> ⊢ ind (Γ.Valid Λ x) * o x * (1 - Γ.pass (p u) (q u) x u + Γ.pass (p u) (q u) x u * κ u (x u) false) + … * (0 + Γ.pass (p u) (q u) (tog {u} x) u * κ u (!x u) true) ≤ ind (Γ.Valid Λ x) * o x
  linear_combination b + a * κ u (!x u) true

end
end SP
end

section -- C.Lat

/-! The lattice ℤ⁴ modulo its diagonal, and a crude bound on the count. -/
namespace SP
open Finset Filter
noncomputable section

abbrev Pt := Fin 3 → ℤ
def E : Fin 4 → Pt := ![![1, 0, 0], ![0, 1, 0], ![0, 0, 1], ![-1, -1, -1]]
def cc (i : Fin 4) : ℤ := if i = 3 then 1 else 0
def inc (t : Pt → ℤ) (u i) := t (u + E i) - t u + cc i
def Lip (t : Pt → ℤ) := ∀ u i, 0 ≤ inc t u i
def ext4 (u : Pt) : Fin 4 → ℤ := ![u 0, u 1, u 2, 0]
def pr3 (x : Fin 4 → ℤ) : Pt := ![x 0 - x 3, x 1 - x 3, x 2 - x 3]

theorem all3 {P : Fin 3 → Prop} : (∀ i, P i) ↔ P 0 ∧ P 1 ∧ P 2 := by simp [Fin.forall_fin_succ]
theorem all4 {P : Fin 4 → Prop} : (∀ i, P i) ↔ P 0 ∧ P 1 ∧ P 2 ∧ P 3 := by simp [Fin.forall_fin_succ]

@[simp] theorem ext4_pr3 (x i) : ext4 (pr3 x) i = x i - x 3 := by fin_cases i <;> simp [ext4, pr3]
@[simp] theorem pr3_ext4 (u s) : pr3 (fun i => ext4 u i - s) = u := by simp [funext_iff, all3, ext4, pr3]
@[simp] theorem ext4_add (u v i) : ext4 (u + v) i = ext4 u i + ext4 v i := by fin_cases i <;> rfl
theorem pr3_add (x y) : pr3 (x + y) = pr3 x + pr3 y := by simp [pr3]; /-> ⊢ x 0 + y 0 - (x 3 + y 3) = x 0 - x 3 + (y 0 - y 3) ∧ x 1 + y 1 - (x 3 + y 3) = x 1 - x 3 + (y 1 - y 3) ∧ x 2 + y 2 - (x 3 + y 3) = x 2 - x 3 + (y 2 - y 3) -/ omega
theorem ext4_E : ∀ i j, ext4 (E i) j = (if j = i then 1 else 0) - cc i := by decide
theorem pr3_single (i s) : pr3 (fun j => (if j = i then 1 else 0) - s) = E i := by
  fin_cases i <;> simp [pr3, E]; /-> ⊢ -s - (1 - s) = -1 -/ omega

def fr (π : Equiv.Perm (Fin 4)) : Pt ≃+ Pt where
  toFun u := pr3 fun i => ext4 u (π.symm i)
  invFun u := pr3 fun i => ext4 u (π i)
  left_inv u := by simp
  right_inv u := by simp
  map_add' u v := by simp only [ext4_add]; /-> ⊢ (pr3 fun i => ext4 u ((Equiv.symm π) i) + ext4 v ((Equiv.symm π) i)) = (pr3 fun i => ext4 u ((Equiv.symm π) i)) + pr3 fun i => ext4 v ((Equiv.symm π) i) -/ exact pr3_add _ _

@[simp] theorem fr_E (π i) : fr π (E i) = E (π i) := by simp [fr, ext4_E, π.symm_apply_eq, pr3_single]

theorem Lip.mono {t} (h : Lip t) : Monotone fun x => x 3 + t (pr3 x) := by
  refine (monotone_iff_forall_covBy _).2 fun x y k => ?_
  --> x y : Fin 4 → ℤ;  k : x ⋖ y  ⊢ x 3 + t (pr3 x) ≤ y 3 + t (pr3 y)
  obtain ⟨i, z, hz, rfl⟩ := Pi.covBy_iff_exists_right_eq.1 k
  --> i : Fin 4;  z : ℤ;  hz : x i ⋖ z;  k : x ⋖ Function.update x i z
  --> ⊢ x 3 + t (pr3 x) ≤ Function.update x i z 3 + t (pr3 (Function.update x i z))
  rw [show Function.update x i z = x + fun j => (if j = i then 1 else 0) - 0 by
    ext j; have := Order.covBy_iff_add_one_eq.1 hz; simp; grind, pr3_add, pr3_single]
  --> ⊢ x 3 + t (pr3 x) ≤ (x + fun j => (if j = i then 1 else 0) - 0) 3 + t (pr3 x + E i)
  have := h (pr3 x) i
  --> this : 0 ≤ inc t (pr3 x) i
  simp [inc, cc] at *; /-> this : 0 ≤ t (pr3 x + E i) - t (pr3 x) + if i = 3 then 1 else 0  ⊢ x 3 + t (pr3 x) ≤ (x 3 + if 3 = i then 1 else 0) + t (pr3 x + E i) -/ grind

theorem count_pos (L) : 0 < Problem.count L := Nat.card_pos_iff.2 ⟨⟨0, antitone_const⟩, inferInstance⟩

theorem count_le (L) : Problem.count L ≤ 2 ^ (2 * L ^ 3) := by
  let f (h : {h : Fin L × Fin L × Fin L → Fin (L + 1) // Antitone h}) (i j k : Fin L) : Fin (2 * L) :=
    ⟨k + L - h.1 (i, j, k), by omega⟩
  have m (h i j) : StrictMono (f h i j) := fun a b k => by
    --> h : { h // Antitone h };  i j a b : Fin L;  k : a < b  ⊢ f h i j a < f h i j b
    have := @h.2 (i, j, a) (i, j, b) (by simp [k.le])
    --> this : ↑h (i, j, b) ≤ ↑h (i, j, a)
    simp [f]; /-> ⊢ ↑a + L - ↑(↑h (i, j, a)) < ↑b + L - ↑(↑h (i, j, b)) -/ omega
  refine (Nat.card_le_card_of_injective (fun h i j => Set.range (f h i j)) fun a b e => ?_).trans_eq (by simp; /-> ⊢ ((2 ^ (2 * L)) ^ L) ^ L = 2 ^ (2 * L ^ 3) -/ ring)
  --> a b : { h // Antitone h }
  --> e : (fun h i j => Set.range (f h i j)) a = (fun h i j => Set.range (f h i j)) b  ⊢ a = b
  ext ⟨i, j, k⟩
  --> i j k : Fin L  ⊢ ↑(↑a (i, j, k)) = ↑(↑b (i, j, k))
  have := congrFun (((m ..).range_inj (m ..)).1 (congrFun₂ e i j)) k
  --> this : f a i j k = f b i j k
  simp [f] at this; /-> this : ↑k + L - ↑(↑a (i, j, k)) = ↑k + L - ↑(↑b (i, j, k)) -/ omega

theorem seq_mem (L : ℕ) : Real.log (Problem.count L) / (L : ℝ) ^ 3 ∈ Set.Icc 0 (2 * Real.log 2) := by
  refine ⟨by positivity, div_le_of_le_mul₀ (by positivity) (by positivity) ?_⟩
  --> ⊢ Real.log ↑(Problem.count L) ≤ 2 * Real.log 2 * ↑L ^ 3
  have := count_pos L
  --> this : 0 < Problem.count L
  grw [count_le]; simp; /-> ⊢ 2 * ↑L ^ 3 * Real.log 2 ≤ 2 * Real.log 2 * ↑L ^ 3 -/ linarith

theorem le_value {b : ℝ} (h : ∃ᶠ L : ℕ in atTop, b * L ^ 3 ≤ Real.log (Problem.count L)) : b ≤ value :=
  le_limsup_of_frequently_le ((h.and_eventually (eventually_gt_atTop 0)).mono fun _ ⟨a, _⟩ =>
    (le_div_iff₀ (by positivity)).2 a) (isBoundedUnder_of ⟨_, fun L => (seq_mem L).2⟩)

theorem value_le {b : ℝ} (h : ∀ᶠ L : ℕ in atTop, Real.log (Problem.count L) / L ^ 3 ≤ b) : value ≤ b :=
  limsup_le_of_le (isCoboundedUnder_le_of_le _ fun L => (seq_mem L).1) h

theorem small {f : ℝ → ℝ} (hf : Continuous f) (h : 0 < f 0) : ∀ᶠ M : ℕ in atTop, 0 < M ∧ 0 < f (1 / M) :=
  (eventually_gt_atTop 0).and (((hf.tendsto 0).comp tendsto_one_div_atTop_nhds_zero_nat).eventually_const_lt h)

def cube (a b : ℤ) : Finset Pt := Fintype.piFinset fun _ => Ico a b
@[simp] theorem mem_cube {a b u} : u ∈ cube a b ↔ ∀ j, a ≤ u j ∧ u j < b := by simp [cube]
@[simp] theorem card_cube (a b) : #(cube a b) = (b - a).toNat ^ 3 := by simp [cube]

theorem nat_bound {α} (s : Finset α) (f : α → ℝ) : ∃ R : ℕ, ∀ a ∈ s, f a ≤ R :=
  ⟨s.sup (⌈f ·⌉₊), fun _ h => Nat.ceil_le.1 (le_sup (f := (⌈f ·⌉₊)) h)⟩

theorem cube_bound (s : Finset Pt) : ∃ R : ℕ, ∀ a ∈ s, ∀ j, (a j).natAbs ≤ R :=
  ⟨s.sup fun a => univ.sup fun j => (a j).natAbs, fun _ h j => le_sup_of_le h (le_sup_of_le (mem_univ j) le_rfl)⟩

end
end SP
end

section -- C.Fold

/-! Folding a box onto the 2-torus: a Hölder-type inequality. -/
namespace SP
open Finset Real
open scoped BigOperators
noncomputable section

def lse {A} [Fintype A] (F : A → ℝ) := log (𝔼 a, exp (F a))

section
variable {A B : Type} [Fintype A] [Fintype B]
theorem mean_exp_pos [Nonempty A] (F : A → ℝ) : 0 < 𝔼 a, exp (F a) := expect_pos (fun _ _ => exp_pos _) univ_nonempty
theorem exp_lse [Nonempty A] (F : A → ℝ) : exp (lse F) = 𝔼 a, exp (F a) := exp_log (mean_exp_pos F)
theorem lse_norm [Nonempty A] (F : A → ℝ) : 𝔼 a, exp (F a - lse F) = 1 := by
  simp only [exp_sub, ← expect_div, ← exp_lse]; /-> ⊢ rexp (lse F) / rexp (lse F) = 1 -/ simp
theorem mean_equiv (e : A ≃ B) (F : B → ℝ) : 𝔼 b, F b = 𝔼 a, F (e a) := (Fintype.expect_equiv e _ _ fun _ => rfl).symm
theorem lse_equiv (e : A ≃ B) (F : B → ℝ) : lse F = lse fun a => F (e a) := congrArg log (mean_equiv e _)
theorem mean_prod (F : A × B → ℝ) : 𝔼 p, F p = 𝔼 b, 𝔼 a, F (a, b) := (expect_product _ _ _).trans (expect_comm ..)
theorem mean_cons {n} (F : (Fin (n + 1) → A) → ℝ) : 𝔼 ω, F ω = 𝔼 τ, 𝔼 a, F (Fin.cons a τ) :=
  (mean_equiv (Fin.consEquiv _) F).trans (mean_prod _)
theorem exp_mean [Nonempty A] (F : A → ℝ) : exp (𝔼 a, F a) ≤ 𝔼 a, exp (F a) := by
  have := expect_le_expect (s := univ) fun a _ => add_one_le_exp (F a - 𝔼 a, F a)
  --> this : 𝔼 i, (F i - 𝔼 a, F a + 1) ≤ 𝔼 i, rexp (F i - 𝔼 a, F a)
  simpa [expect_add_distrib, expect_sub_distrib, exp_sub, ← expect_div, one_le_div, exp_pos] using this

def pathSum {n} (f : Fin n → A → A → ℝ) (ω : Fin (n + 1) → A) := ∑ v, f v (ω v.castSucc) (ω v.succ)

theorem path_norm [Nonempty A] (n) (f : Fin (n + 1) → A → A → ℝ) (h : A → ℝ) : ∃ P : Fin (n + 1) → A → A → ℝ,
    (∀ v, 𝔼 b, 𝔼 a, exp (P v a b) = 1) ∧ ∀ ω, pathSum P ω = h (ω 0) + pathSum f ω - lse fun ω => h (ω 0) + pathSum f ω := by
  induction n generalizing h with
  | zero =>
    --> f : Fin (0 + 1) → A → A → ℝ
    --> ⊢ ∃ P, (∀ (v : Fin (0 + 1)), 𝔼 b, 𝔼 a, rexp (P v a b) = 1) ∧ ∀ (ω : Fin (0 + 1 + 1) → A), …
    have := lse_norm fun ω => h (ω 0) + pathSum f ω
    --> this : 𝔼 a, rexp (h (a 0) + pathSum f a - lse fun ω => h (ω 0) + pathSum f ω) = 1
    generalize (lse fun ω => h (ω 0) + pathSum f ω) = c at *
    --> c : ℝ;  this : 𝔼 a, rexp (h (a 0) + pathSum f a - c) = 1
    --> ⊢ ∃ P, … ∧ ∀ (ω : Fin (0 + 1 + 1) → A), pathSum P ω = h (ω 0) + pathSum f ω - c
    exact ⟨fun _ a b => h a + f 0 a b - c, by simpa [mean_cons, pathSum] using this, by simp [pathSum]⟩
  | succ n ih =>
    --> ih : ∀ (f : Fin (n + 1) → A → A → ℝ) (h : A → ℝ), ∃ P, (∀ (v : Fin (n + 1)), 𝔼 b, 𝔼 a, rexp (P v a b) = 1) ∧ ∀ (ω : Fin (n + 1 + 1) → A), pathSum P ω = h (ω 0) + pathSum f ω - lse fun ω => h (ω 0) + pathSum f ω
    --> f : Fin (n + 1 + 1) → A → A → ℝ
    --> ⊢ ∃ P, (∀ (v : Fin (n + 1 + 1)), 𝔼 b, 𝔼 a, rexp (P v a b) = 1) ∧ ∀ (ω : Fin (n + 1 + 1 + 1) → A), …
    obtain ⟨P, a, b⟩ := ih (f ·.succ) fun b => lse fun a => h a + f 0 a b
    --> P : Fin (n + 1) → A → A → ℝ;  a : ∀ (v : Fin (n + 1)), 𝔼 b, 𝔼 a, rexp (P v a b) = 1
    --> b : ∀ (ω : Fin (n + 1 + 1) → A), pathSum P ω = (lse fun a => h a + f 0 a (ω 0)) + pathSum (fun x => f x.succ) ω - lse fun ω => (lse fun a => h a + f 0 a (ω 0)) + pathSum (fun x => f x.succ) ω
    have e (f : Fin (n + 2) → A → A → ℝ) (ω) : pathSum f ω = f 0 (ω 0) (ω 1) + pathSum (f ·.succ) (ω ·.succ) := Fin.sum_univ_succ _
    refine ⟨Fin.cons (fun a b => h a + f 0 a b - lse fun a => h a + f 0 a b) P,
      Fin.cases (by simp [fun b => lse_norm fun a => h a + f 0 a b]) a, fun ω => ?_⟩
    --> ω : Fin (n + 1 + 1 + 1) → A
    --> ⊢ pathSum (Fin.cons (fun a b => h a + f 0 a b - lse fun a => h a + f 0 a b) P) ω = …
    have : (lse fun ω => h (ω 0) + pathSum f ω) = lse fun ω => (lse fun a => h a + f 0 a (ω 0)) + pathSum (f ·.succ) ω := by
      rw [lse, lse, mean_cons]; /-> ⊢ log (𝔼 τ, 𝔼 a, rexp (h (Fin.cons a τ 0) + pathSum f (Fin.cons a τ))) = log (𝔼 a, rexp ((lse fun a_1 => h a_1 + f 0 a_1 (a 0)) + pathSum (fun x => f x.succ) a)) -/ simp [e, exp_add, exp_lse, expect_mul, mul_assoc]
    rw [this]; simp [e, b]; /-> ⊢ (h (ω 0) + f 0 (ω 0) (ω 1) - lse fun a => h a + f 0 a (ω 1)) + (((lse fun a => h a + f 0 a (ω 1)) + pathSum (fun x => f x.succ) fun x => ω x.succ) - lse fun ω => (lse fun a => h a + f 0 a (ω 0)) + pathSum (fun x => f x.succ) ω) = h (ω 0) + (f 0 (ω 0) (ω 1) + pathSum (fun x => f x.succ) fun x => ω x.succ) - lse fun ω => (lse fun a => h a + f 0 a (ω 0)) + pathSum (fun x => f x.succ) ω -/ ring
end

def Ext {V I J : Type} [Fintype V] [Fintype I] [Fintype J] [DecidableEq I] [DecidableEq J] (ι : V → I → J) :=
  ∀ (A : Type) [Fintype A] [Nonempty A] (f : V → (I → A) → ℝ),
    Fintype.card V * lse (fun a => 𝔼 v, f v a) ≤ lse fun ω : J → A => ∑ v, f v fun i => ω (ι v i)

def win {n} (v : Fin n) (c : Fin 2) := if v.1 % 2 = c then v.castSucc else v.succ

theorem ext_win (n) : Ext (@win (n + 1)) := fun A _ _ f => by
  --> ⊢ (↑(Fintype.card (Fin (n + 1))) * lse fun a => 𝔼 v, f v a) ≤ lse fun ω => ∑ v, f v fun i => ω (win v i)
  let g (v a b) := f v fun c => if v.1 % 2 = c then a else b
  obtain ⟨P, h, k⟩ := path_norm n g 0
  --> P : Fin (n + 1) → A → A → ℝ;  h : ∀ (v : Fin (n + 1)), 𝔼 b, 𝔼 a, rexp (P v a b) = 1
  --> k : ∀ (ω : Fin (n + 1 + 1) → A), pathSum P ω = 0 (ω 0) + pathSum g ω - lse fun ω => 0 (ω 0) + pathSum g ω
  simp only [win, apply_ite]
  --> ⊢ … ≤ lse fun ω => ∑ x, f x fun i => if ↑x % 2 = ↑i then ω x.castSucc else ω x.succ
  change _ ≤ lse (pathSum g)
  --> ⊢ (↑(Fintype.card (Fin (n + 1))) * lse fun a => 𝔼 v, f v a) ≤ lse (pathSum g)
  have e (a : Fin 2 → A) : pathSum g (fun v => a (.ofNat 2 v)) = ∑ v, f v a :=
    sum_congr rfl fun v _ => congrArg (f v) (funext fun c => by split <;> refine congrArg a (Fin.ext ?_) <;> simp <;> omega)
  have t (v : Fin (n + 1)) : 𝔼 a : Fin 2 → A, exp (P v (a (.ofNat 2 v)) (a (.ofNat 2 (v + 1)))) = 1 := by
    rcases v.1.mod_two_eq_zero_or_one with e | e <;> simp [mean_cons, Fin.ofNat, Nat.add_mod, e, h]
    --> e : ↑v % 2 = 1  ⊢ 𝔼 i, 𝔼 i_1, rexp (P v i i_1) = 1
    rw [expect_comm, h]
  have := expect_le_expect (s := univ) fun (a : Fin 2 → A) _ => exp_mean fun v => P v (a (.ofNat 2 v)) (a (.ofNat 2 (v + 1)))
  --> this : 𝔼 i, rexp (𝔼 a, P a (i (Fin.ofNat 2 ↑a)) (i (Fin.ofNat 2 (↑a + 1)))) ≤ 𝔼 i, 𝔼 a, rexp (P a (i (Fin.ofNat 2 ↑a)) (i (Fin.ofNat 2 (↑a + 1))))
  replace k (a : Fin 2 → A) : 𝔼 v, P v (a (.ofNat 2 v)) (a (.ofNat 2 (v + 1))) = 𝔼 v, f v a - lse (pathSum g) / (n + 1) := by
    simp only [Fintype.expect_eq_sum_div_card]
    --> ⊢ (∑ v, …) / ↑(Fintype.card (Fin (n + 1))) = (∑ v, f v a) / ↑(Fintype.card (Fin (n + 1))) - lse (pathSum g) / (↑n + 1)
    exact congr($(k fun v => a (.ofNat 2 v)) / _).trans (by rw [e]; /-> ⊢ (0 (a (Fin.ofNat 2 ↑0)) + ∑ v, f v a - lse fun ω => 0 (ω 0) + pathSum g ω) / ↑(Fintype.card (Fin (n + 1))) = … -/ simp [sub_div])
  rw [expect_comm] at this
  --> this : … ≤ 𝔼 j, 𝔼 i, rexp (P j (i (Fin.ofNat 2 ↑j)) (i (Fin.ofNat 2 (↑j + 1))))
  simp only [t, k, exp_sub, ← expect_div, Fintype.expect_const] at this
  --> this : (𝔼 i, rexp (𝔼 v, f v i)) / rexp (lse (pathSum g) / (↑n + 1)) ≤ 1
  rw [← exp_lse, div_le_one (exp_pos _), exp_le_exp, le_div_iff₀' (by positivity)] at this
  --> this : ((↑n + 1) * lse fun i => 𝔼 v, f v i) ≤ lse (pathSum g)
  simpa

theorem Ext.pi {V I J : Type} [Fintype V] [Fintype I] [Fintype J] [DecidableEq I] [DecidableEq J] {ι : V → I → J}
    (h : Ext ι) (n) : Ext fun (v : Fin n → V) (i : Fin n → I) k => ι (v k) (i k) := by
  induction n with
  | zero =>
    intro A _ _ f
    --> A : Type;  f : (Fin 0 → V) → ((Fin 0 → I) → A) → ℝ
    --> ⊢ (↑(Fintype.card (Fin 0 → V)) * lse fun a => 𝔼 v, f v a) ≤ lse fun ω => ∑ v, f v fun i => ω ((fun v i k => ι (v k) (i k)) v i)
    rw [lse_equiv (Equiv.funUnique _ A).symm, lse_equiv (Equiv.funUnique _ A).symm]
    --> ⊢ (↑(Fintype.card (Fin 0 → V)) * lse fun a => 𝔼 v, f v ((Equiv.funUnique (Fin 0 → I) A).symm a)) ≤ lse fun a => ∑ v, f v fun i => (Equiv.funUnique (Fin 0 → J) A).symm a ((fun v i k => ι (v k) (i k)) v i)
    simp; /-> ⊢ (lse fun a => f default (uniqueElim a)) ≤ lse fun a => f default fun i => a -/ rfl
  | succ n ih =>
    --> ih : Ext fun v i k => ι (v k) (i k)
    intro A _ _ f
    --> A : Type;  f : (Fin (n + 1) → V) → ((Fin (n + 1) → I) → A) → ℝ
    --> ⊢ (↑(Fintype.card (Fin (n + 1) → V)) * lse fun a => 𝔼 v, f v a) ≤ lse fun ω => ∑ v, f v fun i => ω ((fun v i k => ι (v k) (i k)) v i)
    have a := h _ fun v (a : I → (Fin n → J) → A) => ∑ w : Fin n → V, f (Fin.cons v w) fun i => a (i 0) fun k => ι (w k) (i k.succ)
    --> a : (↑(Fintype.card V) * lse fun a => 𝔼 v, ∑ w, f (Fin.cons v w) fun i => a (i 0) fun k => ι (w k) (i k.succ)) ≤ lse fun ω => ∑ v, ∑ w, f (Fin.cons v w) fun i => (fun i => ω (ι v i)) (i 0) fun k => ι (w k) (i k.succ)
    have b := ih _ fun w (a : (Fin n → I) → I → A) => 𝔼 v, f (Fin.cons v w) fun i => a (i ·.succ) (i 0)
    --> b : (↑(Fintype.card (Fin n → V)) * lse fun a => 𝔼 v, 𝔼 v_1, f (Fin.cons v_1 v) fun i => a (fun x => i x.succ) (i 0)) ≤ lse fun ω => ∑ v, 𝔼 v_1, f (Fin.cons v_1 v) fun i => (fun i => ω ((fun v i k => ι (v k) (i k)) v i)) (fun x => i x.succ) (i 0)
    let e (X) : (X → (Fin n → X) → A) ≃ ((Fin (n + 1) → X) → A) :=
      ⟨fun a i => a (i 0) (Fin.tail i), fun a x y => a (Fin.cons x y), fun _ => rfl, fun _ => by simp⟩
    rw [lse_equiv (.piComm _) fun _ => ∑ _, _] at b
    --> b : … ≤ lse fun a => ∑ x, 𝔼 v, f (Fin.cons v x) fun i => (fun i => (Equiv.piComm fun a b => A) a ((fun v i k => ι (v k) (i k)) x i)) (fun x => i x.succ) (i 0)
    simp only [expect_sum_comm] at a
    --> a : (↑(Fintype.card V) * lse fun a => ∑ j, 𝔼 i, f (Fin.cons i j) fun i => a (i 0) fun k => ι (j k) (i k.succ)) ≤ lse fun ω => ∑ x, ∑ x_1, f (Fin.cons x x_1) fun i => ω (ι x (i 0)) fun k => ι (x_1 k) (i k.succ)
    refine le_trans (le_of_eq ?_) (((mul_le_mul_of_nonneg_left b (Nat.cast_nonneg _)).trans a).trans_eq ?_)
    --> ⊢ … = ↑(Fintype.card V) * (↑(Fintype.card (Fin n → V)) * lse fun a => 𝔼 v, 𝔼 v_1, f (Fin.cons v_1 v) fun i => a (fun x => i x.succ) (i 0))
    · rw [lse_equiv ((Equiv.piComm _).trans (e I)), ← mul_assoc]
      --> e : (X : Type) → (X → (Fin n → X) → A) ≃ ((Fin (n + 1) → X) → A)
      --> ⊢ (↑(Fintype.card (Fin (n + 1) → V)) * lse fun a => 𝔼 v, f v (((Equiv.piComm fun a b => A).trans (e I)) a)) = ↑(Fintype.card V) * ↑(Fintype.card (Fin n → V)) * …
      simp only [mean_cons]; congr 1; /-> ⊢ ↑(Fintype.card (Fin (n + 1) → V)) = ↑(Fintype.card V) * ↑(Fintype.card (Fin n → V)) -/ simp [pow_succ']
    --> e : (X : Type) → (X → (Fin n → X) → A) ≃ ((Fin (n + 1) → X) → A)
    --> ⊢ (lse fun ω => ∑ x, ∑ x_1, f (Fin.cons x x_1) fun i => ω (ι x (i 0)) fun k => ι (x_1 k) (i k.succ)) = …
    · simp only [lse_equiv (e J), ← (Fin.consEquiv fun _ => V).sum_comp, Fintype.sum_prod_type]; /-> ⊢ … = lse fun a => ∑ x, ∑ y, f ((Fin.consEquiv fun x => V) (x, y)) fun i => (e J) a fun k => ι ((Fin.consEquiv fun x => V) (x, y) k) (i k) -/ rfl

end
end SP
end

section -- C.Ideal

/-! A weighted chain with one random number for each site and step, on a torus and on its cover. -/
namespace SP
open Finset Real Chance Classical
open scoped BigOperators
noncomputable section
variable {V S : Type} [DecidableEq V] [DecidableEq S] {Z : ℕ} [NeZero Z]

def Gr.Free (Γ : Gr V) (x u) := Γ.Up x u ∨ Γ.Dn x u
theorem Gr.pass_one (Γ : Gr V) (x u) : Γ.pass 1 1 x u = ind (Γ.Free x u) := by grind [pass, ind, Free]

structure Rule (V : Type) (Z : ℕ) where
  Γ : Gr V
  I : ℕ → Finset V
  flip : ℕ → V → Bool → ZMod Z → Bool
  lw : ℕ → V → Bool → Bool → ℝ

namespace Rule
variable (R : Rule V Z)
def κ (θ : ℝ) (k u e t) := (𝔼 z, ind (R.flip k u e z = t)) * exp (θ * R.lw k u e t)
def K (θ k f x) := kern (R.I k) (fun u => metro (R.Γ.pass 1 1 x u) (R.κ θ k u (x u))) f x
def total (θ n) := back (R.K θ) n (fun _ => 1) fun _ => false
def move (z : ℕ → V → ZMod Z) (k) (x : V → Bool) (u) := x u ^^ decide (u ∈ R.I k ∧ R.Γ.Free x u ∧ R.flip k u (x u) (z k u))
def X (z) := iter (R.move z) fun _ => false
def gain (k) (x y : V → Bool) (u) := if R.Γ.Free x u then R.lw k u (x u) (x u ^^ y u) else 0
def LW (z k) := R.gain k (R.X z k) (R.X z (k + 1))

theorem mean_bool {A} [Fintype A] (b : A → Bool) (g : Bool → ℝ) :
    𝔼 z, g (b z) = (𝔼 z, ind (b z = false)) * g false + (𝔼 z, ind (b z = true)) * g true := by
  simp only [expect_mul, ← expect_add_distrib]
  --> ⊢ 𝔼 z, g (b z) = 𝔼 i, (ind (b i = false) * g false + ind (b i = true) * g true)
  congr! 1 with z; /-> z : A;  a✝ : z ∈ univ  ⊢ g (b z) = ind (b z = false) * g false + ind (b z = true) * g true -/ cases b z <;> simp

theorem ideal {ι : Type} [Fintype ι] [DecidableEq ι] (θ n) (j : ℕ → V → ι) (tm : ι → ℕ) (h : ∀ k < n, ∀ u, tm (j k u) = k)
    (inj : ∀ k, Set.InjOn (j k) (R.I k)) :
    𝔼 ω : ι → ZMod Z, exp (θ * ∑ k ∈ range n, ∑ u ∈ R.I k, R.LW (fun k u => ω (j k u)) k u) = R.total θ n := by
  obtain ⟨e, he⟩ := exists_injective_nat ι
  --> e : ι → ℕ;  he : Function.Injective e
  have dep (k) (hk : k < n) (x) : Dep {i | e.extend tm 0 i = k} fun d => R.move (fun k u => randint d (e (j k u)) Z) k x :=
    (Dep.pi fun i : {i // tm i = k} => Dep.randint (j := e i) (by simp [he, i.2]) Z).map
      fun v => R.move (fun _ u => v ⟨_, h k hk u⟩) k x
  rw [← Ex_vector he]
  --> ⊢ (Ex fun d => rexp (θ * ∑ k ∈ range n, ∑ u ∈ R.I k, R.LW (fun k u => (fun i => ↑(randint d (e i) Z)) (j k u)) k u)) = R.total θ n
  refine .trans (by simp only [pathWt, mul_one, ← exp_sum, mul_sum]; rfl) (Ex_chain _ (fun k x y => ∏ u ∈ R.I k, exp (θ * R.gain k x y u))
    (fun _ x => x) (R.K θ) (fun _ => True) _ trivial (by simp) dep (fun k hk x _ f => ?_) _)
  --> k : ℕ;  hk : k < n;  x : V → Bool;  x✝ : True;  f : (V → Bool) → ℝ
  --> ⊢ (Ex fun d => (∏ u ∈ R.I k, rexp (θ * R.gain k x (R.move (fun k u => ↑(randint d (e (j k u)) Z)) k x) u)) * f (R.move (fun k u => ↑(randint d (e (j k u)) Z)) k x)) = R.K θ k f x
  refine Ex_kern (dep k hk x).sim (fun y => ∏ u ∈ R.I k, exp (θ * R.gain k x y u)) id _ f (by simp +contextual [move]) fun g => ?_
  --> g : V → Bool → ℝ
  --> ⊢ (Ex fun d => … * ∏ u ∈ R.I k, g u (x u ^^ id … u)) = ∏ u ∈ R.I k, (metro (R.Γ.pass 1 1 x u) (R.κ θ k u (x u)) false * g u false + metro (R.Γ.pass 1 1 x u) (R.κ θ k u (x u)) true * g u true)
  let F (u b) := if R.Γ.Free x u then exp (θ * R.lw k u (x u) b) * g u b else g u false
  refine (Ex_congr fun d => ?_).trans ((Ex_prod (he.comp_injOn (inj k))
    fun u => (Dep.num _ Z).map fun r : ℕ => F u (R.flip k u (x u) r)).trans (prod_congr rfl fun u _ => ?_))
  --> d : Draw  ⊢ … = ∏ i ∈ R.I k, F i (R.flip k i (x i) ↑(randint d ((e ∘ j k) i) Z))
  · rw [← prod_mul_distrib]
    --> ⊢ ∏ x_1 ∈ R.I k, rexp (θ * R.gain k x … x_1) * g x_1 (x x_1 ^^ id … x_1) = …
    congr! 1 with u hu
    --> u : V;  hu : u ∈ R.I k
    --> ⊢ rexp (θ * R.gain k x … u) * g u (x u ^^ id … u) = F u (R.flip k u (x u) ↑(randint d ((e ∘ j k) u) Z))
    by_cases c : R.Γ.Free x u <;> simp [F, gain, move, c, hu]
  --> u : V;  x✝ : u ∈ R.I k  ⊢ (Ex fun d => F u (R.flip k u (x u) ↑(randint d ((e ∘ j k) u) Z))) = … + …
  · trans 𝔼 z, F u (R.flip k u (x u) z)
    --> ⊢ (Ex fun d => F u (R.flip k u (x u) ↑(randint d ((e ∘ j k) u) Z))) = 𝔼 z, F u (R.flip k u (x u) z)
    · rw [Ex_randint _ (NeZero.pos Z) fun r => F u (R.flip k u (x u) r), ← sum_zmod]; /-> ⊢ (∑ x_1, F u (R.flip k u (x u) ↑x_1.val)) / ↑Z = 𝔼 z, F u (R.flip k u (x u) z) -/ simp [expect_eq_sum_div_card]
    --> ⊢ 𝔼 z, F u (R.flip k u (x u) z) = …
    by_cases c : R.Γ.Free x u
    --> c : R.Γ.Free x u
    rw [mean_bool]
    --> ⊢ (𝔼 z, ind (R.flip k u (x u) z = false)) * F u false + (𝔼 z, ind (R.flip k u (x u) z = true)) * F u true = …
    all_goals simp [F, metro, Gr.pass_one, c, κ, mul_assoc]

theorem total_le {Λ} (n) (h : ∀ k, R.Γ.Indep (R.I k) ∧ R.I k ⊆ Λ) (s : ∀ k u, SubInv (R.κ 1 k u)) :
    R.total 1 n ≤ {x | R.Γ.Valid Λ x}.ncard := by
  have fin : {x : V → Bool | ∀ u, x u → u ∈ Λ}.Finite :=
    Λ.finite_toSet.powerset.preimage (f := fun x : V → Bool => {u | x u}) (by simp [Set.InjOn, Set.ext_iff, funext_iff])
  have t := Shrinks.back (fun k => shrinks_metro (Ω := fin.toFinset) (o := 1) 1 1 (R.κ 1 k) (by simp) (by simp) (s k) (h k).1 (h k).2
    (by have := (h k).2; simp [tog]; grind) (by simp)) n 1 (by simp)
  --> t : (∀ (x : V → Bool), 0 ≤ back (fun k f x => kern (R.I k) (fun u => metro (R.Γ.pass (1 u) (1 u) x u) (R.κ 1 k u (x u))) f x) n 1 x) ∧ ∑ x ∈ fin.toFinset, (fun x => ind (R.Γ.Valid Λ x) * 1 x) x * back (fun k f x => kern (R.I k) (fun u => metro (R.Γ.pass (1 u) (1 u) x u) (R.κ 1 k u (x u))) f x) n 1 x ≤ ∑ x ∈ fin.toFinset, (fun x => ind (R.Γ.Valid Λ x) * 1 x) x * 1 x
  have v : R.Γ.Valid Λ fun _ => false := ⟨0, by simp [Gr.Ht], by simp, rfl⟩
  --> v : R.Γ.Valid Λ fun x => false
  refine le_trans ?_ ((single_le_sum (a := fun _ => false) (fun x _ => mul_nonneg (by simp) (t.1 x)) (by simp)).trans (t.2.trans ?_))
  --> ⊢ R.total 1 n ≤ (ind (R.Γ.Valid Λ fun x => false) * 1 fun x => false) * back (fun k f x => kern (R.I k) (fun u => metro (R.Γ.pass (1 u) (1 u) x u) (R.κ 1 k u (x u))) f x) n 1 fun x => false
  · simp [v]; /-> ⊢ R.total 1 n ≤ back (fun k f x => kern (R.I k) (fun u => metro (R.Γ.pass 1 1 x u) (R.κ 1 k u (x u))) f x) n 1 fun x => false -/ rfl
  --> ⊢ ∑ x ∈ fin.toFinset, (fun x => ind (R.Γ.Valid Λ x) * 1 x) x * 1 x ≤ ↑{x | R.Γ.Valid Λ x}.ncard
  · simp [ind]
    --> ⊢ #({x ∈ fin.toFinset | R.Γ.Valid Λ x}) ≤ {x | R.Γ.Valid Λ x}.ncard
    rw [← Set.ncard_coe_finset]
    --> ⊢ (↑({x ∈ fin.toFinset | R.Γ.Valid Λ x})).ncard ≤ {x | R.Γ.Valid Λ x}.ncard
    exact Set.ncard_le_ncard (by simp) (fin.subset fun x ⟨t, _, z, e⟩ u => not_imp_not.1 fun k => by simp [← e, parity, z u k])

def pull (R : Rule S Z) (ρ : V → S) (Γ : Gr V) (I : ℕ → Finset V) : Rule V Z := ⟨Γ, I, fun k u => R.flip k (ρ u), fun k u => R.lw k (ρ u)⟩

theorem locality (R : Rule S Z) {ρ : V → S} {Γ : Gr V} (I : ℕ → Finset V) (fr : ∀ y u, Γ.Free (y ∘ ρ) u ↔ R.Γ.Free y (ρ u))
    (z : ℕ → V → ZMod Z) (z' : ℕ → S → ZMod Z) {st : ℕ → V → Prop}
    (cl : ∀ k u, ρ u ∈ R.I k → st k u → ∀ l < k, ∀ v, Γ.Near u v → ρ v ∈ R.I l → st l v)
    (sub : ∀ k, ∀ u ∈ I k, ρ u ∈ R.I k) (h : ∀ k u, ρ u ∈ R.I k → st k u → u ∈ I k ∧ z k u = z' k (ρ u))
    (k u) (a : ρ u ∈ R.I k) (b : st k u) :
    (R.pull ρ Γ I).X z (k + 1) u = R.X z' (k + 1) (ρ u) ∧ (R.pull ρ Γ I).LW z k u = R.LW z' k (ρ u) := by
  induction k using Nat.strong_induction_on generalizing u with | _ k ih => ?_
  --> ih : ∀ m < k, ∀ (u : V), ρ u ∈ R.I m → st m u → (R.pull ρ Γ I).X z (m + 1) u = R.X z' (m + 1) (ρ u) ∧ (R.pull ρ Γ I).LW z m u = R.LW z' m (ρ u)
  have e (v) (n : Γ.Near u v) (l) (hl : l ≤ k) : (R.pull ρ Γ I).X z l v = (R.X z' l ∘ ρ) v := by
    induction l with
    --> hl : 0 ≤ k  ⊢ (R.pull ρ Γ I).X z 0 v = (R.X z' 0 ∘ ρ) v
    | zero => rfl
    | succ l i =>
      --> i : l ≤ k → (R.pull ρ Γ I).X z l v = (R.X z' l ∘ ρ) v;  hl : l + 1 ≤ k
      --> ⊢ (R.pull ρ Γ I).X z (l + 1) v = (R.X z' (l + 1) ∘ ρ) v
      by_cases m : ρ v ∈ R.I l
      --> m : ρ v ∈ R.I l
      · exact (ih l hl v m (cl k u a b l hl v n m)).1
      --> m : ρ v ∉ R.I l
      · simpa [X, iter, move, m, show v ∉ (R.pull ρ Γ I).I l from mt (sub l v) m] using i (by omega)
  have f : Γ.Free _ u ↔ _ := ((Gr.near_congr (e · · k le_rfl)).elim or_congr).trans (fr _ u)
  --> f : Γ.Free ((R.pull ρ Γ I).X z k) u ↔ R.Γ.Free (R.X z' k) (ρ u)
  replace e := e u (.inl rfl) k le_rfl
  --> e : (R.pull ρ Γ I).X z k u = (R.X z' k ∘ ρ) u
  simp only [X, pull] at e f
  --> f : Γ.Free (iter ({ Γ := Γ, I := I, flip := fun k u => R.flip k (ρ u), lw := fun k u => R.lw k (ρ u) }.move z) (fun x => false) k) u ↔ R.Γ.Free (iter (R.move z') (fun x => false) k) (ρ u)
  --> e : iter ({ Γ := Γ, I := I, flip := fun k u => R.flip k (ρ u), lw := fun k u => R.lw k (ρ u) }.move z) (fun x => false) k u = (iter (R.move z') (fun x => false) k ∘ ρ) u
  simp [LW, gain, X, iter, move, pull, e, f, a, h k u a b]

/-- A cover whose updates fall into blocks, each depending only on the 2 × 2 × 2 blocks from it on. -/
structure Cover (R : Rule S Z) (Γ : Gr V) (ρ : V → S) (blk : ℕ → V → Pt) (B : ℕ → S → Fin 3 → Fin 2) : Prop where
  fr : ∀ y u, Γ.Free (y ∘ ρ) u ↔ R.Γ.Free y (ρ u)
  par : ∀ k u j, blk k u j % 2 = B k (ρ u) j
  inj : ∀ k, Function.Injective fun u => (blk k u, ρ u)
  surj : ∀ k s (b : Pt), (∀ j, b j % 2 = B k s j) → ∃ u, blk k u = b ∧ ρ u = s
  star : ∀ b, ∃ st : ℕ → V → Prop, (∀ k u, blk k u = b → st k u) ∧ (∀ k u, st k u → ∀ j, blk k u j = b j ∨ blk k u j = b j + 1) ∧
    ∀ k u, ρ u ∈ R.I k → st k u → ∀ l < k, ∀ v, Γ.Near u v → ρ v ∈ R.I l → st l v

theorem Cover.fold [Fintype S] {R : Rule S Z} {Γ : Gr V} {ρ blk B} (h : Cover R Γ ρ blk B) (M n C : ℕ) (I : ℕ → Finset V)
    (hI : ∀ k u, u ∈ I k ↔ blk k u ∈ cube 0 (2 * M + 3 : ℕ) ∧ ρ u ∈ R.I k) (hC : ∀ k < n, ∀ s e t, -R.lw k s e t ≤ C) :
    exp ((2 * M + 2) ^ 3 * log (R.total (1 / 8) n) - n * (((2 * M + 3) ^ 3 - (2 * M + 2) ^ 3) * Fintype.card S * C)) ≤
      (R.pull ρ Γ I).total 1 n := by
  let cl (m) (b : Pt) (j) : Fin (m + 1) := ⟨min (b j).toNat m, by omega⟩
  have tm (k) (h : k < n) : k % (n + 1) = k := Nat.mod_eq_of_lt (by omega)
  rw [← R.ideal _ n (fun k s => (B k s, Fin.ofNat (n + 1) k, s)) (·.2.1) (fun k h _ => tm k h) fun _ _ _ _ _ e => congr($(e).2.2),
    ← ideal _ 1 n (fun k u => (cl (2 * M + 2) (blk k u), Fin.ofNat (n + 1) k, ρ u)) (·.2.1) (fun k h _ => tm k h),
    mean_equiv (Equiv.curry ..).symm, mean_equiv (Equiv.curry _ (_ × _) _).symm, ← exp_lse, ← exp_lse, log_exp, exp_le_exp]
  swap
  --> ⊢ ∀ (k : ℕ), Set.InjOn (fun u => (cl (2 * M + 2) (blk k u), Fin.ofNat (n + 1) k, ρ u)) ↑((R.pull ρ Γ I).I k)
  · intro k u a v b e
    --> k : ℕ;  u : V;  a : u ∈ ↑((R.pull ρ Γ I).I k);  v : V;  b : v ∈ ↑((R.pull ρ Γ I).I k)
    --> e : (fun u => (cl (2 * M + 2) (blk k u), Fin.ofNat (n + 1) k, ρ u)) u = (fun u => (cl (2 * M + 2) (blk k u), Fin.ofNat (n + 1) k, ρ u)) v
    --> ⊢ u = v
    replace a := ((hI k u).1 a).1; replace b := ((hI k v).1 b).1
    --> a : blk k u ∈ cube 0 ↑(2 * M + 3);  b : blk k v ∈ cube 0 ↑(2 * M + 3)
    apply h.inj k
    --> ⊢ (fun u => (blk k u, ρ u)) u = (fun u => (blk k u, ρ u)) v
    simp [cl, funext_iff] at a b e ⊢; clear * - a b e; /-> a : ∀ (j : Fin 3), 0 ≤ blk k u j ∧ blk k u j < 2 * ↑M + 3;  b : ∀ (j : Fin 3), 0 ≤ blk k v j ∧ blk k v j < 2 * ↑M + 3;  e : (∀ (x : Fin 3), min (blk k u x).toNat (2 * M + 2) = min (blk k v x).toNat (2 * M + 2)) ∧ ρ u = ρ v  ⊢ (∀ (x : Fin 3), blk k u x = blk k v x) ∧ ρ u = ρ v -/ grind
  --> ⊢ ((2 * ↑M + 2) ^ 3 * lse fun a => 1 / 8 * ∑ k ∈ range n, ∑ u ∈ R.I k, R.LW (fun k u => (Equiv.curry (Fin 3 → Fin 2) (Fin (n + 1) × S) (ZMod Z)).symm a (B k u, Fin.ofNat (n + 1) k, u)) k u) - … ≤ lse fun a => 1 * ∑ k ∈ range n, ∑ u ∈ (R.pull ρ Γ I).I k, (R.pull ρ Γ I).LW (fun k u => (Equiv.curry (Fin 3 → Fin (2 * M + 2 + 1)) (Fin (n + 1) × S) (ZMod Z)).symm a (cl (2 * M + 2) (blk k u), Fin.ofNat (n + 1) k, ρ u)) k u
  have := (ext_win (2 * M + 1)).pi 3 (Fin (n + 1) × S → ZMod Z) fun v a => ∑ k ∈ range n, ∑ s ∈ R.I k,
    ind (∀ j, (v j).1 % 2 = B k s j) * R.LW (fun k s => a (B k s) (.ofNat _ k, s)) k s
  --> this : (↑(Fintype.card (Fin 3 → Fin (2 * M + 1 + 1))) * lse fun a => 𝔼 v, ∑ k ∈ range n, ∑ s ∈ R.I k, ind (∀ (j : Fin 3), ↑(v j) % 2 = ↑(B k s j)) * R.LW (fun k s => a (B k s) (Fin.ofNat (n + 1) k, s)) k s) ≤ lse fun ω => ∑ v, ∑ k ∈ range n, ∑ s ∈ R.I k, ind (∀ (j : Fin 3), ↑(v j) % 2 = ↑(B k s j)) * R.LW (fun k s => (fun i => ω ((fun v i k => win (v k) (i k)) v i)) (B k s) (Fin.ofNat (n + 1) k, s)) k s
  have half (c : Fin 2) : ∑ v : Fin (2 * M + 1 + 1), ind (v.1 % 2 = c) = M + 1 := by
    rw [← sum_range fun v => ind (v % 2 = c)]; clear * -
    --> ⊢ ∑ i ∈ range (2 * M + 1 + 1), ind (i % 2 = ↑c) = ↑M + 1
    induction M <;> rw [sum_range_succ, sum_range_succ] <;> fin_cases c <;> simp_all [mul_add, Nat.add_mod]
  have e (c : Fin 3 → Fin 2) : 𝔼 v : Fin 3 → Fin (2 * M + 1 + 1), ind (∀ j, (v j).1 % 2 = c j) = 1 / 8 := by
    have := Fintype.prod_sum fun j (v : Fin (2 * M + 1 + 1)) => ind (v.1 % 2 = c j)
    --> this : ∏ i, ∑ j, ind (↑j % 2 = ↑(c i)) = ∑ x, ∏ i, ind (↑(x i) % 2 = ↑(c i))
    simp [half, prod_ind] at this
    --> this : (↑M + 1) ^ 3 = ∑ x, ind (∀ (i : Fin 3), ↑(x i) % 2 = ↑(c i))
    simp [expect_eq_sum_div_card, ← this]; field_simp; /-> ⊢ (↑M + 1) ^ 3 * 8 = (↑M * 2 + 1 + 1) ^ 3 -/ ring
  simp only [expect_sum_comm, ← expect_mul, e, ← mul_sum] at this
  --> this : (… * lse fun a => 1 / 8 * ∑ i ∈ range n, ∑ i_1 ∈ R.I i, R.LW … i i_1) ≤ lse fun ω => ∑ x, ∑ x_1 ∈ range n, ∑ x_2 ∈ R.I x_1, ind (∀ (j : Fin 3), ↑(x j) % 2 = ↑(B x_1 x_2 j)) * R.LW (fun k s => ω (fun k_1 => win (x k_1) (B k s k_1)) (Fin.ofNat (n + 1) k, s)) x_1 x_2
  rw [sub_le_iff_le_add]
  --> ⊢ … ≤ (lse …) + ↑n * (((2 * ↑M + 3) ^ 3 - (2 * ↑M + 2) ^ 3) * ↑(Fintype.card S) * ↑C)
  refine le_trans (le_of_eq (congrArg₂ _ (by simp; ring) rfl)) (this.trans ?_)
  --> ⊢ (lse fun ω => ∑ x, ∑ x_1 ∈ range n, ∑ x_2 ∈ R.I x_1, ind (∀ (j : Fin 3), ↑(x j) % 2 = ↑(B x_1 x_2 j)) * R.LW (fun k s => ω (fun k_1 => win (x k_1) (B k s k_1)) (Fin.ofNat (n + 1) k, s)) x_1 x_2) ≤ …
  clear this e half
  rw [← exp_le_exp, exp_add, exp_lse, exp_lse, expect_mul]
  --> ⊢ 𝔼 a, rexp (∑ x, ∑ x_1 ∈ range n, ∑ x_2 ∈ R.I x_1, … * R.LW (fun k s => a … (Fin.ofNat (n + 1) k, s)) x_1 x_2) ≤ 𝔼 i, rexp (1 * ∑ k ∈ range n, ∑ u ∈ (R.pull ρ Γ I).I k, (R.pull ρ Γ I).LW (fun k u => … i …) k u) * rexp (↑n * …)
  refine expect_le_expect fun ω _ => ?_
  --> ω : (Fin 3 → Fin (2 * M + 1 + 1 + 1)) → Fin (n + 1) × S → ZMod Z;  x✝ : ω ∈ univ
  --> ⊢ rexp (∑ x, ∑ x_1 ∈ range n, ∑ x_2 ∈ R.I x_1, … * R.LW (fun k s => ω … (Fin.ofNat (n + 1) k, s)) x_1 x_2) ≤ rexp (1 * ∑ k ∈ range n, ∑ u ∈ (R.pull ρ Γ I).I k, (R.pull ρ Γ I).LW (fun k u => … ω …) k u) * …
  rw [← exp_add, exp_le_exp, ← sub_le_iff_le_add', one_mul, sum_comm, ← sum_sub_distrib]
  --> ⊢ ∑ x ∈ range n, (∑ x_1, ∑ x_2 ∈ R.I x, ind (∀ (j : Fin 3), ↑(x_1 j) % 2 = ↑(B x x_2 j)) * R.LW (fun k s => ω (fun k_1 => win (x_1 k_1) (B k s k_1)) (Fin.ofNat (n + 1) k, s)) x x_2 - ∑ u ∈ (R.pull ρ Γ I).I x, (R.pull ρ Γ I).LW … x u) ≤ ↑n * …
  refine (sum_le_card_nsmul _ _ _ fun k hk => ?_).trans_eq (by rw [card_range, nsmul_eq_mul])
  --> k : ℕ;  hk : k ∈ range n
  --> ⊢ ∑ x, ∑ x_1 ∈ R.I k, ind (∀ (j : Fin 3), ↑(x j) % 2 = ↑(B k x_1 j)) * R.LW (fun k s => ω (fun k_1 => win (x k_1) (B k s k_1)) (Fin.ofNat (n + 1) k, s)) k x_1 - ∑ u ∈ (R.pull ρ Γ I).I k, (R.pull ρ Γ I).LW … k u ≤ … * ↑C
  rw [← sum_filter_add_sum_filter_not (I k) (blk k · ∈ cube 0 (2 * M + 2 : ℕ)) _ |>.trans (rfl : _ = Finset.sum ((R.pull ρ Γ I).I k) _),
    ← sub_sub, sub_eq_zero_of_eq (a := ∑ _, _), zero_sub, ← sum_neg_distrib]
  --> ⊢ ∑ x ∈ I k with blk k x ∉ cube 0 ↑(2 * M + 2), -(R.pull ρ Γ I).LW … k x ≤ …
  · refine (sum_le_card_nsmul _ _ (C : ℝ) fun u _ => ?_).trans ?_
    --> u : V;  x✝ : u ∈ {x ∈ I k | blk k x ∉ cube 0 ↑(2 * M + 2)}  ⊢ -(R.pull ρ Γ I).LW … k u ≤ ↑C
    · unfold LW gain; split
      --> h✝ : (R.pull ρ Γ I).Γ.Free ((R.pull ρ Γ I).X (fun k u => (Equiv.curry (Fin 3 → Fin (2 * M + 2 + 1)) (Fin (n + 1) × S) (ZMod Z)).symm ω (cl (2 * M + 2) (blk k u), Fin.ofNat (n + 1) k, ρ u)) k) u
      --> ⊢ -(R.pull ρ Γ I).lw k u ((R.pull ρ Γ I).X … k u) ((R.pull ρ Γ I).X (fun k u => (Equiv.curry (Fin 3 → Fin (2 * M + 2 + 1)) (Fin (n + 1) × S) (ZMod Z)).symm ω (cl (2 * M + 2) (blk k u), Fin.ofNat (n + 1) k, ρ u)) k u ^^ (R.pull ρ Γ I).X (fun k u => (Equiv.curry (Fin 3 → Fin (2 * M + 2 + 1)) (Fin (n + 1) × S) (ZMod Z)).symm ω (cl (2 * M + 2) (blk k u), Fin.ofNat (n + 1) k, ρ u)) (k + 1) u) ≤ ↑C
      exacts [hC k (mem_range.1 hk) .., by simp]
    --> ⊢ #({x ∈ I k | blk k x ∉ cube 0 ↑(2 * M + 2)}) • ↑C ≤ …
    grw [nsmul_eq_mul, card_le_card_of_injOn (t := (cube 0 (2 * M + 3 : ℕ) \ cube 0 (2 * M + 2 : ℕ)) ×ˢ univ) _
      (fun u => by simp +contextual [hI, -mem_cube]) (h.inj k).injOn]
    --> ⊢ ↑(#((cube 0 ↑(2 * M + 3) \ cube 0 ↑(2 * M + 2)) ×ˢ univ)) * ↑C ≤ …
    rw [card_product, Nat.cast_mul, cast_card_sdiff (by intro; simp; /-> x✝ : Pt  ⊢ (∀ (j : Fin 3), 0 ≤ x✝ j ∧ x✝ j < 2 * ↑M + 2) → ∀ (j : Fin 3), 0 ≤ x✝ j ∧ x✝ j < 2 * ↑M + 3 -/ grind)]
    --> ⊢ (↑(#(cube 0 ↑(2 * M + 3))) - ↑(#(cube 0 ↑(2 * M + 2)))) * ↑(#univ) * ↑C ≤ …
    simp only [card_cube, sub_zero, Int.toNat_natCast]; /-> ⊢ (↑((2 * M + 3) ^ 3) - ↑((2 * M + 2) ^ 3)) * ↑(#univ) * ↑C ≤ … -/ simp
  --> ⊢ … = ∑ x ∈ I k with blk k x ∈ cube 0 ↑(2 * M + 2), (R.pull ρ Γ I).LW … k x
  simp only [ind, boole_mul]
  --> ⊢ (∑ x, ∑ x_1 ∈ R.I k, if ∀ (j : Fin 3), ↑(x j) % 2 = ↑(B k x_1 j) then … else 0) = …
  rw [← sum_product', ← @sum_filter _ _ _ _ _ (decPred _)]; rw [filter_congr_decidable]
  --> ⊢ ∑ a ∈ univ ×ˢ R.I k with ∀ (j : Fin 3), ↑(a.1 j) % 2 = ↑(B k a.2 j), R.LW (fun k s => ω (fun k_1 => win (a.1 k_1) (B k s k_1)) (Fin.ofNat (n + 1) k, s)) k a.2 = …
  have c {u} (a : u ∈ {u ∈ I k | blk k u ∈ cube 0 (2 * M + 2 : ℕ)}) (j) : (cl (2 * M + 1) (blk k u) j : ℤ) = blk k u j := by
    have := mem_cube.1 (mem_filter.1 a).2 j; simp only [cl]; /-> this : 0 ≤ blk k u j ∧ blk k u j < ↑(2 * M + 2)  ⊢ ↑(min (blk k u j).toNat (2 * M + 1)) = blk k u j -/ omega
  refine (sum_nbij (fun u => (cl _ (blk k u), ρ u)) (fun u a => ?_) (fun u a v b e => h.inj k ?_) (fun p a => ?_) fun u a => ?_).symm
  --> u : V;  a : u ∈ {x ∈ I k | blk k x ∈ cube 0 ↑(2 * M + 2)}
  --> ⊢ (cl (2 * M + 1) (blk k u), ρ u) ∈ {a ∈ univ ×ˢ R.I k | ∀ (j : Fin 3), ↑(a.1 j) % 2 = ↑(B k a.2 j)}
  · simp [((hI k u).1 (mem_filter.1 a).1).2]; intro j; have := c a j; have := h.par k u j; /-> j : Fin 3;  this✝ : ↑↑(cl (2 * M + 1) (blk k u) j) = blk k u j;  this : blk k u j % 2 = ↑↑(B k (ρ u) j)  ⊢ ↑(cl (2 * M + 1) (blk k u) j) % 2 = ↑(B k (ρ u) j) -/ omega
  --> u : V;  a : u ∈ ↑({x ∈ I k | blk k x ∈ cube 0 ↑(2 * M + 2)});  v : V
  --> b : v ∈ ↑({x ∈ I k | blk k x ∈ cube 0 ↑(2 * M + 2)})
  --> e : (fun u => (cl (2 * M + 1) (blk k u), ρ u)) u = (fun u => (cl (2 * M + 1) (blk k u), ρ u)) v
  --> ⊢ (fun u => (blk k u, ρ u)) u = (fun u => (blk k u, ρ u)) v
  · rw [Prod.mk.injEq] at *; /-> e : cl (2 * M + 1) (blk k u) = cl (2 * M + 1) (blk k v) ∧ ρ u = ρ v  ⊢ blk k u = blk k v ∧ ρ u = ρ v -/ exact ⟨funext fun j => by rw [← c a, ← c b, e.1], e.2⟩
  --> p : (Fin 3 → Fin (2 * M + 1 + 1)) × S
  --> a : p ∈ ↑({a ∈ univ ×ˢ R.I k | ∀ (j : Fin 3), ↑(a.1 j) % 2 = ↑(B k a.2 j)})
  --> ⊢ p ∈ (fun u => (cl (2 * M + 1) (blk k u), ρ u)) '' ↑({x ∈ I k | blk k x ∈ cube 0 ↑(2 * M + 2)})
  · obtain ⟨v, s⟩ := p; simp at a
    --> v : Fin 3 → Fin (2 * M + 1 + 1);  s : S;  a : s ∈ R.I k ∧ ∀ (j : Fin 3), ↑(v j) % 2 = ↑(B k s j)
    --> ⊢ (v, s) ∈ (fun u => (cl (2 * M + 1) (blk k u), ρ u)) '' ↑({x ∈ I k | blk k x ∈ cube 0 ↑(2 * M + 2)})
    obtain ⟨u, e, rfl⟩ := h.surj k s (v ·) (mod_cast a.2)
    --> u : V;  e : blk k u = fun x => ↑↑(v x);  a : ρ u ∈ R.I k ∧ ∀ (j : Fin 3), ↑(v j) % 2 = ↑(B k (ρ u) j)
    --> ⊢ (v, ρ u) ∈ (fun u => (cl (2 * M + 1) (blk k u), ρ u)) '' ↑({x ∈ I k | blk k x ∈ cube 0 ↑(2 * M + 2)})
    refine ⟨u, ?_⟩
    --> ⊢ u ∈ ↑({x ∈ I k | blk k x ∈ cube 0 ↑(2 * M + 2)}) ∧ (fun u => (cl (2 * M + 1) (blk k u), ρ u)) u = (v, ρ u)
    simp [hI, e, a, cl, funext_iff, Fin.ext_iff, all3]; /-> ⊢ ((↑↑(v 0) < 2 * ↑M + 3 ∧ ↑↑(v 1) < 2 * ↑M + 3 ∧ ↑↑(v 2) < 2 * ↑M + 3) ∧ ↑↑(v 0) < 2 * ↑M + 2 ∧ ↑↑(v 1) < 2 * ↑M + 2 ∧ ↑↑(v 2) < 2 * ↑M + 2) ∧ ↑(v 0) ≤ 2 * M + 1 ∧ ↑(v 1) ≤ 2 * M + 1 ∧ ↑(v 2) ≤ 2 * M + 1 -/ omega
  --> u : V;  a : u ∈ {x ∈ I k | blk k x ∈ cube 0 ↑(2 * M + 2)}
  --> ⊢ (R.pull ρ Γ I).LW … k u = R.LW (fun k_1 s => ω (fun k_2 => win ((cl (2 * M + 1) (blk k u), ρ u).1 k_2) (B k_1 s k_2)) (Fin.ofNat (n + 1) k_1, s)) k (cl (2 * M + 1) (blk k u), ρ u).2
  obtain ⟨st, s1, s2, s3⟩ := h.star (blk k u)
  --> st : ℕ → V → Prop;  s1 : ∀ (k_1 : ℕ) (u_1 : V), blk k_1 u_1 = blk k u → st k_1 u_1
  --> s2 : ∀ (k_1 : ℕ) (u_1 : V), st k_1 u_1 → ∀ (j : Fin 3), blk k_1 u_1 j = blk k u j ∨ blk k_1 u_1 j = blk k u j + 1
  --> s3 : ∀ (k : ℕ) (u : V), ρ u ∈ R.I k → st k u → ∀ l < k, ∀ (v : V), Γ.Near u v → ρ v ∈ R.I l → st l v
  refine (R.locality I h.fr _ _ s3 (by simp [hI]) (fun l v m s => ?_) k u ((hI k u).1 (mem_filter.1 a).1).2 (s1 k u rfl)).2
  --> l : ℕ;  v : V;  m : ρ v ∈ R.I l;  s : st l v
  --> ⊢ v ∈ I l ∧ … ω (cl (2 * M + 2) (blk l v), Fin.ofNat (n + 1) l, ρ v) = ω (fun k_1 => win ((cl (2 * M + 1) (blk k u), ρ u).1 k_1) (B l (ρ v) k_1)) (Fin.ofNat (n + 1) l, ρ v)
  refine ⟨(hI l v).2 ⟨mem_cube.2 fun j => ?_, m⟩, congrArg (ω · _) (funext fun j => ?_)⟩
  --> j : Fin 3  ⊢ 0 ≤ blk l v j ∧ blk l v j < ↑(2 * M + 3)
  all_goals have := c a j; have := h.par l v j; have := s2 l v s j
  --> this✝¹ : ↑↑(cl (2 * M + 1) (blk k u) j) = blk k u j;  this✝ : blk l v j % 2 = ↑↑(B l (ρ v) j)
  --> this : blk l v j = blk k u j ∨ blk l v j = blk k u j + 1
  · omega
  --> this✝¹ : ↑↑(cl (2 * M + 1) (blk k u) j) = blk k u j;  this✝ : blk l v j % 2 = ↑↑(B l (ρ v) j)
  --> this : blk l v j = blk k u j ∨ blk l v j = blk k u j + 1
  --> ⊢ (cl (2 * M + 2) (blk l v), Fin.ofNat (n + 1) l, ρ v).1 j = win ((cl (2 * M + 1) (blk k u), ρ u).1 j) (B l (ρ v) j)
  · dsimp only [win]; generalize cl (2 * M + 1) (blk k u) j = w at *; /-> w : Fin (2 * M + 1 + 1);  this : ↑↑w = blk k u j  ⊢ cl (2 * M + 2) (blk l v) j = if ↑w % 2 = ↑(B l (ρ v) j) then w.castSucc else w.succ -/ split <;> ext <;> simp [cl] <;> omega

end Rule
end
end SP
end

section -- C.Ent

/-! Local modifications of a surface, and the entropy that they achieve at a given slope. -/
namespace SP
open Finset Pointwise
noncomputable section

def Mods (b : Pt → Fin 4 → ℤ) (Λ : Finset Pt) (r : ℕ) : Set (Pt → ℤ) := {δ | (∀ u, (δ u).natAbs ≤ r) ∧
  ∀ u i, δ u = 0 ∧ δ (u + E i) = 0 ∨ u ∈ Λ ∧ u + E i ∈ Λ ∧ δ u ≤ δ (u + E i) + b u i}

def ent (b Λ r) := Real.log (Mods b Λ r).ncard

variable {b b' : Pt → Fin 4 → ℤ} {Λ Λ' B B' : Finset Pt} {r r' : ℕ} {p q : Fin 4 → ℝ} {y z l : ℝ}

theorem mods_zero {δ u} (h : δ ∈ Mods b Λ r) (k : u ∉ Λ) : δ u = 0 := by have := h.2 u 0; /-> this : δ u = 0 ∧ δ (u + E 0) = 0 ∨ u ∈ Λ ∧ u + E 0 ∈ Λ ∧ δ u ≤ δ (u + E 0) + b u 0 -/ tauto

theorem mods_fin : (Mods b Λ r).Finite := by
  refine .of_injOn (f := fun δ (u : Λ) => δ u) (fun δ h => ?_) (fun δ h ε k e => funext fun u => ?_)
    (.pi' fun _ => Set.finite_Icc (-r : ℤ) r)
  --> δ : Pt → ℤ;  h : δ ∈ Mods b Λ r  ⊢ (fun u => δ ↑u) ∈ {f | ∀ (i : ↥Λ), f i ∈ Set.Icc (-↑r) ↑r}
  · intro u; have := h.1 u; simp; /-> u : ↥Λ;  this : (δ ↑u).natAbs ≤ r  ⊢ -↑r ≤ δ ↑u ∧ δ ↑u ≤ ↑r -/ omega
  --> δ : Pt → ℤ;  h : δ ∈ Mods b Λ r;  ε : Pt → ℤ;  k : ε ∈ Mods b Λ r
  --> e : (fun u => δ ↑u) = fun u => ε ↑u;  u : Pt  ⊢ δ u = ε u
  · by_cases m : u ∈ Λ
    --> m : u ∈ Λ
    exacts [congrFun e ⟨u, m⟩, by rw [mods_zero h m, mods_zero k m]]

theorem mods_pos : (0 : ℝ) < (Mods b Λ r).ncard := Nat.cast_pos.2 ((Set.ncard_pos mods_fin).2 ⟨0, by simp [Mods]⟩)
theorem ent_nonneg : 0 ≤ ent b Λ r := Real.log_natCast_nonneg _

theorem ent_inj {f} (i : Function.Injective f) (h : ∀ δ ∈ Mods b Λ r, f δ ∈ Mods b' Λ' r') : ent b Λ r ≤ ent b' Λ' r' :=
  Real.log_le_log mods_pos (mod_cast Set.ncard_le_ncard_of_injOn f h i.injOn mods_fin)

theorem ent_map (A : Pt ≃ Pt) (π : Equiv.Perm (Fin 4)) (hA : ∀ u i, A u + E (π i) = A (u + E i)) (hr : r ≤ r')
    (h : ∀ u ∈ Λ, A u ∈ Λ') (e : ∀ u ∈ Λ, ∀ i, u + E i ∈ Λ → b' (A u) (π i) = b u i) : ent b Λ r ≤ ent b' Λ' r' := by
  refine ent_inj A.symm.surjective.injective_comp_right fun δ k => ⟨fun u => (k.1 _).trans hr,
    A.surjective.forall.2 fun u => π.surjective.forall.2 fun i => ?_⟩
  --> δ : Pt → ℤ;  k : δ ∈ Mods b Λ r;  u : Pt;  i : Fin 4
  --> ⊢ (δ ∘ ⇑A.symm) (A u) = 0 ∧ (δ ∘ ⇑A.symm) (A u + E (π i)) = 0 ∨ A u ∈ Λ' ∧ A u + E (π i) ∈ Λ' ∧ (δ ∘ ⇑A.symm) (A u) ≤ (δ ∘ ⇑A.symm) (A u + E (π i)) + b' (A u) (π i)
  simp only [hA, Function.comp, A.symm_apply_apply]
  --> ⊢ δ u = 0 ∧ δ (u + E i) = 0 ∨ A u ∈ Λ' ∧ A (u + E i) ∈ Λ' ∧ δ u ≤ δ (u + E i) + b' (A u) (π i)
  exact (k.2 u i).imp id fun ⟨a, b, c⟩ => ⟨h _ a, h _ b, by rwa [e u a i b]⟩

theorem ent_mono (hr : r ≤ r') (h : Λ ⊆ Λ') : ent b Λ r ≤ ent b Λ' r' := ent_map 1 1 (by simp) hr h (by simp)

theorem ent_union (h : Disjoint Λ Λ') : ent b Λ r + ent b Λ' r ≤ ent b (Λ ∪ Λ') r := by
  rw [ent, ent, ← Real.log_mul mods_pos.ne' mods_pos.ne']
  --> ⊢ Real.log (↑(Mods b Λ r).ncard * ↑(Mods b Λ' r).ncard) ≤ ent b (Λ ∪ Λ') r
  refine Real.log_le_log (mul_pos mods_pos mods_pos) ?_
  --> ⊢ ↑(Mods b Λ r).ncard * ↑(Mods b Λ' r).ncard ≤ ↑(Mods b (Λ ∪ Λ') r).ncard
  rw [← Nat.cast_mul, ← Set.ncard_prod, Nat.cast_le]
  --> ⊢ (Mods b Λ r ×ˢ Mods b Λ' r).ncard ≤ (Mods b (Λ ∪ Λ') r).ncard
  rw [disjoint_left] at h
  --> h : ∀ ⦃a : Pt⦄, a ∈ Λ → a ∉ Λ'
  refine Set.ncard_le_ncard_of_injOn (fun p u => p.1 u + p.2 u) (fun p ⟨a, c⟩ => ⟨fun u => ?_, fun u i => ?_⟩)
    (fun p ⟨a, c⟩ q ⟨a', c'⟩ e => ?_) mods_fin
  --> p : (Pt → ℤ) × (Pt → ℤ);  x✝ : p ∈ Mods b Λ r ×ˢ Mods b Λ' r;  a : p.1 ∈ Mods b Λ r
  --> c : p.2 ∈ Mods b Λ' r;  u : Pt  ⊢ ((fun u => p.1 u + p.2 u) u).natAbs ≤ r
  · by_cases m : u ∈ Λ
    --> m : u ∈ Λ
    exacts [by simpa [mods_zero c (h m)] using a.1 u, by simpa [mods_zero a m] using c.1 u]
  --> p : (Pt → ℤ) × (Pt → ℤ);  x✝ : p ∈ Mods b Λ r ×ˢ Mods b Λ' r;  a : p.1 ∈ Mods b Λ r
  --> c : p.2 ∈ Mods b Λ' r;  u : Pt;  i : Fin 4
  --> ⊢ (fun u => p.1 u + p.2 u) u = 0 ∧ (fun u => p.1 u + p.2 u) (u + E i) = 0 ∨ u ∈ Λ ∪ Λ' ∧ u + E i ∈ Λ ∪ Λ' ∧ (fun u => p.1 u + p.2 u) u ≤ (fun u => p.1 u + p.2 u) (u + E i) + b u i
  · have := a.2 u i; have := c.2 u i; /-> this✝ : p.1 u = 0 ∧ p.1 (u + E i) = 0 ∨ u ∈ Λ ∧ u + E i ∈ Λ ∧ p.1 u ≤ p.1 (u + E i) + b u i;  this : p.2 u = 0 ∧ p.2 (u + E i) = 0 ∨ u ∈ Λ' ∧ u + E i ∈ Λ' ∧ p.2 u ≤ p.2 (u + E i) + b u i -/ grind
  --> p : (Pt → ℤ) × (Pt → ℤ);  x✝¹ : p ∈ Mods b Λ r ×ˢ Mods b Λ' r;  q : (Pt → ℤ) × (Pt → ℤ)
  --> x✝ : q ∈ Mods b Λ r ×ˢ Mods b Λ' r;  e : (fun p u => p.1 u + p.2 u) p = (fun p u => p.1 u + p.2 u) q
  --> a : p.1 ∈ Mods b Λ r;  c : p.2 ∈ Mods b Λ' r;  a' : q.1 ∈ Mods b Λ r;  c' : q.2 ∈ Mods b Λ' r
  --> ⊢ p = q
  · ext u <;> have := congrFun e u <;> by_cases m : u ∈ Λ
    --> u : Pt;  this : (fun p u => p.1 u + p.2 u) p u = (fun p u => p.1 u + p.2 u) q u;  m : u ∈ Λ
    --> ⊢ p.1 u = q.1 u
    all_goals first | grind [mods_zero a m, mods_zero a' m] | grind [mods_zero c (h m), mods_zero c' (h m)]

theorem ent_sum {J} (s : Finset J) (F : J → Finset Pt) (h : ∀ j ∈ s, F j ⊆ Λ) (d : ∀ i j, ∀ u ∈ F i, u ∈ F j → i = j) :
    ∑ j ∈ s, ent b (F j) r ≤ ent b Λ r := by
  classical
  refine le_trans ?_ (ent_mono le_rfl (biUnion_subset.2 h))
  --> ⊢ ∑ j ∈ s, ent b (F j) r ≤ ent b (s.biUnion F) r
  refine s.induction_on ent_nonneg fun a s n ih => ?_
  --> h : ∀ j ∈ s✝, F j ⊆ Λ;  a : J;  n : a ∉ s;  ih : ∑ j ∈ s, ent b (F j) r ≤ ent b (s.biUnion F) r
  --> ⊢ ∑ j ∈ insert a s, ent b (F j) r ≤ ent b ((insert a s).biUnion F) r
  grw [sum_insert n, ih, biUnion_insert, ent_union]
  --> ⊢ Disjoint (F a) (s.biUnion F)
  exact disjoint_left.2 (by grind)

theorem ent_base {t s : Pt → ℤ} (h : Lip (t + s)) (hs : ∀ u, (s u).natAbs ≤ r')
    (k : ∀ u i, s u = 0 ∧ s (u + E i) = 0 ∨ u ∈ Λ ∧ u + E i ∈ Λ) : ent (inc (t + s)) Λ r ≤ ent (inc t) Λ (r + r') := by
  refine ent_inj (add_left_injective s) fun δ m => ⟨fun u => ?_, fun u i => ?_⟩
  --> δ : Pt → ℤ;  m : δ ∈ Mods (inc (t + s)) Λ r;  u : Pt  ⊢ ((δ + s) u).natAbs ≤ r + r'
  · have := m.1 u; have := hs u; simp; /-> this✝ : (δ u).natAbs ≤ r;  this : (s u).natAbs ≤ r'  ⊢ (δ u + s u).natAbs ≤ r + r' -/ omega
  --> δ : Pt → ℤ;  m : δ ∈ Mods (inc (t + s)) Λ r;  u : Pt;  i : Fin 4
  --> ⊢ (δ + s) u = 0 ∧ (δ + s) (u + E i) = 0 ∨ u ∈ Λ ∧ u + E i ∈ Λ ∧ (δ + s) u ≤ (δ + s) (u + E i) + inc t u i
  · have := m.2 u i; specialize h u i; specialize k u i
    --> k : s u = 0 ∧ s (u + E i) = 0 ∨ u ∈ Λ ∧ u + E i ∈ Λ;  h : 0 ≤ inc (t + s) u i
    --> this : δ u = 0 ∧ δ (u + E i) = 0 ∨ u ∈ Λ ∧ u + E i ∈ Λ ∧ δ u ≤ δ (u + E i) + inc (t + s) u i
    simp only [inc, Pi.add_apply] at *; /-> h : 0 ≤ t (u + E i) + s (u + E i) - (t u + s u) + cc i;  this : δ u = 0 ∧ δ (u + E i) = 0 ∨ u ∈ Λ ∧ u + E i ∈ Λ ∧ δ u ≤ δ (u + E i) + (t (u + E i) + s (u + E i) - (t u + s u) + cc i)  ⊢ δ u + s u = 0 ∧ δ (u + E i) + s (u + E i) = 0 ∨ u ∈ Λ ∧ u + E i ∈ Λ ∧ δ u + s u ≤ δ (u + E i) + s (u + E i) + (t (u + E i) - t u + cc i) -/ grind

def fl (T : Pt → ℝ) := inc (⌊T ·⌋)
def lin (p : Fin 4 → ℝ) (u : Pt) := ∑ i, p i * ext4 u i

@[simp] theorem lin_add (p u v) : lin p (u + v) = lin p u + lin p v := by simp [lin, mul_add, sum_add_distrib]
theorem lin_E (h : ∑ i, p i = 1) (i) : lin p (E i) = p i - cc i := by simp [lin, ext4_E, mul_sub, ← sum_mul, h]

theorem lip_floor {T : Pt → ℝ} (h : ∀ u i, T u ≤ T (u + E i) + cc i) : Lip (⌊T ·⌋) := fun u i => by
  --> ⊢ 0 ≤ inc (fun x => ⌊T x⌋) u i
  have := Int.floor_mono (h u i); simp [inc] at *; /-> this : ⌊T u⌋ ≤ ⌊T (u + E i)⌋ + cc i  ⊢ 0 ≤ ⌊T (u + E i)⌋ - ⌊T u⌋ + cc i -/ omega

theorem ent_congr {T T'} (h : Λ ⊆ Λ') (e : ∀ u ∈ Λ, T' u = T u) : ent (fl T) Λ r ≤ ent (fl T') Λ' r :=
  ent_map 1 1 (by simp) le_rfl h (by simp +contextual [fl, inc, e])

theorem ent_frame {T T'} (π) (h : ∀ u ∈ Λ, fr π u ∈ Λ') (e : ∀ u, T' (fr π u) = T u - (ext4 u (π.symm 3) : ℝ)) :
    ent (fl T) Λ r ≤ ent (fl T') Λ' r := ent_map (fr π) π (by simp) le_rfl h fun u _ i _ => by
  --> ⊢ fl T' (↑(fr π) u) (π i) = fl T u i
  simp only [fl, inc, EquivLike.coe_coe, ← fr_E, ← map_add, e, Int.floor_sub_intCast]
  --> ⊢ ⌊T (u + E i)⌋ - ext4 (u + E i) ((Equiv.symm π) 3) - (⌊T u⌋ - ext4 u ((Equiv.symm π) 3)) + cc (π i) = ⌊T (u + E i)⌋ - ⌊T u⌋ + cc i
  simp only [ext4_add, ext4_E, cc]; /-> ⊢ (⌊T (u + E i)⌋ - (ext4 u ((Equiv.symm π) 3) + ((if (Equiv.symm π) 3 = i then 1 else 0) - if i = 3 then 1 else 0)) - (⌊T u⌋ - ext4 u ((Equiv.symm π) 3)) + if π i = 3 then 1 else 0) = ⌊T (u + E i)⌋ - ⌊T u⌋ + if i = 3 then 1 else 0 -/ grind

def AchR (B : Finset Pt) (r p) (y : ℝ) := ∀ (c : ℝ) (Λ Λ' : Finset Pt), (∀ u ∈ Λ, ∀ b ∈ B, u + b ∈ Λ') →
  y * #Λ ≤ ent (fl (lin p · + c)) Λ' r

/-- The entropy at slope `p` is at least `y`. -/
def Ach (p) (y : ℝ) := p ∈ stdSimplex ℝ (Fin 4) ∧ ∀ w, 0 < w → w < y → (∀ i, 0 < p i) ∧ ∃ B r, AchR B r p w

theorem AchR.mono (h : AchR B r p y) (k : B ⊆ B') (l : r ≤ r') : AchR B' r' p y :=
  fun c _ _ m => (h c _ _ fun u hu b hb => m u hu b (k hb)).trans (ent_mono l subset_rfl)

theorem Ach.zero (h : p ∈ stdSimplex ℝ _) (k : y ≤ 0) : Ach p y := ⟨h, by grind⟩
theorem Ach.mono (h : Ach p y) (k : z ≤ y) : Ach p z := ⟨h.1, fun w a b => h.2 w a (b.trans_le k)⟩

theorem Ach.large (h : Ach p y) (k : z < y) : ∀ᶠ B : Finset Pt × ℕ in .atTop, AchR B.1 B.2 p (max z 0) := by
  rcases le_or_gt z 0 with l | l
  --> l : z ≤ 0
  · simp [AchR, l, ent_nonneg]
  --> l : 0 < z
  obtain ⟨-, B, r, h⟩ := h.2 z l k
  --> B : Finset Pt;  r : ℕ;  h : AchR B r p z
  rw [max_eq_left l.le]
  --> ⊢ ∀ᶠ (B : Finset Pt × ℕ) in Filter.atTop, AchR B.1 B.2 p z
  exact (Filter.eventually_ge_atTop (B, r)).mono fun _ k => h.mono k.1 k.2

theorem Ach.perm (h : Ach p y) (π : Equiv.Perm (Fin 4)) (e : ∀ i, q (π i) = p i) : Ach q y := by
  obtain rfl := funext e
  --> h : Ach (fun x => q (π x)) y;  e : ∀ (i : Fin 4), q (π i) = (fun x => q (π x)) i
  have s := (Equiv.sum_comp π q).symm.trans h.1.2
  --> s : ∑ i, q i = 1
  refine ⟨⟨π.surjective.forall.2 h.1.1, s⟩, fun w a b => ?_⟩
  --> w : ℝ;  a : 0 < w;  b : w < y  ⊢ (∀ (i : Fin 4), 0 < q i) ∧ ∃ B r, AchR B r q w
  obtain ⟨k, B, r, h⟩ := h.2 w a b
  --> k : ∀ (i : Fin 4), 0 < (fun x => q (π x)) i;  B : Finset Pt;  r : ℕ
  --> h : AchR B r (fun x => q (π x)) w
  refine ⟨π.surjective.forall.2 k, B.image (fr π), r, fun c Λ Λ' m => ?_⟩
  --> c : ℝ;  Λ Λ' : Finset Pt;  m : ∀ u ∈ Λ, ∀ b ∈ image (⇑(fr π)) B, u + b ∈ Λ'
  --> ⊢ w * ↑(#Λ) ≤ ent (fl fun x => lin q x + c) Λ' r
  rw [← card_map (fr π).toEquiv.symm.toEmbedding]
  --> ⊢ w * ↑(#(map (fr π).symm.toEmbedding Λ)) ≤ ent (fl fun x => lin q x + c) Λ' r
  refine (h c _ (Λ'.map (fr π).toEquiv.symm.toEmbedding) ?_).trans (ent_frame π (by simp) fun u => ?_)
  --> ⊢ ∀ u ∈ map (fr π).symm.toEmbedding Λ, ∀ b ∈ B, u + b ∈ map (fr π).symm.toEmbedding Λ'
  · simpa using fun u hu b hb => m (fr π u) hu _ (mem_image_of_mem _ hb)
  --> u : Pt  ⊢ lin q ((fr π) u) + c = lin (fun x => q (π x)) u + c - ↑(ext4 u ((Equiv.symm π) 3))
  · simp [lin, fr, mul_sub, ← sum_mul, s]
    --> ⊢ ∑ x, q x * ↑(ext4 u ((Equiv.symm π) x)) - ↑(ext4 u ((Equiv.symm π) 3)) + c = ∑ x, q (π x) * ↑(ext4 u x) + c - ↑(ext4 u ((Equiv.symm π) 3))
    rw [← Equiv.sum_comp π]; simp; /-> ⊢ ∑ x, q (π x) * ↑(ext4 u x) - ↑(ext4 u ((Equiv.symm π) 3)) + c = … -/ ring

theorem patch {J : Type} (lab : Pt → J) (p : J → _) (y c : J → ℝ) {T : Pt → ℝ} (h : ∀ j : J, AchR B r (p j) (y j))
    (e : ∀ u ∈ Λ', T u = lin (p (lab u)) u + c (lab u)) (m : ∀ u ∈ Λ, ∀ b ∈ B, u + b ∈ Λ' ∧ lab (u + b) = lab u) :
    ∑ u ∈ Λ, y (lab u) ≤ ent (fl T) Λ' r := by
  classical
  rw [sum_comp]
  --> ⊢ ∑ b ∈ image lab Λ, #({a ∈ Λ | lab a = b}) • y b ≤ ent (fl T) Λ' r
  refine (sum_le_sum fun j _ => ?_).trans (ent_sum _ (fun j => {u ∈ Λ' | lab u = j}) (by simp) (by grind))
  --> j : J;  x✝ : j ∈ image lab Λ  ⊢ #({a ∈ Λ | lab a = j}) • y j ≤ ent (fl T) ({u ∈ Λ' | lab u = j}) r
  rw [nsmul_eq_mul']
  --> ⊢ y j * ↑(#({a ∈ Λ | lab a = j})) ≤ ent (fl T) ({u ∈ Λ' | lab u = j}) r
  exact (h j (c j) _ _ (by grind)).trans (ent_congr subset_rfl (by grind))

/-- A bounded change of a plane of interior slope can be cut off at a bounded distance. -/
theorem cutoff (h : ∀ i, 0 < p i) (s : ∑ i, p i = 1) (M : ℕ) : ∃ B : Finset Pt, ∀ (D : Pt → ℝ) (c : ℝ) Λ Λ',
    (∀ u, 0 ≤ D u ∧ D u ≤ M) → (∀ u i, D u ≤ D (u + E i) + p i) → Λ.Nonempty → Λ + B ⊆ Λ' →
    ent (fl fun u => lin p u + c + D u) Λ r ≤ ent (fl (lin p · + c)) Λ' (r + M) := by
  obtain ⟨i0, hi⟩ := Finite.exists_min p
  --> i0 : Fin 4;  hi : ∀ (x : Fin 4), p i0 ≤ p x
  specialize h i0
  --> h : 0 < p i0
  generalize p i0 = ε at h hi
  --> ε : ℝ;  h : 0 < ε;  hi : ∀ (x : Fin 4), ε ≤ p x
  refine ⟨(isCompact_closedBall (0 : Pt) (M / ε + 1)).finite_of_discrete.toFinset, fun D c Λ Λ' hD lD ne sub => ?_⟩
  --> D : Pt → ℝ;  c : ℝ;  Λ Λ' : Finset Pt;  hD : ∀ (u : Pt), 0 ≤ D u ∧ D u ≤ ↑M
  --> lD : ∀ (u : Pt) (i : Fin 4), D u ≤ D (u + E i) + p i;  ne : Λ.Nonempty;  sub : Λ + ⋯.toFinset ⊆ Λ'
  let d (u : Pt) := Metric.infDist u Λ
  have d1 (u i) : |d (u + E i) - d u| ≤ 1 := ((Metric.lipschitz_infDist_pt _).dist_le_mul _ _).trans (by
    --> u : Pt;  i : Fin 4  ⊢ ↑1 * dist (u + E i) u ≤ 1
    fin_cases i <;> simp [pi_norm_le_iff_of_nonneg, all3, E, -Matrix.add_cons])
  have d2 (u) (k : d u < M / ε + 1) : u ∈ Λ' := by
    obtain ⟨v, hv, k⟩ := (Metric.infDist_lt_iff ne).1 k
    --> v : Pt;  hv : v ∈ ↑Λ;  k : dist u v < ↑M / ε + 1
    exact sub (mem_add.2 ⟨v, hv, u - v, by simpa [dist_eq_norm] using k.le, by simp⟩)
  have d0 (u) (k : u ∈ Λ) : d u = 0 := Metric.infDist_zero_of_mem k
  clear_value d
  let F (u) := min (D u) (max 0 (M - d u * ε))
  have F0 (u) (k : M / ε ≤ d u) : F u = 0 := by simp [F, (div_le_iff₀ h).1 k, hD]
  refine (ent_congr (T' := fun u => lin p u + c + F u) (fun u k => d2 u (by rw [d0 u k]; /-> u : Pt;  k : u ∈ Λ  ⊢ 0 < ↑M / ε + 1 -/ positivity))
    (by simp +contextual [F, d0, hD])).trans ?_
  --> ⊢ ent (fl fun u => lin p u + c + F u) Λ' r ≤ ent (fl fun x => lin p x + c) Λ' (r + M)
  have := @ent_base Λ' r M (⌊lin p · + c⌋) ((fun u => ⌊lin p u + c + F u⌋) - (⌊lin p · + c⌋))
  rw [add_sub_cancel] at this
  --> this : (Lip fun u => ⌊lin p u + c + F u⌋) → (∀ (u : Pt), (((fun u => ⌊lin p u + c + F u⌋) - fun x => ⌊lin p x + c⌋) u).natAbs ≤ M) → (∀ (u : Pt) (i : Fin 4), ((fun u => ⌊lin p u + c + F u⌋) - fun x => ⌊lin p x + c⌋) u = 0 ∧ ((fun u => ⌊lin p u + c + F u⌋) - fun x => ⌊lin p x + c⌋) (u + E i) = 0 ∨ u ∈ Λ' ∧ u + E i ∈ Λ') → ent (inc fun u => ⌊lin p u + c + F u⌋) Λ' r ≤ ent (inc fun x => ⌊lin p x + c⌋) Λ' (r + M)
  refine this (lip_floor fun u i => ?_) (fun u => ?_) fun u i => ?_
  --> u : Pt;  i : Fin 4  ⊢ lin p u + c + F u ≤ lin p (u + E i) + c + F (u + E i) + ↑(cc i)
  · have := mul_le_mul_of_nonneg_right (abs_le.1 (d1 u i)).2 h.le
    --> this : (d (u + E i) - d u) * ε ≤ 1 * ε
    specialize hi i; specialize lD u i
    --> lD : D u ≤ D (u + E i) + p i;  hi : ε ≤ p i
    simp only [lin_add, lin_E s, F]; clear * - this hi lD h; /-> ⊢ lin p u + c + min (D u) (max 0 (↑M - d u * ε)) ≤ lin p u + (p i - ↑(cc i)) + c + min (D (u + E i)) (max 0 (↑M - d (u + E i) * ε)) + ↑(cc i) -/ grind
  --> u : Pt  ⊢ (((fun u => ⌊lin p u + c + F u⌋) - fun x => ⌊lin p x + c⌋) u).natAbs ≤ M
  · have k : 0 ≤ F u ∧ F u ≤ M := by simp [F, hD]
    have a := Int.floor_mono (add_le_add_right k.1 (lin p u + c))
    --> a : ⌊lin p u + c + 0⌋ ≤ ⌊lin p u + c + F u⌋
    have b := Int.floor_mono (add_le_add_right k.2 (lin p u + c))
    --> b : ⌊lin p u + c + F u⌋ ≤ ⌊lin p u + c + ↑M⌋
    simp at a b ⊢; /-> a : ⌊lin p u + c⌋ ≤ ⌊lin p u + c + F u⌋;  b : ⌊lin p u + c + F u⌋ ≤ ⌊lin p u + c⌋ + ↑M  ⊢ (⌊lin p u + c + F u⌋ - ⌊lin p u + c⌋).natAbs ≤ M -/ omega
  --> u : Pt;  i : Fin 4
  --> ⊢ ((fun u => ⌊lin p u + c + F u⌋) - fun x => ⌊lin p x + c⌋) u = 0 ∧ ((fun u => ⌊lin p u + c + F u⌋) - fun x => ⌊lin p x + c⌋) (u + E i) = 0 ∨ u ∈ Λ' ∧ u + E i ∈ Λ'
  · have := abs_le.1 (d1 u i)
    --> this : -1 ≤ d (u + E i) - d u ∧ d (u + E i) - d u ≤ 1
    by_cases k : M / ε ≤ d u ∧ M / ε ≤ d (u + E i)
    --> k : ↑M / ε ≤ d u ∧ ↑M / ε ≤ d (u + E i)
    · simp [F0, k]
    --> k : ¬(↑M / ε ≤ d u ∧ ↑M / ε ≤ d (u + E i))
    · right; /-> ⊢ u ∈ Λ' ∧ u + E i ∈ Λ' -/ constructor <;> apply d2 <;> clear * - this k <;> grind

def zig (l x : ℝ) := min (Int.fract x) l - l * Int.fract x

theorem zig_lip (h0 : 0 ≤ l) (h1 : l ≤ 1) (h : y ≤ z) : zig l y ≤ zig l z + l * (z - y) ∧ zig l z ≤ zig l y + (1 - l) * (z - y) := by
  have := Int.floor_le y; have := Int.floor_le z; have := Int.lt_floor_add_one y; have := Int.lt_floor_add_one z
  --> this✝² : ↑⌊y⌋ ≤ y;  this✝¹ : ↑⌊z⌋ ≤ z;  this✝ : y < ↑⌊y⌋ + 1;  this : z < ↑⌊z⌋ + 1
  simp only [zig, Int.fract, min_def]
  --> ⊢ (if y - ↑⌊y⌋ ≤ l then y - ↑⌊y⌋ else l) - l * (y - ↑⌊y⌋) ≤ (if z - ↑⌊z⌋ ≤ l then z - ↑⌊z⌋ else l) - l * (z - ↑⌊z⌋) + l * (z - y) ∧ (if z - ↑⌊z⌋ ≤ l then z - ↑⌊z⌋ else l) - l * (z - ↑⌊z⌋) ≤ (if y - ↑⌊y⌋ ≤ l then y - ↑⌊y⌋ else l) - l * (y - ↑⌊y⌋) + (1 - l) * (z - y)
  rcases (Int.floor_mono h).eq_or_lt with e | e
  --> e : ⌊y⌋ = ⌊z⌋
  · rw [e]; /-> ⊢ (if y - ↑⌊z⌋ ≤ l then y - ↑⌊z⌋ else l) - l * (y - ↑⌊z⌋) ≤ … ∧ … ≤ (if y - ↑⌊z⌋ ≤ l then y - ↑⌊z⌋ else l) - l * (y - ↑⌊z⌋) + (1 - l) * (z - y) -/ grind
  --> e : ⌊y⌋ < ⌊z⌋
  · have : (⌊y⌋ : ℝ) + 1 ≤ ⌊z⌋ := mod_cast e
    split_ifs <;> constructor <;> nlinarith

theorem phase_count {M : ℕ} (hM : 0 < M) (x) (h0 : 0 ≤ y) (h1 : z ≤ 1) :
    (z - y) * M - 1 ≤ ∑ j ∈ Ico 0 (M : ℤ), if Int.fract ((x + j : ℝ) / M) ∈ Set.Ico y z then 1 else 0 := by
  have m (n) (h : n ∈ Ico ⌈y * M - x⌉ ⌈z * M - x⌉) : (x + n) / M ∈ Set.Ico y z := by
    rw [mem_Ico, Int.ceil_le, Int.lt_ceil] at h
    --> h : y * ↑M - x ≤ ↑n ∧ ↑n < z * ↑M - x
    constructor <;> field_simp <;> linarith [h.1, h.2]
  have e (n) (h : n ∈ Ico ⌈y * M - x⌉ ⌈z * M - x⌉) : Int.fract ((x + (n % M : ℤ)) / M) = (x + n) / M :=
    Int.fract_eq_iff.2 ⟨h0.trans (m n h).1, (m n h).2.trans_le h1, -(n / M), by simp [Int.emod_def]; field_simp; /-> n : ℤ;  h : n ∈ Ico ⌈y * ↑M - x⌉ ⌈z * ↑M - x⌉  ⊢ x + (↑n - ↑M * ↑(n / ↑M)) - (x + ↑n) = -(↑M * ↑(n / ↑M)) -/ ring⟩
  rw [sum_boole]
  --> ⊢ (z - y) * ↑M - 1 ≤ ↑(#({x_1 ∈ Ico 0 ↑M | Int.fract ((x + ↑x_1) / ↑M) ∈ Set.Ico y z}))
  refine le_trans ?_ (Nat.cast_le.2 (card_le_card_of_injOn (· % M) (fun n h => mem_filter.2
    ⟨mem_Ico.2 ⟨Int.emod_nonneg _ (by omega), Int.emod_lt_of_pos _ (by omega)⟩, (e n h).symm ▸ m n h⟩) fun a ha b hb k => ?_))
  --> ⊢ (z - y) * ↑M - 1 ≤ ↑(#(Ico ⌈y * ↑M - x⌉ ⌈z * ↑M - x⌉))
  · grw [Int.card_Ico, ← Int.cast_natCast (Int.toNat _), ← Int.self_le_toNat, Int.cast_sub]
    --> ⊢ (z - y) * ↑M - 1 ≤ ↑⌈z * ↑M - x⌉ - ↑⌈y * ↑M - x⌉
    linarith [Int.le_ceil (z * M - x), Int.ceil_lt_add_one (y * M - x)]
  --> a : ℤ;  ha : a ∈ ↑(Ico ⌈y * ↑M - x⌉ ⌈z * ↑M - x⌉);  b : ℤ;  hb : b ∈ ↑(Ico ⌈y * ↑M - x⌉ ⌈z * ↑M - x⌉)
  --> k : (fun x => x % ↑M) a = (fun x => x % ↑M) b  ⊢ a = b
  · simpa [show a % M = b % M from k, e b hb, hM.ne'] using (e a ha).symm

/-- Concavity, by alternating slabs of the two slopes. -/
theorem laminate (hp : p ∈ stdSimplex ℝ _) (hq : q ∈ stdSimplex ℝ _) (a : AchR B r p y) (b : AchR B r q z)
    (h0 : 0 ≤ l) (h1 : l ≤ 1) (y0 : 0 ≤ y) (z0 : 0 ≤ z) {m w} (e : ∀ i, m i = (1 - l) * q i + l * p i)
    (m0 : ∀ i, 0 < m i) (hw : w < (1 - l) * z + l * y) : ∃ B r, AchR B r m w := by
  obtain ⟨R, hR⟩ := nat_bound B fun b => |lin p b - lin q b|
  --> R : ℕ;  hR : ∀ a ∈ B, |lin p a - lin q a| ≤ ↑R
  obtain ⟨M, M0, hM⟩ := (small (f := fun x => (1 - l) * z + l * y - w - (y + z) * (2 * R + 1) * x) (by fun_prop) (by simpa)).exists
  --> M : ℕ;  M0 : 0 < M;  hM : 0 < (1 - l) * z + l * y - w - (y + z) * (2 * ↑R + 1) * (1 / ↑M)
  obtain ⟨B', cut⟩ := cutoff (r := r) m0 (by simp [e, sum_add_distrib, ← mul_sum, hp.2, hq.2]) M
  --> B' : Finset Pt
  --> cut : ∀ (D : Pt → ℝ) (c : ℝ) (Λ Λ' : Finset Pt), (∀ (u : Pt), 0 ≤ D u ∧ D u ≤ ↑M) → (∀ (u : Pt) (i : Fin 4), D u ≤ D (u + E i) + m i) → Λ.Nonempty → Λ + B' ⊆ Λ' → ent (fl fun u => lin m u + c + D u) Λ r ≤ ent (fl fun x => lin m x + c) Λ' (r + M)
  refine ⟨insert 0 B + B', r + M, fun c Λ Λ' sub => ?_⟩
  --> c : ℝ;  Λ Λ' : Finset Pt;  sub : ∀ u ∈ Λ, ∀ b ∈ insert 0 B + B', u + b ∈ Λ'
  --> ⊢ w * ↑(#Λ) ≤ ent (fl fun x => lin m x + c) Λ' (r + M)
  rcases Λ.eq_empty_or_nonempty with rfl | ne
  --> sub : ∀ u ∈ ∅, ∀ b ∈ insert 0 B + B', u + b ∈ Λ'
  --> ⊢ w * ↑(#∅) ≤ ent (fl fun x => lin m x + c) Λ' (r + M)
  · simp [ent_nonneg]
  --> ne : Λ.Nonempty
  let ξ (j : ℤ) (u) := (lin p u - lin q u + j) / M
  let I (j u a b) : ℝ := if Int.fract (ξ j u) ∈ Set.Ico (a + R / M : ℝ) (b - R / M) then 1 else 0
  have ρ : (0 : ℝ) ≤ R / M := by positivity
  have key (j) : ∑ u ∈ Λ, (y * I j u 0 l + z * I j u l 1) ≤ ent (fl (lin m · + c)) Λ' (r + M) := by
    refine le_trans ?_ (cut (fun u => M * zig l (ξ j u)) c (Λ + insert 0 B) _ (fun u => ?_) (fun u i => ?_)
      (by simpa) (add_assoc Λ _ _ ▸ add_subset_iff.2 sub))
    rotate_left
    --> u : Pt  ⊢ 0 ≤ ↑M * zig l (ξ j u) ∧ ↑M * zig l (ξ j u) ≤ ↑M
    · have := Int.fract_nonneg (ξ j u); have := Int.fract_lt_one (ξ j u)
      --> this✝ : 0 ≤ Int.fract (ξ j u);  this : Int.fract (ξ j u) < 1
      have : 0 ≤ zig l (ξ j u) ∧ zig l (ξ j u) ≤ 1 := by rw [zig, min_def]; /-> ⊢ 0 ≤ (if Int.fract (ξ j u) ≤ l then Int.fract (ξ j u) else l) - l * Int.fract (ξ j u) ∧ (if Int.fract (ξ j u) ≤ l then Int.fract (ξ j u) else l) - l * Int.fract (ξ j u) ≤ 1 -/ split <;> constructor <;> nlinarith
      simpa [M0]
    --> u : Pt;  i : Fin 4  ⊢ ↑M * zig l (ξ j u) ≤ ↑M * zig l (ξ j (u + E i)) + m i
    · have k (a) (h : 0 ≤ a) (x : ℝ) := zig_lip h0 h1 (le_add_of_nonneg_right (a := x) (div_nonneg h M.cast_nonneg))
      --> k : ∀ (a : ℝ), 0 ≤ a → ∀ (x : ℝ), zig l x ≤ zig l (x + a / ↑M) + l * (x + a / ↑M - x) ∧ zig l (x + a / ↑M) ≤ zig l x + (1 - l) * (x + a / ↑M - x)
      have t := (k _ (hq.1 i) (ξ j (u + E i))).2
      --> t : zig l (ξ j (u + E i) + q i / ↑M) ≤ zig l (ξ j (u + E i)) + (1 - l) * (ξ j (u + E i) + q i / ↑M - ξ j (u + E i))
      have s := (k _ (hp.1 i) (ξ j u)).1
      --> s : zig l (ξ j u) ≤ zig l (ξ j u + p i / ↑M) + l * (ξ j u + p i / ↑M - ξ j u)
      rw [add_sub_cancel_left] at s t
      --> t : zig l (ξ j (u + E i) + q i / ↑M) ≤ zig l (ξ j (u + E i)) + (1 - l) * (q i / ↑M)
      --> s : zig l (ξ j u) ≤ zig l (ξ j u + p i / ↑M) + l * (p i / ↑M)
      rw [show ξ j (u + E i) + q i / M = ξ j u + p i / M by simp [ξ, lin_E, hp.2, hq.2]; ring] at t
      --> t : zig l (ξ j u + p i / ↑M) ≤ zig l (ξ j (u + E i)) + (1 - l) * (q i / ↑M)
      grw [s, t, e]; field_simp; /-> ⊢ ↑M * zig l (ξ j (u + E i)) + (1 - l) * q i + l * p i ≤ ↑M * zig l (ξ j (u + E i)) + ((1 - l) * q i + l * p i) -/ linarith
    --> ⊢ … ≤ ent (fl fun u => lin m u + c + ↑M * zig l (ξ j u)) (Λ + insert 0 B) r
    let lab (u) := (⌊ξ j u⌋, decide (Int.fract (ξ j u) < l))
    refine le_trans ?_ (patch (B := B) (Λ := {u ∈ Λ | ∀ b ∈ B, lab (u + b) = lab u}) lab (if ·.2 then p else q)
      (if ·.2 then y else z) (fun k => c + if k.2 then (1 - l) * (j - M * k.1) else l * (M - j + M * k.1))
      (by simp [a, b]) (fun u _ => ?_) fun u hu b hb => (mem_filter.1 hu).imp (add_mem_add · (mem_insert_of_mem hb)) (· b hb))
    --> ⊢ … ≤ ∑ u ∈ Λ with ∀ b ∈ B, lab (u + b) = lab u, if (lab u).2 = true then y else z
    · rw [sum_filter]
      --> ⊢ … ≤ ∑ a ∈ Λ, if ∀ b ∈ B, lab (a + b) = lab a then if (lab a).2 = true then y else z else 0
      refine sum_le_sum fun u _ => ?_
      --> u : Pt;  x✝ : u ∈ Λ
      --> ⊢ y * I j u 0 l + z * I j u l 1 ≤ if ∀ b ∈ B, lab (u + b) = lab u then if (lab u).2 = true then y else z else 0
      by_cases k : ∀ b ∈ B, lab (u + b) = lab u
      --> k : ∀ b ∈ B, lab (u + b) = lab u
      · rw [if_pos k]; simp only [I, lab, Set.mem_Ico]; clear * - ρ y0 z0; simp only [decide_eq_true_eq]; /-> ⊢ ((y * if 0 + ↑R / ↑M ≤ Int.fract (ξ j u) ∧ Int.fract (ξ j u) < l - ↑R / ↑M then 1 else 0) + z * if l + ↑R / ↑M ≤ Int.fract (ξ j u) ∧ Int.fract (ξ j u) < 1 - ↑R / ↑M then 1 else 0) ≤ if Int.fract (ξ j u) < l then y else z -/ split_ifs <;> (try casesm* _ ∧ _) <;> linarith
      --> k : ¬∀ b ∈ B, lab (u + b) = lab u
      rw [if_neg k]
      --> ⊢ y * I j u 0 l + z * I j u l 1 ≤ 0
      contrapose! k
      --> k : 0 < y * I j u 0 l + z * I j u l 1  ⊢ ∀ b ∈ B, lab (u + b) = lab u
      intro b hb
      --> b : Pt;  hb : b ∈ B
      have t : |ξ j (u + b) - ξ j u| ≤ R / M := by
        grw [← hR b hb, ← M.abs_cast (R := ℝ), ← abs_div]; simp only [ξ, lin_add]; ring_nf; /-> ⊢ |lin p b * (↑M)⁻¹ - lin q b * (↑M)⁻¹| ≤ |lin p b * (↑M)⁻¹ - lin q b * (↑M)⁻¹| -/ rfl
      simp +instances only [I, lab, Set.mem_Ico, Int.fract] at k ⊢
      --> k : 0 < (y * if 0 + ↑R / ↑M ≤ ξ j u - ↑⌊ξ j u⌋ ∧ ξ j u - ↑⌊ξ j u⌋ < l - ↑R / ↑M then 1 else 0) + z * if l + ↑R / ↑M ≤ ξ j u - ↑⌊ξ j u⌋ ∧ ξ j u - ↑⌊ξ j u⌋ < 1 - ↑R / ↑M then 1 else 0
      --> ⊢ (⌊ξ j (u + b)⌋, decide (ξ j (u + b) - ↑⌊ξ j (u + b)⌋ < l)) = (⌊ξ j u⌋, decide (ξ j u - ↑⌊ξ j u⌋ < l))
      clear_value ξ; clear * - t k h0 h1; generalize (R / M : ℝ) = s at *
      --> s : ℝ;  t : |ξ j (u + b) - ξ j u| ≤ s
      --> k : 0 < (y * if 0 + s ≤ ξ j u - ↑⌊ξ j u⌋ ∧ ξ j u - ↑⌊ξ j u⌋ < l - s then 1 else 0) + z * if l + s ≤ ξ j u - ↑⌊ξ j u⌋ ∧ ξ j u - ↑⌊ξ j u⌋ < 1 - s then 1 else 0
      rw [abs_le] at t
      --> t : -s ≤ ξ j (u + b) - ξ j u ∧ ξ j (u + b) - ξ j u ≤ s
      split_ifs at k <;> casesm* _ ∧ _ <;> try linarith
      --> h✝ : ¬(l + s ≤ ξ j u - ↑⌊ξ j u⌋ ∧ ξ j u - ↑⌊ξ j u⌋ < 1 - s);  k : 0 < y * 1 + z * 0
      --> left✝¹ : -s ≤ ξ j (u + b) - ξ j u;  right✝¹ : ξ j (u + b) - ξ j u ≤ s
      --> left✝ : 0 + s ≤ ξ j u - ↑⌊ξ j u⌋;  right✝ : ξ j u - ↑⌊ξ j u⌋ < l - s
      all_goals
        have : ⌊ξ j (u + b)⌋ = ⌊ξ j u⌋ := Int.floor_eq_iff.2 (by constructor <;> linarith)
        refine Prod.ext this (decide_eq_decide.2 ?_); rw [this]; constructor <;> intro <;> linarith
    --> u : Pt;  x✝ : u ∈ Λ + insert 0 B
    --> ⊢ lin m u + c + ↑M * zig l (ξ j u) = lin (if (lab u).2 = true then p else q) u + (c + if (lab u).2 = true then (1 - l) * (↑j - ↑M * ↑(lab u).1) else l * (↑M - ↑j + ↑M * ↑(lab u).1))
    · have t : lin m u = (1 - l) * lin q u + l * lin p u := by simp only [lin, Fin.sum_univ_four, e]; /-> ⊢ ((1 - l) * q 0 + l * p 0) * ↑(ext4 u 0) + ((1 - l) * q 1 + l * p 1) * ↑(ext4 u 1) + ((1 - l) * q 2 + l * p 2) * ↑(ext4 u 2) + ((1 - l) * q 3 + l * p 3) * ↑(ext4 u 3) = (1 - l) * (q 0 * ↑(ext4 u 0) + q 1 * ↑(ext4 u 1) + q 2 * ↑(ext4 u 2) + q 3 * ↑(ext4 u 3)) + l * (p 0 * ↑(ext4 u 0) + p 1 * ↑(ext4 u 1) + p 2 * ↑(ext4 u 2) + p 3 * ↑(ext4 u 3)) -/ ring
      have s : M * ξ j u = lin p u - lin q u + j := mul_div_cancel₀ _ (by positivity)
      simp only [lab, zig, Int.fract, min_def_lt, decide_eq_true_eq]; clear_value ξ; clear * - t s; /-> ⊢ lin m u + c + ↑M * ((if ξ j u - ↑⌊ξ j u⌋ < l then ξ j u - ↑⌊ξ j u⌋ else l) - l * (ξ j u - ↑⌊ξ j u⌋)) = lin (if decide (ξ j u - ↑⌊ξ j u⌋ < l) = true then p else q) u + (c + if decide (ξ j u - ↑⌊ξ j u⌋ < l) = true then (1 - l) * (↑j - ↑M * ↑⌊ξ j u⌋) else l * (↑M - ↑j + ↑M * ↑⌊ξ j u⌋)) -/ split <;> grind
  have := sum_le_sum (s := Ico 0 (M : ℤ)) fun j _ => key j
  --> this : ∑ i ∈ Ico 0 ↑M, ∑ u ∈ Λ, (y * I i u 0 l + z * I i u l 1) ≤ ∑ i ∈ Ico 0 ↑M, ent (fl fun x => lin m x + c) Λ' (r + M)
  rw [sum_comm] at this
  --> this : ∑ y_1 ∈ Λ, ∑ x ∈ Ico 0 ↑M, (y * I x y_1 0 l + z * I x y_1 l 1) ≤ …
  replace := (card_nsmul_le_sum _ _ (M * w) fun u _ => ?_).trans this
  --> this : #Λ • (↑M * w) ≤ ∑ i ∈ Ico 0 ↑M, ent (fl fun x => lin m x + c) Λ' (r + M)
  · simp at this; /-> this : ↑(#Λ) * (↑M * w) ≤ ↑M * ent (fl fun x => lin m x + c) Λ' (r + M) -/ exact le_of_mul_le_mul_left (by linarith) (Nat.cast_pos.2 M0)
  --> u : Pt;  x✝ : u ∈ Λ  ⊢ ↑M * w ≤ ∑ x ∈ Ico 0 ↑M, (y * I x u 0 l + z * I x u l 1)
  simp only [sum_add_distrib, ← mul_sum, I, ξ]
  --> ⊢ ↑M * w ≤ (y * ∑ i ∈ Ico 0 ↑M, if Int.fract ((lin p u - lin q u + ↑i) / ↑M) ∈ Set.Ico (0 + ↑R / ↑M) (l - ↑R / ↑M) then 1 else 0) + z * ∑ i ∈ Ico 0 ↑M, if Int.fract ((lin p u - lin q u + ↑i) / ↑M) ∈ Set.Ico (l + ↑R / ↑M) (1 - ↑R / ↑M) then 1 else 0
  grw [← phase_count M0, ← phase_count M0]
  --> ⊢ ↑M * w ≤ y * ((l - ↑R / ↑M - (0 + ↑R / ↑M)) * ↑M - 1) + z * ((1 - ↑R / ↑M - (l + ↑R / ↑M)) * ↑M - 1)
  · field_simp at hM ⊢; /-> hM : 0 * ↑M < ((1 - l) * z + l * y - w) * ↑M - (y + z) * (2 * ↑R + 1)  ⊢ w * ↑M ≤ y * (l * ↑M - ↑R - (0 * ↑M + ↑R) - 1) + z * (↑M - ↑R - (l * ↑M + ↑R) - 1) -/ linarith
  --> ⊢ 0 ≤ l + ↑R / ↑M
  all_goals linarith

theorem Ach.mix (b : Ach q z) (a : Ach p y) (h0 : 0 ≤ l) (h1 : l ≤ 1) {m : Fin 4 → ℝ} (e : ∀ i, m i = (1 - l) * q i + l * p i) :
    Ach m ((1 - l) * z + l * y) := by
  have h2 := sub_nonneg.2 h1
  --> h2 : 0 ≤ 1 - l
  have s (i) := mul_nonneg h2 (b.1.1 i)
  --> s : ∀ (i : Fin 4), 0 ≤ (1 - l) * q i
  have t (i) := mul_nonneg h0 (a.1.1 i)
  --> t : ∀ (i : Fin 4), 0 ≤ l * p i
  refine ⟨⟨fun i => e i ▸ add_nonneg (s i) (t i), by simp [e, sum_add_distrib, ← mul_sum, a.1.2, b.1.2]⟩, fun w w0 hw => ?_⟩
  --> w : ℝ;  w0 : 0 < w;  hw : w < (1 - l) * z + l * y  ⊢ (∀ (i : Fin 4), 0 < m i) ∧ ∃ B r, AchR B r m w
  have k {p y l} (a : Ach p y) (h : 0 ≤ l) (i) (k : 0 < l * y) : 0 < l * p i :=
    have y0 := pos_of_mul_pos_right k h
    mul_pos (pos_of_mul_pos_left k y0.le) ((a.2 _ (half_pos y0) (half_lt_self y0)).1 i)
  have m0 (i) : 0 < m i := by have := k a h0 i; have := k b h2 i; /-> this✝ : 0 < l * y → 0 < l * p i;  this : 0 < (1 - l) * z → 0 < (1 - l) * q i -/ grind [s i, t i]
  obtain ⟨ε, ε0, hε⟩ : ∃ ε > 0, w + ε < (1 - l) * z + l * y := ⟨((1 - l) * z + l * y - w) / 2, by linarith, by linarith⟩
  obtain ⟨B, c, d⟩ := ((a.large (sub_lt_self _ ε0)).and (b.large (sub_lt_self _ ε0))).exists
  --> B : Finset Pt × ℕ;  c : AchR B.1 B.2 p (max (y - ε) 0);  d : AchR B.1 B.2 q (max (z - ε) 0)
  exact ⟨m0, laminate a.1 b.1 c d h0 h1 (by simp) (by simp) e m0 (by grw [← le_max_left, ← le_max_left]; /-> ⊢ w < (1 - l) * (z - ε) + l * (y - ε) -/ linarith)⟩

theorem Ach.scale (a : Ach p y) (hq : q ∈ stdSimplex ℝ _) (h0 : 0 ≤ l) (h : ∀ i, l * p i ≤ q i) : Ach q (l * y) := by
  have s : ∑ i, (q i - l * p i) = 1 - l := by simp [← mul_sum, a.1.2, hq.2]
  replace h (i) := sub_nonneg.2 (h i)
  --> h : ∀ (i : Fin 4), 0 ≤ q i - l * p i
  rcases (s ▸ Fintype.sum_nonneg h).eq_or_lt with e | e
  --> e : 0 = 1 - l
  · obtain rfl : l = 1 := by linarith
    --> ⊢ Ach q (1 * y)
    rw [← e, Fintype.sum_eq_zero_iff_of_nonneg h] at s
    --> s : (fun i => q i - 1 * p i) = 0
    exact (a.perm 1 (by simpa [funext_iff, sub_eq_zero] using s)).mono (by simp)
  --> e : 0 < 1 - l
  · exact ((Ach.zero ⟨fun i => div_nonneg (h i) e.le, by rw [← sum_div, s, div_self e.ne']⟩ le_rfl).mix a h0
      (by linarith) fun i => by field_simp; ring).mono (by simp)

end
end SP
end

section -- C.Helix


/-! What a staged annealing on a helical torus says about the entropy at its slope. -/
namespace SP
open Finset Real Pointwise
noncomputable section
variable {S : Type} [AddCommGroup S] {W : ℕ} [NeZero W]

structure Hel (S : Type) [AddCommGroup S] (W : ℕ) where
  a : Fin 4 → ℕ
  e : Fin 4 → S
  wd : S →+ ZMod W
  pos : ∀ i, 0 < a i ∧ a i < W
  sum_a : ∑ i, a i = W
  sum_e : ∑ i, e i = 0
  wd_e : ∀ i, wd (e i) = a i

def wl (D x : ℤ) := min (x % D) (D - x % D)

/-- A site at distances `d` from the walls belongs, with margin `h`, to the meeting of the walls `w`. -/
def Fits (D : ℤ) (h d : Pt) (w : Finset (Fin 3)) := (∀ j ∈ w, 2 * d j + h j < D) ∧
  ∀ j ∉ w, h j < 2 * d j ∧ ∀ i ∈ w, 2 * d i + h i + h j < 2 * d j

theorem fits_near {D : ℤ} {h x y : Pt} {v w} (D0 : 0 < D) (n : ∀ j, |x j - y j| ≤ h j) (a : Fits D h (wl D ∘ x) v)
    (b : Fits D h (wl D ∘ y) w) (c : #w ≤ #v) (j q)
    (k : x j / D + (if j ∈ v ∧ 2 * (x j % D) < D then 0 else 1) = q ∨ j ∉ v ∧ x j / D = q) :
    y j / D + (if j ∈ w ∧ 2 * (y j % D) < D then 0 else 1) = q ∨ j ∉ w ∧ y j / D = q := by
  have m (x) := And.intro (Int.emod_nonneg x D0.ne') (Int.emod_lt_of_pos x D0)
  --> m : ∀ (x : ℤ), 0 ≤ x % D ∧ x % D < D
  have l (j) : h j < D := by
    simp only [Fits, Function.comp, wl] at a
    --> a : (∀ j ∈ v, 2 * min (x j % D) (D - x j % D) + h j < D) ∧ ∀ j ∉ v, h j < 2 * min (x j % D) (D - x j % D) ∧ ∀ i ∈ v, 2 * min (x i % D) (D - x i % D) + h i + h j < 2 * min (x j % D) (D - x j % D)
    by_cases k : j ∈ v
    --> k : j ∈ v
    exacts [by have := a.1 j k; have := m (x j); omega, by have := (a.2 j k).1; /-> k : j ∉ v;  this : h j < 2 * min (x j % D) (D - x j % D) -/ omega]
  have t (x y j) (n : |x - y| ≤ h j) : x / D < y / D ∨ x / D = y / D ∧ x % D ≤ y % D + h j ∨
      x / D = y / D + 1 ∧ x % D + D ≤ y % D + h j := by
    have := Int.mul_ediv_add_emod x D; have := Int.mul_ediv_add_emod y D; have := le_of_abs_le n
    --> this✝¹ : D * (x / D) + x % D = x;  this✝ : D * (y / D) + y % D = y;  this : x - y ≤ h j
    have : x / D < y / D + 2 := by nlinarith [(m x).1, (m y).2, l j]
    obtain e | e | e : x / D < y / D ∨ x / D = y / D ∨ x / D = y / D + 1 := by omega
    · omega
    all_goals simp only [e, mul_add] at *; grind only
  replace t (j) := And.intro (And.intro (t _ _ j (n j)) (t (y j) (x j) j (abs_sub_comm (x j) _ ▸ n j))) (And.intro (m (x j)) (m (y j)))
  --> t : ∀ (j : Fin 3), ((x j / D < y j / D ∨ x j / D = y j / D ∧ x j % D ≤ y j % D + h j ∨ x j / D = y j / D + 1 ∧ x j % D + D ≤ y j % D + h j) ∧ (y j / D < x j / D ∨ y j / D = x j / D ∧ y j % D ≤ x j % D + h j ∨ y j / D = x j / D + 1 ∧ y j % D + D ≤ x j % D + h j)) ∧ (0 ≤ x j % D ∧ x j % D < D) ∧ 0 ≤ y j % D ∧ y j % D < D
  simp only [Fits, Function.comp, wl] at a b
  --> a : (∀ j ∈ v, 2 * min (x j % D) (D - x j % D) + h j < D) ∧ ∀ j ∉ v, h j < 2 * min (x j % D) (D - x j % D) ∧ ∀ i ∈ v, 2 * min (x i % D) (D - x i % D) + h i + h j < 2 * min (x j % D) (D - x j % D)
  --> b : (∀ j ∈ w, 2 * min (y j % D) (D - y j % D) + h j < D) ∧ ∀ j ∉ w, h j < 2 * min (y j % D) (D - y j % D) ∧ ∀ i ∈ w, 2 * min (y i % D) (D - y i % D) + h i + h j < 2 * min (y j % D) (D - y j % D)
  have := t j
  --> this : ((x j / D < y j / D ∨ x j / D = y j / D ∧ x j % D ≤ y j % D + h j ∨ x j / D = y j / D + 1 ∧ x j % D + D ≤ y j % D + h j) ∧ (y j / D < x j / D ∨ y j / D = x j / D ∧ y j % D ≤ x j % D + h j ∨ y j / D = x j / D + 1 ∧ y j % D + D ≤ x j % D + h j)) ∧ (0 ≤ x j % D ∧ x j % D < D) ∧ 0 ≤ y j % D ∧ y j % D < D
  by_cases p : j ∈ v <;> by_cases r : j ∈ w <;> simp [p, r] at k ⊢
  --> p : j ∈ v;  r : j ∈ w;  k : (x j / D + if 2 * (x j % D) < D then 0 else 1) = q
  --> ⊢ (y j / D + if 2 * (y j % D) < D then 0 else 1) = q
  · have := a.1 j p; have := b.1 j r; /-> this✝ : 2 * min (x j % D) (D - x j % D) + h j < D;  this : 2 * min (y j % D) (D - y j % D) + h j < D -/ omega
  --> p : j ∈ v;  r : j ∉ w;  k : (x j / D + if 2 * (x j % D) < D then 0 else 1) = q
  --> ⊢ y j / D + 1 = q ∨ y j / D = q
  · have := a.1 j p; /-> this : 2 * min (x j % D) (D - x j % D) + h j < D -/ omega
  --> p : j ∉ v;  r : j ∈ w;  k : x j / D + 1 = q ∨ x j / D = q
  --> ⊢ (y j / D + if 2 * (y j % D) < D then 0 else 1) = q
  · obtain ⟨i, e, f⟩ := exists_mem_notMem_of_card_lt_card ((card_erase_lt_of_mem r).trans_le c)
    --> i : Fin 3;  e : i ∈ v;  f : i ∉ w.erase j
    have := (a.2 j p).2 i e; have := (b.2 i (by clear * - e f p; grind)).2 j r; have := t i; exfalso; omega
  --> p : j ∉ v;  r : j ∉ w;  k : x j / D + 1 = q ∨ x j / D = q  ⊢ y j / D + 1 = q ∨ y j / D = q
  · have := (a.2 j p).1; have := (b.2 j r).1; /-> this✝ : h j < 2 * min (x j % D) (D - x j % D);  this : h j < 2 * min (y j % D) (D - y j % D) -/ omega

theorem ent_tiles {b b' r} {T Λ Λ' : Finset Pt} {w : ℝ} (lab sh : Pt → Pt) (h : ∀ u p, u - sh p ∈ T ↔ lab u = p)
    (e : ∀ u p i, b' (u + sh p) i = b u i) (w0 : 0 ≤ w) (k : w * #T ≤ ent b T r) (s : ∀ u ∈ Λ, ∀ b ∈ T - T, u + b ∈ Λ') :
    w * #Λ ≤ ent b' Λ' r := by
  have m (u p) : u ∈ T.image (· + sh p) ↔ lab u = p := by simpa [sub_eq_add_neg] using h u p
  grw [← ent_sum (Λ.image lab) (fun p => T.image (· + sh p)) _ (by simp only [m]; /-> ⊢ ∀ (i j u : Pt), lab u = i → lab u = j → i = j -/ grind),
    card_le_mul_card_image (f := lab) Λ #T, ← card_nsmul_le_sum _ _ (w * #T)]
  --> ⊢ w * ↑(#T * #(image lab Λ)) ≤ #(image lab Λ) • (w * ↑(#T))
  · simp; /-> ⊢ w * (↑(#T) * ↑(#(image lab Λ))) ≤ ↑(#(image lab Λ)) * (w * ↑(#T)) -/ linarith
  --> ⊢ ∀ x ∈ image lab Λ, w * ↑(#T) ≤ ent b' (image (fun x_1 => x_1 + sh x) T) r
  · exact fun p _ => k.trans (ent_map (.addRight _) 1 (by simp [add_right_comm]) le_rfl (fun _ => mem_image_of_mem _) (by simp [e]))
  --> ⊢ ∀ b ∈ image lab Λ, #({a ∈ Λ | lab a = b}) ≤ #T
  · exact fun p _ => (card_le_card fun u hu => (m u p).2 (mem_filter.1 hu).2).trans card_image_le
  --> ⊢ ∀ j ∈ image lab Λ, image (fun x => x + sh j) T ⊆ Λ'
  · refine forall_mem_image.2 fun u hu v hv => ?_
    --> u : Pt;  hu : u ∈ Λ;  v : Pt;  hv : v ∈ image (fun x => x + sh (lab u)) T  ⊢ v ∈ Λ'
    simpa using s u hu _ (sub_mem_sub ((h ..).2 ((m ..).1 hv)) ((h u _).2 rfl))

namespace Hel
variable (H : Hel S W)
def mark (u : S) (i : Fin 4) : Bool := W ≤ (H.wd u).val + H.a i

theorem step (u i) : (H.wd (u + H.e i)).val + W * (H.mark u i).toNat = (H.wd u).val + H.a i := by
  have := Nat.add_mod_add_ite (H.wd u).val (H.a i) W
  --> this : (((H.wd u).val + H.a i) % W + if W ≤ (H.wd u).val % W + H.a i % W then W else 0) = (H.wd u).val % W + H.a i % W
  simpa [ZMod.val_add, H.wd_e, mark, Bool.toNat, cond_eq_ite, Nat.mod_eq_of_lt, ZMod.val_lt, H.pos] using this

theorem wd_ne (u i) : H.wd (u + H.e i) ≠ H.wd u := by
  simp [H.wd_e, ZMod.natCast_eq_zero_iff, Nat.not_dvd_of_pos_of_lt, H.pos]

def gr : Gr S where
  R u v c := ∃ i, v = u + H.e i ∧ c = H.mark u i
  irr u _ := fun ⟨i, h, _⟩ => H.wd_ne u i (by rw [← h])
  ex _ := ⟨_, _, 0, rfl, rfl⟩
  cyc := by
    --> ⊢ ∀ {u v : S} {c : Bool}, (∃ i, v = u + H.e i ∧ c = H.mark u i) → ∃ w z a b e, (∃ i, w = v + H.e i ∧ a = H.mark v i) ∧ (∃ i, z = w + H.e i ∧ b = H.mark w i) ∧ (∃ i, u = z + H.e i ∧ e = H.mark z i) ∧ c.toNat + a.toNat + b.toNat + e.toNat = 1
    rintro u _ _ ⟨i, rfl, rfl⟩
    --> u : S;  i : Fin 4
    --> ⊢ ∃ w z a b e, (∃ i_1, w = u + H.e i + H.e i_1 ∧ a = H.mark (u + H.e i) i_1) ∧ … ∧ … ∧ (H.mark u i).toNat + a.toNat + b.toNat + e.toNat = 1
    have a := H.sum_a; have e := H.sum_e
    --> a : ∑ i, H.a i = W;  e : ∑ i, H.e i = 0
    simp [← Equiv.sum_comp (.addLeft i) H.a, ← Equiv.sum_comp (.addLeft i) H.e, Fin.sum_univ_four] at a e
    --> a : H.a i + H.a (i + 1) + H.a (i + 2) + H.a (i + 3) = W
    --> e : H.e i + H.e (i + 1) + H.e (i + 2) + H.e (i + 3) = 0
    replace e : u + H.e i + H.e (i + 1) + H.e (i + 2) + H.e (i + 3) = u := by grind
    refine ⟨_, _, _, _, _, ⟨_, rfl, rfl⟩, ⟨_, rfl, rfl⟩, ⟨_, e.symm, rfl⟩, mul_left_cancel₀ (NeZero.ne W) ?_⟩
    --> ⊢ W * ((H.mark u i).toNat + (H.mark (u + H.e i) (i + 1)).toNat + (H.mark (u + H.e i + H.e (i + 1)) (i + 2)).toNat + (H.mark (u + H.e i + H.e (i + 1) + H.e (i + 2)) (i + 3)).toNat) = W * 1
    have := H.step (u + H.e i + H.e (i + 1) + H.e (i + 2)) (i + 3)
    --> this : (H.wd (u + H.e i + H.e (i + 1) + H.e (i + 2) + H.e (i + 3))).val + W * (H.mark (u + H.e i + H.e (i + 1) + H.e (i + 2)) (i + 3)).toNat = (H.wd (u + H.e i + H.e (i + 1) + H.e (i + 2))).val + H.a (i + 3)
    rw [e] at this
    --> this : (H.wd u).val + … = …
    linarith [H.step u i, H.step (u + H.e i) (i + 1), H.step (u + H.e i + H.e (i + 1)) (i + 2)]

theorem free_iff (x u) : H.gr.Free x u ↔ (∀ i, x u ^^ x (u + H.e i) ^^ H.mark u i) ∨
    ∀ i, x u ^^ x (u - H.e i) ^^ H.mark (u - H.e i) i := by
  refine or_congr ⟨fun h i => h _ _ ⟨i, rfl, rfl⟩, ?_⟩ ⟨fun h i => h _ _ ⟨i, by simp⟩, ?_⟩
  --> ⊢ (∀ (i : Fin 4), (x u ^^ x (u + H.e i) ^^ H.mark u i) = true) → H.gr.Up x u
  all_goals rintro h _ _ ⟨i, rfl, rfl⟩; simpa using h i

def lift (ρ : Pt →+ S) (h : ∀ i, ρ (E i) = H.e i) : Hel Pt W :=
  ⟨H.a, E, H.wd.comp ρ, H.pos, H.sum_a, by decide, by simp [h, H.wd_e]⟩

theorem plane (H : Hel Pt W) (he : H.e = E) (h : Function.Surjective H.wd) (c : ℝ) :
    ∃ o, ∀ u i, fl (lin (H.a · / W) · + c) u i = (H.mark (u + o) i).toNat := by
  obtain ⟨o, e⟩ := h ⌊c * W⌋
  --> o : Pt;  e : H.wd o = ↑⌊c * ↑W⌋
  have W0 := NeZero.pos W
  --> W0 : 0 < W
  obtain ⟨A, hA⟩ : ∃ A : Pt → ℤ, ∀ u, A u = ∑ i, H.a i * ext4 u i := ⟨_, fun _ => rfl⟩
  have t (u) : W * ⌊lin (H.a · / W) u + c⌋ + (H.wd (u + o)).val = A u + ⌊c * W⌋ := by
    have : H.wd (u + o) = (A u + ⌊c * W⌋ : ℤ) := by
      conv_lhs => rw [show u = ∑ i, ext4 u i • E i by simp [Fin.sum_univ_four, ext4, E, funext_iff, all3]]
      --> ⊢ H.wd (∑ i, ext4 u i • E i + o) = ↑(A u + ⌊c * ↑W⌋)
      simp only [map_add, map_sum, map_zsmul]; /-> ⊢ ∑ x, ext4 u x • H.wd (E x) + H.wd o = ↑(A u + ⌊c * ↑W⌋) -/ simp [hA, e, ← he, H.wd_e, mul_comm]
    rw [this, ZMod.val_intCast, show lin _ u + c = (A u + c * W) / W by simp [lin, hA, Fin.sum_univ_four]; /-> ⊢ ↑(H.a 0) / ↑W * ↑(ext4 u 0) + ↑(H.a 1) / ↑W * ↑(ext4 u 1) + ↑(H.a 2) / ↑W * ↑(ext4 u 2) + ↑(H.a 3) / ↑W * ↑(ext4 u 3) + c = (↑(H.a 0) * ↑(ext4 u 0) + ↑(H.a 1) * ↑(ext4 u 1) + ↑(H.a 2) * ↑(ext4 u 2) + ↑(H.a 3) * ↑(ext4 u 3) + c * ↑W) / ↑W -/ field_simp,
      Int.floor_div_natCast, Int.floor_intCast_add, Int.mul_ediv_add_emod]
  refine ⟨o, fun u i => mul_left_cancel₀ (NeZero.ne (W : ℤ)) ?_⟩
  --> u : Pt;  i : Fin 4
  --> ⊢ ↑W * fl (fun x => lin (fun x => ↑(H.a x) / ↑W) x + c) u i = ↑W * ↑(H.mark (u + o) i).toNat
  have a : A (u + E i) = A u + (H.a i - W * cc i) := by
    simp [hA, mul_add, sum_add_distrib, ext4_E, mul_sub, ← sum_mul, ← Nat.cast_sum, H.sum_a]
  have b := H.step (u + o) i
  --> b : (H.wd (u + o + H.e i)).val + W * (H.mark (u + o) i).toNat = (H.wd (u + o)).val + H.a i
  rw [he, add_right_comm] at b
  --> b : (H.wd (u + E i + o)).val + W * (H.mark (u + o) i).toNat = (H.wd (u + o)).val + H.a i
  rw [fl, inc]
  --> ⊢ ↑W * (⌊lin (fun x => ↑(H.a x) / ↑W) (u + E i) + c⌋ - ⌊lin (fun x => ↑(H.a x) / ↑W) u + c⌋ + cc i) = ↑W * ↑(H.mark (u + o) i).toNat
  linarith [t u, t (u + E i)]

theorem valid_le (H : Hel Pt W) (he : H.e = E) {Λ T : Finset Pt} (h : ∀ u i, u ∈ Λ ∨ u + E i ∈ Λ → u ∈ T ∧ u + E i ∈ T) :
    ∃ r, {x | H.gr.Valid Λ x}.ncard ≤ (Mods (fun u i => (H.mark u i).toNat) T r).ncard := by
  obtain ⟨R, hR⟩ := cube_bound Λ
  --> R : ℕ;  hR : ∀ a ∈ Λ, ∀ (j : Fin 3), (a j).natAbs ≤ R
  refine ⟨2 * R + 1, (Set.ncard_le_ncard ?_ (mods_fin.image parity)).trans (Set.ncard_image_le mods_fin)⟩
  --> ⊢ {x | H.gr.Valid Λ x} ⊆ parity '' Mods (fun u i => ↑(H.mark u i).toNat) T (2 * R + 1)
  rintro _ ⟨t, k, z, rfl⟩
  --> t : Pt → ℤ;  k : H.gr.Ht t;  z : ∀ u ∉ Λ, t u = 0
  --> ⊢ parity t ∈ parity '' Mods (fun u i => ↑(H.mark u i).toNat) T (2 * R + 1)
  have r (u i) : H.gr.R u (u + E i) (H.mark u i) := ⟨i, by rw [he], rfl⟩
  have b (n : ℕ) (u : Pt) (l : R < u 0 + n) : (t u).natAbs ≤ n := by
    induction n generalizing u with
    --> l : ↑R < u 0 + ↑0  ⊢ (t u).natAbs ≤ 0
    | zero => simp [z u fun m => by have := hR u m 0; /-> m : u ∈ Λ;  this : (u 0).natAbs ≤ R  ⊢ False -/ omega]
    | succ n ih =>
      --> ih : ∀ (u : Pt), ↑R < u 0 + ↑n → (t u).natAbs ≤ n;  l : ↑R < u 0 + ↑(n + 1)  ⊢ (t u).natAbs ≤ n + 1
      have := ih (u + E 0) (show R < u 0 + 1 + n by omega)
      --> this : (t (u + E 0)).natAbs ≤ n
      have := k (r u 0); have := k.le (r u 0); have := (H.mark u 0).toNat_le; /-> this✝¹ : t u ≤ t (u + E 0) + ↑(H.mark u 0).toNat;  this✝ : t (u + E 0) + ↑(H.mark u 0).toNat ≤ t u + 1;  this : (H.mark u 0).toNat ≤ 1 -/ omega
  refine ⟨t, ⟨fun u => ?_, fun u i => ?_⟩, rfl⟩
  --> u : Pt  ⊢ (t u).natAbs ≤ 2 * R + 1
  · by_cases m : u ∈ Λ
    --> m : u ∈ Λ
    exacts [b _ u (by have := hR u m 0; omega), by simp [z u m]]
  --> u : Pt;  i : Fin 4
  --> ⊢ t u = 0 ∧ t (u + E i) = 0 ∨ u ∈ T ∧ u + E i ∈ T ∧ t u ≤ t (u + E i) + (fun u i => ↑(H.mark u i).toNat) u i
  · have := k (r u i); specialize h u i; clear * - this h z; /-> h : u ∈ Λ ∨ u + E i ∈ Λ → u ∈ T ∧ u + E i ∈ T;  this : t u ≤ t (u + E i) + ↑(H.mark u i).toNat -/ grind

theorem ach [Fintype S] [DecidableEq S] {Z} [NeZero Z] (R : Rule S Z) (n : ℕ) (hΓ : R.Γ = H.gr) (sub : ∀ k u, SubInv (R.κ 1 k u))
    (ρ : Pt →+ S) (hρ : ∀ i, ρ (E i) = H.e i) (bs : S → Pt) (hbs : ∀ s, ρ (bs s) = s) (hw : Function.Surjective H.wd)
    (τ φ : Pt →+ Pt) (ker : ∀ u, ρ u = 0 ↔ ∃ p, τ p = u) {D : ℤ} (D0 : 0 < D) (hφ : ∀ p j, φ (τ p) j = D * (2 * p j))
    (h : Pt) (hh : ∀ i j, |φ (E i) j| ≤ h j) {stg : ℕ → ℕ} (mono : Monotone stg)
    (fit : ∀ k, ∀ s ∈ R.I k, k < n ∧ H.wd s = k ∧ ∃ w, #w = stg k ∧ Fits D h (wl D ∘ φ (bs s)) w) :
    Ach (H.a · / W) (8 * log (R.total (1 / 8) n) / Fintype.card S) := by
  have W0 := NeZero.pos W
  --> W0 : 0 < W
  refine ⟨⟨fun _ => by positivity, by simp [← sum_div, ← Nat.cast_sum, H.sum_a, W0.ne']⟩,
    fun y y0 hy => ⟨by simp [W0, H.pos], ?_⟩⟩
  --> y : ℝ;  y0 : 0 < y;  hy : y < 8 * log (R.total (1 / 8) n) / ↑(Fintype.card S)
  --> ⊢ ∃ B r, AchR B r (fun x => ↑(H.a x) / ↑W) y
  choose! kn word w card fit using fit
  --> kn : ∀ (k : ℕ), ∀ s ∈ R.I k, k < n;  word : ∀ (k : ℕ), ∀ s ∈ R.I k, H.wd s = ↑k
  --> w : ℕ → S → Finset (Fin 3);  card : ∀ (k : ℕ), ∀ s ∈ R.I k, #(w k s) = stg k
  --> fit : ∀ (k : ℕ), ∀ s ∈ R.I k, Fits D h (wl D ∘ φ (bs s)) (w k s)
  have z (p) : ρ (τ p) = 0 := (ker _).2 ⟨p, rfl⟩
  have bij : Function.Bijective fun p : S × Pt => bs p.1 + τ p.2 := by
    refine ⟨fun ⟨s, p⟩ ⟨t, q⟩ e => ?_, fun u => ?_⟩
    --> x✝¹ x✝ : S × Pt;  s : S;  p : Pt;  t : S;  q : Pt
    --> e : (fun p => bs p.1 + τ p.2) (s, p) = (fun p => bs p.1 + τ p.2) (t, q)  ⊢ (s, p) = (t, q)
    · obtain rfl : s = t := by simpa [hbs, z] using congrArg ρ e
      --> ⊢ (s, p) = (s, q)
      simpa [funext_iff, hφ, D0.ne'] using congrArg φ e
    --> u : Pt  ⊢ ∃ a, (fun p => bs p.1 + τ p.2) a = u
    · obtain ⟨p, e⟩ := (ker (u - bs (ρ u))).1 (by simp [hbs])
      --> p : Pt;  e : τ p = u - bs (ρ u)
      exact ⟨(ρ u, p), by simp [e]⟩
  let blk (k u j) := φ u j / D + if j ∈ w k (ρ u) ∧ 2 * (φ u j % D) < D then 0 else 1
  have eqv (k u p j) : blk k (u + τ p) j = blk k u j + 2 * p j := by
    simp [blk, z, hφ, Int.add_mul_ediv_left _ _ D0.ne', add_right_comm]
  let G := H.lift ρ hρ
  obtain ⟨_, cov⟩ : ∃ B, Rule.Cover R G.gr ρ blk B := by
    refine ⟨fun k s j => ⟨(blk k (bs s) j % 2).toNat, by omega⟩,
      by simp [hΓ, free_iff, G, lift, mark, hρ], fun k => bij.2.forall.2 fun p j => by simp [eqv, hbs, z]; /-> k : ℕ;  p : S × Pt;  j : Fin 3  ⊢ 0 ≤ blk k (bs p.1) j % 2 -/ omega,
      fun k => .of_comp_right (fun p q e => ?_) bij.2, fun k s b e => ⟨bs s + τ fun j => (b j - blk k (bs s) j) / 2,
      funext fun j => by specialize e j; simp [eqv] at e ⊢; omega, by simp [hbs, z]⟩,
      fun b => ⟨fun k u => ∀ j, blk k u j = b j ∨ j ∉ w k (ρ u) ∧ φ u j / D = b j, by simp +contextual,
      fun k u s j => (s j).imp id (by simp +contextual [blk]), fun k u a s l lt v nr c j => ?_⟩⟩
    --> k : ℕ;  p q : S × Pt
    --> e : ((fun u => (blk k u, ρ u)) ∘ fun p => bs p.1 + τ p.2) p = ((fun u => (blk k u, ρ u)) ∘ fun p => bs p.1 + τ p.2) q
    --> ⊢ p = q
    · simp [hbs, z, funext_iff, eqv] at e
      --> e : (∀ (x : Fin 3), blk k (bs p.1) x + 2 * p.2 x = blk k (bs q.1) x + 2 * q.2 x) ∧ p.1 = q.1
      exact Prod.ext e.2 (funext (by simpa [e.2] using e.1))
    --> b : Pt;  k : ℕ;  u : Pt;  a : ρ u ∈ R.I k
    --> s : (fun k u => ∀ (j : Fin 3), blk k u j = b j ∨ j ∉ w k (ρ u) ∧ φ u j / D = b j) k u;  l : ℕ
    --> lt : l < k;  v : Pt;  nr : G.gr.Near u v;  c : ρ v ∈ R.I l;  j : Fin 3
    --> ⊢ blk l v j = b j ∨ j ∉ w l (ρ v) ∧ φ v j / D = b j
    have e : ∀ u, wl D ∘ φ (bs (ρ u)) = wl D ∘ φ u := bij.2.forall.2 (by simp [funext_iff, wl, hbs, z, hφ])
    refine fits_near D0 (fun j => ?_) (e u ▸ fit k _ a) (e v ▸ fit l _ c) (by simp [card, a, c, mono lt.le]) j _ (s j)
    --> ⊢ |φ u j - φ v j| ≤ h j
    obtain rfl | ⟨_, ⟨i, rfl, -⟩ | ⟨i, rfl, -⟩⟩ := nr <;> simp [G, lift, hh, (abs_nonneg _).trans (hh 0 j)]
  clear_value blk
  obtain ⟨C, hC⟩ := nat_bound (range n ×ˢ univ) fun (k, s, e, t) => -R.lw k s e t
  --> C : ℕ;  hC : ∀ a ∈ range n ×ˢ univ, (match a with | (k, s, e, t) => -R.lw k s e t) ≤ ↑C
  obtain ⟨Q, hQ⟩ := cube_bound ((range n ×ˢ univ ×ˢ cube (-1) 2).image fun (k, s, e) => blk k (bs s + e))
  --> Q : ℕ
  --> hQ : ∀ a ∈ image (fun x => match x with | (k, s, e) => blk k (bs s + e)) (range n ×ˢ univ ×ˢ cube (-1) 2), ∀ (j : Fin 3), (a j).natAbs ≤ Q
  set N := Fintype.card S
  obtain ⟨M, _, hM⟩ := (small (f := fun x => (2 + 2 * x) ^ 3 * log (R.total (1 / 8) n) - n * (((2 + 3 * x) ^ 3 - (2 + 2 * x) ^ 3) * N * C) -
    y * N * (1 + (2 * Q + 2) * x) ^ 3) (by fun_prop) (by rw [lt_div_iff₀ (Nat.cast_pos.2 Fintype.card_pos)] at hy; linarith)).exists
  --> M : ℕ;  left✝ : 0 < M
  --> hM : 0 < (2 + 2 * (1 / ↑M)) ^ 3 * log (R.total (1 / 8) n) - ↑n * (((2 + 3 * (1 / ↑M)) ^ 3 - (2 + 2 * (1 / ↑M)) ^ 3) * ↑N * ↑C) - y * ↑N * (1 + (2 * ↑Q + 2) * (1 / ↑M)) ^ 3
  let L : ℕ := M + 2 * Q + 2
  let Ψ := Equiv.ofBijective _ bij
  have inv (s p) : Ψ.symm (bs s + τ p) = (s, p) := Ψ.symm_apply_apply (s, p)
  let T := (univ ×ˢ cube (-Q) (L - Q)).map Ψ.toEmbedding
  have inT (k u) (a : blk k u ∈ cube 0 (2 * M + 3 : ℕ) ∧ ρ u ∈ R.I k) (v) (b : u - v ∈ cube (-1) 2) : v ∈ T := by
    obtain ⟨e, rfl⟩ := add_left_surjective v u
    --> e : Pt;  a : blk k ((fun x => v + x) e) ∈ cube 0 ↑(2 * M + 3) ∧ ρ ((fun x => v + x) e) ∈ R.I k
    --> b : (fun x => v + x) e - v ∈ cube (-1) 2
    obtain ⟨⟨s, p⟩, rfl⟩ := bij.2 v
    --> s : S;  p : Pt
    --> a : blk k ((fun x => (fun p => bs p.1 + τ p.2) (s, p) + x) e) ∈ cube 0 ↑(2 * M + 3) ∧ ρ ((fun x => (fun p => bs p.1 + τ p.2) (s, p) + x) e) ∈ R.I k
    --> b : (fun x => (fun p => bs p.1 + τ p.2) (s, p) + x) e - (fun p => bs p.1 + τ p.2) (s, p) ∈ cube (-1) 2
    --> ⊢ (fun p => bs p.1 + τ p.2) (s, p) ∈ T
    simp [T, inv]; intro j
    --> j : Fin 3  ⊢ -↑Q ≤ p j ∧ p j < ↑L - ↑Q
    have := hQ (blk k (bs s + e)) (mem_image.2 ⟨(k, s, e), by simpa [kn k _ a.2] using b, rfl⟩) j
    --> this : (blk k (bs s + e) j).natAbs ≤ Q
    have := mem_cube.1 a.1 j
    --> this : 0 ≤ blk k ((fun x => (fun p => bs p.1 + τ p.2) (s, p) + x) e) j ∧ blk k ((fun x => (fun p => bs p.1 + τ p.2) (s, p) + x) e) j < ↑(2 * M + 3)
    dsimp at this; rw [add_right_comm, eqv] at this; /-> this : 0 ≤ blk k (bs s + e) j + 2 * p j ∧ blk k (bs s + e) j + 2 * p j < 2 * ↑M + 3 -/ omega
  let I (k) := {u ∈ T | blk k u ∈ cube 0 (2 * M + 3 : ℕ) ∧ ρ u ∈ R.I k}
  have hI (k u) : u ∈ I k ↔ _ := mem_filter.trans (and_iff_right_of_imp fun a => inT k u a u (by simp))
  --> hI : ∀ (k : ℕ) (u : Pt), u ∈ I k ↔ blk k u ∈ cube 0 ↑(2 * M + 3) ∧ ρ u ∈ R.I k
  obtain ⟨r, hr⟩ := G.valid_le rfl (Λ := (range n).biUnion I) (T := T) fun u i a => by
    --> u : Pt;  i : Fin 4;  a : u ∈ (range n).biUnion I ∨ u + E i ∈ (range n).biUnion I
    --> ⊢ u ∈ T ∧ u + E i ∈ T
    simp only [mem_biUnion, hI] at a
    --> a : (∃ a ∈ range n, blk a u ∈ cube 0 ↑(2 * M + 3) ∧ ρ u ∈ R.I a) ∨ ∃ a ∈ range n, blk a (u + E i) ∈ cube 0 ↑(2 * M + 3) ∧ ρ (u + E i) ∈ R.I a
    obtain ⟨k, -, a⟩ | ⟨k, -, a⟩ := a <;> constructor <;> apply inT k _ a <;> simp <;> clear a <;> revert i <;> decide
  --> r : ℕ
  --> hr : {x | G.gr.Valid ((range n).biUnion I) x}.ncard ≤ (Mods (fun u i => ↑(G.mark u i).toNat) T r).ncard
  have key := ((cov.fold M n C I hI fun k a s e t => hC (k, s, e, t) (by simpa)).trans (Rule.total_le _ n (fun k =>
    ⟨fun u a v b _ ⟨i, e, _⟩ => G.wd_ne u i (e ▸ (word k _ ((hI ..).1 b).2).trans (word k _ ((hI ..).1 a).2).symm),
      fun u a => mem_biUnion.2 ⟨k, mem_range.2 (kn k _ ((hI ..).1 a).2), a⟩⟩) fun k u => sub k (ρ u))).trans (Nat.cast_le.2 hr)
  --> key : rexp ((2 * ↑M + 2) ^ 3 * log (R.total (1 / 8) n) - ↑n * (((2 * ↑M + 3) ^ 3 - (2 * ↑M + 2) ^ 3) * ↑(Fintype.card S) * ↑C)) ≤ ↑(Mods (fun u i => ↑(G.mark u i).toNat) T r).ncard
  rw [← le_log_iff_exp_le mods_pos] at key
  --> key : (2 * ↑M + 2) ^ 3 * log (R.total (1 / 8) n) - ↑n * (((2 * ↑M + 3) ^ 3 - (2 * ↑M + 2) ^ 3) * ↑(Fintype.card S) * ↑C) ≤ log ↑(Mods (fun u i => ↑(G.mark u i).toNat) T r).ncard
  refine ⟨T - T, r, fun c Λ Λ' => ?_⟩
  --> c : ℝ;  Λ Λ' : Finset Pt
  --> ⊢ (∀ u ∈ Λ, ∀ b ∈ T - T, u + b ∈ Λ') → y * ↑(#Λ) ≤ ent (fl fun x => lin (fun x => ↑(H.a x) / ↑W) x + c) Λ' r
  obtain ⟨o, ho⟩ := G.plane rfl (hw.comp fun s => ⟨_, hbs s⟩) c
  --> o : Pt
  --> ho : ∀ (u : Pt) (i : Fin 4), fl (fun x => lin (fun x => ↑(G.a x) / ↑W) x + c) u i = ↑(G.mark (u + o) i).toNat
  refine ent_tiles (fun u j => ((Ψ.symm (u + o)).2 j + Q) / L) (fun p => τ (p * L) - o) (fun u p => ?_)
    (fun u p i => (ho ..).trans (by simp [mark, G, lift, z, add_assoc])) y0.le (le_trans ?_ key)
  --> u p : Pt  ⊢ u - (τ (p * ↑L) - o) ∈ T ↔ (fun j => ((Ψ.symm (u + o)).2 j + ↑Q) / ↑L) = p
  · obtain ⟨q, e⟩ := bij.2 (u + o)
    --> q : S × Pt;  e : (fun p => bs p.1 + τ p.2) q = u + o
    rw [sub_sub_eq_add_sub, ← e, add_sub_assoc, ← map_sub]
    --> ⊢ bs q.1 + τ (q.2 - p * ↑L) ∈ T ↔ (fun j => ((Ψ.symm ((fun p => bs p.1 + τ p.2) q)).2 j + ↑Q) / ↑L) = p
    simp [T, inv, funext_iff, -map_sub, Int.ediv_eq_iff_of_pos (show (0 : ℤ) < L by omega)]
    --> ⊢ (∀ (j : Fin 3), p j * ↑L ≤ q.2 j + ↑Q ∧ q.2 j - p j * ↑L < ↑L - ↑Q) ↔ ∀ (x : Fin 3), p x * ↑L ≤ q.2 x + ↑Q ∧ q.2 x + ↑Q < p x * ↑L + ↑L
    exact forall_congr' fun _ => by omega
  --> ⊢ y * ↑(#T) ≤ (2 * ↑M + 2) ^ 3 * log (R.total (1 / 8) n) - ↑n * (((2 * ↑M + 3) ^ 3 - (2 * ↑M + 2) ^ 3) * ↑(Fintype.card S) * ↑C)
  · simp [T]; simp [L, N] at hM ⊢; field_simp at hM; /-> hM : y * ↑(Fintype.card S) * (↑M + 2 * (↑Q + 1)) ^ 3 < 2 ^ 3 * (↑M + 1) ^ 3 * log (R.total (1 / 8) n) - ↑(Fintype.card S) * ↑n * ((2 * ↑M + 3) ^ 3 - 2 ^ 3 * (↑M + 1) ^ 3) * ↑C  ⊢ y * (↑(Fintype.card S) * (↑M + 2 * ↑Q + 2) ^ 3) ≤ (2 * ↑M + 2) ^ 3 * log (R.total 8⁻¹ n) - … -/ linarith

end Hel
end
end SP
end

section -- C.Table

/-! Tables as chains, digits, and the sprinkled tests. -/
namespace SP
open Finset Chance Real
noncomputable section

@[simp] theorem ror_one {x l} (h : Wd x) : od (wror 1 x) l = ev x (l + 1) := by apply bit_ror h <;> omega

theorem digits_bit (k n) (f : ℕ → ℕ) (h : ∀ l, f l < 2 ^ k) : ∑ l ∈ range n, f l * 2 ^ (k * l) < 2 ^ (k * n) ∧
    ∀ l < n, ∀ i < k, (∑ l ∈ range n, f l * 2 ^ (k * l)).testBit (k * l + i) = (f l).testBit i := by
  induction n with
  --> ⊢ ∑ l ∈ range 0, f l * 2 ^ (k * l) < 2 ^ (k * 0) ∧ ∀ l < 0, ∀ i < k, (∑ l ∈ range 0, f l * 2 ^ (k * l)).testBit (k * l + i) = (f l).testBit i
  | zero => simp
  | succ n ih =>
    --> ih : ∑ l ∈ range n, f l * 2 ^ (k * l) < 2 ^ (k * n) ∧ ∀ l < n, ∀ i < k, (∑ l ∈ range n, f l * 2 ^ (k * l)).testBit (k * l + i) = (f l).testBit i
    --> ⊢ ∑ l ∈ range (n + 1), f l * 2 ^ (k * l) < 2 ^ (k * (n + 1)) ∧ ∀ l < n + 1, ∀ i < k, (∑ l ∈ range (n + 1), f l * 2 ^ (k * l)).testBit (k * l + i) = (f l).testBit i
    rw [sum_range_succ, mul_add_one, pow_add]
    --> ⊢ ∑ x ∈ range n, f x * 2 ^ (k * x) + f n * 2 ^ (k * n) < 2 ^ (k * n) * 2 ^ k ∧ ∀ l < n + 1, ∀ i < k, (∑ x ∈ range n, f x * 2 ^ (k * x) + f n * 2 ^ (k * n)).testBit (k * l + i) = (f l).testBit i
    refine ⟨by linarith [Nat.mul_le_mul_right (2 ^ (k * n)) (Nat.add_one_le_of_lt (h n)), ih.1], fun l a i b => ?_⟩
    --> l : ℕ;  a : l < n + 1;  i : ℕ;  b : i < k
    rw [bit_cat ih.1]
    --> ⊢ (if k * l + i < k * n then (∑ l ∈ range n, f l * 2 ^ (k * l)).testBit (k * l + i) else (f n).testBit (k * l + i - k * n)) = (f l).testBit i
    obtain rfl | a := (Nat.le_of_lt_succ a).eq_or_lt
    --> ih : ∑ l ∈ range l, f l * 2 ^ (k * l) < 2 ^ (k * l) ∧ ∀ l_1 < l, ∀ i < k, (∑ l ∈ range l, f l * 2 ^ (k * l)).testBit (k * l_1 + i) = (f l_1).testBit i
    --> a : l < l + 1
    --> ⊢ (if k * l + i < k * l then (∑ l ∈ range l, f l * 2 ^ (k * l)).testBit (k * l + i) else (f l).testBit (k * l + i - k * l)) = (f l).testBit i
    · simp
    --> a : l < n
    · rw [if_pos (by nlinarith), ih.2 l a i b]

def upd {W} (F : ℕ → (ZMod W → ℕ) → ℕ) (k : ℕ) (σ : ZMod W → ℕ) := Function.update σ k (F k σ)

theorem table_iter {W B} [NeZero W] {A init : ℕ → ℕ} {F} (hB : W ≤ B) (h0 : ∀ i < B, A i = init (i + W - B))
    (h : ∀ k (σ : ZMod W → ℕ), (∀ j < W, A (B + k - 1 - j) = σ (k - 1 - j)) → A (B + k) = F k σ) (k) :
    A (B + k) = iter (upd F) (init ·.val) (k + 1) k ∧ ∀ j < W, A (B - W + k + j) = iter (upd F) (init ·.val) k (k + j) := by
  have key : ∀ j < W, A (B + k - 1 - j) = iter (upd F) (init ·.val) k (k - 1 - j) := by
    induction k with intro j hj
    | zero =>
      --> j : ℕ;  hj : j < W  ⊢ A (B + 0 - 1 - j) = iter (upd F) (fun x => init x.val) 0 (↑0 - 1 - ↑j)
      rw [h0 _ (by omega), show _ + W - B = W - (j + 1) by omega, ← ZMod.val_cast_of_lt (show W - (j + 1) < W by omega), Nat.cast_sub hj]
      --> ⊢ init (↑W - ↑j.succ).val = iter (upd F) (fun x => init x.val) 0 (↑0 - 1 - ↑j)
      simp [iter, sub_eq_add_neg]
    | succ k ih =>
      --> ih : ∀ j < W, A (B + k - 1 - j) = iter (upd F) (fun x => init x.val) k (↑k - 1 - ↑j);  j : ℕ
      --> hj : j < W
      --> ⊢ A (B + (k + 1) - 1 - j) = iter (upd F) (fun x => init x.val) (k + 1) (↑(k + 1) - 1 - ↑j)
      rcases j with _ | j
      --> hj : 0 < W
      --> ⊢ A (B + (k + 1) - 1 - 0) = iter (upd F) (fun x => init x.val) (k + 1) (↑(k + 1) - 1 - ↑0)
      · simpa [iter, upd] using h k _ ih
      --> hj : j + 1 < W
      --> ⊢ A (B + (k + 1) - 1 - (j + 1)) = iter (upd F) (fun x => init x.val) (k + 1) (↑(k + 1) - 1 - ↑(j + 1))
      have := mt (ZMod.natCast_eq_zero_iff _ _).1 (Nat.not_dvd_of_pos_of_lt j.succ_pos hj)
      --> this : ¬↑j.succ = 0
      rw [iter, upd, Function.update_of_ne (by clear * - this; /-> ⊢ ↑(k + 1) - 1 - ↑(j + 1) ≠ ↑k -/ grind)]
      --> ⊢ A (B + (k + 1) - 1 - (j + 1)) = iter (upd F) (fun x => init x.val) k (↑(k + 1) - 1 - ↑(j + 1))
      convert ih j (by omega) using 2 <;> clear * - <;> grind
  refine ⟨by simpa [iter, upd] using h k _ key, fun j hj => ?_⟩
  --> j : ℕ;  hj : j < W
  convert key (W - (j + 1)) (by omega) using 2
  --> ⊢ B - W + k + j = B + k - 1 - (W - (j + 1))
  exacts [by omega, by rw [Nat.cast_sub hj]; simp; /-> ⊢ ↑k + ↑j = ↑k - 1 - (-1 + -↑j) -/ ring]

@[to_additive] theorem prod_blocks {M} [CommMonoid M] (f : ℕ → M) (T W) :
    ∏ k ∈ range (T * W), f k = ∏ t ∈ range T, ∏ w ∈ range W, f (t * W + w) := by
  induction T <;> simp [Nat.succ_mul, prod_range_add, *]

theorem block_div {t W w : ℕ} (h : w < W) : (t * W + w) / W = t ∧ (t * W + w) % W = w :=
  (Nat.div_mod_unique (by omega)).2 ⟨by ring, h⟩

theorem div_by_mul {k W B : ℕ} (h : 0 < W) (l : k * W < B) : k * (B / W + 1) / B = k / W ∧ k * (B / W + 1) % B * W / B = k % W := by
  have a := congr(k * $(Nat.div_add_mod B W)); have b := congr(B * $(Nat.div_add_mod k W))
  --> a : k * (W * (B / W) + B % W) = k * B;  b : B * (W * (k / W) + k % W) = B * k
  have c := Nat.mul_le_mul_left k (Nat.mod_lt B h).le; have d := Nat.mul_le_mul_left B (Nat.add_one_le_of_lt (Nat.mod_lt k h))
  --> c : k * (B % W) ≤ k * W;  d : B * (k % W + 1) ≤ B * W
  have e : k * (B / W + 1) / B = k / W := Nat.div_eq_of_lt_le (Nat.le_of_mul_le_mul_left (by grind only) h) (Nat.lt_of_mul_lt_mul_left (a := W) (by linarith [(k * (B % W)).zero_le]))
  have f := congr(W * $(e ▸ Nat.div_add_mod (k * (B / W + 1)) B))
  --> f : W * (B * (k / W) + k * (B / W + 1) % B) = W * (k * (B / W + 1))
  exact ⟨e, by apply Nat.div_eq_of_lt_le <;> linarith [(k * (B % W)).zero_le]⟩

/-- A nonnegative random number with mean at most `c`. -/
structure Est (f : Draw → ℝ) (c : ℝ) : Prop where
  sim : Sim f
  pos : ∀ d, 0 ≤ f d
  le : Ex f ≤ c

namespace Est
variable {f g : Draw → ℝ} {a b : ℝ}
theorem nonneg (h : Est f a) : 0 ≤ a := (Ex_nonneg h.pos).trans h.le
theorem mono (h : Est f a) (k : a ≤ b) : Est f b := ⟨h.1, h.2, h.3.trans k⟩
theorem of_le (h : Est f a) (s : Sim g) (k : ∀ d, 0 ≤ g d ∧ g d ≤ f d) : Est g a :=
  ⟨s, (k · |>.1), (Ex_mono s h.1 (k · |>.2)).trans h.3⟩
theorem const (h : 0 ≤ a) : Est (fun _ => a) a := ⟨.const _, fun _ => h, by simp⟩
theorem zero (h : 0 ≤ a) : Est (fun _ => 0) a := (const le_rfl).mono h
theorem part (h : Est f a) (i) : Est (fun d => f (part d i)) a := ⟨(h.1.at i).sim, fun _ => h.2 _, (Ex_part h.1 i).trans_le h.3⟩
theorem add (h : Est f a) (k : Est g b) : Est (fun d => f d + g d) (a + b) :=
  ⟨h.1.map2 k.1 _, fun d => add_nonneg (h.2 d) (k.2 d), Ex_add h.1 k.1 ▸ add_le_add h.3 k.3⟩
theorem smul (h : Est f a) (k : 0 ≤ b) : Est (fun d => b * f d) (b * a) :=
  ⟨h.1.map _, fun d => mul_nonneg k (h.2 d), by grw [Ex_const_mul, h.3]⟩
theorem mul (h : Est f a) (k : 0 ≤ b) : Est (fun d => f d * b) (a * b) := by simpa [mul_comm] using h.smul k
theorem min (h : Est f a) (k : Est g b) : Est (fun d => min (f d) (g d)) (min a b) :=
  have s := h.1.map2 k.1 Min.min
  ⟨s, by simp [h.2, k.2], le_min ((Ex_mono s h.1 (by simp)).trans h.3) ((Ex_mono s k.1 (by simp)).trans k.3)⟩
theorem prod {F : ℕ → Draw → ℝ} {c : ℕ → ℝ} (s) (h : ∀ i, Est (F i) (c i)) :
    Est (fun d => ∏ i ∈ s, F i (Chance.part d i)) (∏ i ∈ s, c i) :=
  ⟨.prod fun i _ => ((h i).part i).1, fun _ => prod_nonneg fun i _ => (h i).2 _,
    (Ex_prod_part s F fun i => (h i).1).trans_le (prod_le_prod (fun i _ => Ex_nonneg (h i).2) fun i _ => (h i).3)⟩
theorem markov (h : Est f a) {p : Draw → Prop} (b0 : 0 < b) (k : ∀ d, p d → b ≤ f d) : law.real {d | p d} ≤ a / b :=
  have h := h.mul (inv_pos.2 b0).le
  (SP.markov h.1 h.2 fun d a => (one_le_div b0).2 (k d a)).trans h.3
end Est

def avg3 (n : ℕ) (f : ℕ → ℕ → ℕ → ℝ) := (∑ i ∈ range n, ∑ j ∈ range n, ∑ k ∈ range n, f i j k) / n ^ 3

theorem avg3_mono {n f g} (h : ∀ i < n, ∀ j < n, ∀ k < n, f i j k ≤ (g i j k : ℝ)) : avg3 n f ≤ avg3 n g := by
  unfold avg3; gcongr; /-> i : ℕ;  a✝² : i ∈ range n;  j : ℕ;  a✝¹ : j ∈ range n;  k : ℕ;  a✝ : k ∈ range n  ⊢ f i j k ≤ g i j k -/ simp_all

theorem sum_cube (n : ℕ) (f : Pt → ℝ) : ∑ c ∈ cube 0 n, f c = ∑ i ∈ range n, ∑ j ∈ range n, ∑ k ∈ range n, f ![i, j, k] := by
  simp only [← sum_product']
  refine (sum_nbij' (fun p : ℕ × ℕ × ℕ => ![(p.1 : ℤ), p.2.1, p.2.2]) (fun c => ((c 0).toNat, (c 1).toNat, (c 2).toNat))
    ?_ ?_ ?_ ?_ fun _ _ => rfl).symm <;> simp +contextual [all3, funext_iff]

theorem Est.pick {n} (n0 : 0 < n) {F : ℕ → ℕ → ℕ → Draw → ℝ} (s : ∀ i j k, Dep (Set.Ici 3) (F i j k)) (p : ∀ i j k d, 0 ≤ F i j k d) :
    Est (fun d => F (randint d 0 n) (randint d 1 n) (randint d 2 n) d) (avg3 n fun i j k => Ex (F i j k)) := by
  have t (j) {F : ℕ → Draw → ℝ} (s : ∀ k, Dep (Set.Ici (j + 1)) (F k)) :=
    And.intro ((Dep.randint (Set.mem_Ici.2 (le_refl j)) n).bind F fun k => (s k).mono (by simp)) (Ex_draw (j := j) n0 F s (by simp))
  --> t : ∀ (j : ℕ) {F : ℕ → Draw → ℝ}, (∀ (k : ℕ), Dep (Set.Ici (j + 1)) (F k)) → (Dep (Set.Ici j) fun d => F (randint d j n) d) ∧ (Ex fun d => F (randint d j n) d) = (∑ r ∈ range n, Ex (F r)) / ↑n
  have a (i j) := t 2 (s i j)
  --> a : ∀ (i j : ℕ), (Dep (Set.Ici 2) fun d => F i j (randint d 2 n) d) ∧ (Ex fun d => F i j (randint d 2 n) d) = (∑ r ∈ range n, Ex (F i j r)) / ↑n
  have b (i) := t 1 fun j => (a i j).1
  --> b : ∀ (i : ℕ), (Dep (Set.Ici 1) fun d => F i (randint d 1 n) (randint d 2 n) d) ∧ (Ex fun d => F i (randint d 1 n) (randint d 2 n) d) = (∑ r ∈ range n, Ex fun d => F i r (randint d 2 n) d) / ↑n
  have c := t 0 fun i => (b i).1
  --> c : (Dep (Set.Ici 0) fun d => F (randint d 0 n) (randint d 1 n) (randint d 2 n) d) ∧ (Ex fun d => F (randint d 0 n) (randint d 1 n) (randint d 2 n) d) = (∑ r ∈ range n, Ex fun d => F r (randint d 1 n) (randint d 2 n) d) / ↑n
  exact ⟨c.1.sim, fun _ => p .., by simp only [c.2, fun i => (b i).2, fun i j => (a i j).2, ← sum_div, avg3, div_div, pow_three, mul_assoc, le_refl]⟩

theorem tiny : exp (-20.75) ≤ 0.98 / 10 ^ 9 := le_of_pow_le_pow_left₀ four_ne_zero (by positivity) (by
  --> ⊢ rexp (-20.75) ^ 4 ≤ (0.98 / 10 ^ 9) ^ 4
  grw [show exp (-20.75) ^ 4 = exp (-1) ^ 83 by norm_num [← exp_nat_mul], exp_neg_one_lt_d9]; /-> ⊢ 0.3678794412 ^ 83 ≤ (0.98 / 10 ^ 9) ^ 4 -/ norm_num)

theorem Est.jobs {F : ℕ → ℕ → Draw → ℝ} {c : ℕ → ℕ → ℝ} (h : ∀ a i, Est (F a i) (c a i)) (n) (count : ℕ → ℕ) :
    Est (fun d => ∏ a ∈ range n, ∏ i ∈ range (count a), F a i (Chance.part (Chance.part d a) i))
      (exp (-∑ a ∈ range n, ∑ i ∈ range (count a), (1 - c a i))) := by
  simp only [← sum_neg_distrib, exp_sum]
  --> ⊢ Est … (∏ x ∈ range n, ∏ x_1 ∈ range (count x), rexp (-(1 - c x x_1)))
  exact .prod _ fun a => .prod _ fun i => (h a i).mono ((sub_sub_cancel 1 _).ge.trans (one_sub_le_exp_neg _))

/-- If the tests are likely to pass, then the levels at which the claims hold have a small mean. -/
theorem sprinkle {n NJ NG} (n0 : 0 < n) {count : ℕ → ℕ} {grid β : ℕ → ℝ} {rate slack pen : ℝ} (r0 : 0 < rate) (g0 : grid 0 ≤ 0)
    (sl : 4 * (20.75 + pen + ∑ a ∈ range NJ, count a * (exp (β a) - 1 - β a)) ≤ rate * slack) (m : ℕ → ℕ → ℕ → ℕ → ℝ) (Good : ℕ → ℕ → ℕ → ℝ → Prop) (m1 : ∀ a i j k, m a i j k ≤ 1)
    (h : ∀ i < n, ∀ j < n, ∀ k < n, Good i j k (grid NG) ∧
      ∀ l < NG, ¬Good i j k (grid l) → rate * grid (l + 1) ≤ ∑ a ∈ range NJ, count a * exp (β a) * (1 - m a i j k))
    (p : ∑ a ∈ range NJ, count a * max (1 + β a - exp (β a) * avg3 n (m a)) 0 ≤ 20.75 + pen) :
    ∃ e : ℕ → ℕ → ℕ → ℝ, (∀ i < n, ∀ j < n, ∀ k < n, Good i j k (e i j k)) ∧ 4 * avg3 n (fun i j k => max (e i j k) 0) ≤ slack := by
  have : ∀ i < n, ∀ j < n, ∀ k < n, ∃ e, Good i j k e ∧ rate * e ≤ ∑ a ∈ range NJ, count a * exp (β a) * (1 - m a i j k) := by
    intro i a j b k c
    --> i : ℕ;  a : i < n;  j : ℕ;  b : j < n;  k : ℕ;  c : k < n
    obtain ⟨g, h'⟩ := h i a j b k c
    --> g : Good i j k (grid NG)
    --> h' : ∀ l < NG, ¬Good i j k (grid l) → rate * grid (l + 1) ≤ ∑ a ∈ range NJ, ↑(count a) * rexp (β a) * (1 - m a i j k)
    clear h
    induction NG with
    --> g : Good i j k (grid 0)
    --> h' : ∀ l < 0, ¬Good i j k (grid l) → rate * grid (l + 1) ≤ ∑ a ∈ range NJ, ↑(count a) * rexp (β a) * (1 - m a i j k)
    | zero => exact ⟨_, g, by grw [g0, m1]; /-> ⊢ rate * 0 ≤ ∑ a ∈ range NJ, ↑(count a) * rexp (β a) * (1 - 1) -/ simp⟩
    --> l : ℕ
    --> ih : Good i j k (grid l) → (∀ l_1 < l, ¬Good i j k (grid l_1) → rate * grid (l_1 + 1) ≤ ∑ a ∈ range NJ, ↑(count a) * rexp (β a) * (1 - m a i j k)) → ∃ e, Good i j k e ∧ rate * e ≤ ∑ a ∈ range NJ, ↑(count a) * rexp (β a) * (1 - m a i j k)
    --> g : Good i j k (grid (l + 1));  h' : ∀ l_1 < l + 1, ¬Good i j k (grid l_1) → rate * grid (l_1 + 1) ≤ …
    | succ l ih => exact (em _).elim (ih · fun l _ => h' l (by omega)) fun n => ⟨_, g, h' l (by simp) n⟩
  choose! e g h using this
  --> e : ℕ → ℕ → ℕ → ℝ;  g : ∀ i < n, ∀ j < n, ∀ k < n, Good i j k (e i j k)
  --> h : ∀ i < n, ∀ j < n, ∀ k < n, rate * e i j k ≤ ∑ a ∈ range NJ, ↑(count a) * rexp (β a) * (1 - m a i j k)
  refine ⟨e, g, ?_⟩
  --> ⊢ (4 * avg3 n fun i j k => max (e i j k) 0) ≤ slack
  replace h (i a j b k c) := (mul_max_of_nonneg _ 0 r0.le).trans_le (max_le (h i a j b k c) (by grw [m1]; /-> i : ℕ;  a : i < n;  j : ℕ;  b : j < n;  k : ℕ;  c : k < n  ⊢ rate * 0 ≤ ∑ a ∈ range NJ, ↑(count a) * rexp (β a) * (1 - 1) -/ simp))
  --> h : ∀ i < n, ∀ j < n, ∀ k < n, rate * max (e i j k) 0 ≤ ∑ a ∈ range NJ, ↑(count a) * rexp (β a) * (1 - m a i j k)
  have a : rate * avg3 n (fun i j k => max (e i j k) 0) ≤ ∑ a ∈ range NJ, count a * exp (β a) * (1 - avg3 n (m a)) := by
    convert avg3_mono h <;> simp only [avg3, sum_comm (s := range n) (t := range NJ), ← mul_sum, mul_div_assoc, sum_div (range NJ)]
    --> ⊢ ∑ a ∈ range NJ, ↑(count a) * rexp (β a) * (1 - (∑ i ∈ range n, ∑ j ∈ range n, ∑ k ∈ range n, m a i j k) / ↑n ^ 3) = ∑ x ∈ range NJ, ↑(count x) * rexp (β x) * ((∑ i ∈ range n, ∑ i_1 ∈ range n, ∑ i_2 ∈ range n, (1 - m x i i_1 i_2)) / ↑n ^ 3)
    congr! 2; simp; /-> a✝ : x✝ ∈ range NJ  ⊢ 1 - (∑ i ∈ range n, ∑ j ∈ range n, ∑ k ∈ range n, m x✝ i j k) / ↑n ^ 3 = (↑n * (↑n * ↑n) - ∑ x ∈ range n, ∑ x_1 ∈ range n, ∑ x_2 ∈ range n, m x✝ x x_1 x_2) / ↑n ^ 3 -/ field_simp
  grw [← p, ← le_max_left, ← sum_add_distrib, sum_congr rfl (g := fun a => count a * exp (β a) * (1 - avg3 n (m a))) (by intros; ring)] at sl
  --> sl : 4 * ∑ a ∈ range NJ, ↑(count a) * rexp (β a) * (1 - avg3 n (m a)) ≤ rate * slack
  exact le_of_mul_le_mul_left (by linarith) r0

end
end SP
end

section -- C.Press

/-! Partition functions with free boundary, and upper bounds on the pressure. -/
namespace SP
open Finset Real Pointwise
noncomputable section

theorem sum_le_inj {α β} {s : Finset α} {t : Finset β} {v : α → ℝ} {w : β → ℝ} (f : α → β) (i : ∀ a ∈ s, ∀ b ∈ s, f a = f b → a = b)
    (h : ∀ a ∈ s, f a ∈ t ∧ v a ≤ w (f a)) (p : ∀ b, 0 ≤ w b := by intros; positivity) : ∑ a ∈ s, v a ≤ ∑ b ∈ t, w b := by
  classical
  grw [sum_le_sum (h · · |>.2), ← sum_image i]
  --> ⊢ ∑ x ∈ image f s, w x ≤ ∑ b ∈ t, w b
  exact sum_le_sum_of_subset_of_nonneg (by grind) fun b _ _ => p b

theorem ind_eq (p) [Decidable p] : ind p = if p then 1 else 0 := by simp [ind]

theorem sum_le_fiber {α β} [DecidableEq β] {s : Finset α} (t : Finset β) {v : α → ℝ} (f : α → β) {A B} (m : ∀ a ∈ s, f a ∈ t)
    (h : ∀ b ∈ s, ∑ a ∈ s with f a = f b, v a ≤ exp B) (k : log #t + B ≤ A) : ∑ a ∈ s, v a ≤ exp A := by
  grw [← sum_fiberwise_of_maps_to fun _ => mem_image_of_mem f, sum_le_card_nsmul _ _ (exp B),
    nsmul_eq_mul, card_le_card (image_subset_iff.2 m), ← k, exp_add, ← le_exp_log]
  --> ⊢ ∀ x ∈ image f s, ∑ i ∈ s with f i = x, v i ≤ rexp B
  exact forall_mem_image.2 h

variable {S T : Finset Pt} {t : Pt → ℤ} {e e' : Pt → Fin 4 → ℝ} {g g' : Fin 4 → ℝ} {y z : ℝ}

theorem inc_cycle (t u i) : inc t u i + inc t (u + E i) (i + 1) + inc t (u + (E i + E (i + 1))) (i + 2) +
    inc t (u + (E i + (E (i + 1) + E (i + 2)))) (i + 3) = 1 := by
  have : E i + (E (i + 1) + (E (i + 2) + E (i + 3))) = 0 ∧ cc i + cc (i + 1) + cc (i + 2) + cc (i + 3) = 1 := by revert i; /-> ⊢ ∀ (i : Fin 4), … -/ decide
  simp only [inc, add_assoc, this, add_zero]; /-> ⊢ t (u + E i) - t u + (cc i + (t (u + (E i + E (i + 1))) - t (u + E i) + (cc (i + 1) + (t … - t (u + (E i + E (i + 1))) + (cc (i + 2) + (t u - t (u + (E i + (E (i + 1) + E (i + 2)))) + cc (i + 3))))))) = 1 -/ omega

theorem Lip.bit (h : Lip t) (u i) : inc t u i = 0 ∨ inc t u i = 1 := by
  have := inc_cycle t u i; unfold Lip at h; /-> h : ∀ (u : Pt) (i : Fin 4), 0 ≤ inc t u i;  this : inc t u i + inc t (u + E i) (i + 1) + inc t (u + (E i + E (i + 1))) (i + 2) + inc t (u + (E i + (E (i + 1) + E (i + 2)))) (i + 3) = 1 -/ grind

def bd (b : Pt) (S : Finset Pt) := ∑ u ∈ S, ind (u + b ∉ S)
def rim (S) := ∑ i, bd (E i) S
theorem bd_nonneg (b S) : 0 ≤ bd b S := sum_nonneg (by simp)
theorem rim_nonneg (S) : 0 ≤ rim S := sum_nonneg (by simp [bd_nonneg])

theorem sum_shift (f : Pt → ℝ) (h : ∀ u, f u = 0 ∨ f u = 1) (b S) : ∑ u ∈ S, f (u + b) ≤ ∑ u ∈ S, f u + bd b S := by
  grw [← sum_le_inj (w := f) (v := fun u => f (u + b)) (s := {u ∈ S | u + b ∈ S}) (· + b) (by simp) (by simp) (by grind),
    bd, sum_filter, ← sum_add_distrib]
  --> ⊢ ∑ u ∈ S, f (u + b) ≤ ∑ x ∈ S, ((if x + b ∈ S then f (x + b) else 0) + ind (x + b ∉ S))
  gcongr; /-> u : Pt;  a✝ : u ∈ S  ⊢ f (u + b) ≤ (if u + b ∈ S then f (u + b) else 0) + ind (u + b ∉ S) -/ grind [ind]

theorem bd_add (a b S) : bd (a + b) S ≤ bd a S + bd b S := by
  simpa [bd, add_assoc, add_comm b] using sum_shift (fun u => ind (u + a ∉ S)) (by grind [ind]) b S

theorem bd_le (b) : ∃ K : ℝ, ∀ S, bd b S ≤ K * rim S := by
  obtain ⟨j, h⟩ := Finite.exists_min (ext4 b)
  --> j : Fin 4;  h : ∀ (x : Fin 4), ext4 b j ≤ ext4 b x
  let M : AddSubmonoid Pt := ⟨⟨{b | ∃ K : ℝ, ∀ S, bd b S ≤ K * rim S},
    fun ⟨K, k⟩ ⟨L, l⟩ => ⟨K + L, fun S => by grw [bd_add, k, l, add_mul]⟩⟩, 0, by simp +contextual [bd]⟩
  rw [show b = ∑ i, (ext4 b i - ext4 b j).toNat • E i by
    ext k; simp [h]; generalize ext4 b j = s; /-> k : Fin 3;  s : ℤ  ⊢ b k = ∑ x, (ext4 b x - s) * E x k -/ fin_cases k <;> simp [Fin.sum_univ_four, E, ext4]]
  --> ⊢ ∃ K, ∀ (S : Finset Pt), bd (∑ i, (ext4 b i - ext4 b j).toNat • E i) S ≤ K * rim S
  exact M.sum_mem fun i _ => M.nsmul_mem ⟨1, fun S => by simpa [rim] using single_le_sum (fun i _ => bd_nonneg (E i) S) (mem_univ i)⟩ _

def box (n : Fin 3 → ℕ) : Finset Pt := Fintype.piFinset fun j => Ico 0 (n j)
@[simp] theorem mem_box {n u} : u ∈ box n ↔ ∀ j, 0 ≤ u j ∧ u j < n j := by simp [box]

theorem sum_box (n) (f : Pt → ℝ) : ∑ c ∈ box n, f c = ∑ i ∈ range (n 0), ∑ j ∈ range (n 1), ∑ k ∈ range (n 2), f ![i, j, k] := by
  simp only [← sum_product']
  --> ⊢ ∑ c ∈ box n, f c = ∑ x ∈ range (n 0) ×ˢ range (n 1) ×ˢ range (n 2), f ![↑x.1, ↑x.2.1, ↑x.2.2]
  refine (sum_nbij' (fun p : ℕ × ℕ × ℕ => ![(p.1 : ℤ), p.2.1, p.2.2]) (fun c => ((c 0).toNat, (c 1).toNat, (c 2).toNat))
    ?_ ?_ ?_ ?_ fun _ _ => rfl).symm <;> simp +contextual [all3, funext_iff]

theorem rim_le {n} (h : S ⊆ box n) (c : ∀ u ∈ S, ∀ w ∈ S, ∀ v : Pt, (∀ j, u j ≤ v j ∧ v j ≤ w j) → v ∈ S) :
    rim S ≤ 2 * (n 1 * n 2 + n 0 * n 2 + n 0 * n 1) := by
  have k (i) : bd (Pi.single i 1) S ≤ #(box (Function.update n i 1)) := by
    simp only [bd, ind_eq, sum_boole, Nat.cast_le]
    --> ⊢ #({x ∈ S | x + Pi.single i 1 ∉ S}) ≤ #(box (Function.update n i 1))
    refine card_le_card_of_injOn (fun u : Pt => Function.update u i 0) (fun u a => ?_) ?_
    --> u : Pt;  a : u ∈ ↑({x ∈ S | x + Pi.single i 1 ∉ S})
    --> ⊢ (fun u => Function.update u i 0) u ∈ ↑(box (Function.update n i 1))
    · simp at a; have := h a.1; simp at this ⊢; /-> a : u ∈ S ∧ u + Pi.single i 1 ∉ S;  this : ∀ (j : Fin 3), 0 ≤ u j ∧ u j < ↑(n j)  ⊢ ∀ (j : Fin 3), 0 ≤ Function.update u i 0 j ∧ Function.update u i 0 j < ↑(Function.update n i 1 j) -/ grind
    --> ⊢ Set.InjOn (fun u => Function.update u i 0) ↑({x ∈ S | x + Pi.single i 1 ∉ S})
    suffices ∀ u ∈ _, ∀ v ∈ _, _ → u ≤ v from fun u a v b e => le_antisymm (this u a v b e) (this v b u a e.symm)
    --> ⊢ ∀ u ∈ ↑({x ∈ S | x + Pi.single i 1 ∉ S}), ∀ v ∈ ↑({x ∈ S | x + Pi.single i 1 ∉ S}), (fun u => Function.update u i 0) u = (fun u => Function.update u i 0) v → u ≤ v
    intro u a v b e j
    --> u : Pt;  a : u ∈ ↑({x ∈ S | x + Pi.single i 1 ∉ S});  v : Pt
    --> b : v ∈ ↑({x ∈ S | x + Pi.single i 1 ∉ S})
    --> e : (fun u => Function.update u i 0) u = (fun u => Function.update u i 0) v;  j : Fin 3  ⊢ u j ≤ v j
    simp [funext_iff] at a b e
    --> a : u ∈ S ∧ u + Pi.single i 1 ∉ S;  b : v ∈ S ∧ v + Pi.single i 1 ∉ S
    --> e : ∀ (x : Fin 3), Function.update u i 0 x = Function.update v i 0 x
    refine Int.not_lt.1 fun l => b.2 (c v b.1 u a.1 _ fun k => ?_)
    --> l : v j < u j;  k : Fin 3  ⊢ v k ≤ (v + Pi.single i 1) k ∧ (v + Pi.single i 1) k ≤ u k
    have := e j; specialize e k; clear * - this e l; simp [Pi.single_apply]; /-> e : Function.update u i 0 k = Function.update v i 0 k;  this : Function.update u i 0 j = Function.update v i 0 j  ⊢ (0 ≤ if k = i then 1 else 0) ∧ (v k + if k = i then 1 else 0) ≤ u k -/ grind
  have l : bd (E 3) S = bd (E 0 + E 1 + E 2) S := by
    have this (p) : ind (¬p) = 1 - ind p := by grind [ind]
    simp only [bd, this, sum_sub_distrib, show E 0 + E 1 + E 2 = -E 3 by decide]
    --> ⊢ ∑ x ∈ S, 1 - ∑ x ∈ S, ind (x + E 3 ∈ S) = ∑ x ∈ S, 1 - ∑ x ∈ S, ind (x + -E 3 ∈ S)
    simp [ind_eq]
    --> ⊢ #({x ∈ S | x + E 3 ∈ S}) = #({x ∈ S | x + -E 3 ∈ S})
    refine card_equiv (.addRight (E 3)) ?_; /-> ⊢ ∀ (i : Pt), i ∈ {x ∈ S | x + E 3 ∈ S} ↔ (Equiv.addRight (E 3)) i ∈ {x ∈ S | x + -E 3 ∈ S} -/ simp [and_comm]
  grw [rim, Fin.sum_univ_four, l, bd_add, bd_add]
  --> ⊢ bd (E 0) S + bd (E 1) S + bd (E 2) S + (bd (E 0) S + bd (E 1) S + bd (E 2) S) ≤ …
  simp only [show E 0 = Pi.single 0 1 ∧ E 1 = Pi.single 1 1 ∧ E 2 = Pi.single 2 1 by decide]
  --> ⊢ bd (Pi.single 0 1) S + bd (Pi.single 1 1) S + bd (Pi.single 2 1) S + (bd (Pi.single 0 1) S + bd (Pi.single 1 1) S + bd (Pi.single 2 1) S) ≤ …
  grw [k, k, k]; simp [box, Fin.prod_univ_three]; /-> ⊢ ↑(n 1) * ↑(n 2) + ↑(n 0) * ↑(n 2) + ↑(n 0) * ↑(n 1) + … ≤ 2 * (↑(n 1) * ↑(n 2) + ↑(n 0) * ↑(n 2) + ↑(n 0) * ↑(n 1)) -/ linarith

def patt (S : Finset Pt) (t) := {p ∈ S ×ˢ (univ : Finset (Fin 4)) | inc t p.1 p.2 = 1}
open Classical in
def pats (S : Finset Pt) := {P ∈ (S ×ˢ @univ (Fin 4) _).powerset | ∃ t, Lip t ∧ patt S t = P}
def FE (S) (e : Pt → Fin 4 → ℝ) := log (∑ P ∈ pats S, exp (-∑ p ∈ P, e p.1 p.2))
def En (S : Finset Pt) (e : Pt → Fin 4 → ℝ) (t) := ∑ u ∈ S, ∑ i, e u i * inc t u i

theorem mem_patt {p} : p ∈ patt S t ↔ p.1 ∈ S ∧ inc t p.1 p.2 = 1 := by simp [patt]
theorem mem_pats {P} : P ∈ pats S ↔ ∃ t, Lip t ∧ patt S t = P := by unfold pats patt; /-> ⊢ P ∈ {P ∈ (S ×ˢ univ).powerset | ∃ t, Lip t ∧ {p ∈ S ×ˢ univ | inc t p.1 p.2 = 1} = P} ↔ ∃ t, Lip t ∧ {p ∈ S ×ˢ univ | inc t p.1 p.2 = 1} = P -/ aesop
theorem all_pats {Q : _ → Prop} : (∀ P ∈ pats S, Q P) ↔ ∀ t, Lip t → Q (patt S t) := by simp [mem_pats]

theorem exp_FE : exp (FE S e) = ∑ P ∈ pats S, exp (-∑ p ∈ P, e p.1 p.2) :=
  exp_log (sum_pos (fun _ _ => exp_pos _) ⟨_, mem_pats.2 ⟨0, by simp [Lip, inc, cc, all4], rfl⟩⟩)

theorem Lip.en (h : Lip t) (e : Pt → Fin 4 → ℝ) : ∑ p ∈ patt S t, e p.1 p.2 = En S e t := by
  rw [patt, sum_filter, sum_product, En]
  --> ⊢ (∑ x ∈ S, ∑ y, if inc t (x, y).1 (x, y).2 = 1 then e (x, y).1 (x, y).2 else 0) = ∑ u ∈ S, ∑ i, e u i * ↑(inc t u i)
  congr! 2 with u _ i; /-> u : Pt;  a✝¹ : u ∈ S;  i : Fin 4;  a✝ : i ∈ univ  ⊢ (if inc t (u, i).1 (u, i).2 = 1 then e (u, i).1 (u, i).2 else 0) = e u i * ↑(inc t u i) -/ obtain k | k := h.bit u i <;> simp [k]

theorem Lip.patt (h : Lip t) {s} (k : Lip s) : patt S t = patt S s ↔ ∀ u ∈ S, ∀ i, inc t u i = inc s u i := by
  simp [SP.patt, filter_inj']; have := h.bit; have := k.bit; /-> this✝ : ∀ (u : Pt) (i : Fin 4), inc t u i = 0 ∨ inc t u i = 1;  this : ∀ (u : Pt) (i : Fin 4), inc s u i = 0 ∨ inc s u i = 1  ⊢ (∀ (a : Pt) (b : Fin 4), a ∈ S → (inc t a b = 1 ↔ inc s a b = 1)) ↔ … -/ grind

theorem FE_le (h : ∀ t, Lip t → En S e' t ≤ En S e t + y) : FE S e ≤ FE S e' + y := by
  rw [← exp_le_exp, exp_add, exp_FE, exp_FE, sum_mul]
  --> ⊢ ∑ P ∈ pats S, rexp (-∑ p ∈ P, e p.1 p.2) ≤ ∑ i ∈ pats S, rexp (-∑ p ∈ i, e' p.1 p.2) * rexp y
  exact sum_le_sum (all_pats.2 fun t l => by rw [← exp_add, exp_le_exp, l.en, l.en]; /-> t : Pt → ℤ;  l : Lip t  ⊢ -En S e t ≤ -En S e' t + y -/ linarith [h t l])

theorem FE_zero : FE S 0 ≤ 4 * log 2 * #S := by
  grw [← exp_le_exp, exp_FE, sum_le_card_nsmul _ _ 1 (by simp), nsmul_one, pats, @card_filter_le _ _ _ (_), le_exp_log (Nat.cast _)]
  --> ⊢ rexp (log ↑(#(S ×ˢ univ).powerset)) ≤ rexp (4 * log 2 * ↑(#S))
  simp; /-> ⊢ ↑(#S) * 4 * log 2 ≤ 4 * log 2 * ↑(#S) -/ linarith

theorem FE_triv (g) : ∃ K : ℝ, ∀ S, FE S (fun _ => g) ≤ K * #S := ⟨4 * log 2 + ∑ i, |g i|, fun S => by
  --> ⊢ (FE S fun x => g) ≤ (4 * log 2 + ∑ i, |g i|) * ↑(#S)
  grw [add_mul, ← FE_zero]
  --> ⊢ (FE S fun x => g) ≤ FE S 0 + (∑ i, |g i|) * ↑(#S)
  refine FE_le fun t l => ?_
  --> t : Pt → ℤ;  l : Lip t  ⊢ En S 0 t ≤ En S (fun x => g) t + (∑ i, |g i|) * ↑(#S)
  simp only [En, ← nsmul_eq_mul', ← sum_const, ← sum_add_distrib]
  --> ⊢ ∑ u ∈ S, ∑ i, 0 u i * ↑(inc t u i) ≤ ∑ x ∈ S, ∑ x_1, (g x_1 * ↑(inc t x x_1) + |g x_1|)
  gcongr with u _ i; /-> u : Pt;  a✝¹ : u ∈ S;  i : Fin 4;  a✝ : i ∈ univ  ⊢ 0 u i * ↑(inc t u i) ≤ g i * ↑(inc t u i) + |g i| -/ obtain k | k := l.bit u i <;> simp [k, add_abs_nonneg]⟩

theorem FE_parts {J} [DecidableEq J] (lab : Pt → J) {s : Finset J} (m : ∀ u ∈ S, lab u ∈ s) : FE S e ≤ ∑ c ∈ s, FE {u ∈ S | lab u = c} e := by
  rw [← exp_le_exp, exp_sum]
  --> ⊢ rexp (FE S e) ≤ ∏ x ∈ s, rexp (FE ({u ∈ S | lab u = x}) e)
  simp only [exp_FE, prod_sum]
  --> ⊢ ∑ P ∈ pats S, rexp (-∑ p ∈ P, e p.1 p.2) ≤ ∑ p ∈ s.pi fun a => pats ({u ∈ S | lab u = a}), ∏ x ∈ s.attach, rexp (-∑ p ∈ p ↑x ⋯, e p.1 p.2)
  refine sum_le_inj (fun P c _ => {p ∈ P | lab p.1 = c}) (all_pats.2 fun t _ => all_pats.2 fun s _ e => filter_congr fun p h => ?_)
    (all_pats.2 fun t l => ⟨mem_pi.2 fun c _ => mem_pats.2 ⟨t, l, by ext; simp [patt, and_right_comm]⟩, ?_⟩)
  --> m : ∀ u ∈ S, lab u ∈ s✝;  t : Pt → ℤ;  x✝¹ : Lip t;  s : Pt → ℤ;  x✝ : Lip s
  --> e : (fun c x => {p ∈ patt S t | lab p.1 = c}) = fun c x => {p ∈ patt S s | lab p.1 = c}
  --> p : Pt × Fin 4;  h : p ∈ S ×ˢ univ  ⊢ inc t p.1 p.2 = 1 ↔ inc s p.1 p.2 = 1
  · simp at h; /-> h : p.1 ∈ S -/ simpa [patt, h] using congr(p ∈ $e _ (m _ h))
  --> t : Pt → ℤ;  l : Lip t
  --> ⊢ rexp (-∑ p ∈ patt S t, e p.1 p.2) ≤ ∏ x ∈ s.attach, rexp (-∑ p ∈ (fun c x => {p ∈ patt S t | lab p.1 = c}) ↑x ⋯, e p.1 p.2)
  · rw [← exp_sum, sum_neg_distrib, sum_attach s fun c => ∑ p ∈ patt S t with lab p.1 = c, e p.1 p.2, sum_fiberwise_of_maps_to]
    --> ⊢ ∀ i ∈ patt S t, lab i.1 ∈ s
    simp +contextual [patt, m]

theorem FE_convex {J} (s : Finset J) (w : J → ℝ) (e : J → Pt → Fin 4 → ℝ) (h0 : ∀ j ∈ s, 0 ≤ w j) (h1 : ∑ j ∈ s, w j = 1) :
    FE S (fun u i => ∑ j ∈ s, w j * e j u i) ≤ ∑ j ∈ s, w j * FE S (e j) := by
  have := sum_le_sum (s := pats S) fun P _ => convexOn_exp.map_sum_le (p := fun j => -∑ p ∈ P, e j p.1 p.2 - FE S (e j)) h0 h1 (by simp)
  --> this : ∑ i ∈ pats S, rexp (∑ i_1 ∈ s, w i_1 • (-∑ p ∈ i, e i_1 p.1 p.2 - FE S (e i_1))) ≤ ∑ i ∈ pats S, ∑ i_1 ∈ s, w i_1 • rexp (-∑ p ∈ i, e i_1 p.1 p.2 - FE S (e i_1))
  rw [sum_comm] at this
  --> this : … ≤ ∑ y ∈ s, ∑ x ∈ pats S, w y • rexp (-∑ p ∈ x, e y p.1 p.2 - FE S (e y))
  simp only [smul_eq_mul, mul_sub, sum_sub_distrib, exp_sub, ← mul_sum, ← sum_div, ← exp_FE] at this
  --> this : (∑ i ∈ pats S, rexp (∑ x ∈ s, w x * -∑ p ∈ i, e x p.1 p.2)) / rexp (∑ x ∈ s, w x * FE S (e x)) ≤ ∑ x ∈ s, w x * (rexp (FE S (e x)) / rexp (FE S (e x)))
  rw [← exp_le_exp, exp_FE]
  --> ⊢ ∑ P ∈ pats S, rexp (-∑ p ∈ P, ∑ j ∈ s, w j * e j p.1 p.2) ≤ rexp (∑ j ∈ s, w j * FE S (e j))
  simpa [h1, div_le_one, exp_pos, mul_sum, sum_comm (s := s)] using this

theorem FE_map (A : Pt ≃ Pt) (σ : Equiv.Perm (Fin 4)) (m : ∀ u, A u ∈ S ↔ u ∈ T) (h : ∀ t, ∃ s, ∀ u i, inc s u i = inc t (A u) (σ i)) :
    FE S (fun _ => g) ≤ FE T fun _ i => g (σ i) := by
  rw [← exp_le_exp, exp_FE, exp_FE]
  --> ⊢ ∑ P ∈ pats S, rexp (-∑ p ∈ P, g p.2) ≤ ∑ P ∈ pats T, rexp (-∑ p ∈ P, g (σ p.2))
  refine sum_le_inj (map (A.prodCongr σ).symm.toEmbedding) (by simp) (all_pats.2 fun t l => ?_)
  --> t : Pt → ℤ;  l : Lip t
  --> ⊢ map (A.prodCongr σ).symm.toEmbedding (patt S t) ∈ pats T ∧ rexp (-∑ p ∈ patt S t, g p.2) ≤ rexp (-∑ p ∈ map (A.prodCongr σ).symm.toEmbedding (patt S t), g (σ p.2))
  obtain ⟨s, e⟩ := h t
  --> s : Pt → ℤ;  e : ∀ (u : Pt) (i : Fin 4), inc s u i = inc t (A u) (σ i)
  exact ⟨mem_pats.2 ⟨s, fun u i => e u i ▸ l _ _, by ext; simp [mem_patt, e, m]⟩, by simp⟩

/-- The pressure at the field `g` is at most `y`. -/
def PB (g : Fin 4 → ℝ) (y : ℝ) := ∀ ε > 0, ∃ K : ℝ, ∀ S, FE S (fun _ => g) ≤ (y + ε) * #S + K * rim S

theorem PB.mono (h : PB g y) (k : ∀ i, g i ≤ g' i) (l : y ≤ z) : PB g' z := fun ε e => (h ε e).imp fun K h S => by
  --> ⊢ (FE S fun x => g') ≤ (z + ε) * ↑(#S) + K * rim S
  grw [← l, ← h]
  --> ⊢ (FE S fun x => g') ≤ FE S fun x => g
  refine (FE_le fun t l => ?_).trans_eq (add_zero _)
  --> t : Pt → ℤ;  l : Lip t  ⊢ En S (fun x => g) t ≤ En S (fun x => g') t + 0
  rw [add_zero, En, En]; gcongr; /-> u : Pt;  a✝¹ : u ∈ S;  i : Fin 4;  a✝ : i ∈ univ  ⊢ 0 ≤ ↑(inc t u i) -/ exacts [mod_cast l _ _, k _]

theorem PB.perm (h : PB g y) (σ : Equiv.Perm (Fin 4)) (e : ∀ i, g' (σ i) = g i) : PB g' y := fun ε ε0 => (h ε ε0).imp fun K h S => by
  --> ⊢ (FE S fun x => g') ≤ (y + ε) * ↑(#S) + K * rim S
  grw [FE_map (T := S.map (fr σ).toEquiv.symm.toEmbedding) (fr σ) σ (by simp), funext e, h]
  --> ⊢ (y + ε) * ↑(#(map (fr σ).symm.toEmbedding S)) + K * rim (map (fr σ).symm.toEmbedding S) ≤ (y + ε) * ↑(#S) + K * rim S
  · rw [rim, rim, ← Equiv.sum_comp σ fun i => bd (E i) S]; /-> ⊢ … + K * ∑ i, bd (E i) (map (fr σ).symm.toEmbedding S) ≤ (y + ε) * ↑(#S) + K * ∑ i, bd (E (σ i)) S -/ simp [bd]
  --> ⊢ ∀ (t : Pt → ℤ), ∃ s, ∀ (u : Pt) (i : Fin 4), inc s u i = inc t (↑(fr σ) u) (σ i)
  · exact fun t => ⟨fun u => t (fr σ u) + ext4 u (σ.symm 3), by clear * -; simp [inc, ext4_E, cc]; /-> t : Pt → ℤ  ⊢ ∀ (u : Pt) (i : Fin 4), (t ((fr σ) u + E (σ i)) + (ext4 u ((Equiv.symm σ) 3) + ((if (Equiv.symm σ) 3 = i then 1 else 0) - if i = 3 then 1 else 0)) - (t ((fr σ) u) + ext4 u ((Equiv.symm σ) 3)) + if i = 3 then 1 else 0) = t ((fr σ) u + E (σ i)) - t ((fr σ) u) + if σ i = 3 then 1 else 0 -/ grind⟩

theorem PB.mix (a : PB g y) (b : PB g' z) {l : ℝ} (h0 : 0 ≤ l) (h1 : l ≤ 1) {m : Fin 4 → ℝ} (e : ∀ i, m i = (1 - l) * g i + l * g' i) :
    PB m ((1 - l) * y + l * z) := fun ε ε0 => by
  --> ⊢ ∃ K, ∀ (S : Finset Pt), (FE S fun x => m) ≤ ((1 - l) * y + l * z + ε) * ↑(#S) + K * rim S
  obtain ⟨K, a⟩ := a ε ε0; obtain ⟨L, b⟩ := b ε ε0
  --> K : ℝ;  a : ∀ (S : Finset Pt), (FE S fun x => g) ≤ (y + ε) * ↑(#S) + K * rim S;  L : ℝ
  --> b : ∀ (S : Finset Pt), (FE S fun x => g') ≤ (z + ε) * ↑(#S) + L * rim S
  refine ⟨(1 - l) * K + l * L, fun S => ?_⟩
  --> S : Finset Pt
  --> ⊢ (FE S fun x => m) ≤ ((1 - l) * y + l * z + ε) * ↑(#S) + ((1 - l) * K + l * L) * rim S
  have := @FE_convex S _ univ ![1 - l, l] ![fun _ => g, fun _ => g'] (by simp [*]) (by simp)
  --> this : (FE S fun u i => ∑ j, ![1 - l, l] j * ![fun x => g, fun x => g'] j u i) ≤ ∑ j, ![1 - l, l] j * FE S (![fun x => g, fun x => g'] j)
  simp [← e] at this
  --> this : (FE S fun u i => m i) ≤ ((1 - l) * FE S fun x => g) + l * FE S fun x => g'
  nlinarith [a S, b S]

def dens (g : Fin 4 → ℝ) (b : Fin 4 → Fin 4 → Pt) (t u) := ∑ i, ∑ j, g i / 4 * inc t (u + b i j) i

theorem dens_le (g b) : ∃ K : ℝ, ∀ S t, Lip t → ∑ u ∈ S, dens g b t u ≤ En S (fun _ => g) t + K * rim S := by
  choose K k using bd_le
  --> K : Pt → ℝ;  k : ∀ (b : Pt) (S : Finset Pt), bd b S ≤ K b * rim S
  refine ⟨∑ i, ∑ j, |g i / 4| * K (b i j), fun S t l => ?_⟩
  --> S : Finset Pt;  t : Pt → ℤ;  l : Lip t
  --> ⊢ ∑ u ∈ S, dens g b t u ≤ En S (fun x => g) t + (∑ i, ∑ j, |g i / 4| * K (b i j)) * rim S
  simp only [dens, En, sum_comm (s := S), sum_mul, ← sum_add_distrib, ← mul_sum S]
  --> ⊢ ∑ x, ∑ x_1, g x / 4 * ∑ i ∈ S, ↑(inc t (i + b x x_1) x) ≤ ∑ x, (g x * ∑ i ∈ S, ↑(inc t i x) + ∑ i, |g x / 4| * K (b x i) * rim S)
  gcongr with i
  --> i : Fin 4;  a✝ : i ∈ univ
  --> ⊢ ∑ x, g i / 4 * ∑ i_1 ∈ S, ↑(inc t (i_1 + b i x) i) ≤ g i * ∑ i_1 ∈ S, ↑(inc t i_1 i) + ∑ i_1, |g i / 4| * K (b i i_1) * rim S
  trans ∑ j, (g i / 4 * ∑ u ∈ S, (inc t u i : ℝ) + |g i / 4| * K (b i j) * rim S)
  swap; simp [sum_add_distrib]; /-> ⊢ 4 * (g i / 4 * ∑ u ∈ S, ↑(inc t u i)) ≤ g i * ∑ u ∈ S, ↑(inc t u i) -/ linarith
  --> ⊢ … ≤ ∑ j, (g i / 4 * ∑ u ∈ S, ↑(inc t u i) + |g i / 4| * K (b i j) * rim S)
  gcongr with j
  --> j : Fin 4;  a✝ : j ∈ univ
  --> ⊢ g i / 4 * ∑ i_1 ∈ S, ↑(inc t (i_1 + b i j) i) ≤ g i / 4 * ∑ u ∈ S, ↑(inc t u i) + |g i / 4| * K (b i j) * rim S
  have := sum_shift (inc t · i) (mod_cast (l.bit · i)) (b i j) S
  --> this : ∑ u ∈ S, ↑(inc t (u + b i j) i) ≤ ∑ u ∈ S, ↑(inc t u i) + bd (b i j) S
  have := sum_shift (1 - inc t · i) (fun u => by obtain k | k := l.bit u i <;> simp [k]) (b i j) S
  --> this : ∑ u ∈ S, (1 - ↑(inc t (u + b i j) i)) ≤ ∑ u ∈ S, (1 - ↑(inc t u i)) + bd (b i j) S
  simp only [sum_sub_distrib] at this
  --> this : ∑ x ∈ S, 1 - ∑ x ∈ S, ↑(inc t (x + b i j) i) ≤ ∑ x ∈ S, 1 - ∑ x ∈ S, ↑(inc t x i) + bd (b i j) S
  grw [mul_assoc, ← k]
  --> ⊢ g i / 4 * ∑ i_1 ∈ S, ↑(inc t (i_1 + b i j) i) ≤ g i / 4 * ∑ u ∈ S, ↑(inc t u i) + |g i / 4| * bd (b i j) S
  obtain ⟨e, _⟩ | ⟨e, _⟩ := abs_cases (g i / 4) <;> rw [e] <;> nlinarith

theorem PB.gauge (h : PB g y) (e : ∀ i, g i = g' i + z) : PB g' (y + z) := fun ε ε0 => by
  --> ⊢ ∃ K, ∀ (S : Finset Pt), (FE S fun x => g') ≤ (y + z + ε) * ↑(#S) + K * rim S
  obtain ⟨K, h⟩ := h ε ε0
  --> K : ℝ;  h : ∀ (S : Finset Pt), (FE S fun x => g) ≤ (y + ε) * ↑(#S) + K * rim S
  obtain ⟨L, k⟩ := dens_le (fun _ => -z) fun i _ => ![0, E 0, E 0 + E 1, E 0 + (E 1 + E 2)] i
  --> L : ℝ
  --> k : ∀ (S : Finset Pt) (t : Pt → ℤ), Lip t → ∑ u ∈ S, dens (fun x => -z) (fun i x => ![0, E 0, E 0 + E 1, E 0 + (E 1 + E 2)] i) t u ≤ En S (fun x x_1 => -z) t + L * rim S
  refine ⟨K + L, fun S => (FE_le (e' := fun _ => g) (y := z * #S + L * rim S) fun t l => ?_).trans (by linarith [h S])⟩
  --> S : Finset Pt;  t : Pt → ℤ;  l : Lip t
  --> ⊢ En S (fun x => g) t ≤ En S (fun x => g') t + (z * ↑(#S) + L * rim S)
  specialize k S t l
  --> k : ∑ u ∈ S, dens (fun x => -z) (fun i x => ![0, E 0, E 0 + E 1, E 0 + (E 1 + E 2)] i) t u ≤ En S (fun x x_1 => -z) t + L * rim S
  rw [sum_eq_card_nsmul (b := -z) fun u _ => by
    --> u : Pt;  x✝ : u ∈ S
    --> ⊢ dens (fun x => -z) (fun i x => ![0, E 0, E 0 + E 1, E 0 + (E 1 + E 2)] i) t u = -z
    have := congrArg (Int.cast (R := ℝ)) (inc_cycle t u 0)
    --> this : ↑(inc t u 0 + inc t (u + E 0) (0 + 1) + inc t (u + (E 0 + E (0 + 1))) (0 + 2) + inc t (u + (E 0 + (E (0 + 1) + E (0 + 2)))) (0 + 3)) = ↑1
    simp [dens, Fin.sum_univ_four] at this ⊢; linear_combination -z * this] at k
  --> k : #S • -z ≤ En S (fun x x_1 => -z) t + L * rim S
  simp [En, e, add_mul, sum_add_distrib] at k ⊢; /-> k : ∑ x ∈ S, ∑ x_1, z * ↑(inc t x x_1) ≤ L * rim S + ↑(#S) * z  ⊢ ∑ x ∈ S, ∑ x_1, z * ↑(inc t x x_1) ≤ z * ↑(#S) + L * rim S -/ linarith

theorem FE_tiles (lab sh : Pt → Pt) (h : ∀ u p, lab (u + sh p) = p ↔ u ∈ T) (k : FE T (fun _ => g) ≤ y * #T) :
    ∃ K : ℝ, ∀ S, FE S (fun _ => g) ≤ y * #S + K * rim S := by
  choose L l using bd_le
  --> L : Pt → ℝ;  l : ∀ (b : Pt) (S : Finset Pt), bd b S ≤ L b * rim S
  obtain ⟨K, t⟩ := FE_triv g
  --> K : ℝ;  t : ∀ (S : Finset Pt), (FE S fun x => g) ≤ K * ↑(#S)
  refine ⟨|K - y| * ∑ b ∈ T - T, L b, fun S => ?_⟩
  --> S : Finset Pt  ⊢ (FE S fun x => g) ≤ y * ↑(#S) + (|K - y| * ∑ b ∈ T - T, L b) * rim S
  trans ∑ u ∈ S, (y + |K - y| * ∑ b ∈ T - T, ind (u + b ∉ S))
  swap; rw [sum_add_distrib, ← mul_sum, sum_comm, mul_assoc, sum_mul, sum_const, nsmul_eq_mul']; gcongr; /-> k : (FE T fun x => g) ≤ y✝ * ↑(#T);  y : Pt;  a✝ : y ∈ T - T  ⊢ ∑ x ∈ S, ind (x + y ∉ S) ≤ L y * rim S -/ apply l
  --> ⊢ (FE S fun x => g) ≤ ∑ u ∈ S, (y + |K - y| * ∑ b ∈ T - T, ind (u + b ∉ S))
  grw [FE_parts lab fun _ => mem_image_of_mem lab, ← sum_fiberwise_of_maps_to (s := S) fun _ => mem_image_of_mem lab]
  --> ⊢ (∑ c ∈ image lab S, FE ({u ∈ S | lab u = c}) fun x => g) ≤ ∑ j ∈ image lab S, ∑ i ∈ S with lab i = j, (y + |K - y| * ∑ b ∈ T - T, ind (i + b ∉ S))
  refine sum_le_sum fun p _ => ?_
  --> p : Pt;  x✝ : p ∈ image lab S
  --> ⊢ (FE ({u ∈ S | lab u = p}) fun x => g) ≤ ∑ i ∈ S with lab i = p, (y + |K - y| * ∑ b ∈ T - T, ind (i + b ∉ S))
  by_cases! c : ∀ u ∈ T, u + sh p ∈ S
  --> c : ∀ u ∈ T, u + sh p ∈ S
  · have m (u) : Equiv.addRight (sh p) u ∈ {u ∈ S | lab u = p} ↔ u ∈ T := by simpa [h] using c u
    grw [← card_nsmul_le_sum _ _ y (by simp [mul_nonneg, sum_nonneg]), ← card_equiv _ (m · |>.symm), nsmul_eq_mul', ← k]
    --> ⊢ (FE ({u ∈ S | lab u = p}) fun x => g) ≤ FE T fun x => g
    exact FE_map _ 1 m fun t => ⟨fun u => t (u + sh p), by simp [inc, add_right_comm]⟩
  --> c : ∃ u ∈ T, u + sh p ∉ S
  obtain ⟨v, a, b⟩ := c
  --> v : Pt;  a : v ∈ T;  b : v + sh p ∉ S
  grw [t, ← nsmul_eq_mul']
  --> ⊢ #({u ∈ S | lab u = p}) • K ≤ ∑ i ∈ S with lab i = p, (y + |K - y| * ∑ b ∈ T - T, ind (i + b ∉ S))
  refine card_nsmul_le_sum _ _ _ fun u m => ?_
  --> u : Pt;  m : u ∈ {u ∈ S | lab u = p}  ⊢ K ≤ y + |K - y| * ∑ b ∈ T - T, ind (u + b ∉ S)
  grw [← single_le_sum (by simp) (sub_mem_sub a ((h (u - sh p) p).1 (by simp [(mem_filter.1 m).2]))),
    show u + (v - (u - sh p)) = v + sh p by ring]
  --> ⊢ K ≤ y + |K - y| * ind (v + sh p ∉ S)
  simp [b]; /-> ⊢ K ≤ y + |K - y| -/ linarith [le_abs_self (K - y)]

/-- To bound the pressure it is enough to sum over the heights in some large boxes. -/
theorem PB.of_boxes (A : Pt ≃+ Pt) (b) (h : ∀ ε > 0, ∃ᶠ R : ℕ in .atTop, ∃ n : Fin 3 → ℕ, (∀ j, R ≤ n j) ∧ ∀ s : Finset (Pt → ℤ),
    (∀ t ∈ s, Lip t ∧ t 0 = 0) → (∀ t ∈ s, ∀ r ∈ s, (∀ i < n 0, ∀ j < n 1, ∀ k < n 2, t (A ![i, j, k]) = r (A ![i, j, k])) → t = r) →
    ∑ t ∈ s, exp (-∑ u ∈ box n, dens g b t (A u)) ≤ exp ((y + ε) * (n 0 * n 1 * n 2))) : PB g y := fun ε ε0 => by
  --> ⊢ ∃ K, ∀ (S : Finset Pt), (FE S fun x => g) ≤ (y + ε) * ↑(#S) + K * rim S
  classical
  choose L l using bd_le
  --> L : Pt → ℝ;  l : ∀ (b : Pt) (S : Finset Pt), bd b S ≤ L b * rim S
  obtain ⟨K, k⟩ := dens_le g b
  --> K : ℝ
  --> k : ∀ (S : Finset Pt) (t : Pt → ℤ), Lip t → ∑ u ∈ S, dens g b t u ≤ En S (fun x => g) t + K * rim S
  obtain ⟨C, hC⟩ := exists_nat_ge ((|K| + log 2) * ∑ i, L (A.symm (E i)))
  --> C : ℕ;  hC : (|K| + log 2) * ∑ i, L (A.symm (E i)) ≤ ↑C
  obtain ⟨R, ⟨n, hn, h⟩, R0, hR⟩ := ((h _ (half_pos ε0)).and_eventually (small (f := (ε - 12 * C * ·)) (by fun_prop) (by simpa))).exists
  --> R : ℕ;  n : Fin 3 → ℕ;  hn : ∀ (j : Fin 3), R ≤ n j
  --> h : ∀ (s : Finset (Pt → ℤ)), (∀ t ∈ s, Lip t ∧ t 0 = 0) → … → … ≤ rexp ((y + ε / 2) * (↑(n 0) * ↑(n 1) * ↑(n 2)))
  --> R0 : 0 < R;  hR : 0 < ε - 12 * ↑C * (1 / ↑R)
  have n0 (j) : (0 : ℤ) < n j := by have := hn j; /-> this : R ≤ n j -/ omega
  let S := (box n).map A.toEquiv.toEmbedding
  refine FE_tiles (T := S) (fun u j => A.symm u j / n j) (fun p => A fun j => p j * n j)
    (by simp [S, funext_iff, Int.ediv_eq_iff_of_pos (n0 _), add_comm (A.symm _ _)]) ?_
  --> ⊢ (FE S fun x => g) ≤ (y + ε) * ↑(#S)
  trans (y + ε / 2) * (n 0 * n 1 * n 2) + (|K| + log 2) * rim S
  swap
  --> ⊢ (y + ε / 2) * (↑(n 0) * ↑(n 1) * ↑(n 2)) + (|K| + log 2) * rim S ≤ (y + ε) * ↑(#S)
  · have : rim S ≤ (∑ i, L (A.symm (E i))) * rim (box n) := by grw [sum_mul, ← sum_le_sum fun _ _ => l _ _]; /-> ⊢ rim S ≤ ∑ i, bd (A.symm (E i)) (box n) -/ simp [rim, bd, S]
    have _ := rim_nonneg (box n)
    --> x✝ : 0 ≤ rim (box n)
    grw [this, ← mul_assoc (_ + log 2), hC, rim_le subset_rfl (by simp [all3]; /-> ⊢ ∀ (u : Pt), 0 ≤ u 0 → u 0 < ↑(n 0) → 0 ≤ u 1 → u 1 < ↑(n 1) → 0 ≤ u 2 → u 2 < ↑(n 2) → ∀ (w : Pt), 0 ≤ w 0 → w 0 < ↑(n 0) → 0 ≤ w 1 → w 1 < ↑(n 1) → 0 ≤ w 2 → w 2 < ↑(n 2) → ∀ (v : Pt), u 0 ≤ v 0 → v 0 ≤ w 0 → u 1 ≤ v 1 → v 1 ≤ w 1 → u 2 ≤ v 2 → v 2 ≤ w 2 → (0 ≤ v 0 ∧ v 0 < ↑(n 0)) ∧ (0 ≤ v 1 ∧ v 1 < ↑(n 1)) ∧ 0 ≤ v 2 ∧ v 2 < ↑(n 2) -/ omega)]
    --> ⊢ … + ↑C * (2 * (↑(n 1) * ↑(n 2) + ↑(n 0) * ↑(n 2) + ↑(n 0) * ↑(n 1))) ≤ (y + ε) * ↑(#S)
    have t (i j k) : 12 * C * (n j * n k) ≤ ε * n i * (n j * n k) := by gcongr ?_ * _; grw [← hn]; field_simp at hR; /-> hR : 0 * ↑R < ε * ↑R - 12 * ↑C  ⊢ 12 * ↑C ≤ ε * ↑R -/ linarith
    simp [S, box, Fin.prod_univ_three]; /-> ⊢ … ≤ (y + ε) * (↑(n 0) * ↑(n 1) * ↑(n 2)) -/ linarith [t 0 1 2, t 1 0 2, t 2 0 1]
  --> ⊢ (FE S fun x => g) ≤ (y + ε / 2) * (↑(n 0) * ↑(n 1) * ↑(n 2)) + (|K| + log 2) * rim S
  choose! t lip z pt using show ∀ P ∈ pats S, ∃ t, Lip t ∧ t 0 = 0 ∧ patt S t = P from
    all_pats.2 fun t l => ⟨(t · - t 0), by simpa [Lip, inc, Finset.ext_iff, mem_patt] using l⟩
  --> t : Finset (Pt × Fin 4) → Pt → ℤ;  lip : ∀ P ∈ pats S, Lip (t P);  z : ∀ P ∈ pats S, t P 0 = 0
  --> pt : ∀ P ∈ pats S, patt S (t P) = P
  rw [← exp_le_exp, exp_FE]
  --> ⊢ ∑ P ∈ pats S, rexp (-∑ p ∈ P, g p.2) ≤ rexp ((y + ε / 2) * (↑(n 0) * ↑(n 1) * ↑(n 2)) + (|K| + log 2) * rim S)
  let B := {p ∈ S ×ˢ (univ : Finset (Fin 4)) | p.1 + E p.2 ∉ S}
  refine sum_le_fiber B.powerset (· ∩ B) (B := (y + ε / 2) * (n 0 * n 1 * n 2) + |K| * rim S) (by simp) (fun Q _ => ?_) ?_
  swap
  --> ⊢ log ↑(#B.powerset) + (… + |K| * rim S) ≤ (y + ε / 2) * (↑(n 0) * ↑(n 1) * ↑(n 2)) + (|K| + log 2) * rim S
  · have : #B = rim S := by rw [natCast_card_filter, sum_product_right]; unfold rim bd ind; /-> ⊢ (∑ y, ∑ x ∈ S, if (x, y).1 + E (x, y).2 ∉ S then 1 else 0) = ∑ i, ∑ u ∈ S, if u + E i ∉ S then 1 else 0 -/ congr!
    simp [this]; /-> ⊢ rim S * log 2 + … ≤ … -/ linarith
  --> Q : Finset (Pt × Fin 4);  x✝ : Q ∈ pats S
  --> ⊢ ∑ a ∈ pats S with a ∩ B = Q ∩ B, rexp (-∑ p ∈ a, g p.2) ≤ rexp (… + |K| * rim S)
  grw [exp_add, ← h ({P ∈ pats S | P ∩ B = Q ∩ B}.image t) (forall_mem_image.2 (by simp +contextual [lip, z])), sum_mul]
  --> ⊢ … ≤ ∑ i ∈ image t ({P ∈ pats S | P ∩ B = Q ∩ B}), rexp (-∑ u ∈ box n, dens g b i (A u)) * rexp (|K| * rim S)
  · refine sum_le_inj t (by clear * - pt; grind) fun P m => ⟨mem_image_of_mem _ m, ?_⟩
    --> P : Finset (Pt × Fin 4);  m : P ∈ {a ∈ pats S | a ∩ B = Q ∩ B}
    --> ⊢ rexp (-∑ p ∈ P, g p.2) ≤ rexp (-∑ u ∈ box n, dens g b (t P) (A u)) * rexp (|K| * rim S)
    replace m := (mem_filter.1 m).1
    --> m : P ∈ pats S
    have := (lip P m).en (S := S) fun _ => g
    --> this : ∑ p ∈ patt S (t P), g p.2 = En S (fun x => g) (t P)
    rw [pt P m] at this
    --> this : ∑ p ∈ P, g p.2 = En S (fun x => g) (t P)
    have _ := rim_nonneg S
    --> x✝ : 0 ≤ rim S
    grw [← exp_add, exp_le_exp, this, ← le_abs_self]
    --> ⊢ -En S (fun x => g) (t P) ≤ -∑ u ∈ box n, dens g b (t P) (A u) + K * rim S
    simpa [S, add_comm] using k S _ (lip P m)
  --> ⊢ ∀ t_1 ∈ image t ({P ∈ pats S | P ∩ B = Q ∩ B}), ∀ r ∈ image t ({P ∈ pats S | P ∩ B = Q ∩ B}), (∀ i < n 0, ∀ j < n 1, ∀ k < n 2, t_1 (A ![↑i, ↑j, ↑k]) = r (A ![↑i, ↑j, ↑k])) → t_1 = r
  simp only [forall_mem_image, mem_filter]
  --> ⊢ ∀ ⦃x : Finset (Pt × Fin 4)⦄, x ∈ pats S ∧ x ∩ B = Q ∩ B → ∀ ⦃x_1 : Finset (Pt × Fin 4)⦄, x_1 ∈ pats S ∧ x_1 ∩ B = Q ∩ B → (∀ i < n 0, ∀ j < n 1, ∀ k < n 2, t x (A ![↑i, ↑j, ↑k]) = t x_1 (A ![↑i, ↑j, ↑k])) → t x = t x_1
  refine fun P ⟨a, b⟩ P' ⟨c, d⟩ e => congrArg t ?_
  --> h✝ : ∀ ε > 0, ∃ᶠ (R : ℕ) in Filter.atTop, ∃ n, (∀ (j : Fin 3), R ≤ n j) ∧ ∀ (s : Finset (Pt → ℤ)), (∀ t ∈ s, Lip t ∧ t 0 = 0) → (∀ t ∈ s, ∀ r ∈ s, (∀ i < n 0, ∀ j < n 1, ∀ k < n 2, t (A ![↑i, ↑j, ↑k]) = r (A ![↑i, ↑j, ↑k])) → t = r) → ∑ t ∈ s, rexp (-∑ u ∈ box n, dens g b✝ t (A u)) ≤ rexp ((y + ε) * (↑(n 0) * ↑(n 1) * ↑(n 2)))
  --> k : ∀ (S : Finset Pt) (t : Pt → ℤ), Lip t → ∑ u ∈ S, dens g b✝ t u ≤ En S (fun x => g) t + K * rim S
  --> h : ∀ (s : Finset (Pt → ℤ)), (∀ t ∈ s, Lip t ∧ t 0 = 0) → … → ∑ t ∈ s, rexp (-∑ u ∈ box n, dens g b✝ t (A u)) ≤ …
  --> P : Finset (Pt × Fin 4);  x✝¹ : P ∈ pats S ∧ P ∩ B = Q ∩ B;  P' : Finset (Pt × Fin 4)
  --> x✝ : P' ∈ pats S ∧ P' ∩ B = Q ∩ B
  --> e : ∀ i < n 0, ∀ j < n 1, ∀ k < n 2, t P (A ![↑i, ↑j, ↑k]) = t P' (A ![↑i, ↑j, ↑k]);  a : P ∈ pats S
  --> b : P ∩ B = Q ∩ B;  c : P' ∈ pats S;  d : P' ∩ B = Q ∩ B  ⊢ P = P'
  replace e (u) (hu : u ∈ S) : t P u = t P' u := by
    obtain ⟨u, m, rfl⟩ := mem_map.1 hu
    --> m : u ∈ box n;  hu : A.toEmbedding u ∈ S  ⊢ t P (A.toEmbedding u) = t P' (A.toEmbedding u)
    rw [mem_box] at m
    --> m : ∀ (j : Fin 3), 0 ≤ u j ∧ u j < ↑(n j)
    rw [show u = ![↑(u 0).toNat, ↑(u 1).toNat, ↑(u 2).toNat] by simp [funext_iff, all3, m]]
    --> ⊢ t P (A.toEmbedding ![↑(u 0).toNat, ↑(u 1).toNat, ↑(u 2).toNat]) = t P' (A.toEmbedding ![↑(u 0).toNat, ↑(u 1).toNat, ↑(u 2).toNat])
    apply e <;> simp [m]
  rw [← d] at b
  --> b : P ∩ B = P' ∩ B
  rw [← pt P a, ← pt P' c] at b ⊢
  --> b : patt S (t P) ∩ B = patt S (t P') ∩ B  ⊢ patt S (t P) = patt S (t P')
  refine filter_congr fun p m => ?_
  --> p : Pt × Fin 4;  m : p ∈ S ×ˢ univ  ⊢ inc (t P) p.1 p.2 = 1 ↔ inc (t P') p.1 p.2 = 1
  replace m := (mem_product.1 m).1
  --> m : p.1 ∈ S
  by_cases k : p.1 + E p.2 ∈ S
  --> k : p.1 + E p.2 ∈ S
  · simp [inc, e, m, k]
  --> k : p.1 + E p.2 ∉ S
  · simpa [patt, B, m, k] using congr(p ∈ $b)

end
end SP
end

section -- C.Pool

/-! Tests that share a pool of random numbers, each adding two shifts of it, are nearly independent. -/
namespace SP
open Finset Real Chance
open scoped BigOperators ComplexConjugate
noncomputable section
variable {A : Type} [Fintype A] {ε δ : ℝ}

/-- Up to an error of mean zero and one of second order, `F` is at most `exp (-c)`. -/
def Near (F : A → ℝ) (c ε : ℝ) := ∃ x u : A → ℝ, (0 ≤ c ∧ 0 ≤ ε ∧ 𝔼 p, x p = 0) ∧ 𝔼 p, u p ^ 2 ≤ ε ^ 2 ∧
  ∀ p, |x p| ≤ u p ∧ 0 ≤ F p ∧ F p ≤ exp (-c / 2) * (exp (-c / 2) + x p + (exp (u p) - (u p + 1)))
variable {c e : ℝ} {F G : A → ℝ}

/-- A tangent to `-log m`. -/
theorem le_tangent (β : ℝ) {m} (h : m ≤ 1) : m ≤ exp (-max (1 + β - exp β * m) 0) := by
  rw [max_def]; split; /-> h✝ : 1 + β - rexp β * m ≤ 0  ⊢ m ≤ rexp (-0) -/ simpa
  --> h✝ : ¬1 + β - rexp β * m ≤ 0  ⊢ m ≤ rexp (-(1 + β - rexp β * m))
  rw [← mul_le_mul_iff_right₀ (exp_pos β), ← exp_add]
  --> ⊢ rexp β * m ≤ rexp (β + -(1 + β - rexp β * m))
  exact le_trans (by linarith) (add_one_le_exp _)

theorem Near.const (h : 0 ≤ c) (k : ∀ p, 0 ≤ F p ∧ F p ≤ exp (-c)) : Near F c 0 := ⟨0, 0, by simpa [h, ← exp_add]⟩

theorem Near.mul : Near F c ε → Near G e δ → Near (fun p => F p * G p) (c + e) (ε + δ) := fun ⟨x, u, a, b, h⟩ ⟨y, w, f, g, k⟩ => by
  --> ⊢ Near (fun p => F p * G p) (c + e) (ε + δ)
  have := le_of_sq_le_sq ((expect_mul_sq_le_sq_mul_sq ..).trans ((mul_le_mul b g (by positivity) (by positivity)).trans
    (mul_pow ..).ge)) (mul_nonneg a.2.1 f.2.1)
  --> this : 𝔼 i, u i * w i ≤ ε * δ
  refine ⟨fun p => exp (-e / 2) * x p + exp (-c / 2) * y p, fun p => u p + w p, by simp [add_nonneg, expect_add_distrib, ← mul_expect, a, f], ?_, fun p => ?_⟩
  --> ⊢ 𝔼 p, (fun p => u p + w p) p ^ 2 ≤ (ε + δ) ^ 2
  · simp only [expect_add_distrib, add_sq, mul_assoc, ← mul_expect]; /-> ⊢ 𝔼 i, u i ^ 2 + 2 * 𝔼 i, u i * w i + 𝔼 i, w i ^ 2 ≤ ε ^ 2 + 2 * (ε * δ) + δ ^ 2 -/ linarith
  --> p : A
  --> ⊢ |(fun p => rexp (-e / 2) * x p + rexp (-c / 2) * y p) p| ≤ (fun p => u p + w p) p ∧ 0 ≤ (fun p => F p * G p) p ∧ (fun p => F p * G p) p ≤ rexp (-(c + e) / 2) * (rexp (-(c + e) / 2) + (fun p => rexp (-e / 2) * x p + rexp (-c / 2) * y p) p + (rexp ((fun p => u p + w p) p) - ((fun p => u p + w p) p + 1)))
  obtain ⟨h1, h2, h3⟩ := h p; obtain ⟨k1, k2, k3⟩ := k p
  --> h1 : |x p| ≤ u p;  h2 : 0 ≤ F p
  --> h3 : F p ≤ rexp (-c / 2) * (rexp (-c / 2) + x p + (rexp (u p) - (u p + 1)));  k1 : |y p| ≤ w p
  --> k2 : 0 ≤ G p;  k3 : G p ≤ rexp (-e / 2) * (rexp (-e / 2) + y p + (rexp (w p) - (w p + 1)))
  obtain ⟨s, t⟩ : exp (-c / 2) ≤ 1 ∧ exp (-e / 2) ≤ 1 := by simp [neg_div, div_nonneg, a, f]
  refine ⟨by grw [abs_add_le, abs_mul, abs_mul, abs_exp, abs_exp, s, t]; linarith, by positivity, (mul_le_mul h3 k3 k2 (h2.trans h3)).trans ?_⟩
  --> ⊢ rexp (-c / 2) * (rexp (-c / 2) + x p + (rexp (u p) - (u p + 1))) * (rexp (-e / 2) * (rexp (-e / 2) + y p + (rexp (w p) - (w p + 1)))) ≤ …
  rw [mul_mul_mul_comm, neg_add, add_div, exp_add, exp_add]; gcongr _ * ?_
  --> ⊢ … * … ≤ rexp (-c / 2) * rexp (-e / 2) + … + (rexp (u p) * rexp (w p) - ((fun p => u p + w p) p + 1))
  have r (u) {a b : ℝ} (h : a ≤ b) := mul_le_mul_of_nonneg_left h (sub_nonneg.2 (add_one_le_exp u))
  --> r : ∀ (u : ℝ) {a b : ℝ}, a ≤ b → (rexp u - (u + 1)) * a ≤ (rexp u - (u + 1)) * b
  linarith [r (u p) t, r (w p) s, r (u p) (le_of_abs_le k1), r (w p) (le_of_abs_le h1), le_of_abs_le (a := x p * y p) (norm_mul_le_of_le (a₁ := x p) h1 k1)]

theorem Near.prod {f : ℕ → A → ℝ} {c ε : ℕ → ℝ} (h : ∀ i, Near (f i) (c i) (ε i)) (n) : Near (∏ i ∈ range n, f i ·) (∑ i ∈ range n, c i) (∑ i ∈ range n, ε i) := by
  induction n with
  --> ⊢ Near (fun x => ∏ i ∈ range 0, f i x) (∑ i ∈ range 0, c i) (∑ i ∈ range 0, ε i)
  | zero => exact .const le_rfl (by simp)
  --> ih : Near (fun x => ∏ i ∈ range n, f i x) (∑ i ∈ range n, c i) (∑ i ∈ range n, ε i)
  --> ⊢ Near (fun x => ∏ i ∈ range (n + 1), f i x) (∑ i ∈ range (n + 1), c i) (∑ i ∈ range (n + 1), ε i)
  | succ n ih => simpa only [sum_range_succ, prod_range_succ] using ih.mul (h n)

theorem Near.tail [Nonempty A] {P : A → ℝ} (h : Near F c ε) (e : ε ≤ 2176 / 2 ^ 25) (a : ∀ p, P p ≤ 1) (b : ∀ p, P p ≤ F p / (1.06 * exp (-δ)))
    (l : 20.75 + δ ≤ c) (m : δ ≤ 4) : 𝔼 p, P p ≤ 1 / 10 ^ 9 := by
  obtain ⟨x, u, ⟨-, _, z⟩, v, h⟩ := h
  --> x u : A → ℝ;  left✝ : 0 ≤ ε;  z : 𝔼 p, x p = 0;  v : 𝔼 p, u p ^ 2 ≤ ε ^ 2
  --> h : ∀ (p : A), |x p| ≤ u p ∧ 0 ≤ F p ∧ F p ≤ rexp (-c / 2) * (rexp (-c / 2) + x p + (rexp (u p) - (u p + 1)))
  have E (n : ℕ) {u : ℝ} (h : u ≤ n) : exp u ≤ 2.7182818286 ^ n := by grw [h, ← exp_one_lt_d9]; /-> ⊢ rexp ↑n ≤ rexp 1 ^ n -/ simp
  obtain ⟨K, k⟩ : ∃ K, K = exp (-c / 2) * exp δ := ⟨_, rfl⟩
  have k0 : 0 < K := k ▸ by positivity
  have k1 : K * exp (-c / 2) ≤ 0.98 / 10 ^ 9 := by grw [k, ← tiny, ← exp_add, ← exp_add, exp_le_exp]; /-> ⊢ -c / 2 + δ + -c / 2 ≤ -20.75 -/ linarith
  have k2 : K ≤ 1 / 4000 := le_of_sq_le_sq (by grw [show K ^ 2 = K * exp (-c / 2) * exp δ by rw [k]; ring, k1, E 4 m]; norm_num) (by simp)
  have t (p) : P p ≤ (0.98 / 10 ^ 9 + K * x p) / 1.06 + u p ^ 2 / 63 := by
    obtain ⟨h, -, f⟩ := h p
    --> h : |x p| ≤ u p;  f : F p ≤ rexp (-c / 2) * (rexp (-c / 2) + x p + (rexp (u p) - (u p + 1)))
    replace b : P p * 1.06 ≤ K * (exp (-c / 2) + x p + (exp (u p) - (u p + 1))) := by grw [b, f, k, exp_neg δ]; field_simp; /-> ⊢ rexp (-(c / 2)) + x p + (rexp (u p) - (u p + 1)) ≤ rexp (-(c / 2)) + x p + (rexp (u p) - (u p + 1)) -/ rfl
    have u0 := (abs_nonneg _).trans h; replace h := neg_le_of_abs_le h
    --> u0 : 0 ≤ u p;  h : -u p ≤ x p
    generalize u p = u at *
    --> v : 𝔼 p, u✝ p ^ 2 ≤ ε ^ 2
    --> h✝ : ∀ (p : A), |x p| ≤ u✝ p ∧ 0 ≤ F p ∧ F p ≤ rexp (-c / 2) * (rexp (-c / 2) + x p + (rexp (u✝ p) - (u✝ p + 1)))
    --> u : ℝ;  f : F p ≤ rexp (-c / 2) * (rexp (-c / 2) + x p + (rexp u - (u + 1)))
    --> b : P p * 1.06 ≤ K * (rexp (-c / 2) + x p + (rexp u - (u + 1)));  u0 : 0 ≤ u;  h : -u ≤ x p
    --> ⊢ P p ≤ (0.98 / 10 ^ 9 + K * x p) / 1.06 + u ^ 2 / 63
    rcases le_total 8 u with l | l; norm_num; /-> l : 8 ≤ u  ⊢ P p ≤ (49 / 50000000000 + K * x p) / (53 / 50) + u ^ 2 / 63 -/ linarith [a p, sq_nonneg (u - 8), mul_le_mul_of_nonneg_left h k0.le, mul_le_mul_of_nonneg_left k2 u0]
    --> l : u ≤ 8
    suffices exp u - (u + 1) ≤ 63 * u ^ 2 by norm_num; /-> this : rexp u - (u + 1) ≤ 63 * u ^ 2  ⊢ P p ≤ (49 / 50000000000 + K * x p) / (53 / 50) + u ^ 2 / 63 -/ nlinarith [add_one_le_exp u]
    have : exp u * (1 - u) ≤ 1 := by grw [one_sub_le_exp_neg, ← exp_add]; /-> ⊢ rexp (u + -u) ≤ 1 -/ simp
    clear * - l u0 E this
    rcases le_total u 4 with k | k; /-> k : u ≤ 4 -/ nlinarith [E 4 k, sq_nonneg u]
    --> k : 4 ≤ u
    rcases le_total u 6 with k | k; /-> k : u ≤ 6 -/ nlinarith [E 6 k]
    --> k : 6 ≤ u
    rcases le_total u 7 with k | k; nlinarith [E 7 k]; /-> k : 7 ≤ u -/ nlinarith [E 8 l]
  grw [expect_le_expect fun p _ => t p]; simp only [expect_add_distrib, ← expect_div, ← mul_expect]; grw [v, e, z]; /-> ⊢ ((𝔼 i, 0.98) / 10 ^ 9 + K * 0) / 1.06 + (2176 / 2 ^ 25) ^ 2 / 63 ≤ 1 / 10 ^ 9 -/ norm_num

structure Tight (F : A → ℝ) (a ε : ℝ) : Prop where
  pos : ∀ p, 0 ≤ F p
  mem : 0 ≤ a ∧ a ≤ 1
  mean : 𝔼 p, F p = a
  var : 𝔼 p, (F p - a) ^ 2 ≤ a * (1 - a) * ε ^ 2

theorem Tight.near [Nonempty A] {a} (h : Tight F a ε) (e : 0 ≤ ε) (c0 : 0 ≤ c) (l : a ≤ exp (-c)) : Near F c ε := by
  let x (p) := (F p - a) / exp (-c / 2)
  refine ⟨x, (|x ·|), ⟨c0, e, by simp [x, ← expect_div, expect_sub_distrib, h.3]⟩, ?_,
    fun p => ⟨le_rfl, h.1 p, by grw [← sub_nonneg.2 (add_one_le_exp _)]; simp [x, mul_add, mul_div_cancel₀, ← exp_add]; /-> p : A  ⊢ F p ≤ rexp (-c) + (F p - a) -/ linarith⟩⟩
  --> ⊢ 𝔼 p, (fun x_1 => |x x_1|) p ^ 2 ≤ ε ^ 2
  simp only [x, sq_abs, div_pow, ← expect_div]
  --> ⊢ (𝔼 i, (F i - a) ^ 2) / rexp (-c / 2) ^ 2 ≤ ε ^ 2
  grw [h.4, show a * (1 - a) ≤ exp (-c / 2) ^ 2 by simp [sq, ← exp_add]; linarith [sq_nonneg a]]; /-> ⊢ rexp (-c / 2) ^ 2 * ε ^ 2 / rexp (-c / 2) ^ 2 ≤ ε ^ 2 -/ simp

theorem Near.two [Nonempty A] {ι} {s : Finset ι} (n : s.Nonempty) {F G : ι → A → ℝ} {a b : ι → ℝ} (f : ∀ i, Tight (F i) (a i) ε) (g : ∀ i, Tight (G i) (b i) ε)
    (e : 0 ≤ ε) (c0 : 0 ≤ c) (c2 : c ≤ 2) (l : 𝔼 i ∈ s, a i * b i ≤ exp (-c)) : Near (fun p => 𝔼 i ∈ s, F i p * G i p) c (3 * ε) := by
  let X (p) := 𝔼 i ∈ s, (a i * (G i p - b i) + b i * (F i p - a i))
  let Q (p) := 𝔼 i ∈ s, 2 * ((F i p - a i) ^ 2 + (G i p - b i) ^ 2)
  have q (p) : 0 ≤ Q p := expect_nonneg (by intros; /-> p : A;  i✝ : ι;  a✝ : i✝ ∈ s  ⊢ 0 ≤ 2 * ((F i✝ p - a i✝) ^ 2 + (G i✝ p - b i✝) ^ 2) -/ positivity)
  have k : 1 / 3 ≤ exp (-c / 2) := by grw [c2]; norm_num; /-> ⊢ 1 / 3 ≤ rexp (-1) -/ linarith [exp_neg_one_gt_d9]
  refine ⟨(X · / exp (-c / 2)), fun p => 3 * √(Q p), ⟨c0, by positivity, ?_⟩, ?_, fun p => ⟨?_, expect_nonneg fun i _ => mul_nonneg ((f i).1 p) ((g i).1 p), ?_⟩⟩
  --> ⊢ 𝔼 p, (fun x => X x / rexp (-c / 2)) p = 0
  · rw [← expect_div, expect_comm]; /-> ⊢ (𝔼 j ∈ s, 𝔼 i, (a j * (G j i - b j) + b j * (F j i - a j))) / rexp (-c / 2) = 0 -/ simp [expect_add_distrib, ← mul_expect, expect_sub_distrib, (f _).3, (g _).3]
  --> ⊢ 𝔼 p, (fun p => 3 * √(Q p)) p ^ 2 ≤ (3 * ε) ^ 2
  · simp only [mul_pow, sq_sqrt (q _), ← mul_expect]; gcongr
    --> ⊢ 𝔼 i, Q i ≤ ε ^ 2
    rw [expect_comm]; refine expect_le n fun i _ => ?_
    --> i : ι;  x✝ : i ∈ s  ⊢ 𝔼 i_1, 2 * ((F i i_1 - a i) ^ 2 + (G i i_1 - b i) ^ 2) ≤ ε ^ 2
    have m (a : ℝ) : a * (1 - a) ≤ 1 / 4 := by linarith [sq_nonneg (a - 1 / 2)]
    grw [← mul_expect, expect_add_distrib, (f i).4, (g i).4, m, m]; /-> ⊢ 2 * (1 / 4 * ε ^ 2 + 1 / 4 * ε ^ 2) ≤ ε ^ 2 -/ linarith
  --> p : A  ⊢ |(fun x => X x / rexp (-c / 2)) p| ≤ (fun p => 3 * √(Q p)) p
  · have : X p ^ 2 ≤ Q p := by
      have := expect_mul_sq_le_sq_mul_sq s (fun i => a i * (G i p - b i) + b i * (F i p - a i)) 1
      --> this : (𝔼 i ∈ s, (a i * (G i p - b i) + b i * (F i p - a i)) * 1 i) ^ 2 ≤ (𝔼 i ∈ s, (a i * (G i p - b i) + b i * (F i p - a i)) ^ 2) * 𝔼 i ∈ s, 1 i ^ 2
      simp [n] at this
      --> this : (𝔼 i ∈ s, …) ^ 2 ≤ 𝔼 i ∈ s, …
      refine this.trans (expect_le_expect fun i _ => ?_)
      --> i : ι;  x✝ : i ∈ s
      --> ⊢ (a i * (G i p - b i) + b i * (F i p - a i)) ^ 2 ≤ 2 * ((F i p - a i) ^ 2 + (G i p - b i) ^ 2)
      have := (f i).2.1; have := (g i).2.1
      --> this✝ : 0 ≤ a i;  this : 0 ≤ b i
      generalize G i p - _ = y, F i p - _ = x
      --> y x : ℝ  ⊢ (a i * y + b i * x) ^ 2 ≤ 2 * (x ^ 2 + y ^ 2)
      grw [add_sq_le, mul_pow, mul_pow, (f i).2.2, (g i).2.2]; /-> ⊢ 2 * (1 ^ 2 * y ^ 2 + 1 ^ 2 * x ^ 2) ≤ 2 * (x ^ 2 + y ^ 2) -/ linarith
    dsimp only; grw [abs_div, abs_exp, abs_le_sqrt this, ← k]; /-> ⊢ √(Q p) / (1 / 3) ≤ 3 * √(Q p) -/ linarith
  --> p : A
  --> ⊢ (fun p => 𝔼 i ∈ s, F i p * G i p) p ≤ rexp (-c / 2) * (rexp (-c / 2) + (fun x => X x / rexp (-c / 2)) p + (rexp ((fun p => 3 * √(Q p)) p) - ((fun p => 3 * √(Q p)) p + 1)))
  have : 𝔼 i ∈ s, F i p * G i p ≤ 𝔼 i ∈ s, a i * b i + X p + Q p := by
    rw [← expect_add_distrib, ← expect_add_distrib]
    --> ⊢ 𝔼 i ∈ s, F i p * G i p ≤ 𝔼 i ∈ s, (a i * b i + (a i * (G i p - b i) + b i * (F i p - a i)) + 2 * ((F i p - a i) ^ 2 + (G i p - b i) ^ 2))
    exact expect_le_expect fun i _ => by linarith [sq_nonneg (F i p - a i), sq_nonneg (G i p - b i), sq_nonneg (F i p - a i - G i p + b i)]
  dsimp only
  --> ⊢ 𝔼 i ∈ s, F i p * G i p ≤ rexp (-c / 2) * (rexp (-c / 2) + X p / rexp (-c / 2) + (rexp (3 * √(Q p)) - (3 * √(Q p) + 1)))
  grw [this, l, ← quadratic_le_exp_of_nonneg (x := 3 * _) (by positivity), mul_pow, sq_sqrt (q _), mul_add, mul_add, ← exp_add, add_halves, mul_div_cancel₀ _ (exp_ne_zero _)]
  --> ⊢ rexp (-c) + X p + Q p ≤ rexp (-c) + X p + rexp (-c / 2) * (1 + 3 * √(Q p) + 3 ^ 2 * Q p / 2 - (3 * √(Q p) + 1))
  nlinarith [q p]

theorem avg3_eq (n f) : avg3 n f = 𝔼 c ∈ range n ×ˢ range n ×ˢ range n, f c.1 c.2.1 c.2.2 := by simp [avg3, expect_eq_sum_div_card, sum_product, pow_three]

theorem Est.cell {n} (n0 : 0 < n) {F : ℕ → ℕ → ℕ → Draw → ℝ} {c : ℕ → ℕ → ℕ → ℝ} (h : ∀ i j k, Est (F i j k) (c i j k)) :
    Est (fun d => F (randint d 0 n) (randint d 1 n) (randint d 2 n) (Chance.part d 3)) (avg3 n c) :=
  (Est.pick n0 (fun i j k => (h i j k).1.part (i := 3) (by simp)) fun _ _ _ _ => (h ..).2 _).mono (avg3_mono fun _ _ _ _ _ _ => ((h ..).part 3).3)

variable {B : Type} [AddCommGroup A] [AddCommGroup B] [Fintype B]

theorem expect_hom (V : A →+ B) (h : Function.Surjective V) (f : B → ℝ) : 𝔼 p, f (V p) = 𝔼 b, f b := by
  trans 𝔼 b, 𝔼 p, f (V p + b)
  --> ⊢ 𝔼 p, f (V p) = 𝔼 b, 𝔼 p, f (V p + b)
  · refine (Fintype.expect_const (ι := B) _).symm.trans (expect_congr rfl fun b _ => ?_)
    --> b : B;  x✝ : b ∈ univ  ⊢ 𝔼 p, f (V p) = 𝔼 p, f (V p + b)
    obtain ⟨a, rfl⟩ := h b
    --> a : A;  x✝ : V a ∈ univ  ⊢ 𝔼 p, f (V p) = 𝔼 p, f (V p + V a)
    exact (Fintype.expect_equiv (.addRight a) _ _ (by simp)).symm
  --> ⊢ 𝔼 b, 𝔼 p, f (V p + b) = 𝔼 b, f b
  rw [expect_comm]; /-> ⊢ 𝔼 j, 𝔼 i, f (V j + i) = 𝔼 b, f b -/ simp [fun a => Fintype.expect_equiv (.addLeft a) (f <| a + ·) f fun _ => rfl]

theorem pair_var (V : ℕ → A →+ B) {R : ℕ} (e : 0 ≤ ε ∧ 1 < R ∧ R * ε ^ 2 = 1) (h : ∀ r < R, ∀ s < R, r ≠ s → ∀ v w, ∃ p, V r p = v ∧ V s p = w)
    {f : B → ℝ} (b : ∀ p, 0 ≤ f p ∧ f p ≤ 1) : Tight (fun p => (∑ r ∈ range R, f (V r p)) / R) (𝔼 p, f p) ε := by
  have R0 : 0 < R := by omega
  have m (f) (r) (m : r ∈ range R) := expect_hom (V r) (fun v => (h r (mem_range.1 m) (1 - r) (by omega) (by omega) v 0).imp fun _ => And.left) f
  --> m : ∀ (f : B → ℝ), ∀ r ∈ range R, 𝔼 p, f ((V r) p) = 𝔼 b, f b
  have g : 𝔼 p, (f p - 𝔼 q, f q) * (f p - 𝔼 q, f q) ≤ (𝔼 q, f q) * (1 - 𝔼 q, f q) := by
    have := expect_le_expect (s := univ) fun p _ => mul_le_of_le_one_left (b p).1 (b p).2
    --> this : 𝔼 i, f i * f i ≤ 𝔼 i, f i
    simp [mul_sub, sub_mul, expect_sub_distrib, ← mul_expect, ← expect_mul]; /-> ⊢ 𝔼 i, f i * f i ≤ 𝔼 q, f q -/ nlinarith
  have u (p) (c : ℝ) : (∑ r ∈ range R, f (V r p)) / R - c = (∑ r ∈ range R, (f (V r p) - c)) / R := by simp; /-> ⊢ (∑ r ∈ range R, f ((V r) p)) / ↑R - c = (∑ r ∈ range R, f ((V r) p) - ↑R * c) / ↑R -/ field_simp
  refine ⟨fun _ => div_nonneg (sum_nonneg fun _ _ => (b _).1) (by simp), ⟨expect_nonneg fun _ _ => (b _).1, expect_le univ_nonempty fun _ _ => (b _).2⟩,
    by simp [← expect_div, expect_sum_comm, sum_congr rfl (m f), R0.ne'], ?_⟩
  --> ⊢ 𝔼 p, ((∑ r ∈ range R, f ((V r) p)) / ↑R - 𝔼 p, f p) ^ 2 ≤ (𝔼 p, f p) * (1 - 𝔼 p, f p) * ε ^ 2
  simp only [u, div_pow, sq (∑ _ ∈ _, _), sum_mul_sum]; simp only [← expect_div, expect_sum_comm]
  --> ⊢ (∑ x ∈ range R, ∑ j ∈ range R, 𝔼 i, (f ((V x) i) - 𝔼 p, f p) * (f ((V j) i) - 𝔼 p, f p)) / ↑R ^ 2 ≤ (𝔼 p, f p) * (1 - 𝔼 p, f p) * ε ^ 2
  grw [sum_le_sum fun r a => sum_le_sum (g := fun s => if r = s then (𝔼 q, f q) * (1 - 𝔼 q, f q) else 0) fun s b => ?_]
  --> ⊢ (∑ i ∈ range R, ∑ i_1 ∈ range R, if i = i_1 then (𝔼 q, f q) * (1 - 𝔼 q, f q) else 0) / ↑R ^ 2 ≤ (𝔼 p, f p) * (1 - 𝔼 p, f p) * ε ^ 2
  · rw [sum_congr rfl fun r m => (sum_ite_eq ..).trans (if_pos m)]; simp [eq_inv_of_mul_eq_one_right e.2.2]; field_simp; /-> ⊢ (𝔼 q, f q) * (1 - 𝔼 q, f q) ≤ (𝔼 q, f q) * (1 - 𝔼 q, f q) -/ rfl
  --> r : ℕ;  a : r ∈ range R;  s : ℕ;  b : s ∈ range R
  --> ⊢ 𝔼 i, (f ((V r) i) - 𝔼 p, f p) * (f ((V s) i) - 𝔼 p, f p) ≤ if r = s then (𝔼 q, f q) * (1 - 𝔼 q, f q) else 0
  split_ifs with n; /-> n : r = s  ⊢ 𝔼 i, (f ((V r) i) - 𝔼 p, f p) * (f ((V s) i) - 𝔼 p, f p) ≤ (𝔼 q, f q) * (1 - 𝔼 q, f q) -/ exact n ▸ (m _ r a ▸ g :)
  --> n : ¬r = s  ⊢ 𝔼 i, (f ((V r) i) - 𝔼 p, f p) * (f ((V s) i) - 𝔼 p, f p) ≤ 0
  refine (expect_hom ((V r).prod (V s)) (fun v => by simpa [Prod.ext_iff] using h r (mem_range.1 a) s (mem_range.1 b) n v.1 v.2)
    fun v => (f v.1 - 𝔼 q, f q) * (f v.2 - 𝔼 q, f q)).trans_le ?_
  --> ⊢ 𝔼 b, (f b.1 - 𝔼 q, f q) * (f b.2 - 𝔼 q, f q) ≤ 0
  rw [← univ_product_univ, expect_product]; /-> ⊢ 𝔼 i, 𝔼 j, (f (i, j).1 - 𝔼 q, f q) * (f (i, j).2 - 𝔼 q, f q) ≤ 0 -/ simpa [← mul_expect, expect_sub_distrib] using (expect_nonneg fun _ _ => mul_self_nonneg _).trans g

theorem Near.pair (V : ℕ → A →+ B) {R : ℕ} (e : 0 ≤ ε ∧ 1 < R ∧ R * ε ^ 2 = 1) (h : ∀ r < R, ∀ s < R, r ≠ s → ∀ v w, ∃ p, V r p = v ∧ V s p = w)
    {f : B → ℝ} (b : ∀ p, 0 ≤ f p ∧ f p ≤ 1) : 0 ≤ c → 𝔼 p, f p ≤ exp (-c) → Near (fun p => (∑ r ∈ range R, f (V r p)) / R) c ε := (pair_var V e h b).near e.1

theorem triangular (a b c e n : ℕ) (h : a < b ∧ c < e ∧ (e < b ∨ e = b ∧ c < a)) (v : ℕ → B) :
    ∃ p : ℕ → B, ∀ q < n, p (q + a) + p (q + b) = p (q + c) + p (q + e) + v q := by
  induction n with
  --> ⊢ ∃ p, ∀ q < 0, p (q + a) + p (q + b) = p (q + c) + p (q + e) + v q
  | zero => simp
  | succ n ih =>
    --> ih : ∃ p, ∀ q < n, p (q + a) + p (q + b) = p (q + c) + p (q + e) + v q
    --> ⊢ ∃ p, ∀ q < n + 1, p (q + a) + p (q + b) = p (q + c) + p (q + e) + v q
    obtain ⟨p, k⟩ := ih
    --> p : ℕ → B;  k : ∀ q < n, p (q + a) + p (q + b) = p (q + c) + p (q + e) + v q
    refine ⟨fun i => p i + if i = n + if e < b then b else a then p (n + c) + p (n + e) + v n - p (n + a) - p (n + b) else 0, fun q l => ?_⟩
    --> q : ℕ;  l : q < n + 1  ⊢ (long)
    specialize k q; /-> k : q < n → p (q + a) + p (q + b) = p (q + c) + p (q + e) + v q  ⊢ (long) -/ obtain rfl | l := (Nat.le_of_lt_succ l).eq_or_lt <;> grind

def view (n r : ℕ) (p : ℕ → B) (q : Fin n) := p q + p (q % 4294967296 + (n + r / 33554432) % 4294967296) + p (q % 4294967296 + (n + r / 33554432 + (r % 33554432 + 1)) % 4294967296)
def viewHom (n r : ℕ) : (Fin (2 * n + 67108864) → B) →+ (Fin n → B) := .mk' (fun p => view n r (p <| .ofNat _ ·)) fun _ _ => by ext; simp only [view, Pi.add_apply]; /-> x✝ : Fin n  ⊢ (long) -/ abel

theorem view_pair (n) (z : n < 2147483648) (r) (a : r < 1125899906842624) (s) (b : s < 1125899906842624) (h : r ≠ s) (v w : _ → B) : ∃ p, viewHom n r p = v ∧ viewHom n s p = w := by
  wlog l : s / 33554432 + s % 33554432 < r / 33554432 + r % 33554432 + min (r - s) 1
  --> this : ∀ {B : Type} [inst : AddCommGroup B] [Fintype B], ∀ n < 2147483648, ∀ r < 1125899906842624, ∀ s < 1125899906842624, r ≠ s → ∀ (v w : Fin n → B), s / 33554432 + s % 33554432 < r / 33554432 + r % 33554432 + min (r - s) 1 → ∃ p, (viewHom n r) p = v ∧ (viewHom n s) p = w
  --> l : ¬s / 33554432 + s % 33554432 < r / 33554432 + r % 33554432 + min (r - s) 1
  · exact (this n z s b r a h.symm w v (by omega)).imp fun _ => And.symm
  --> l : s / 33554432 + s % 33554432 < r / 33554432 + r % 33554432 + min (r - s) 1
  obtain ⟨v, rfl⟩ := Fin.val_injective.surjective_comp_right v; obtain ⟨w, rfl⟩ := Fin.val_injective.surjective_comp_right w
  --> v w : ℕ → B
  --> ⊢ ∃ p, (viewHom n r) p = (fun g => g ∘ Fin.val) v ∧ (viewHom n s) p = (fun g => g ∘ Fin.val) w
  obtain ⟨p, k⟩ := triangular (n + r / 33554432) (n + r / 33554432 + (r % 33554432 + 1)) (n + s / 33554432) (n + s / 33554432 + (s % 33554432 + 1)) n (by omega) (v - w)
  --> p : ℕ → B
  --> k : ∀ q < n, p (q + (n + r / 33554432)) + p (q + (n + r / 33554432 + (r % 33554432 + 1))) = p (q + (n + s / 33554432)) + p (q + (n + s / 33554432 + (s % 33554432 + 1))) + (v - w) q
  use fun i => if h : i < n then v i + p i - view n r p ⟨i, h⟩ else p i
  --> ⊢ ((viewHom n r) fun i => if h : ↑i < n then v ↑i + p ↑i - view n r p ⟨↑i, h⟩ else p ↑i) = (fun g => g ∘ Fin.val) v ∧ ((viewHom n s) fun i => if h : ↑i < n then v ↑i + p ↑i - view n r p ⟨↑i, h⟩ else p ↑i) = (fun g => g ∘ Fin.val) w
  constructor <;> ext q <;> simp (disch := omega) only [viewHom, AddMonoidHom.mk'_apply, view, Fin.val_ofNat, @Nat.mod_eq_of_lt _ (2 * n + _), @Nat.mod_eq_of_lt _ 4294967296, dif_neg, dif_pos] <;> simp [sub_add_eq_sub_sub]
  --> q : Fin n
  --> ⊢ v ↑q - p (↑q + (n + r / 33554432)) - p (↑q + (n + r / 33554432 + (r % 33554432 + 1))) + p (↑q + (n + r / 33554432)) + p (↑q + (n + r / 33554432 + (r % 33554432 + 1))) = v ↑q
  · abel
  --> q : Fin n
  --> ⊢ v ↑q - p (↑q + (n + r / 33554432)) - p (↑q + (n + r / 33554432 + (r % 33554432 + 1))) + p (↑q + (n + s / 33554432)) + p (↑q + (n + s / 33554432 + (s % 33554432 + 1))) = w ↑q
  · have := k q q.2; rw [Pi.sub_apply] at this; clear * - this; /-> this : p (↑q + (n + r / 33554432)) + p (↑q + (n + r / 33554432 + (r % 33554432 + 1))) = p (↑q + (n + s / 33554432)) + p (↑q + (n + s / 33554432 + (s % 33554432 + 1))) + (v ↑q - w ↑q) -/ grind

variable {n : ℕ} {S : Set ℕ}
theorem stop_sum {g a : ℕ → Draw → ℝ} (P : ℝ → Prop) [DecidablePred P] (z : ∀ d, g 0 d = 0) (h : ∀ k d, g (k + 1) d = if P (g k d) then g k d else g k d + a k d)
    (s : ∀ k, Dep S (a k)) (p : ∀ k d, 0 ≤ a k d) (n) : Dep S (g n) ∧ Est (g n) (∑ k ∈ range n, Ex (a k)) := by
  induction n with
  --> ⊢ Dep S (g 0) ∧ Est (g 0) (∑ k ∈ range 0, Ex (a k))
  | zero => rw [funext z]; /-> ⊢ (Dep S fun x => 0) ∧ Est (fun x => 0) (∑ k ∈ range 0, Ex (a k)) -/ exact ⟨.const _, .zero (by simp)⟩
  | succ n ih =>
    --> ih : Dep S (g n) ∧ Est (g n) (∑ k ∈ range n, Ex (a k))
    --> ⊢ Dep S (g (n + 1)) ∧ Est (g (n + 1)) (∑ k ∈ range (n + 1), Ex (a k))
    have t := ih.1.map2 (s n) fun x y => if P x then x else x + y
    --> t : Dep S fun d => if P (g n d) then g n d else g n d + a n d
    rw [funext (h n), sum_range_succ]
    --> ⊢ (Dep S fun x => if P (g n x) then g n x else g n x + a n x) ∧ Est (fun x => if P (g n x) then g n x else g n x + a n x) (∑ x ∈ range n, Ex (a x) + Ex (a n))
    exact ⟨t, (ih.2.add ⟨(s n).sim, p n, le_rfl⟩).of_le t.sim fun d => by split <;> simp [p, ih.2.2, add_nonneg]⟩

abbrev Pool (n) := Fin n → ZMod 9223372036854775808
def pl (p : Pool n) (q) := if h : q < n then (p ⟨q, h⟩).val else 0
def Same (n sh : ℕ) (p p' : ℕ → ℕ) (m m') := sh = 1 → @view (ZMod 9223372036854775808) _ n m (p ·) = @view (ZMod 9223372036854775808) _ n m' (p' ·)
class Slim (n : ℕ) : Prop where lt : n < 2147483648
@[simp] theorem view_zero [h : Slim n] (p : Pool n) : @view (ZMod 9223372036854775808) _ n 0 (pl p ·) = p := by
  have := h.1; ext q; simp (disch := omega) only [view, pl, dif_neg]; /-> this : n < 2147483648;  q : Fin n  ⊢ ↑(if h : ↑q < n then (p ⟨↑q, h⟩).val else 0) + ↑0 + ↑0 = p q -/ simp

instance slim0 : Slim 0 := ⟨by simp⟩
theorem avg3_swap {α} (L : (α → ℝ) → ℝ) (f : α → ℕ → ℕ → ℕ → ℝ) (n) (a : ∀ f c, L (f · * c) = L f * c)
    (b : ∀ s : Finset (ℕ × ℕ × ℕ), L (∑ c ∈ s, f · c.1 c.2.1 c.2.2) = ∑ c ∈ s, L (f · c.1 c.2.1 c.2.2)) :
    L (avg3 n <| f ·) = avg3 n fun i j k => L (f · i j k) := by simp only [avg3, ← sum_product', div_eq_mul_inv, a, b]

abbrev Big (n) := Pool (2 * n + 67108864)
def big {n} (p : Big n) (i) := (p (.ofNat _ i)).val


end
end SP
end

section -- L.Melt




/-! The annealing that `melt` runs. -/
namespace SP
open Numerics Chance Finset Real Fin.CommRing
open scoped BigOperators
noncomputable section

def rs : Fin 4 → Fin 32 := ![1, 6, 15, 10]

theorem free_lanes {b mk} (e f : Fin 4 → ℕ) (he : ∀ i, Wd (e i)) (hf : ∀ i, Wd (f i)) (h : Wd mk) (l) :
    let v := free b (e 0) (e 1) (e 2) (e 3) (f 0) (f 1) (f 2) (f 3) mk
    let F := (∀ i, ev b l ^^ ev (e i) (l + rs i)) ∨ ∀ i, ev b l = ev (f i) (l - rs i)
    ev v l = (F && ev mk l) ∧ od v l = (F && od mk l) := by
  simp only [all4, sub_eq_add_neg, show ∀ i, -rs i = ![31, 26, 17, 22] i by decide]
  simp [free, he, hf, h, rs]
  cases ev b l <;> constructor <;> grind (splits := 20)

theorem mean_lt {a} (h : a < 2 ^ 20) (g : Bool → ℝ) : 𝔼 z : ZMod (2 ^ 20), g (z.val < a) = mx (pr a) true false g := by
  obtain ⟨b, e⟩ := Nat.exists_eq_add_of_le h.le
  --> b : ℕ;  e : 2 ^ 20 = a + b
  rw [Fintype.expect_eq_sum_div_card, ZMod.card, sum_zmod _ fun r => g (r < a), e, sum_range_add]
  --> ⊢ (∑ x ∈ range a, g (decide (x < a)) + ∑ x ∈ range b, g (decide (a + x < a))) / ↑(a + b) = mx (pr a) true false g
  have : (b : ℝ) = 2 ^ 20 - a := eq_sub_of_add_eq' (mod_cast e.symm)
  rw [sum_eq_card_nsmul (b := g true) (by simp +contextual)]
  --> ⊢ (#(range a) • g true + ∑ x ∈ range b, g (decide (a + x < a))) / ↑(a + b) = mx (pr a) true false g
  simp [mx, pr, this]; /-> ⊢ (↑a * g true + (2 ^ 20 - ↑a) * g false) / 2 ^ 20 = ↑a / 2 ^ 20 * g true + (1 - ↑a / 2 ^ 20) * g false -/ ring

def Src.noise (S : Src) (d q) := if q < S.lim then ((S.pool q + S.pool (q % 4294967296 + S.off1 % 4294967296)) % K63 + S.pool (q % 4294967296 + (S.off1 + S.off2) % 4294967296)) % K63 else fresh d q

namespace Par
variable (G : Par) [NeZero G.W]
def Ok := 0 < G.a1 ∧ 0 < G.a2 ∧ 0 < G.a3 ∧ G.a1 + G.a2 + G.a3 < G.W ∧ G.W < 65536
def as := ![G.a1, G.a2, G.a3, G.W - (G.a1 + G.a2 + G.a3)]
abbrev S := ZMod G.W × Fin 32
def mask (k) := G.masks (G.stg (k / G.W) * G.W + k % G.W)
def sc (k) := G.sch (k / G.W * G.C + k % G.W / G.CW)
def wt (k) := wv (G.sc k % 2 ^ 20) (max (G.sc k / 2 ^ 20 % 2 ^ 20) 1)

theorem wt_pos (k e o) : 0 < G.wt k e o := by
  have := (@pr_mem (G.sc k % 2 ^ 20) (by omega)).2; have := (@pr_mem (max (G.sc k / 2 ^ 20 % 2 ^ 20) 1) (by omega)).2
  --> this✝ : 0 < 1 - pr (G.sc k % 2 ^ 20);  this : 0 < 1 - pr (max (G.sc k / 2 ^ 20 % 2 ^ 20) 1)
  unfold wt wv pr at *; /-> this✝ : 0 < 1 - ↑(G.sc k % 2 ^ 20) / 2 ^ 20;  this : 0 < 1 - ↑(max (G.sc k / 2 ^ 20 % 2 ^ 20) 1) / 2 ^ 20  ⊢ 0 < (↑(max (G.sc k % 2 ^ 20) 1) / 2 ^ 20)⁻¹ ^ (e && !o).toNat * (↑(max (G.sc k / 2 ^ 20 % 2 ^ 20) 1) / 2 ^ 20) ^ (!e && o).toNat * ((1 - ↑(max (G.sc k / 2 ^ 20 % 2 ^ 20) 1) / 2 ^ 20) / (1 - ↑(G.sc k % 2 ^ 20) / 2 ^ 20)) ^ (e && o).toNat -/ positivity

theorem mask_lanes (k l) : Wd (G.mask k) ∧ (od (G.mask k) l → ev (G.mask k) l) ∧
    (ev (G.mask k) l → G.role (32 * (k % G.W) + l) (G.stg (k / G.W)) ≠ 0) := by
  have s : G.stg (k / G.W) < 4 := by grind [stg]
  have r (i k) : G.role i k = 0 ∨ G.role i k = 1 ∨ G.role i k = 3 := by unfold role; split_ifs <;> simp
  have b (i k) : G.role i k < 4 := by grind [r i k]
  have e (i) : G.roles i / 2 ^ (2 * G.stg (k / G.W)) % 4 = G.role i (G.stg (k / G.W)) := by
    have := b i 0; have := b i 1; have := b i 2; have := b i 3
    --> this✝² : G.role i 0 < 4;  this✝¹ : G.role i 1 < 4;  this✝ : G.role i 2 < 4;  this : G.role i 3 < 4
    unfold roles; /-> ⊢ (G.role i 0 + 4 * G.role i 1 + 16 * G.role i 2 + 64 * G.role i 3) / 2 ^ (2 * G.stg (k / G.W)) % 4 = G.role i (G.stg (k / G.W)) -/ interval_cases G.stg (k / G.W) <;> omega
  simp only [mask, masks, block_div (Nat.mod_lt k (NeZero.pos G.W)), two_eq, e]
  --> ⊢ Wd (∑ l ∈ range 32, G.role (32 * (k % G.W) + l) (G.stg (k / G.W)) * 2 ^ (2 * l)) ∧ (od (∑ l ∈ range 32, G.role (32 * (k % G.W) + l) (G.stg (k / G.W)) * 2 ^ (2 * l)) l = true → ev (∑ l ∈ range 32, G.role (32 * (k % G.W) + l) (G.stg (k / G.W)) * 2 ^ (2 * l)) l = true) ∧ (ev (∑ l ∈ range 32, G.role (32 * (k % G.W) + l) (G.stg (k / G.W)) * 2 ^ (2 * l)) l = true → …)
  obtain ⟨a, c⟩ := digits_bit 2 32 _ fun l => b (32 * (k % G.W) + l) (G.stg (k / G.W))
  --> a : ∑ l ∈ range 32, G.role (32 * (k % G.W) + l) (G.stg (k / G.W)) * 2 ^ (2 * l) < 2 ^ (2 * 32)
  --> c : ∀ l < 32, ∀ i < 2, (∑ l ∈ range 32, G.role (32 * (k % G.W) + l) (G.stg (k / G.W)) * 2 ^ (2 * l)).testBit (2 * l + i) = (G.role (32 * (k % G.W) + l) (G.stg (k / G.W))).testBit i
  rw [Wd, ev, od, c l l.2 1 one_lt_two, ← add_zero (2 * l.1), c l l.2 0 two_pos]
  --> ⊢ ∑ l ∈ range 32, … < 2 ^ 64 ∧ ((G.role (32 * (k % G.W) + ↑l) (G.stg (k / G.W))).testBit 1 = true → (G.role (32 * (k % G.W) + ↑l) (G.stg (k / G.W))).testBit 0 = true) ∧ ((G.role (32 * (k % G.W) + ↑l) (G.stg (k / G.W))).testBit 0 = true → …)
  refine ⟨a.trans_eq (by norm_num), ?_⟩
  --> ⊢ ((G.role (32 * (k % G.W) + ↑l) (G.stg (k / G.W))).testBit 1 = true → (G.role (32 * (k % G.W) + ↑l) (G.stg (k / G.W))).testBit 0 = true) ∧ ((G.role (32 * (k % G.W) + ↑l) (G.stg (k / G.W))).testBit 0 = true → G.role (32 * (k % G.W) + ↑l) (G.stg (k / G.W)) ≠ 0)
  obtain h | h | h := r (32 * (k % G.W) + l) (G.stg (k / G.W)) <;> rw [h] <;> decide

/-- Words are complemented at each update. -/
def fl (k : ℕ) (w : ZMod G.W) : Bool := k / G.W % 2 == 1 ^^ w.val < k % G.W
def ab (k : ℕ) (σ : ZMod G.W → ℕ) (s : G.S) := ev (σ s.1) s.2 ^^ G.fl k s.1

theorem fl_succ (k : ℕ) (w) : G.fl (k + 1) w = (G.fl k w ^^ w = k) := by
  have := Nat.div_add_mod' k G.W; have := w.val_lt
  --> this✝ : k / G.W * G.W + k % G.W = k;  this : w.val < G.W
  simp only [fl, ← (ZMod.val_injective _).eq_iff, ZMod.val_natCast]
  --> ⊢ ((k + 1) / G.W % 2 == 1 ^^ decide (w.val < (k + 1) % G.W)) = (k / G.W % 2 == 1 ^^ decide (w.val < k % G.W) ^^ decide (w.val = k % G.W))
  obtain h | h := (Nat.add_one_le_of_lt (Nat.mod_lt k (NeZero.pos G.W))).eq_or_lt
  --> h : k % G.W + 1 = G.W
  · simp only [show k + 1 = (k / G.W + 1) * G.W + 0 by linarith, block_div (NeZero.pos G.W)]; /-> ⊢ ((k / G.W + 1) % 2 == 1 ^^ decide (w.val < 0)) = … -/ grind
  --> h : k % G.W + 1 < G.W
  · simp only [show k + 1 = k / G.W * G.W + (k % G.W + 1) by linarith, block_div h]; /-> ⊢ (k / G.W % 2 == 1 ^^ decide (w.val < k % G.W + 1)) = … -/ grind

@[simp] theorem ev_flag (t l) : ev (t % 2 * MAXN) l = (t % 2 == 1) := by obtain h | h := Nat.mod_two_eq_zero_or_one t <;> simp [h]

def fw (k : ℕ) (σ : ZMod G.W → ℕ) := free (σ k) (σ (k + G.as 0)) (σ (k + G.as 1)) (σ (k + G.as 2)) (σ (k + G.as 3))
  (σ (k - G.as 0)) (σ (k - G.as 1)) (σ (k - G.as 2)) (σ (k - G.as 3)) (G.mask k)
def cw (k σ) := calm (G.fw k σ) (σ k) (k / G.W % 2 * MAXN)
def next (d) (ν : ℕ → ℕ) (k σ) := coin d (1024 * k) (G.sc k) (G.cw k σ) (ν k) (store (G.fw k σ) (σ k) (G.cw k σ))
def cfg (d ν) := iter (upd (G.next d ν)) fun _ => 0
def lwt (k : ℕ) (b l e o) := log (G.wt k (o && !(ev b l ^^ G.fl k k)) (o && (e ^^ G.fl k k)))

theorem next_wd (d ν k σ) (h : ∀ w, Wd (σ w)) (w) : Wd (upd (G.next d ν) k σ w) := by
  rw [upd, Function.update_apply]; /-> ⊢ Wd (if w = ↑k then G.next d ν k σ else σ w) -/ exact wd_ite (dec_inv (hx := wd_xor) (ha := wd_xor) ..).1 (h w)

def sw (k : ℕ) (σ τ : ZMod G.W → ℕ) := lanes (fun l e o => exp (1 / 8 * G.lwt k (σ k) l e o)) (τ k)
def sim (d ν) := pathWt G.sw (upd (G.next d ν)) (fun _ => 0) (G.Ta * G.W) * 1

theorem next_dep {S k} {ν : Draw → ℕ → ℕ} (h : Dep S (ν · k)) (s : Set.Ioc (1024 * k) (1024 * k + 128) ⊆ S) (σ) : Dep S fun d => upd (G.next d (ν d)) k σ :=
  (h.bind (fun r d => coin d _ _ _ r _) fun _ => (dec_dep ..).mono s).map _

variable {G} (h : G.Ok)
def Ok.hel : Hel G.S G.W := ⟨G.as, fun i => (G.as i, rs i), .fst _ _, by unfold Ok at h; simp [all4, as]; /-> h : 0 < G.a1 ∧ 0 < G.a2 ∧ 0 < G.a3 ∧ G.a1 + G.a2 + G.a3 < G.W ∧ G.W < 65536  ⊢ (0 < G.a1 ∧ G.a1 < G.W) ∧ (0 < G.a2 ∧ G.a2 < G.W) ∧ (0 < G.a3 ∧ G.a3 < G.W) ∧ G.a1 + G.a2 + G.a3 < G.W ∧ 0 < G.W ∧ ((0 < G.a1 ∨ 0 < G.a2) ∨ 0 < G.a3) -/ omega,
  by unfold Ok at h; simp [Fin.sum_univ_four, as]; omega, by simp [Fin.sum_univ_four, as, rs, h.2.2.2.1.le], fun _ => rfl⟩

def Ok.rule : Rule G.S (2 ^ 20) where
  Γ := h.hel.gr
  I k := ({↑k} : Finset (ZMod G.W)) ×ˢ {l ∈ @univ (Fin 32) _ | k < G.Ta * G.W ∧ ev (G.mask k) l}
  flip k s e z := !od (G.mask k) s.2 || e || z.val < G.sc k % 2 ^ 20
  lw k s e t := log (G.wt k (od (G.mask k) s.2 && !e) (od (G.mask k) s.2 && !(e ^^ t)))

theorem Ok.kappa (θ k s e t) : h.rule.κ θ k s e t = mx (pr (G.sc k % 2 ^ 20)) true false
    (fun b => ind ((!od (G.mask k) s.2 || e || b) = t)) * exp (θ * h.rule.lw k s e t) := by
  rw [← mean_lt (by omega)]; /-> ⊢ h.rule.κ θ k s e t = (𝔼 z, ind ((!od (G.mask k) s.2 || e || decide (z.val < G.sc k % 2 ^ 20)) = t)) * rexp (θ * h.rule.lw k s e t) -/ rfl

theorem Ok.sub (k s) : SubInv (h.rule.κ 1 k s) := by
  by_cases b : od (G.mask k) s.2
  --> b : od (G.mask k) s.2 = true
  · convert @kap_sub (G.sc k % 2 ^ 20) (max (G.sc k / 2 ^ 20 % 2 ^ 20) 1) (by omega)
    --> ⊢ h.rule.κ 1 k s = kap (G.sc k % 2 ^ 20) (max (G.sc k / 2 ^ 20 % 2 ^ 20) 1)
    ext e t
    --> e t : Bool  ⊢ h.rule.κ 1 k s e t = kap (G.sc k % 2 ^ 20) (max (G.sc k / 2 ^ 20 % 2 ^ 20) 1) e t
    have := (@pr_mem (G.sc k % 1048576) (by omega)).2
    --> this : 0 < 1 - pr (G.sc k % 1048576)
    rw [h.kappa]; simp only [Ok.rule, one_mul, exp_log (G.wt_pos ..)]
    --> ⊢ (mx (pr (G.sc k % 2 ^ 20)) true false fun b => ind ((!od (G.mask k) s.2 || e || b) = t)) * G.wt k (od (G.mask k) s.2 && !e) (od (G.mask k) s.2 && !(e ^^ t)) = …
    cases e <;> cases t <;> simp [mx, b, kap, wt, wv] <;> field_simp
  --> b : ¬od (G.mask k) s.2 = true
  · simp [SubInv, h.kappa]; simp [Ok.rule, b, mx, wt, wv]

open Classical in
theorem Ok.fw_lanes {σ} (w : ∀ w, Wd (σ w)) (k : ℕ) (l : Fin 32) : let F := decide (h.hel.gr.Free (G.ab k σ) (k, l))
    ev (G.fw k σ) l = (F && ev (G.mask k) l) ∧ od (G.fw k σ) l = (F && od (G.mask k) l) := by
  have m (u i) : h.hel.mark u i = decide ((u.1 + G.as i).val < u.1.val) ∧ (u.1 + G.as i).val ≠ u.1.val := by
    have a := h.hel.step u i; have b := h.hel.pos i
    --> a : (h.hel.wd (u + h.hel.e i)).val + G.W * (h.hel.mark u i).toNat = (h.hel.wd u).val + h.hel.a i
    --> b : 0 < h.hel.a i ∧ h.hel.a i < G.W
    generalize h.hel.mark u i = c at *; /-> c : Bool;  a : (h.hel.wd (u + h.hel.e i)).val + G.W * c.toNat = (h.hel.wd u).val + h.hel.a i  ⊢ c = decide ((u.1 + ↑(G.as i)).val < u.1.val) ∧ (u.1 + ↑(G.as i)).val ≠ u.1.val -/ cases c <;> simp [Ok.hel] at a b ⊢ <;> omega
  have := free_lanes (b := σ k) _ _ (fun i => w (k + G.as i)) (fun i => w (k - G.as i)) (G.mask_lanes k l).1 l
  dsimp only at this ⊢
  --> ⊢ ev (G.fw k σ) l = (… && ev (G.mask k) l) ∧ od (G.fw k σ) l = (decide (h.hel.gr.Free (G.ab k σ) (↑k, l)) && od (G.mask k) l)
  rw [decide_eq_decide.2 ((Hel.free_iff ..).trans (or_congr (forall_congr' fun i => ?_) (forall_congr' fun i => ?_)))]
  --> ⊢ ev (G.fw k σ) l = (decide ((∀ (a : Fin 4), ?m.179 a) ∨ ∀ (a : Fin 4), ?m.185 a) && ev (G.mask k) l) ∧ od (G.fw k σ) l = (decide ((∀ (a : Fin 4), ?m.179 a) ∨ ∀ (a : Fin 4), ?m.185 a) && od (G.mask k) l)
  · exact this
  --> i : Fin 4
  --> ⊢ (G.ab k σ (↑k, l) ^^ G.ab k σ ((↑k, l) + h.hel.e i) ^^ h.hel.mark (↑k, l) i) = true ↔ (ev (σ ↑k) l ^^ ev (σ (↑k + ↑(G.as i))) (l + rs i)) = true
  all_goals have := (m (((k : ZMod G.W), l) - h.hel.e i) i).2; simp only [m]; simp [ab, fl, Ok.hel] at this ⊢ <;> clear * - this <;> grind

theorem Ok.step (θ : ℝ) {k σ} (hk : k < G.Ta * G.W) (w : ∀ w, Wd (σ w)) (f) :
    Ex (fun d => lanes (fun l e o => exp (θ * G.lwt k (σ k) l e o)) (upd (G.next d (fresh d)) k σ k) * f (G.ab (k + 1) (upd (G.next d (fresh d)) k σ))) =
      h.rule.K θ k f (G.ab k σ) := by
  have F := h.fw_lanes w k
  --> F : ∀ (l : Fin 32), have F := decide (h.hel.gr.Free (G.ab k σ) (↑k, l)); ev (G.fw k σ) l = (F && ev (G.mask k) l) ∧ od (G.fw k σ) l = (F && od (G.mask k) l)
  have wf : Wd (G.fw k σ) := wd_xor
  simp only [upd, Function.update_self]
  --> ⊢ (Ex fun d => lanes … (G.next d (fresh d) k σ) * f (G.ab (k + 1) (Function.update σ (↑k) (G.next d (fresh d) k σ)))) = h.rule.K θ k f (G.ab k σ)
  refine Ex_kern (X := fun d => G.next d (fresh d) k σ) (coin_dep ..).sim _ (fun v => G.ab (k + 1) (Function.update σ k v)) _ f
    (fun d ⟨u, l⟩ n => ?_) fun g => ?_
  --> d : Draw;  x✝ : G.S;  u : ZMod G.W;  l : Fin 32;  n : (u, l) ∉ h.rule.I k
  --> ⊢ G.ab (k + 1) (Function.update σ (↑k) (G.next d (fresh d) k σ)) (u, l) = G.ab k σ (u, l)
  · obtain rfl | e := eq_or_ne u k; swap; /-> e : u ≠ ↑k -/ simp [ab, fl_succ, e]
    --> n : (↑k, l) ∉ h.rule.I k
    --> ⊢ G.ab (k + 1) (Function.update σ (↑k) (G.next d (fresh d) k σ)) (↑k, l) = G.ab k σ (↑k, l)
    simp [Ok.rule, hk] at n
    --> n : ev (G.mask k) l = false
    have c : ev (G.cw k σ) l = false := by
      have := (G.mask_lanes k l).2.1; simp [n] at this; /-> this : od (G.mask k) l = false -/ simp [cw, calm, wf, F, this]
    have : ev (G.next d (fresh d) k σ) l = ev (store ..) l := (dec_inv (hx := wd_xor) (ha := wd_xor) ..).2 _ (by omega) c
    simp [ab, fl_succ, this, store, w, F, n, c]
  --> g : G.S → Bool → ℝ
  --> ⊢ (Ex fun d => … * ∏ u ∈ h.rule.I k, g u (G.ab k σ u ^^ G.ab (k + 1) … u)) = ∏ u ∈ h.rule.I k, (metro (h.rule.Γ.pass 1 1 (G.ab k σ) u) (h.rule.κ θ k u (G.ab k σ u)) false * g u false + metro (h.rule.Γ.pass 1 1 (G.ab k σ) u) (h.rule.κ θ k u (G.ab k σ u)) true * g u true)
  refine (Ex_congr fun d => ?_).trans ((coin_law (x := G.cw k σ) (fun l e o => exp (θ * G.lwt k (σ k) l e o) *
    if ev (G.mask k) l then g (k, l) (ev (σ k) l ^^ !e) else 1) (1024 * k) (G.sc k) (store (G.fw k σ) (σ k) (G.cw k σ)) wd_xor).trans ?_)
  --> d : Draw
  --> ⊢ … = lanes (fun l e o => rexp (θ * G.lwt k (σ ↑k) l e o) * if ev (G.mask k) l = true then g (↑k, l) (ev (σ ↑k) l ^^ !e) else 1) (coin d (1024 * k) (G.sc k) (G.cw k σ) (randint d (1024 * k) 9223372036854775808) (store (G.fw k σ) (σ ↑k) (G.cw k σ)))
  all_goals rw [show h.rule.I k = _ ×ˢ _ from rfl, prod_product, prod_singleton, prod_filter]
  --> ⊢ (… * ∏ a, if k < G.Ta * G.W ∧ ev (G.mask k) a = true then g (↑k, a) (G.ab k σ (↑k, a) ^^ G.ab (k + 1) … (↑k, a)) else 1) = …
  · rw [lanes, ← prod_mul_distrib, show randint d (1024 * k) K63 = fresh d k from rfl, ← next]
    --> ⊢ (∏ x, rexp (θ * G.lwt k (σ ↑k) x (ev (G.next d (fresh d) k σ) x) (od (G.next d (fresh d) k σ) x)) * if k < G.Ta * G.W ∧ ev (G.mask k) x = true then g (↑k, x) (G.ab k σ (↑k, x) ^^ G.ab (k + 1) … (↑k, x)) else 1) = lanes … (G.next d (fresh d) k σ)
    refine prod_congr rfl fun l _ => ?_
    --> l : Fin 32;  x✝ : l ∈ univ
    --> ⊢ (rexp (θ * G.lwt k (σ ↑k) l (ev (G.next d (fresh d) k σ) l) (od (G.next d (fresh d) k σ) l)) * if k < G.Ta * G.W ∧ ev (G.mask k) l = true then g (↑k, l) (G.ab k σ (↑k, l) ^^ G.ab (k + 1) … (↑k, l)) else 1) = … l (ev (G.next d (fresh d) k σ) l) (od (G.next d (fresh d) k σ) l)
    simp only [ab, fl_succ]; /-> ⊢ (… * if … then g (↑k, l) (ev (σ ↑k) l ^^ G.fl k ↑k ^^ (ev (Function.update σ (↑k) (G.next d (fresh d) k σ) ↑k) l ^^ (G.fl k ↑k ^^ decide True))) else 1) = rexp (θ * G.lwt k (σ ↑k) l (ev (G.next d (fresh d) k σ) l) (od (G.next d (fresh d) k σ) l)) * if ev (G.mask k) l = true then g (↑k, l) (ev (σ ↑k) l ^^ !ev (G.next d (fresh d) k σ) l) else 1 -/ cases G.fl k k <;> simp [hk]
  --> ⊢ mix (pr (G.sc k % 2 ^ 20)) … (G.cw k σ) … = ∏ a, if k < G.Ta * G.W ∧ ev (G.mask k) a = true then metro (h.rule.Γ.pass 1 1 (G.ab k σ) (↑k, a)) (h.rule.κ θ k (↑k, a) (G.ab k σ (↑k, a))) false * g (↑k, a) false + metro (h.rule.Γ.pass 1 1 (G.ab k σ) (↑k, a)) (h.rule.κ θ k (↑k, a) (G.ab k σ (↑k, a))) true * g (↑k, a) true else 1
  refine prod_congr rfl fun l _ => ?_
  --> l : Fin 32;  x✝ : l ∈ univ  ⊢ (long)
  have := (G.mask_lanes k l).2.1
  --> this : od (G.mask k) l = true → ev (G.mask k) l = true  ⊢ (long)
  simp only [metro, h.kappa, Gr.pass_one]
  by_cases c : h.hel.gr.Free (G.ab k σ) (k, l) <;> simp [cw, calm, store, wf, w, F, Ok.rule, c, hk] <;> simp only [lwt, ab, fl]
  --> c : h.hel.gr.Free (G.ab k σ) (↑k, l)  ⊢ (long)
  all_goals revert this; cases ev (G.mask k) l <;> cases od (G.mask k) l <;> cases ev (σ k) l <;> cases k / G.W % 2 == 1
  all_goals simp [mx, show G.wt k false false = 1 by simp [wt, wv]] <;> ring

include h in
theorem Ok.melt (S d) : G.total S d G.Ta =
    ∏ k ∈ range (G.Ta * G.W), lanes (fun l e o => exp (G.lwt k (G.cfg d (S.noise d) k k) l e o)) (G.cfg d (S.noise d) (k + 1) k) := by
  obtain ⟨_, _, _, _, hW⟩ := h
  --> left✝³ : 0 < G.a1;  left✝² : 0 < G.a2;  left✝¹ : 0 < G.a3;  left✝ : G.a1 + G.a2 + G.a3 < G.W
  --> hW : G.W < 65536
  have t := table_iter (A := main.A S.pool free calm store (thin d) G.masks G.stg G.sch (fresh d) G.W S.lim S.off1 (S.off1 + S.off2) G.C G.CW (G.W - 1) (G.W - 1 - G.a1) (G.W - 1 - G.a2) (G.W - 1 - G.a3) (G.a1 + G.a2 + G.a3 - 1)
    (G.a1 - 1) (G.a2 - 1) (G.a3 - 1) (G.W - 1 - (G.a1 + G.a2 + G.a3))) (init := fun _ => 0) (F := G.next d (S.noise d)) hW.le
    (fun i a => by rw [main.A]; exact if_pos a) fun k σ e => by
      --> k : ℕ;  σ : ZMod G.W → ℕ
      --> e : ∀ j < G.W, main.A S.pool free calm store (thin d) G.masks G.stg G.sch (fresh d) G.W S.lim S.off1 (S.off1 + S.off2) G.C G.CW (G.W - 1) (G.W - 1 - G.a1) (G.W - 1 - G.a2) (G.W - 1 - G.a3) (G.a1 + G.a2 + G.a3 - 1) (G.a1 - 1) (G.a2 - 1) (G.a3 - 1) (G.W - 1 - (G.a1 + G.a2 + G.a3)) (65536 + k - 1 - j) = σ (↑k - 1 - ↑j)
      --> ⊢ main.A S.pool free calm store (thin d) G.masks G.stg G.sch (fresh d) G.W S.lim S.off1 (S.off1 + S.off2) G.C G.CW (G.W - 1) (G.W - 1 - G.a1) (G.W - 1 - G.a2) (G.W - 1 - G.a3) (G.a1 + G.a2 + G.a3 - 1) (G.a1 - 1) (G.a2 - 1) (G.a3 - 1) (G.W - 1 - (G.a1 + G.a2 + G.a3)) (65536 + k) = G.next d (S.noise d) k σ
      have z (k s x r a) : (if x = 0 then a else thin d k s x r a) = thin d k s x r a := by simp +contextual [thin_eq, coin, dec_zero]
      rw [main.A]
      refine (if_neg (by omega)).trans ((z ..).trans ?_)
      have g (x y) (h : x < 65536) : (if x ≤ 65536 + k - 1 then x else y) = x := if_pos (by omega)
      have l (x) (h : x < 65536) := eq_true (Nat.lt_add_right k h)
      --> l : ∀ x < 65536, (x < 65536 + k) = True  ⊢ (long)
      delta ballast
      simp only [Nat.reduceEqDiff, ↓reduceIte, zero_add, add_zero, Nat.add_sub_cancel_left, Z_eq, false_and, ite_self, (Nat.le_add_right 65536 k).not_gt]
      simp (disch := omega) only [g]
      simp (disch := omega) only [l, true_or, if_true, e]
      simp (disch := omega) only [next, cw, fw, thin_eq, as, Matrix.cons_val, Nat.cast_sub]
      simp [sc, mask, Src.noise]; ring_nf
  have w (k) : ∀ w, Wd (G.cfg d (S.noise d) k w) := iter_inv (fun σ : _ → _ => ∀ w, Wd (σ w)) (by simp) (G.next_wd d (S.noise d)) k
  simp only [total, prod_blocks]
  refine prod_congr rfl fun s hs => ?_
  --> s : ℕ;  hs : s ∈ range G.Ta
  --> ⊢ ∏ c ∈ range G.C, weight (G.sch (s * G.C + c) % 1048576) (max (G.sch (s * G.C + c) / 1048576 % 1048576) 1) (∑ w ∈ range (min G.CW (G.W - c * G.CW)), G.counts S d (s * G.W + (c * G.CW + w)) ((s + 1) % 2 * 18446744073709551615)) = ∏ w ∈ range G.W, lanes (fun l e o => rexp (G.lwt (s * G.W + w) (G.cfg d (S.noise d) (s * G.W + w) ↑(s * G.W + w)) l e o)) (G.cfg d (S.noise d) (s * G.W + w + 1) ↑(s * G.W + w))
  have e (f : ℕ → ℝ) (C) : ∏ k ∈ range (min (C * G.CW) G.W), f k = ∏ c ∈ range C, ∏ w ∈ range (min G.CW (G.W - c * G.CW)), f (c * G.CW + w) := by
    induction C with
    --> ⊢ ∏ k ∈ range (min (0 * G.CW) G.W), f k = ∏ c ∈ range 0, …
    | zero => simp
    | succ c ih =>
      --> c : ℕ
      --> ih : ∏ k ∈ range (min (c * G.CW) G.W), f k = ∏ c ∈ range c, ∏ w ∈ range (min G.CW (G.W - c * G.CW)), f (c * G.CW + w)
      --> ⊢ ∏ k ∈ range (min ((c + 1) * G.CW) G.W), f k = ∏ c ∈ range (c + 1), …
      rw [prod_range_succ, ← ih, show min ((c + 1) * G.CW) G.W = min (c * G.CW) G.W + min G.CW (G.W - c * G.CW) by rw [add_mul]; omega, prod_range_add]
      --> ⊢ (∏ x ∈ range (min (c * G.CW) G.W), f x) * ∏ x ∈ range (min G.CW (G.W - c * G.CW)), f (min (c * G.CW) G.W + x) = (∏ k ∈ range (min (c * G.CW) G.W), f k) * …
      congr! 4 with _ a; rw [mem_range] at a; /-> a : x✝ < min G.CW (G.W - c * G.CW)  ⊢ min (c * G.CW) G.W = c * G.CW -/ omega
  refine .trans (prod_congr rfl fun c _ => ?_) ((e _ G.C).symm.trans (by rw [min_eq_right]; /-> ⊢ G.W ≤ G.C * G.CW -/ exact (Nat.lt_mul_div_succ _ (Nat.succ_pos _)).le))
  --> c : ℕ;  x✝ : c ∈ range G.C
  --> ⊢ … = ∏ w ∈ range (min G.CW (G.W - c * G.CW)), lanes (fun l e o => rexp (G.lwt (s * G.W + (c * G.CW + w)) (G.cfg d (S.noise d) (s * G.W + (c * G.CW + w)) ↑(s * G.W + (c * G.CW + w))) l e o)) (G.cfg d (S.noise d) (s * G.W + (c * G.CW + w) + 1) ↑(s * G.W + (c * G.CW + w)))
  let K (p : ℕ × Fin 32) := s * G.W + (c * G.CW + p.1)
  have := @weight_eq (G.sch (s * G.C + c) % 2 ^ 20) (max (G.sch (s * G.C + c) / 2 ^ 20 % 2 ^ 20) 1) _ (range (min G.CW (G.W - c * G.CW)) ×ˢ univ)
    (fun p => od (G.cfg d (S.noise d) (K p + 1) (K p)) p.2 && !(ev (G.cfg d (S.noise d) (K p) (K p)) p.2 ^^ s % 2 == 1))
    (fun p => od (G.cfg d (S.noise d) (K p + 1) (K p)) p.2 && (ev (G.cfg d (S.noise d) (K p + 1) (K p)) p.2 ^^ s % 2 == 1)) (by simp; omega) (by omega) (by omega)
  rw [sum_product, prod_product] at this
  refine (congrArg _ (sum_congr rfl fun i hi => ?_)).trans (this.trans (prod_congr rfl fun i hi => ?_)) <;> rw [mem_range] at hi hs
  --> hs : s < G.Ta;  i : ℕ;  hi : i < min G.CW (G.W - c * G.CW)
  --> ⊢ G.counts S d (s * G.W + (c * G.CW + i)) … = ∑ y, tv (od (G.cfg d (S.noise d) (K (i, y) + 1) ↑(K (i, y))) (i, y).2 && !(ev (G.cfg d (S.noise d) (K (i, y)) ↑(K (i, y))) (i, y).2 ^^ s % 2 == 1)) (od (G.cfg d (S.noise d) (K (i, y) + 1) ↑(K (i, y))) (i, y).2 && (ev (G.cfg d (S.noise d) (K (i, y) + 1) ↑(K (i, y))) (i, y).2 ^^ s % 2 == 1))
  · have b : s * G.W ≤ 1048576 * 65536 := Nat.mul_le_mul (by unfold Ta at hs; omega) hW.le
    replace t (k) := And.intro (t k).1 ((t k).2 0 (by omega))
    simp only [add_zero, ← cfg.eq_1] at t
    simp [counts, Nat.mod_eq_of_lt (show s * G.W + (c * G.CW + i) < K48 by omega), t, K]
    rw [tally_sum (x := code ..) wd_xor]
    congr! 2 <;> simp [code, w, show ((s + 1) % 2 == 1) = !(s % 2 == 1) by clear * -; grind] <;> clear * - <;> grind (splits := 30)
  --> hs : s < G.Ta;  i : ℕ;  hi : i < min G.CW (G.W - c * G.CW)  ⊢ (long)
  · simp only [lanes, lwt, exp_log (G.wt_pos ..)]
    simp only [wt, sc, fl, ZMod.val_natCast, block_div (show c * G.CW + i < G.W by omega), block_div (lt_min_iff.1 hi).1]
    simp [K]

include h in
theorem Ok.root (S d) : √√√(G.total S d G.Ta) = G.sim d (S.noise d) := by
  simp only [h.melt, sim, pathWt, sw, lanes, ← exp_sum, ← exp_half, mul_one, ← mul_sum, cfg]; ring_nf

theorem Ok.est : Ex (fun d => G.sim d (fresh d)) = h.rule.total (1 / 8) (G.Ta * G.W) := by
  refine (Ex_chain _ G.sw G.ab _ _ (· / 1024) (by simp) (fun d => G.next_wd d (fresh d)) (fun _ _ => G.next_dep (ν := fresh) (.randint (by simp) K63) (by grind))
    (fun k a σ => h.step _ a) fun _ => 1).trans ?_
  --> ⊢ back (h.rule.K (1 / 8)) (G.Ta * G.W) (fun x => 1) (G.ab 0 fun x => 0) = h.rule.total (1 / 8) (G.Ta * G.W)
  unfold ab; /-> ⊢ (back (h.rule.K (1 / 8)) (G.Ta * G.W) (fun x => 1) fun s => ev ((fun x => 0) s.1) s.2 ^^ G.fl 0 s.1) = h.rule.total (1 / 8) (G.Ta * G.W) -/ simp [fl, Rule.total]

def idx (G : Par) (w l : ℕ) := (w * G.al + l * G.be) % G.N

theorem wall_eq {D x : ℕ} (h : 0 < D) : wl D x = wall D x := by simp [wl, wall, (Nat.mod_lt x h).le]

theorem Ok.ach {x y} (ea : G.al = 32 * x) (eb : G.be = G.W * y) (ia : G.a1 * G.al % G.W = 1) (ib : G.be % 32 = 1)
    (e2 : G.c2 = G.idx G.a2 6) (e3 : G.c3 = G.idx G.a3 15) (det : diff (half G.v1 G.v2 G.v3) (half G.v2 G.v1 G.v3) = 1) :
    Ach (G.as · / G.W) (8 * log (h.rule.total (1 / 8) (G.Ta * G.W)) / Fintype.card G.S) := by
  have a : (G.al * G.a1 : ZMod G.W) = 1 := by simpa [mul_comm] using congrArg (Nat.cast : ℕ → ZMod G.W) ia
  have b : (G.be : Fin 32) = 1 := Fin.ext ib
  have z (n : ℤ) : n * h.hel.e 0 = 0 ↔ ↑G.N ∣ n := by
    have c : Nat.Coprime 32 G.W := .symm (Nat.coprime_of_mul_modEq_one y (eb ▸ ib))
    simp [Prod.ext_iff, Ok.hel, as, rs, (IsUnit.of_mul_eq_one_right _ a).mul_left_eq_zero, CharP.intCast_eq_zero_iff (ZMod _) G.W,
      CharP.intCast_eq_zero_iff (Fin _) 32, N]
    --> ⊢ ↑G.W ∣ n ∧ 32 ∣ n ↔ 32 * ↑G.W ∣ n
    exact ⟨fun k => c.isCoprime.mul_dvd k.2 k.1, fun k => ⟨dvd_of_mul_left_dvd k, dvd_of_mul_right_dvd k⟩⟩
  have ix (w l : ℕ) : (G.idx w l : G.S) * h.hel.e 0 = ((w : ZMod G.W), (l : Fin 32)) := by
    have := (z _).2 (Nat.mod_modEq (w * G.al + l * G.be) G.N).dvd
    --> this : ↑(↑(w * G.al + l * G.be) - ↑((w * G.al + l * G.be) % G.N)) * h.hel.e 0 = 0
    rw [Int.cast_sub, sub_mul, sub_eq_zero, Int.cast_natCast, Int.cast_natCast] at this
    --> this : ↑(w * G.al + l * G.be) * h.hel.e 0 = ↑((w * G.al + l * G.be) % G.N) * h.hel.e 0
    rw [idx, ← this]
    --> ⊢ ↑(w * G.al + l * G.be) * h.hel.e 0 = (↑w, ↑l)
    exact Prod.ext (by simp [Ok.hel, as, eb, mul_assoc, a]) (by simp [Ok.hel, rs, b, ea, show (32 : Fin 32) = 0 from rfl])
  let ρ : Pt →+ G.S := .mk' (fun u => (u 0 + G.c2 * u 1 + G.c3 * u 2 : ℤ) * h.hel.e 0) (by intros; simp; /-> a✝ b✝ : Pt  ⊢ (↑(a✝ 0) + ↑(b✝ 0) + ↑G.c2 * (↑(a✝ 1) + ↑(b✝ 1)) + ↑G.c3 * (↑(a✝ 2) + ↑(b✝ 2))) * h.hel.e 0 = (↑(a✝ 0) + ↑G.c2 * ↑(a✝ 1) + ↑G.c3 * ↑(a✝ 2)) * h.hel.e 0 + (↑(b✝ 0) + ↑G.c2 * ↑(b✝ 1) + ↑G.c3 * ↑(b✝ 2)) * h.hel.e 0 -/ ring)
  let v := ![G.v1, G.v2, G.v3]
  let M : Matrix (Fin 3) (Fin 3) ℤ := .of fun i j => fld (v i) j
  have u : IsUnit M.det := by
    rw [Int.isUnit_iff, show M.det = half G.v1 G.v2 G.v3 - half G.v2 G.v1 G.v3 by simp [Matrix.det_fin_three, M, v, half]; ring]
    --> ⊢ ↑(half G.v1 G.v2 G.v3) - ↑(half G.v2 G.v1 G.v3) = 1 ∨ ↑(half G.v1 G.v2 G.v3) - ↑(half G.v2 G.v1 G.v3) = -1
    unfold diff at det; /-> det : half G.v1 G.v2 G.v3 - half G.v2 G.v1 G.v3 + (half G.v2 G.v1 G.v3 - half G.v1 G.v2 G.v3) = 1 -/ omega
  let L (a b : ℤ) : Pt →+ Pt := .mk' (fun u => ![a * u 0 + G.c2 * u 1 + G.c3 * u 2, -b * u 1, -b * u 2]) (by clear * -; simp; /-> a b : ℤ  ⊢ ∀ (a_1 b_1 : Pt), a * (a_1 0 + b_1 0) + ↑G.c2 * (a_1 1 + b_1 1) + ↑G.c3 * (a_1 2 + b_1 2) = a * a_1 0 + ↑G.c2 * a_1 1 + ↑G.c3 * a_1 2 + (a * b_1 0 + ↑G.c2 * b_1 1 + ↑G.c3 * b_1 2) ∧ -(b * (a_1 1 + b_1 1)) = -(b * a_1 1) + -(b * b_1 1) ∧ -(b * (a_1 2 + b_1 2)) = -(b * a_1 2) + -(b * b_1 2) -/ grind)
  have D0 : 0 < G.D := by simp [D, NeZero.pos]
  refine h.hel.ach h.rule _ rfl h.sub ρ ?_ (fun s => ![G.idx s.1.val s.2, 0, 0]) (by simp [ρ, ix]) Prod.fst_surjective
    ((L G.N 1).comp M⁻¹.mulVecLin) (.comp M.mulVecLin (L 1 G.N)) (fun p => (z _).trans ⟨fun ⟨q, e⟩ => ⟨M.mulVec ![q, -p 1, -p 2], ?_⟩, ?_⟩)
    (Nat.cast_pos.2 D0) (fun p j => ?_) (fun j => reach G.N G.c2 G.c3 (v j)) (fun i j => ?_) (stg := fun k => G.stg (k / G.W))
    (fun k l a => by have := Nat.div_le_div_right (c := G.W) a; clear * - this; grind [stg]) fun k s m => ?_
  --> ⊢ ∀ (i : Fin 4), ρ (E i) = h.hel.e i
  · have k : ρ (E 0) = h.hel.e 0 ∧ ρ (E 1) = h.hel.e 1 ∧ ρ (E 2) = h.hel.e 2 := by simp [ρ, E, e2, e3, ix]; /-> ⊢ (↑G.a2, 6) = h.hel.e 1 ∧ (↑G.a3, 15) = h.hel.e 2 -/ exact ⟨rfl, rfl⟩
    have := h.hel.sum_e
    --> this : ∑ i, h.hel.e i = 0
    simp only [all4, show E 3 = -(E 0 + E 1 + E 2) by decide, map_neg, map_add, k, true_and, neg_eq_iff_add_eq_zero]
    --> ⊢ h.hel.e 0 + h.hel.e 1 + h.hel.e 2 + h.hel.e 3 = 0
    rwa [Fin.sum_univ_four] at this
  --> p : Pt;  x✝ : ↑G.N ∣ p 0 + ↑G.c2 * p 1 + ↑G.c3 * p 2;  q : ℤ
  --> e : p 0 + ↑G.c2 * p 1 + ↑G.c3 * p 2 = ↑G.N * q
  --> ⊢ ((L (↑G.N) 1).comp ↑M⁻¹.mulVecLin) (M.mulVec ![q, -p 1, -p 2]) = p
  · simp [-Matrix.mulVec_cons, u, L, funext_iff, all3]; /-> ⊢ ↑G.N * q + -(↑G.c2 * p 1) + -(↑G.c3 * p 2) = p 0 -/ linarith
  --> p : Pt
  --> ⊢ (∃ p_1, ((L (↑G.N) 1).comp ↑M⁻¹.mulVecLin) p_1 = p) → ↑G.N ∣ p 0 + ↑G.c2 * p 1 + ↑G.c3 * p 2
  · rintro ⟨q, rfl⟩; /-> q : Pt  ⊢ ↑G.N ∣ ((L (↑G.N) 1).comp ↑M⁻¹.mulVecLin) q 0 + ↑G.c2 * ((L (↑G.N) 1).comp ↑M⁻¹.mulVecLin) q 1 + ↑G.c3 * ((L (↑G.N) 1).comp ↑M⁻¹.mulVecLin) q 2 -/ exact ⟨M⁻¹.mulVec q 0, by simp [L]; /-> ⊢ ↑G.N * M⁻¹.mulVec q 0 + ↑G.c2 * M⁻¹.mulVec q 1 + ↑G.c3 * M⁻¹.mulVec q 2 + -(↑G.c2 * M⁻¹.mulVec q 1) + -(↑G.c3 * M⁻¹.mulVec q 2) = ↑G.N * M⁻¹.mulVec q 0 -/ ring⟩
  --> p : Pt;  j : Fin 3
  --> ⊢ ((↑M.mulVecLin).comp (L 1 ↑G.N)) (((L (↑G.N) 1).comp ↑M⁻¹.mulVecLin) p) j = ↑G.D * (2 * p j)
  · have e (q) : L 1 G.N (L G.N 1 q) = G.N • q := by simp [L, funext_iff, all3]; /-> ⊢ ↑G.N * q 0 + ↑G.c2 * q 1 + ↑G.c3 * q 2 + -(↑G.c2 * q 1) + -(↑G.c3 * q 2) = ↑G.N * q 0 -/ ring
    simp [e, -nsmul_eq_mul, Matrix.mulVec_smul, u]; simp [N, D]; /-> ⊢ 32 * ↑G.W * p j = 16 * ↑G.W * (2 * p j) -/ ring
  --> i : Fin 4;  j : Fin 3  ⊢ |((↑M.mulVecLin).comp (L 1 ↑G.N)) (E i) j| ≤ ↑(reach G.N G.c2 G.c3 (v j))
  · have e (a b) : (diff a b : ℤ) = |(a : ℤ) - b| := by clear * -; grind [diff]
    fin_cases i <;> simp [L, M, E, reach, e, -Matrix.mulVec_cons, Matrix.mulVec, dotProduct, Fin.sum_univ_three] <;> clear * - <;> grind
  --> k : ℕ;  s : G.S;  m : s ∈ h.rule.I k
  --> ⊢ k < G.Ta * G.W ∧ h.hel.wd s = ↑k ∧ ∃ w, #w = G.stg (k / G.W) ∧ Fits (↑G.D) (fun j => ↑(reach G.N G.c2 G.c3 (v j))) (wl ↑G.D ∘ ((↑M.mulVecLin).comp (L 1 ↑G.N)) ![↑(G.idx s.1.val ↑s.2), 0, 0]) w
  simp [Ok.rule, -singleton_product] at m
  --> m : s.1 = ↑k ∧ k < G.Ta * G.W ∧ ev (G.mask k) s.2 = true
  refine ⟨m.2.1, m.1, ?_⟩
  --> ⊢ ∃ w, #w = G.stg (k / G.W) ∧ Fits (↑G.D) (fun j => ↑(reach G.N G.c2 G.c3 (v j))) (wl ↑G.D ∘ ((↑M.mulVecLin).comp (L 1 ↑G.N)) ![↑(G.idx s.1.val ↑s.2), 0, 0]) w
  have := fun a => (G.mask_lanes k _).2.2 m.2.2 (if_pos (.inr a))
  simp only [mul_comm 32, block_div s.2.2, ← ZMod.val_natCast G.W k, ← m.1, ← idx.eq_1] at this
  --> this : allowed (G.stg (k / G.W)) G.D (reach G.N G.c2 G.c3 G.v1) (reach G.N G.c2 G.c3 G.v2) (reach G.N G.c2 G.c3 G.v3) (wall G.D (fld G.v1 0 * G.idx s.1.val ↑s.2)) (wall G.D (fld G.v2 0 * G.idx s.1.val ↑s.2)) (wall G.D (fld G.v3 0 * G.idx s.1.val ↑s.2)) = 0 → False
  rw [show wl G.D ∘ _ = fun j => (wall G.D (fld (v j) 0 * G.idx s.1.val s.2) : ℤ) by
    ext; /-> x✝ : Fin (Nat.succ 0).succ.succ  ⊢ (wl ↑G.D ∘ …) x✝ = ↑(wall G.D (fld (v x✝) 0 * G.idx s.1.val ↑s.2)) -/ simp [← wall_eq D0, L, M, -Matrix.mulVec_cons, Matrix.mulVec, dotProduct, Fin.sum_univ_three]]
  --> ⊢ ∃ w, #w = G.stg (k / G.W) ∧ Fits (↑G.D) … (fun j => ↑(wall G.D (fld (v j) 0 * G.idx s.1.val ↑s.2))) w
  have s4 : G.stg (k / G.W) < 4 := by clear * -; grind [stg]
  have w (x) : 2 * wall G.D (fld x 0 * G.idx s.1.val s.2) ≤ G.D := by unfold wall; /-> ⊢ 2 * min (fld x 0 * G.idx s.1.val ↑s.2 % G.D) (G.D - fld x 0 * G.idx s.1.val ↑s.2 % G.D) ≤ G.D -/ omega
  have w := And.intro (w G.v1) (And.intro (w G.v2) (w G.v3))
  --> w : 2 * wall G.D (fld G.v1 0 * G.idx s.1.val ↑s.2) ≤ G.D ∧ 2 * wall G.D (fld G.v2 0 * G.idx s.1.val ↑s.2) ≤ G.D ∧ 2 * wall G.D (fld G.v3 0 * G.idx s.1.val ↑s.2) ≤ G.D
  clear_value ρ L M
  interval_cases G.stg (k / G.W) <;> simp only [allowed, imp_false, ite_eq_right_iff, one_ne_zero, not_not] at this <;> simp at this
  on_goal 4 => use univ
  on_goal 3 => obtain _ | _ | _ := this <;> [use {1, 2}; use {0, 2}; use {0, 1}]
  on_goal 2 => obtain _ | _ | _ := this <;> [use {0}; use {1}; use {2}]
  --> s4 : 0 < 4
  --> this : reach G.N G.c2 G.c3 G.v1 < 2 * wall G.D (fld G.v1 0 * G.idx s.1.val ↑s.2) ∧ reach G.N G.c2 G.c3 G.v2 < 2 * wall G.D (fld G.v2 0 * G.idx s.1.val ↑s.2) ∧ reach G.N G.c2 G.c3 G.v3 < 2 * wall G.D (fld G.v3 0 * G.idx s.1.val ↑s.2)
  --> ⊢ ∃ w, #w = 0 ∧ …
  use ∅
  --> ⊢ #∅ = 0 ∧ Fits (↑G.D) … … ∅
  all_goals simp [Fits, all3, v]; omega

end Par
end
end SP
end

section -- C.Simplex

/-! The volume of a simplex cut by a plane, and lattice points in a set. -/
namespace SP
open MeasureTheory Set Filter Matrix
noncomputable section

def Chain : (n : ℕ) → ℝ → (Fin n → ℝ) → Prop
  | 0, t, _ => 0 < t
  | n + 1, t, x => x 0 < t ∧ Chain n (x 0) fun i => x i.succ

theorem chain_meas (n) : Measurable fun p : _ × _ => Chain n p.1 p.2 := by
  induction n with
  --> ⊢ Measurable fun p => Chain 0 p.1 p.2
  | zero => exact measurable_const.lt measurable_fst
  --> ih : Measurable fun p => Chain n p.1 p.2  ⊢ Measurable fun p => Chain (n + 1) p.1 p.2
  | succ n ih => exact .and (.lt (by fun_prop) measurable_fst) (ih.comp (f := fun _ => (_, _)) (by fun_prop))

theorem chain_vol (n t) : volume {x | Chain n t x} = if 0 < t then .ofReal (t ^ n / n.factorial) else 0 := by
  induction n generalizing t with
  --> ⊢ volume {x | Chain 0 t x} = if 0 < t then ENNReal.ofReal (t ^ 0 / ↑(Nat.factorial 0)) else 0
  | zero => split <;> simp [Chain, *, volume_pi]
  | succ n ih =>
    --> ih : ∀ (t : ℝ), volume {x | Chain n t x} = if 0 < t then ENNReal.ofReal (t ^ n / ↑n.factorial) else 0
    --> ⊢ volume {x | Chain (n + 1) t x} = if 0 < t then ENNReal.ofReal (t ^ (n + 1) / ↑(n + 1).factorial) else 0
    have m := (volume_preserving_piFinSuccAbove (fun _ : Fin (n + 1) => ℝ) 0).symm
    --> m : MeasurePreserving (⇑(MeasurableEquiv.piFinSuccAbove (fun x => ℝ) 0).symm) volume volume
    rw [← m.measure_preimage_equiv, Measure.volume_eq_prod,
      Measure.prod_apply (m.1 (by exact ((chain_meas _).comp measurable_prodMk_left).setOf))]
    --> ⊢ ∫⁻ (x : ℝ), volume (Prod.mk x ⁻¹' ⇑(MeasurableEquiv.piFinSuccAbove (fun x => ℝ) 0).symm ⁻¹' {x | Chain (n + 1) t x}) = …
    trans ∫⁻ a in Ioo 0 t, .ofReal (a ^ n / n.factorial)
    --> ⊢ … = ∫⁻ (a : ℝ) in Ioo 0 t, ENNReal.ofReal (a ^ n / ↑n.factorial)
    · rw [← lintegral_indicator measurableSet_Ioo]
      --> ⊢ … = ∫⁻ (a : ℝ), (Ioo 0 t).indicator (fun a => …) a
      congr! with a
      --> a : ℝ  ⊢ volume (Prod.mk a ⁻¹' …) = …
      by_cases h : a < t <;> simp [Chain, h, ih, indicator]
    --> ⊢ ∫⁻ (a : ℝ) in Ioo 0 t, ENNReal.ofReal (a ^ n / ↑n.factorial) = …
    split_ifs with h; swap; /-> h : ¬0 < t  ⊢ ∫⁻ (a : ℝ) in Ioo 0 t, ENNReal.ofReal (a ^ n / ↑n.factorial) = 0 -/ simp [h]
    --> h : 0 < t
    --> ⊢ ∫⁻ (a : ℝ) in Ioo 0 t, ENNReal.ofReal (a ^ n / ↑n.factorial) = ENNReal.ofReal (t ^ (n + 1) / ↑(n + 1).factorial)
    rw [← ofReal_integral_eq_lintegral_ofReal ((Continuous.integrableOn_Icc (by fun_prop)).mono_set Ioo_subset_Icc_self)
      (ae_restrict_of_forall_mem measurableSet_Ioo fun _ ⟨_, _⟩ => by dsimp; /-> x✝ : x✝¹ ∈ Ioo 0 t;  left✝ : 0 < x✝¹;  right✝ : x✝¹ < t  ⊢ 0 ≤ x✝¹ ^ n / ↑n.factorial -/ positivity),
      ← integral_Ioc_eq_integral_Ioo, ← intervalIntegral.integral_of_le h.le]
    --> ⊢ ENNReal.ofReal (∫ (x : ℝ) in 0..t, x ^ n / ↑n.factorial) = ENNReal.ofReal (t ^ (n + 1) / ↑(n + 1).factorial)
    simp [Nat.factorial, div_div]

def Tet : Set (Fin 3 → ℝ) := {x | x 0 < 1 ∧ x 1 < x 0 ∧ x 2 < x 1 ∧ 0 < x 2}
theorem tet_vol : volume Tet = .ofReal (1 / 6) := (chain_vol 3 1).trans (by norm_num)
theorem tet_fin {S} (h : S ⊆ Tet) : volume S ≠ ⊤ := measure_ne_top_of_subset h (by simp [tet_vol])

def frac (P : (Fin 3 → ℝ) → Prop) := 6 * volume.real {x ∈ Tet | P x}
variable {P Q R : (Fin 3 → ℝ) → Prop} {a b c e z : ℝ}

theorem frac_true : frac (fun _ => True) = 1 := by simp [frac, Measure.real, tet_vol]

theorem frac_map (l : ℝ) (v : Fin 3 → ℝ) (M : Matrix (Fin 3) (Fin 3) ℝ)
    (h : l ≤ |M.det| ∧ ∀ x ∈ Tet, P x → (fun i => v i + ∑ j, M i j * x j) ∈ {x ∈ Tet | Q x}) : l * frac P ≤ frac Q := by
  have := measureReal_mono (μ := volume) (s₁ := (v + ·) '' (toLin' M '' {x ∈ Tet | P x}))
    (by rintro _ ⟨_, ⟨x, k, rfl⟩, rfl⟩; exact h.2 x k.1 k.2) (tet_fin (sep_subset _ Q))
  --> this : volume.real ((fun x => v + x) '' ⇑(toLin' M) '' {x | x ∈ Tet ∧ P x}) ≤ volume.real {x | x ∈ Tet ∧ Q x}
  rw [Measure.real, image_add_left, measure_preimage_add, Measure.addHaar_image_linearMap] at this
  --> this : (ENNReal.ofReal |LinearMap.det (toLin' M)| * volume {x | x ∈ Tet ∧ P x}).toReal ≤ volume.real {x | x ∈ Tet ∧ Q x}
  grw [frac, frac, ← this, h.1]; /-> ⊢ |M.det| * (6 * volume.real {x | x ∈ Tet ∧ P x}) ≤ 6 * (ENNReal.ofReal |LinearMap.det (toLin' M)| * volume {x | x ∈ Tet ∧ P x}).toReal -/ simp [Measure.real, mul_left_comm]

theorem frac_mono (h : ∀ x ∈ Tet, P x → Q x) : frac P ≤ frac Q := by
  simpa using frac_map 1 0 1 (by simp_all [one_apply])

theorem frac_add (h : Measurable R) : frac P = frac (fun x => P x ∧ R x) + frac fun x => P x ∧ ¬R x := by
  rw [frac, ← measureReal_inter_add_diff h.setOf (tet_fin (sep_subset _ _)), mul_add, frac, frac]
  --> ⊢ 6 * volume.real ({x | x ∈ Tet ∧ P x} ∩ {a | R a}) + 6 * volume.real ({x | x ∈ Tet ∧ P x} \ {a | R a}) = 6 * volume.real {x | x ∈ Tet ∧ P x ∧ R x} + 6 * volume.real {x | x ∈ Tet ∧ P x ∧ ¬R x}
  congr 3 <;> exact Set.ext fun _ => and_assoc

theorem frac_and (h : Measurable R) : frac P + frac R - 1 ≤ frac fun x => P x ∧ R x := by
  rw [frac_add h, ← frac_true, frac_add (P := fun _ => True) h]
  --> ⊢ ((frac fun x => P x ∧ R x) + frac fun x => P x ∧ ¬R x) + frac R - ((frac fun x => True ∧ R x) + frac fun x => True ∧ ¬R x) ≤ frac fun x => P x ∧ R x
  grw [frac_mono (P := fun x => P x ∧ ¬R x) fun _ _ h => h.2]; simp; /-> ⊢ ((frac fun x => P x ∧ R x) + frac fun x => ¬R x) + frac R ≤ (frac fun x => P x ∧ R x) + ((frac fun x => R x) + frac fun x => ¬R x) -/ linarith

def bary (a b c e : ℝ) (x : Fin 3 → ℝ) := a + (b - a) * x 0 + (c - b) * x 1 + (e - c) * x 2
@[fun_prop] theorem bary_cont : Continuous (bary a b c e) := by unfold bary; /-> ⊢ Continuous fun x => a + (b - a) * x 0 + (c - b) * x 1 + (e - c) * x 2 -/ fun_prop
def ovr (z a b c e) := frac (z < bary a b c e ·)

theorem over_swap : ovr z a b c e ≤ ovr z b a c e ∧ ovr z a b c e ≤ ovr z a c b e ∧ ovr z a b c e ≤ ovr z a b e c := by
  rw [← one_mul (ovr z a b c e)]
  --> ⊢ 1 * ovr z a b c e ≤ ovr z b a c e ∧ 1 * ovr z a b c e ≤ ovr z a c b e ∧ 1 * ovr z a b c e ≤ ovr z a b e c
  refine ⟨frac_map 1 ![1, 0, 0] !![-1, 1, 0; 0, 1, 0; 0, 0, 1] ?_, frac_map 1 0 !![1, 0, 0; 1, -1, 1; 0, 0, 1] ?_,
    frac_map 1 0 !![1, 0, 0; 0, 1, 0; 0, 1, -1] ?_⟩ <;> simp [det_fin_three, Tet, bary, Fin.sum_univ_three] <;> grind

theorem over_one (ha : z ≤ a) (hb : z ≤ b) (hc : z ≤ c) (he : z < e) : 1 ≤ ovr z a b c e :=
  frac_true.ge.trans (frac_mono fun x ⟨_, _, _, _⟩ _ => by unfold bary; /-> ⊢ z < a + (b - a) * x 0 + (c - b) * x 1 + (e - c) * x 2 -/ nlinarith)

theorem over_split {l : ℝ} (h0 : 0 < l) (h1 : l < 1) (h : z = e - l * (e - c)) :
    (1 - l) * ovr z a b c z + l * ovr z a b z e ≤ ovr z a b c e := by
  refine (add_le_add (frac_map _ 0 !![1, 0, 0; 0, 1, 0; 0, 0, 1 - l] ?_) (frac_map _ 0 !![1, 0, 0; 0, 1, 0; 0, 1 - l, l] ?_)).trans
    (frac_add (R := fun x => x 2 < (1 - l) * x 1) (.lt (by fun_prop) (by fun_prop))).ge
  --> ⊢ 1 - l ≤ |!![1, 0, 0; 0, 1, 0; 0, 0, 1 - l].det| ∧ ∀ x ∈ Tet, z < bary a b c z x → (fun i => 0 i + ∑ j, !![1, 0, 0; 0, 1, 0; 0, 0, 1 - l] i j * x j) ∈ {x | x ∈ Tet ∧ z < bary a b c e x ∧ x 2 < (1 - l) * x 1}
  all_goals simp [det_fin_three, Tet, bary, Fin.sum_univ_three, le_abs_self, h]; intros; and_intros <;> nlinarith

theorem lattice_points {U : Set (Fin 3 → ℝ)} (c : Fin 3 → ℝ) (Λ : ℕ → Finset Pt) (hv : z < volume.real U)
    (h : ∀ x ∈ U, ∀ᶠ M : ℕ in atTop, (fun j => ⌊(x j + c j) * M⌋) ∈ Λ M) : ∀ᶠ M : ℕ in atTop, z * M ^ 3 ≤ (Λ M).card := by
  let S (N) := {x ∈ U | ∀ M : ℕ, N ≤ M → (fun j => ⌊(x j + c j) * M⌋) ∈ Λ M}
  rcases lt_or_ge z 0 with z0 | z0
  --> z0 : z < 0
  · exact .of_forall fun _ => by grw [z0]; /-> x✝ : ℕ  ⊢ 0 * ↑x✝ ^ 3 ≤ ↑(Λ x✝).card -/ simp
  --> z0 : 0 ≤ z
  replace hv := ((ENNReal.ofReal_lt_ofReal_iff_of_nonneg z0).2 hv).trans_le ENNReal.ofReal_toReal_le
  --> hv : ENNReal.ofReal z < volume U
  rw [show U = ⋃ N, S N by ext x; simpa [S] using h x, Monotone.measure_iUnion fun _ _ _ _ => by grind, lt_iSup_iff] at hv
  --> hv : ∃ i, ENNReal.ofReal z < volume (S i)
  obtain ⟨N, hv⟩ := hv
  --> N : ℕ;  hv : ENNReal.ofReal z < volume (S N)
  filter_upwards [eventually_ge_atTop N, eventually_gt_atTop 0] with M hM M0
  --> M : ℕ;  hM : N ≤ M;  M0 : 0 < M
  replace hv := hv.le.trans ((measure_mono fun x k => mem_iUnion₂.2 ⟨_, k.2 M hM, ?_⟩).trans
    (measure_biUnion_finset_le (Λ M) fun u => Icc (fun j => u j / M - c j) fun j => u j / M - c j + 1 / M))
  --> hv : ENNReal.ofReal z ≤ ∑ i ∈ Λ M, volume (Icc (fun j => ↑(i j) / ↑M - c j) fun j => ↑(i j) / ↑M - c j + 1 / ↑M)
  · simp only [Real.volume_Icc_pi, add_sub_cancel_left, Finset.prod_const, Finset.sum_const, nsmul_eq_mul] at hv
    --> hv : ENNReal.ofReal z ≤ ↑(Λ M).card * ENNReal.ofReal (1 / ↑M) ^ Finset.univ.card
    grw [(ENNReal.ofReal_le_iff_le_toReal (by finiteness)).1 hv]; /-> ⊢ (↑(Λ M).card * ENNReal.ofReal (1 / ↑M) ^ Finset.univ.card).toReal * ↑M ^ 3 ≤ ↑(Λ M).card -/ simp [M0.ne']
  --> x : Fin 3 → ℝ;  k : x ∈ S N
  --> ⊢ x ∈ Icc (fun j => ↑((fun j => ⌊(x j + c j) * ↑M⌋) j) / ↑M - c j) fun j => ↑((fun j => ⌊(x j + c j) * ↑M⌋) j) / ↑M - c j + 1 / ↑M
  · constructor <;> intro j <;> have a := Int.floor_le ((x j + c j) * M) <;> have b := Int.lt_floor_add_one ((x j + c j) * M)
    --> j : Fin 3;  a : ↑⌊(x j + c j) * ↑M⌋ ≤ (x j + c j) * ↑M
    --> b : (x j + c j) * ↑M < ↑⌊(x j + c j) * ↑M⌋ + 1
    --> ⊢ (fun j => ↑((fun j => ⌊(x j + c j) * ↑M⌋) j) / ↑M - c j) j ≤ x j
    all_goals dsimp; generalize ⌊(x j + c j) * M⌋ = t at *; field_simp; linarith

end
end SP
end

section -- C.Shape


/-! The lower bound that a piecewise affine, symmetric shape gives. -/
namespace SP
open Finset Filter
noncomputable section

structure Shape (G : (Fin 4 → ℤ) → ℝ) : Prop where
  mono : Monotone G
  diag : ∀ (x : Fin 4 → ℤ) (s : ℤ), G (x · + s) = G x + s
  sym : ∀ (x : Fin 4 → ℤ) (π : Equiv.Perm (Fin 4)), G (fun i => x (π i)) = G x

variable {G : (Fin 4 → ℤ) → ℝ} {M n r : ℕ}

theorem exists_shape (H : ℕ → ℕ → ℕ → ℝ) (s : ∀ i j k, H i j k = H j i k) (t : ∀ i j k, H i j k = H i k j)
    (m : Monotone H) (d : ∀ i j k, H (i + 1) (j + 1) (k + 1) ≤ H i j k + 1) :
    ∃ G, Shape G ∧ ∀ i j k : ℕ, G ![i, j, k, 0] = H i j k := by
  have m3 {a b c i j k} (h : a ≤ i ∧ b ≤ j ∧ c ≤ k) : H a b c ≤ H i j k := by
    grw [m h.1 b c, s, m h.2.1 i c, t, s, m h.2.2 j i, s, t, s]
  have dn (n : ℕ) (i j k) : H (i + n) (j + n) (k + n) ≤ H i j k + n := by
    induction n with
    --> ⊢ H (i + 0) (j + 0) (k + 0) ≤ H i j k + ↑0
    | zero => simp
    --> ih : H (i + n) (j + n) (k + n) ≤ H i j k + ↑n
    --> ⊢ H (i + (n + 1)) (j + (n + 1)) (k + (n + 1)) ≤ H i j k + ↑(n + 1)
    | succ n ih => simp only [← add_assoc]; grw [d, ih]; /-> ⊢ H i j k + ↑n + 1 ≤ H i j k + ↑(n + 1) -/ simp [add_assoc]
  let F (x : Fin 4 → ℤ) (s : ℤ) (a b c) := H (x a - s).toNat (x b - s).toNat (x c - s).toNat
  choose lo hlo using fun x : Fin 4 → ℤ => Finite.exists_min x
  --> lo : (Fin 4 → ℤ) → Fin 4;  hlo : ∀ (x : Fin 4 → ℤ) (x_1 : Fin 4), x (lo x) ≤ x x_1
  refine ⟨fun x => (⨆ π : Equiv.Perm _, F x (x (lo x)) (π 0) (π 1) (π 2)) + x (lo x),
    ⟨fun x y h => ?_, fun x s => ?_, fun x π => ?_⟩, fun i j k => ?_⟩
  --> x y : Fin 4 → ℤ;  h : x ≤ y
  --> ⊢ (⨆ π, F x (x (lo x)) (π 0) (π 1) (π 2)) + ↑(x (lo x)) ≤ (⨆ π, F y (y (lo y)) (π 0) (π 1) (π 2)) + ↑(y (lo y))
  · obtain ⟨n, e⟩ := Int.le.dest ((hlo x _).trans (h (lo y)))
    --> n : ℕ;  e : x (lo x) + ↑n = y (lo y)
    refine add_le_of_le_sub_right (ciSup_le fun π => ?_)
    --> π : Equiv.Perm (Fin 4)
    --> ⊢ F x (x (lo x)) (π 0) (π 1) (π 2) ≤ (⨆ π, F y (y (lo y)) (π 0) (π 1) (π 2)) + ↑(y (lo y)) - ↑(x (lo x))
    grw [← Finite.le_ciSup _ π, ← e, Int.cast_add, add_sub_assoc, add_sub_cancel_left]
    --> ⊢ F x (x (lo x)) (π 0) (π 1) (π 2) ≤ F y (x (lo x) + ↑n) (π 0) (π 1) (π 2) + ↑↑n
    exact (m3 (by replace h (i) : (x i : ℤ) ≤ y i := h i; have := h (π 0); have := h (π 1); have := h (π 2); omega)).trans (dn n ..)
  --> x : Fin 4 → ℤ;  s : ℤ
  --> ⊢ (⨆ π, F (fun x_1 => x x_1 + s) ((fun x_1 => x x_1 + s) (lo fun x_1 => x x_1 + s)) (π 0) (π 1) (π 2)) + ↑((fun x_1 => x x_1 + s) (lo fun x_1 => x x_1 + s)) = (⨆ π, F x (x (lo x)) (π 0) (π 1) (π 2)) + ↑(x (lo x)) + ↑s
  · have : x (lo (x · + s)) = x (lo x) := le_antisymm (by simpa using hlo (x · + s) (lo x)) (hlo ..)
    simp [F, this, add_assoc]
  --> x : Fin 4 → ℤ;  π : Equiv.Perm (Fin 4)
  --> ⊢ (⨆ π_1, F (fun i => x (π i)) ((fun i => x (π i)) (lo fun i => x (π i))) (π_1 0) (π_1 1) (π_1 2)) + ↑((fun i => x (π i)) (lo fun i => x (π i))) = (⨆ π, F x (x (lo x)) (π 0) (π 1) (π 2)) + ↑(x (lo x))
  · have : x (π (lo fun i => x (π i))) = x (lo x) :=
      le_antisymm (by simpa using hlo (fun i => x (π i)) (π.symm (lo x))) (hlo ..)
    simp only [this, add_left_inj]
    --> ⊢ ⨆ π_1, F (fun i => x (π i)) (x (lo x)) (π_1 0) (π_1 1) (π_1 2) = ⨆ π, F x (x (lo x)) (π 0) (π 1) (π 2)
    exact (Equiv.mulLeft π).iSup_congr fun _ => rfl
  --> i j k : ℕ
  --> ⊢ (fun x => (⨆ π, F x (x (lo x)) (π 0) (π 1) (π 2)) + ↑(x (lo x))) ![↑i, ↑j, ↑k, 0] = H i j k
  · have : ![(i : ℤ), j, k, 0] (lo ![i, j, k, 0]) = 0 := (hlo _ 3).antisymm (by generalize lo _ = a; /-> a : Fin 4  ⊢ ![↑i, ↑j, ↑k, 0] 3 ≤ ![↑i, ↑j, ↑k, 0] a -/ fin_cases a <;> simp)
    simp only [this, Int.cast_zero, add_zero]
    --> ⊢ ⨆ π, F ![↑i, ↑j, ↑k, 0] 0 (π 0) (π 1) (π 2) = H i j k
    refine le_antisymm (ciSup_le fun π => ?_) (Finite.le_ciSup_of_le 1 (by simp [F]))
    --> π : Equiv.Perm (Fin 4)  ⊢ F ![↑i, ↑j, ↑k, 0] 0 (π 0) (π 1) (π 2) ≤ H i j k
    have : π 0 ≠ π 1 ∧ π 0 ≠ π 2 ∧ π 1 ≠ π 2 := by simp
    revert this
    --> this : ![↑i, ↑j, ↑k, 0] (lo ![↑i, ↑j, ↑k, 0]) = 0
    --> ⊢ π 0 ≠ π 1 ∧ π 0 ≠ π 2 ∧ π 1 ≠ π 2 → F ![↑i, ↑j, ↑k, 0] 0 (π 0) (π 1) (π 2) ≤ H i j k
    generalize π 0 = a, π 1 = b, π 2 = c
    --> a b c : Fin 4  ⊢ a ≠ b ∧ a ≠ c ∧ b ≠ c → F ![↑i, ↑j, ↑k, 0] 0 a b c ≤ H i j k
    revert a b c
    --> ⊢ ∀ (a b c : Fin 4), a ≠ b ∧ a ≠ c ∧ b ≠ c → F ![↑i, ↑j, ↑k, 0] 0 a b c ≤ H i j k
    have : H 0 j k ≤ H i j k ∧ H i 0 k ≤ H i j k ∧ H i j 0 ≤ H i j k := by simp [m3]
    simp [all4, F]; clear * - s t this; grind

def fine (G : (Fin 4 → ℤ) → ℝ) (M : ℕ) (x : Fin 4 → ℤ) := ∑ s ∈ range M, G fun i => (x i + s) / M

theorem Shape.fine (h : Shape G) (M0 : 0 < M) : Shape (fine G M) := by
  refine ⟨fun x y k => sum_le_sum fun s _ => h.mono fun i => Int.ediv_le_ediv (by omega) (by simp [k i]), fun x s => ?_,
    fun x π => sum_congr rfl fun s _ => h.sym (fun i => (x i + s) / M) π⟩
  --> x : Fin 4 → ℤ;  s : ℤ  ⊢ (SP.fine G M fun x_1 => x x_1 + s) = SP.fine G M x + ↑s
  have k (x) : SP.fine G M (x · + 1) = SP.fine G M x + 1 := by
    have := sum_range_sub (fun s => G fun i => (x i + s) / M) M
    --> this : ∑ i ∈ range M, ((G fun i_1 => (x i_1 + ↑(i + 1)) / ↑M) - G fun i_1 => (x i_1 + ↑i) / ↑M) = (G fun i => (x i + ↑M) / ↑M) - G fun i => (x i + ↑0) / ↑M
    simp [Int.add_ediv_of_dvd_right, M0.ne', h.diag] at this
    --> this : ((∑ x_1 ∈ range M, G fun i => (x i + (↑x_1 + 1)) / ↑M) - ∑ x_1 ∈ range M, G fun i => (x i + ↑x_1) / ↑M) = 1
    simp [SP.fine, ← this, add_assoc, add_comm (1 : ℤ)]
  induction s with
  --> ⊢ (SP.fine G M fun x_1 => x x_1 + 0) = SP.fine G M x + ↑0
  | zero => simp
  --> s : ℕ;  ih : (SP.fine G M fun x_1 => x x_1 + ↑s) = SP.fine G M x + ↑↑s
  --> ⊢ (SP.fine G M fun x_1 => x x_1 + (↑s + 1)) = SP.fine G M x + ↑(↑s + 1)
  | succ s ih => simp [← add_assoc, k, ih]
  --> s : ℕ;  ih : (SP.fine G M fun x_1 => x x_1 + -↑s) = SP.fine G M x + ↑(-↑s)
  --> ⊢ (SP.fine G M fun x_1 => x x_1 + (-↑s - 1)) = SP.fine G M x + ↑(-↑s - 1)
  | pred s ih => have := k (x · + (-s - 1)); simp only [add_assoc, sub_add_cancel] at this; push_cast at *; /-> this : (SP.fine G M fun x_1 => x x_1 + -↑s) = (SP.fine G M fun x_1 => x x_1 + (-↑s - 1)) + 1;  ih : (SP.fine G M fun x_1 => x x_1 + -↑s) = SP.fine G M x + -↑s  ⊢ (SP.fine G M fun x_1 => x x_1 + (-↑s - 1)) = SP.fine G M x + (-↑s - 1) -/ linarith

def InTet (M : ℕ) (w : Pt) := w 0 < M ∧ w 1 < w 0 ∧ w 2 < w 1 ∧ 0 < w 2

/-- `f` applied to the values of `G` at the corners of the first simplex of the cube `c`. -/
def corners {α} (f : ℝ → ℝ → ℝ → ℝ → α) (G : (Fin 4 → ℤ) → ℝ) (c : Pt) :=
  f (G ![c 0, c 1, c 2, 0]) (G ![c 0 + 1, c 1, c 2, 0]) (G ![c 0 + 1, c 1 + 1, c 2, 0]) (G ![c 0 + 1, c 1 + 1, c 2 + 1, 0])

def slope4 (a b c e : ℝ) := ![b - a, c - b, e - c, 1 + a - e]

theorem fine_aff (c : Pt) {w} (h : InTet M w) :
    fine G M (ext4 (w + M * c)) = lin (corners slope4 G c) w + M * G (ext4 c) := by
  obtain ⟨_, _, _, _⟩ := h
  --> left✝² : w 0 < ↑M;  left✝¹ : w 1 < w 0;  left✝ : w 2 < w 1;  right✝ : 0 < w 2
  have k (a : ℤ) (h : 0 ≤ a ∧ a ≤ M) : (a : ℝ) = ∑ s ∈ range M, if M ≤ a + s then 1 else 0 := by
    rw [sum_boole, show filter _ _ = Ico (M - a.toNat) M by grind, Nat.card_Ico]; norm_cast; /-> ⊢ a = ↑(M - (M - a.toNat)) -/ omega
  rw [← Int.cast_natCast (R := ℝ) M, k M (by omega)]
  --> ⊢ fine G M (ext4 (w + ↑M * c)) = lin (corners slope4 G c) w + (∑ s ∈ range M, if ↑M ≤ ↑M + ↑s then 1 else 0) * G (ext4 c)
  simp only [lin, Fin.sum_univ_four, ext4, Matrix.cons_val, Int.cast_zero, mul_zero, add_zero]
  --> ⊢ fine G M ![(w + ↑M * c) 0, (w + ↑M * c) 1, (w + ↑M * c) 2, 0] = corners slope4 G c 0 * ↑(w 0) + corners slope4 G c 1 * ↑(w 1) + corners slope4 G c 2 * ↑(w 2) + … * G ![c 0, c 1, c 2, 0]
  rw [k (w 0) (by omega), k (w 1) (by omega), k (w 2) (by omega)]
  --> ⊢ … = (((corners slope4 G c 0 * ∑ s ∈ range M, if ↑M ≤ w 0 + ↑s then 1 else 0) + corners slope4 G c 1 * ∑ s ∈ range M, if ↑M ≤ w 1 + ↑s then 1 else 0) + corners slope4 G c 2 * ∑ s ∈ range M, if ↑M ≤ w 2 + ↑s then 1 else 0) + …
  simp only [fine, sum_mul, mul_sum, ← sum_add_distrib]
  --> ⊢ (∑ s ∈ range M, G fun i => (… i + ↑s) / ↑M) = ∑ x ∈ range M, ((((corners slope4 G c 0 * if ↑M ≤ w 0 + ↑x then 1 else 0) + corners slope4 G c 1 * if ↑M ≤ w 1 + ↑x then 1 else 0) + corners slope4 G c 2 * if ↑M ≤ w 2 + ↑x then 1 else 0) + (if ↑M ≤ ↑M + ↑x then 1 else 0) * G ![c 0, c 1, c 2, 0])
  refine sum_congr rfl fun s hs => ?_
  --> s : ℕ;  hs : s ∈ range M
  --> ⊢ (G …) = (((corners slope4 G c 0 * if ↑M ≤ w 0 + ↑s then 1 else 0) + corners slope4 G c 1 * if ↑M ≤ w 1 + ↑s then 1 else 0) + corners slope4 G c 2 * if ↑M ≤ w 2 + ↑s then 1 else 0) + (if ↑M ≤ ↑M + ↑s then 1 else 0) * G ![c 0, c 1, c 2, 0]
  rw [mem_range] at hs
  --> hs : s < M
  trans G ![c 0 + if M ≤ w 0 + s then 1 else 0, c 1 + if M ≤ w 1 + s then 1 else 0, c 2 + if M ≤ w 2 + s then 1 else 0, 0]
  --> ⊢ … = G ![c 0 + if ↑M ≤ w 0 + ↑s then 1 else 0, c 1 + if ↑M ≤ w 1 + ↑s then 1 else 0, c 2 + if ↑M ≤ w 2 + ↑s then 1 else 0, 0]
  · congr; ext i; rw [Int.ediv_eq_iff_of_pos (by omega)]; clear k; /-> i : Fin 4  ⊢ … i * ↑M ≤ ![(w + ↑M * c) 0, (w + ↑M * c) 1, (w + ↑M * c) 2, 0] i + ↑s ∧ ![(w + ↑M * c) 0, (w + ↑M * c) 1, (w + ↑M * c) 2, 0] i + ↑s < ![c 0 + if ↑M ≤ w 0 + ↑s then 1 else 0, c 1 + if ↑M ≤ w 1 + ↑s then 1 else 0, c 2 + if ↑M ≤ w 2 + ↑s then 1 else 0, 0] i * ↑M + ↑M -/ fin_cases i <;> simp <;> grind
  --> ⊢ G ![c 0 + if ↑M ≤ w 0 + ↑s then 1 else 0, c 1 + if ↑M ≤ w 1 + ↑s then 1 else 0, c 2 + if ↑M ≤ w 2 + ↑s then 1 else 0, 0] = …
  · split_ifs <;> first | omega | simp [corners, slope4]

theorem Shape.ent_le (h : Shape G) {Λ} {L : ℕ}
    (k : ∀ u ∈ Λ, ∀ i, (ext4 u i : ℝ) - G (ext4 u) ∈ Set.Icc (r : ℝ) (L - r - 1)) :
    ent (fl (G ∘ ext4)) Λ r ≤ Real.log (Problem.count L) := by
  have l : Lip (⌊(G ∘ ext4) ·⌋) := lip_floor fun u i => by
    --> u : Pt;  i : Fin 4  ⊢ (G ∘ ext4) u ≤ (G ∘ ext4) (u + E i) + ↑(cc i)
    rw [Function.comp_apply (x := u + _), ← h.diag]; /-> ⊢ (G ∘ ext4) u ≤ G fun x => ext4 (u + E i) x + cc i -/ exact h.mono fun j => by simp [ext4_E]; /-> j : Fin 4  ⊢ ext4 u j ≤ ext4 u j + ((if j = i then 1 else 0) - cc i) + cc i -/ omega
  let F (δ : Mods (fl (G ∘ ext4)) Λ r) (x) := x 3 + (⌊G (ext4 (pr3 x))⌋ + δ.1 (pr3 x))
  have m (δ) : Monotone (F δ) := Lip.mono (t := fun u => ⌊G (ext4 u)⌋ + δ.1 u) fun u i => by
    --> δ : ↑(Mods (fl (G ∘ ext4)) Λ r);  u : Pt;  i : Fin 4  ⊢ 0 ≤ inc (fun u => ⌊G (ext4 u)⌋ + ↑δ u) u i
    have := δ.2.2 u i; specialize l u i
    --> l : 0 ≤ inc (fun x => ⌊(G ∘ ext4) x⌋) u i
    --> this : ↑δ u = 0 ∧ ↑δ (u + E i) = 0 ∨ u ∈ Λ ∧ u + E i ∈ Λ ∧ ↑δ u ≤ ↑δ (u + E i) + fl (G ∘ ext4) u i
    simp only [fl, inc, Function.comp] at *; /-> l : 0 ≤ ⌊G (ext4 (u + E i))⌋ - ⌊G (ext4 u)⌋ + cc i;  this : ↑δ u = 0 ∧ ↑δ (u + E i) = 0 ∨ u ∈ Λ ∧ u + E i ∈ Λ ∧ ↑δ u ≤ ↑δ (u + E i) + (⌊G (ext4 (u + E i))⌋ - ⌊G (ext4 u)⌋ + cc i)  ⊢ 0 ≤ ⌊G (ext4 (u + E i))⌋ + ↑δ (u + E i) - (⌊G (ext4 u)⌋ + ↑δ u) + cc i -/ omega
  refine Real.log_le_log mods_pos (Nat.cast_le.2 (Nat.card_le_card_of_injective (fun δ =>
    ⟨fun x => ⟨#{s ∈ range L | F δ ![x.1, x.2.1, x.2.2, (s : ℕ)] < 0}, by grw [card_filter_le]; simp⟩, fun x y h => by
      --> δ : ↑(Mods (fl (G ∘ ext4)) Λ r);  x y : Fin L × Fin L × Fin L;  h : x ≤ y
      --> ⊢ (fun x => ⟨#({s ∈ range L | F δ ![↑↑x.1, ↑↑x.2.1, ↑↑x.2.2, ↑s] < 0}), ⋯⟩) y ≤ (fun x => ⟨#({s ∈ range L | F δ ![↑↑x.1, ↑↑x.2.1, ↑↑x.2.2, ↑s] < 0}), ⋯⟩) x
      refine Fin.mk_le_mk.2 (card_le_card (monotone_filter_right _ fun s _ => lt_of_le_of_lt (m δ ?_)))
      --> s : ℕ;  x✝ : s ∈ range L  ⊢ ![↑↑x.1, ↑↑x.2.1, ↑↑x.2.2, ↑s] ≤ ![↑↑y.1, ↑↑y.2.1, ↑↑y.2.2, ↑s]
      simpa [Pi.le_def, all4, Prod.le_def] using h⟩) ?_))
  --> ⊢ Function.Injective fun δ => ⟨fun x => ⟨#({s ∈ range L | F δ ![↑↑x.1, ↑↑x.2.1, ↑↑x.2.2, ↑s] < 0}), ⋯⟩, ⋯⟩
  suffices ∀ a b, _ → a ≤ b from fun a b e => le_antisymm (this a b e) (this b a e.symm)
  --> ⊢ ∀ (a b : ↑(Mods (fl (G ∘ ext4)) Λ r)), (fun δ => …) a = (fun δ => ⟨fun x => ⟨#({s ∈ range L | F δ ![↑↑x.1, ↑↑x.2.1, ↑↑x.2.2, ↑s] < 0}), ⋯⟩, ⋯⟩) b → a ≤ b
  intro a b e u
  --> a b : ↑(Mods (fl (G ∘ ext4)) Λ r)
  --> e : (fun δ => ⟨fun x => ⟨#({s ∈ range L | F δ ![↑↑x.1, ↑↑x.2.1, ↑↑x.2.2, ↑s] < 0}), ⋯⟩, ⋯⟩) a = (fun δ => ⟨fun x => ⟨#({s ∈ range L | F δ ![↑↑x.1, ↑↑x.2.1, ↑↑x.2.2, ↑s] < 0}), ⋯⟩, ⋯⟩) b
  --> u : Pt  ⊢ ↑a u ≤ ↑b u
  by_cases hu : u ∈ Λ; swap; /-> hu : u ∉ Λ -/ rw [mods_zero a.2 hu, mods_zero b.2 hu]
  --> hu : u ∈ Λ
  have (i : Fin 4) : ∃ x : Fin L, (x : ℤ) = ext4 u i - (⌊G (ext4 u)⌋ + a.1 u) := by
    have ⟨_, _⟩ := k u hu i
    --> left✝ : ↑r ≤ ↑(ext4 u i) - G (ext4 u);  right✝ : ↑(ext4 u i) - G (ext4 u) ≤ ↑L - ↑r - 1
    have : ⌊G (ext4 u)⌋ ≤ ext4 u i - r := Int.floor_le_iff.2 (by push_cast; /-> ⊢ G (ext4 u) < ↑(ext4 u i) - ↑r + 1 -/ linarith)
    have : ext4 u i + r + 1 - L ≤ ⌊G (ext4 u)⌋ := Int.le_floor.2 (by push_cast; /-> ⊢ ↑(ext4 u i) + ↑r + 1 - ↑L ≤ G (ext4 u) -/ linarith)
    have := a.2.1 u
    --> this : (↑a u).natAbs ≤ r
    exact ⟨⟨(ext4 u i - (⌊G (ext4 u)⌋ + a.1 u)).toNat, by omega⟩, by simp; /-> ⊢ ⌊G (ext4 u)⌋ + ↑a u ≤ ext4 u i -/ omega⟩
  choose x hx using this
  --> x : Fin 4 → Fin L;  hx : ∀ (i : Fin 4), ↑↑(x i) = ext4 u i - (⌊G (ext4 u)⌋ + ↑a u)
  have z (δ) : F δ ![x 0, x 1, x 2, x 3] = δ.1 u - a.1 u := by
    rw [show ![(x 0 : ℤ), x 1, x 2, x 3] = fun i => (x i : ℤ) by simp [funext_iff, all4]]
    --> ⊢ (F δ fun i => ↑↑(x i)) = ↑δ u - ↑a u
    simp only [F, hx, pr3_ext4, show ext4 u 3 = 0 from rfl]; /-> ⊢ 0 - (⌊G (ext4 u)⌋ + ↑a u) + (⌊G (ext4 u)⌋ + ↑δ u) = ↑δ u - ↑a u -/ ring
  have mm (δ) {s t : ℕ} (h : s ≤ t) : F δ ![x 0, x 1, x 2, s] ≤ F δ ![x 0, x 1, x 2, t] := m δ (by simpa [Pi.le_def, all4])
  by_contra n
  --> n : ¬↑a u ≤ ↑b u  ⊢ False
  replace e := congr(($(e).1 (x 0, x 1, x 2)).1).ge
  --> e : ↑(↑(… b) (x 0, x 1, x 2)) ≤ ↑(↑(… a) (x 0, x 1, x 2))
  dsimp only at e
  --> e : #({s ∈ range L | F b ![↑↑(x 0), ↑↑(x 1), ↑↑(x 2), ↑s] < 0}) ≤ #({s ∈ range L | F a ![↑↑(x 0), ↑↑(x 1), ↑↑(x 2), ↑s] < 0})
  grw [← card_le_card (s := range (x 3 + 1)), card_range, card_le_card (t := range (x 3))] at e
  --> e : ↑(x 3) + 1 ≤ #(range ↑(x 3))
  simp at e
  --> e : ↑(x 3) + 1 ≤ #({s ∈ range L | F a ![↑↑(x 0), ↑↑(x 1), ↑↑(x 2), ↑s] < 0})
  --> ⊢ {s ∈ range L | F a ![↑↑(x 0), ↑↑(x 1), ↑↑(x 2), ↑s] < 0} ⊆ range ↑(x 3)
  all_goals intro s <;> simp only [mem_filter, mem_range]
  --> s : ℕ  ⊢ s < L ∧ F a ![↑↑(x 0), ↑↑(x 1), ↑↑(x 2), ↑s] < 0 → s < ↑(x 3)
  · have := @mm a (x 3) s; have := z a; /-> this✝ : ↑(x 3) ≤ s → F a ![↑↑(x 0), ↑↑(x 1), ↑↑(x 2), ↑↑(x 3)] ≤ F a ![↑↑(x 0), ↑↑(x 1), ↑↑(x 2), ↑s];  this : F a ![↑↑(x 0), ↑↑(x 1), ↑↑(x 2), ↑↑(x 3)] = ↑a u - ↑a u -/ omega
  --> e : #({s ∈ range L | F b ![↑↑(x 0), ↑↑(x 1), ↑↑(x 2), ↑s] < 0}) ≤ …;  s : ℕ
  --> ⊢ s < ↑(x 3) + 1 → s < L ∧ F b ![↑↑(x 0), ↑↑(x 1), ↑↑(x 2), ↑s] < 0
  · have := @mm b s (x 3); have := z b; change ¬(a.1 u : ℤ) ≤ b.1 u at n; /-> this✝ : s ≤ ↑(x 3) → F b ![↑↑(x 0), ↑↑(x 1), ↑↑(x 2), ↑s] ≤ F b ![↑↑(x 0), ↑↑(x 1), ↑↑(x 2), ↑↑(x 3)];  this : F b ![↑↑(x 0), ↑↑(x 1), ↑↑(x 2), ↑↑(x 3)] = ↑b u - ↑a u -/ omega

theorem Shape.fr (h : Shape G) (π u) : G (ext4 (fr π u)) = G (ext4 u) - ext4 u (π.symm 3) := by
  rw [eq_sub_iff_add_eq, ← h.diag]; /-> ⊢ (G fun x => ext4 ((SP.fr π) u) x + ext4 u ((Equiv.symm π) 3)) = G (ext4 u) -/ simp [SP.fr, h.sym]

theorem tet_inj {w w' c c' : Pt} {π π'} (h : InTet M w) (h' : InTet M w') (h0 : 0 ≤ c) (h0' : 0 ≤ c')
    (e : fr π (w + M * c) = fr π' (w' + M * c')) : π = π' ∧ c = c' := by
  have k {w} {c : Pt} (h : InTet M w) (h0 : 0 ≤ c) : (∀ i, 0 ≤ ext4 (w + M * c) i) ∧
      StrictAnti (ext4 (w + M * c) · % M) ∧ ∀ j, (w + M * c) j / M = c j := by
    have b : ∀ j, 0 ≤ w j ∧ w j < M := by rw [all3]; unfold InTet at h; /-> h : w 0 < ↑M ∧ w 1 < w 0 ∧ w 2 < w 1 ∧ 0 < w 2  ⊢ (0 ≤ w 0 ∧ w 0 < ↑M) ∧ (0 ≤ w 1 ∧ w 1 < ↑M) ∧ 0 ≤ w 2 ∧ w 2 < ↑M -/ omega
    obtain ⟨_, _, _, _⟩ := h
    --> h : InTet M w✝;  left✝² : w 0 < ↑M;  left✝¹ : w 1 < w 0;  left✝ : w 2 < w 1;  right✝ : 0 < w 2
    rw [Fin.strictAnti_iff_succ_lt, all3, all4]
    --> ⊢ (0 ≤ ext4 (w + ↑M * c) 0 ∧ 0 ≤ ext4 (w + ↑M * c) 1 ∧ 0 ≤ ext4 (w + ↑M * c) 2 ∧ 0 ≤ ext4 (w + ↑M * c) 3) ∧ (ext4 (w + ↑M * c) (Fin.succ 0) % ↑M < ext4 (w + ↑M * c) (Fin.castSucc 0) % ↑M ∧ ext4 (w + ↑M * c) (Fin.succ 1) % ↑M < ext4 (w + ↑M * c) (Fin.castSucc 1) % ↑M ∧ ext4 (w + ↑M * c) (Fin.succ 2) % ↑M < ext4 (w + ↑M * c) (Fin.castSucc 2) % ↑M) ∧ …
    simp [ext4, fun j => add_nonneg (b j).1 (mul_nonneg M.cast_nonneg (h0 j)), Int.emod_eq_of_lt,
      Int.add_mul_ediv_left _ _ (show (M : ℤ) ≠ 0 by omega), Int.ediv_eq_zero_of_lt, *]
  obtain ⟨a, b, d⟩ := k h h0
  --> a : ∀ (i : Fin 4), 0 ≤ ext4 (w + ↑M * c) i;  b : StrictAnti fun x => ext4 (w + ↑M * c) x % ↑M
  --> d : ∀ (j : Fin 3), (w + ↑M * c) j / ↑M = c j
  obtain ⟨a', b', d'⟩ := k h' h0'
  --> a' : ∀ (i : Fin 4), 0 ≤ ext4 (w' + ↑M * c') i;  b' : StrictAnti fun x => ext4 (w' + ↑M * c') x % ↑M
  --> d' : ∀ (j : Fin 3), (w' + ↑M * c') j / ↑M = c' j
  generalize w + M * c = u, w' + M * c' = v at *
  --> u v : Pt;  e : (fr π) u = (fr π') v;  a : ∀ (i : Fin 4), 0 ≤ ext4 u i
  --> b : StrictAnti fun x => ext4 u x % ↑M;  d : ∀ (j : Fin 3), u j / ↑M = c j
  --> a' : ∀ (i : Fin 4), 0 ≤ ext4 v i;  b' : StrictAnti fun x => ext4 v x % ↑M
  --> d' : ∀ (j : Fin 3), v j / ↑M = c' j
  have t (i) := congr(ext4 $e i)
  --> t : ∀ (i : Fin 4), ext4 ((fr π) u) i = ext4 ((fr π') v) i
  have t1 := t (π 3); have t2 := t (π' 3)
  --> t1 : ext4 ((fr π) u) (π 3) = ext4 ((fr π') v) (π 3)
  --> t2 : ext4 ((fr π) u) (π' 3) = ext4 ((fr π') v) (π' 3)
  simp [fr, show ∀ u, ext4 u 3 = 0 from fun _ => rfl] at t t1 t2
  --> t : ∀ (i : Fin 4), ext4 u ((Equiv.symm π) i) - ext4 u ((Equiv.symm π) 3) = ext4 v ((Equiv.symm π') i) - ext4 v ((Equiv.symm π') 3)
  --> t1 : -ext4 u ((Equiv.symm π) 3) = ext4 v ((Equiv.symm π') (π 3)) - ext4 v ((Equiv.symm π') 3)
  --> t2 : ext4 u ((Equiv.symm π) (π' 3)) - ext4 u ((Equiv.symm π) 3) = -ext4 v ((Equiv.symm π') 3)
  replace t (i) : ext4 u (π.symm i) = ext4 v (π'.symm i) := by linarith [t i, a (π.symm (π' 3)), a' (π'.symm (π 3))]
  have s : StrictMono fun i => π.symm (π' i) := fun i j l => b.lt_iff_gt.1 (by simpa [t] using b' l)
  obtain rfl : π' = π := Equiv.ext fun i => π.symm_apply_eq.1 (s.apply_le.antisymm s.le_apply)
  --> ⊢ π' = π' ∧ c = c'
  exact ⟨rfl, funext fun j => by rw [← d, ← d', (fr _).injective e]⟩

def Inside (G : (Fin 4 → ℤ) → ℝ) (n : ℕ) (c : Pt) (ε : ℝ) (x : Fin 3 → ℝ) :=
  corners bary G c x + ε < 0 ∧ ∀ j, c j + x j + ε < corners bary G c x + n

theorem Shape.count (h : Shape G) (M0 : 0 < M) (S : Finset Pt) (Λ : Pt → Finset Pt)
    (k : ∀ c, ∀ u ∈ Λ c, 0 ≤ c ∧ (fun j => (u j / M - c j : ℝ)) ∈ {x ∈ Tet | Inside G n c ((r + 1) / M) x}) :
    ∃ o : Pt → ℝ, 24 * ∑ c ∈ S, ent (fl (lin (corners slope4 G c) · + o c)) (Λ c) r ≤ Real.log (Problem.count (n * M)) := by
  have g := h.fine M0
  --> g : Shape (SP.fine G M)
  replace k (c u) (hu : u ∈ Λ c) : ∃ w, u = w + M * c ∧ 0 ≤ c ∧ InTet M w ∧
      ∀ i, ext4 u i - SP.fine G M (ext4 u) ∈ Set.Icc (r : ℝ) ((n * M : ℕ) - r - 1) := by
    obtain ⟨w, rfl⟩ := add_right_surjective (M * c) u
    --> w : Pt;  hu : (fun x => x + ↑M * c) w ∈ Λ c
    --> ⊢ ∃ w_1, (fun x => x + ↑M * c) w = w_1 + ↑M * c ∧ 0 ≤ c ∧ InTet M w_1 ∧ ∀ (i : Fin 4), ↑(ext4 ((fun x => x + ↑M * c) w) i) - SP.fine G M (ext4 ((fun x => x + ↑M * c) w)) ∈ Set.Icc (↑r) (↑(n * M) - ↑r - 1)
    have e (j) : ((w + M * c) j / M - c j : ℝ) = w j / M := by simp; field_simp; /-> ⊢ ↑(w j) + ↑M * ↑(c j) - ↑M * ↑(c j) = ↑(w j) -/ ring
    specialize k c _ hu
    --> k : 0 ≤ c ∧ (fun j => ↑((fun x => x + ↑M * c) w j) / ↑M - ↑(c j)) ∈ {x | x ∈ Tet ∧ Inside G n c ((↑r + 1) / ↑M) x}
    simp only [e] at k
    --> k : 0 ≤ c ∧ (fun j => ↑(w j) / ↑M) ∈ {x | x ∈ Tet ∧ Inside G n c ((↑r + 1) / ↑M) x}
    obtain ⟨c0, t, a, b⟩ := k
    --> c0 : 0 ≤ c;  t : (fun j => ↑(w j) / ↑M) ∈ Tet
    --> a : (corners bary G c fun j => ↑(w j) / ↑M) + (↑r + 1) / ↑M < 0
    --> b : ∀ (j : Fin 3), ↑(c j) + (fun j => ↑(w j) / ↑M) j + (↑r + 1) / ↑M < (corners bary G c fun j => ↑(w j) / ↑M) + ↑n
    replace t : InTet M w := by simp only [Tet, Set.mem_setOf] at t; field_simp at t; simp at t; /-> t : ↑(w 0) < ↑M ∧ w 1 < w 0 ∧ w 2 < w 1 ∧ 0 < w 2 -/ exact_mod_cast t
    refine ⟨w, rfl, c0, t, ?_⟩
    --> ⊢ ∀ (i : Fin 4), ↑(ext4 ((fun x => x + ↑M * c) w) i) - SP.fine G M (ext4 ((fun x => x + ↑M * c) w)) ∈ Set.Icc (↑r) (↑(n * M) - ↑r - 1)
    have e : corners bary G c (w · / M) = SP.fine G M (ext4 (w + M * c)) / M := by
      rw [fine_aff c t]; simp [corners, bary, slope4, lin, Fin.sum_univ_four, ext4]; field_simp; ring
    rw [e] at a b
    --> a : SP.fine G M (ext4 (w + ↑M * c)) / ↑M + (↑r + 1) / ↑M < 0
    --> b : ∀ (j : Fin 3), ↑(c j) + (fun j => ↑(w j) / ↑M) j + (↑r + 1) / ↑M < SP.fine G M (ext4 (w + ↑M * c)) / ↑M + ↑n
    generalize SP.fine _ _ _ = T at a b
    --> T : ℝ;  a : T / ↑M + (↑r + 1) / ↑M < 0
    --> b : ∀ (j : Fin 3), ↑(c j) + (fun j => ↑(w j) / ↑M) j + (↑r + 1) / ↑M < T / ↑M + ↑n
    --> ⊢ ∀ (i : Fin 4), ↑(ext4 ((fun x => x + ↑M * c) w) i) - T ∈ Set.Icc (↑r) (↑(n * M) - ↑r - 1)
    field_simp at a b
    --> a : T + (↑r + 1) < ↑M * 0;  b : ∀ (j : Fin 3), ↑M * ↑(c j) + ↑(w j) + (↑r + 1) < T + ↑M * ↑n
    have p : ∀ j, (0 : ℝ) ≤ w j + M * c j := by
      norm_cast; have := fun j => mul_nonneg M.cast_nonneg (c0 j); simp only [all3, InTet] at this t ⊢; /-> t : w 0 < ↑M ∧ w 1 < w 0 ∧ w 2 < w 1 ∧ 0 < w 2;  this : 0 ≤ ↑M * c 0 ∧ 0 ≤ ↑M * c 1 ∧ 0 ≤ ↑M * c 2  ⊢ 0 ≤ w 0 + ↑M * c 0 ∧ 0 ≤ w 1 + ↑M * c 1 ∧ 0 ≤ w 2 + ↑M * c 2 -/ omega
    simp [all4, ext4]; /-> ⊢ (↑r ≤ ↑(w 0) + ↑M * ↑(c 0) - T ∧ ↑(w 0) + ↑M * ↑(c 0) ≤ ↑n * ↑M - ↑r - 1 + T) ∧ (↑r ≤ ↑(w 1) + ↑M * ↑(c 1) - T ∧ ↑(w 1) + ↑M * ↑(c 1) ≤ ↑n * ↑M - ↑r - 1 + T) ∧ (↑r ≤ ↑(w 2) + ↑M * ↑(c 2) - T ∧ ↑(w 2) + ↑M * ↑(c 2) ≤ ↑n * ↑M - ↑r - 1 + T) ∧ ↑r ≤ -T ∧ 0 ≤ ↑n * ↑M - ↑r - 1 + T -/ and_intros <;> linarith [p 0, p 1, p 2, b 0, b 1, b 2]
  let F (p : _ × Pt) := (Λ p.2).image (SP.fr p.1)
  refine ⟨fun c => M * G (ext4 c) - lin (corners slope4 G c) (M * c), le_trans ?_
    ((ent_sum (univ ×ˢ S) F (fun _ => subset_biUnion_of_mem F) ?_).trans (g.ent_le (r := r) ?_))⟩
  --> ⊢ 24 * ∑ c ∈ S, ent (fl fun x => lin (corners slope4 G c) x + (fun c => ↑M * G (ext4 c) - lin (corners slope4 G c) (↑M * c)) c) (Λ c) r ≤ ∑ j ∈ univ ×ˢ S, ent (fl (SP.fine G M ∘ ext4)) (F j) r
  · rw [sum_product]
    --> ⊢ … ≤ ∑ x, ∑ y ∈ S, ent (fl (SP.fine G M ∘ ext4)) (F (x, y)) r
    refine le_trans (by simp [Fintype.card_perm, Nat.factorial]) (card_nsmul_le_sum _ _ _ fun π _ => sum_le_sum fun c _ =>
      (ent_congr (T := (lin (corners slope4 G c) · + (M * G (ext4 c) - lin (corners slope4 G c) (M * c)))) subset_rfl fun u hu => ?_).trans
        (ent_frame π (fun _ => mem_image_of_mem _) (g.fr π)))
    --> π : Equiv.Perm (Fin 4);  x✝¹ : π ∈ univ;  c : Pt;  x✝ : c ∈ S;  u : Pt;  hu : u ∈ Λ c
    --> ⊢ SP.fine G M (ext4 u) = lin (corners slope4 G c) u + (↑M * G (ext4 c) - lin (corners slope4 G c) (↑M * c))
    obtain ⟨w, rfl, -, t, -⟩ := k c u hu
    --> w : Pt;  hu : w + ↑M * c ∈ Λ c;  t : InTet M w
    --> ⊢ SP.fine G M (ext4 (w + ↑M * c)) = lin (corners slope4 G c) (w + ↑M * c) + …
    simp [fine_aff c t]
  --> ⊢ ∀ (i j : Equiv.Perm (Fin 4) × Pt), ∀ u ∈ F i, u ∈ F j → i = j
  · simp only [F, mem_image]
    --> ⊢ ∀ (i j : Equiv.Perm (Fin 4) × Pt) (u : Pt), (∃ a ∈ Λ i.2, (SP.fr i.1) a = u) → (∃ a ∈ Λ j.2, (SP.fr j.1) a = u) → i = j
    rintro p q _ ⟨u, hu, rfl⟩ ⟨v, hv, e⟩
    --> p q : Equiv.Perm (Fin 4) × Pt;  u : Pt;  hu : u ∈ Λ p.2;  v : Pt;  hv : v ∈ Λ q.2
    --> e : (SP.fr q.1) v = (SP.fr p.1) u  ⊢ p = q
    obtain ⟨_, rfl, a, b, -⟩ := k _ _ hu
    --> hu : w✝ + ↑M * p.2 ∈ Λ p.2;  e : (SP.fr q.1) v = (SP.fr p.1) (w✝ + ↑M * p.2);  a : 0 ≤ p.2
    --> b : InTet M w✝
    obtain ⟨_, rfl, c, d, -⟩ := k _ _ hv
    --> hu : w✝¹ + ↑M * p.2 ∈ Λ p.2;  b : InTet M w✝¹;  hv : w✝ + ↑M * q.2 ∈ Λ q.2
    --> e : (SP.fr q.1) (w✝ + ↑M * q.2) = (SP.fr p.1) (w✝¹ + ↑M * p.2);  c : 0 ≤ q.2;  d : InTet M w✝
    exact Prod.ext_iff.2 (tet_inj b d a c e.symm)
  --> ⊢ ∀ u ∈ (univ ×ˢ S).biUnion F, ∀ (i : Fin 4), ↑(ext4 u i) - SP.fine G M (ext4 u) ∈ Set.Icc (↑r) (↑(n * M) - ↑r - 1)
  · simp only [F, mem_image, mem_biUnion]
    --> ⊢ ∀ (u : Pt), (∃ a ∈ univ ×ˢ S, ∃ a_1 ∈ Λ a.2, (SP.fr a.1) a_1 = u) → …
    rintro _ ⟨p, -, u, hu, rfl⟩ i
    --> p : Equiv.Perm (Fin 4) × Pt;  u : Pt;  hu : u ∈ Λ p.2;  i : Fin 4
    --> ⊢ ↑(ext4 ((SP.fr p.1) u) i) - SP.fine G M (ext4 ((SP.fr p.1) u)) ∈ Set.Icc (↑r) (↑(n * M) - ↑r - 1)
    obtain ⟨-, -, -, -, k⟩ := k _ _ hu
    --> k : ∀ (i : Fin 4), ↑(ext4 u i) - SP.fine G M (ext4 u) ∈ Set.Icc (↑r) (↑(n * M) - ↑r - 1)
    rw [g.fr]; /-> ⊢ ↑(ext4 ((SP.fr p.1) u) i) - (SP.fine G M (ext4 u) - ↑(ext4 u ((Equiv.symm p.1) 3))) ∈ Set.Icc (↑r) (↑(n * M) - ↑r - 1) -/ simpa [SP.fr] using k (p.1.symm i)

theorem Shape.le_value (h : Shape G) (n0 : 0 < n) (y V : Pt → ℝ)
    (k : ∀ c ∈ cube 0 n, Ach (corners slope4 G c) (y c) ∧ 0 ≤ V c ∧ V c ≤ frac (Inside G n c 0)) :
    4 * (∑ c ∈ cube 0 n, V c * y c) / n ^ 3 ≤ value := by
  classical
  by_contra! hv
  --> hv : value < (4 * ∑ c ∈ cube 0 ↑n, V c * y c) / ↑n ^ 3  ⊢ False
  obtain ⟨K, K0, hK⟩ := (small (f := fun ε => 24 * (∑ c ∈ cube 0 n, max (y c - ε) 0 * (V c / 6 - ε)) / n ^ 3 - value)
    (by fun_prop) (sub_pos.2 (hv.trans_le (by
      --> ⊢ (4 * ∑ c ∈ cube 0 ↑n, V c * y c) / ↑n ^ 3 ≤ (24 * ∑ c ∈ cube 0 ↑n, max (y c - 0) 0 * (V c / 6 - 0)) / ↑n ^ 3
      rw [mul_sum, mul_sum]; gcongr 2 with c hc; nlinarith [le_max_left (y c - 0) 0, (k c hc).2.1])))).exists
  --> K : ℕ;  K0 : 0 < K
  --> hK : 0 < (24 * ∑ c ∈ cube 0 ↑n, max (y c - 1 / ↑K) 0 * (V c / 6 - 1 / ↑K)) / ↑n ^ 3 - value
  have ε0 : (0 : ℝ) < 1 / K := by positivity
  generalize (1 / K : ℝ) = ε at *
  --> ε : ℝ;  hK : 0 < (24 * ∑ c ∈ cube 0 ↑n, max (y c - ε) 0 * (V c / 6 - ε)) / ↑n ^ 3 - value;  ε0 : 0 < ε
  obtain ⟨⟨B, r⟩, hB⟩ := ((eventually_all_finset _).2 fun c hc => (k c hc).1.large (sub_lt_self _ ε0)).exists
  --> B : Finset Pt;  r : ℕ
  --> hB : ∀ i ∈ cube 0 ↑n, AchR (B, r).1 (B, r).2 (corners slope4 G i) (max (y i - ε) 0)
  let O (c) : Set (ℝ × _) := {p | p.2 ∈ Tet ∧ Inside G n c p.1 p.2}
  have op (c) : IsOpen (O c) := by
    simp only [O, Tet, Inside, corners, Set.mem_setOf, all3]
    repeat' apply IsOpen.and
    --> ⊢ IsOpen {x | x.2 0 < 1}
    all_goals apply isOpen_lt <;> fun_prop
  let Λ (M : ℕ) (c : Pt) := {u ∈ Icc (M * c) (M * c + M) | 0 ≤ c ∧ (((r + 1) / M : ℝ), fun j => (u j / M - c j : ℝ)) ∈ O c}
  have ev (c) (hc : c ∈ cube 0 n) (x) (hx : (0, x) ∈ O c) (b : Pt) :
      ∀ᶠ M : ℕ in atTop, (fun j => ⌊(x j + c j) * M⌋) + b ∈ Λ M c := by
    have t := @tendsto_const_div_atTop_nhds_zero_nat ℝ _ _ _ _ _
    --> t : ∀ (C : ℝ), Tendsto (fun n => C / ↑n) atTop (nhds 0)
    have s (j) : Tendsto (fun M : ℕ => ((⌊(x j + c j) * M⌋ + b j : ℤ) / M - c j : ℝ)) atTop (nhds (x j + 0)) := by
      apply ((t (b j - 1)).const_add _).squeeze' ((t (b j)).const_add _) <;> filter_upwards [eventually_gt_atTop 0] with M _
      --> M : ℕ;  a✝ : 0 < M  ⊢ x j + (↑(b j) - 1) / ↑M ≤ ↑(⌊(x j + ↑(c j)) * ↑M⌋ + b j) / ↑M - ↑(c j)
      · grw [Int.cast_add, ← Int.sub_one_lt_floor]; field_simp; /-> ⊢ x j * ↑M + (↑(b j) - 1) ≤ ↑M * (x j + ↑(c j)) - 1 + ↑(b j) - ↑M * ↑(c j) -/ linarith
      --> M : ℕ;  a✝ : 0 < M  ⊢ ↑(⌊(x j + ↑(c j)) * ↑M⌋ + b j) / ↑M - ↑(c j) ≤ x j + ↑(b j) / ↑M
      · grw [Int.cast_add, Int.floor_le]; field_simp; /-> ⊢ (x j + ↑(c j)) * ↑M + ↑(b j) - ↑(c j) * ↑M ≤ x j * ↑M + ↑(b j) -/ linarith
    filter_upwards [((t (r + 1)).prodMk_nhds (tendsto_pi_nhds.2 s)).eventually_mem ((op c).mem_nhds (by simpa)),
      eventually_gt_atTop 0] with M m _
    --> M : ℕ;  m : ((↑r + 1) / ↑M, fun x_1 => ↑(⌊(x x_1 + ↑(c x_1)) * ↑M⌋ + b x_1) / ↑M - ↑(c x_1)) ∈ O c
    --> a✝ : 0 < M
    refine mem_filter.2 ⟨?_, fun j => (mem_cube.1 hc j).1, m⟩
    --> ⊢ (fun j => ⌊(x j + ↑(c j)) * ↑M⌋) + b ∈ Icc (↑M * c) (↑M * c + ↑M)
    have t (u : Pt) (h : (fun j => (u j / M - c j : ℝ)) ∈ Tet) (j) : M * c j ≤ u j ∧ u j ≤ M * c j + M := by
      obtain ⟨a, b, d, e⟩ := h
      --> h : Shape G
      --> s : ∀ (j : Fin 3), Tendsto (fun M => ↑(⌊(x j + ↑(c j)) * ↑M⌋ + b✝ j) / ↑M - ↑(c j)) atTop (nhds (x j + 0))
      --> m : ((↑r + 1) / ↑M, fun x_1 => ↑(⌊(x x_1 + ↑(c x_1)) * ↑M⌋ + b✝ x_1) / ↑M - ↑(c x_1)) ∈ O c
      --> a : (fun j => ↑(u j) / ↑M - ↑(c j)) 0 < 1
      --> b : (fun j => ↑(u j) / ↑M - ↑(c j)) 1 < (fun j => ↑(u j) / ↑M - ↑(c j)) 0
      --> d : (fun j => ↑(u j) / ↑M - ↑(c j)) 2 < (fun j => ↑(u j) / ↑M - ↑(c j)) 1
      --> e : 0 < (fun j => ↑(u j) / ↑M - ↑(c j)) 2
      field_simp at a b d e
      --> a : ↑(u 0) - ↑M * ↑(c 0) < ↑M;  b : ↑(u 1) - ↑M * ↑(c 1) < ↑(u 0) - ↑M * ↑(c 0)
      --> d : ↑(u 2) - ↑M * ↑(c 2) < ↑(u 1) - ↑M * ↑(c 1);  e : ↑M * 0 < ↑(u 2) - ↑M * ↑(c 2)
      revert j; rify; rw [all3]; /-> ⊢ (↑M * ↑(c 0) ≤ ↑(u 0) ∧ ↑(u 0) ≤ ↑M * ↑(c 0) + ↑M) ∧ (↑M * ↑(c 1) ≤ ↑(u 1) ∧ ↑(u 1) ≤ ↑M * ↑(c 1) + ↑M) ∧ ↑M * ↑(c 2) ≤ ↑(u 2) ∧ ↑(u 2) ≤ ↑M * ↑(c 2) + ↑M -/ and_intros <;> linarith
    exact mem_Icc.2 (forall_and.1 (t _ m.1))
  have ct (c) (hc : c ∈ cube 0 n) := lattice_points (z := V c / 6 - ε) (c ·) (fun M => {u ∈ Λ M c | ∀ b ∈ B, u + b ∈ Λ M c})
    (U := {x ∈ Tet | Inside G n c 0 x}) (by have := (k c hc).2.2; rw [frac] at this; linarith) fun x hx => by
      --> c : Pt;  hc : c ∈ cube 0 ↑n;  x : Fin 3 → ℝ;  hx : x ∈ {x | x ∈ Tet ∧ Inside G n c 0 x}
      --> ⊢ ∀ᶠ (M : ℕ) in atTop, (fun j => ⌊(x j + ↑(c j)) * ↑M⌋) ∈ {u ∈ Λ M c | ∀ b ∈ B, u + b ∈ Λ M c}
      filter_upwards [ev c hc x hx 0, B.eventually_all.2 fun b _ => ev c hc x hx b] with M a b
      --> M : ℕ;  a : (fun j => ⌊(x j + ↑(c j)) * ↑M⌋) + 0 ∈ Λ M c
      --> b : ∀ i ∈ B, (fun j => ⌊(x j + ↑(c j)) * ↑M⌋) + i ∈ Λ M c
      exact mem_filter.2 ⟨by simpa using a, b⟩
  --> ct : ∀ c ∈ cube 0 ↑n, ∀ᶠ (M : ℕ) in atTop, (V c / 6 - ε) * ↑M ^ 3 ≤ ↑(#({u ∈ Λ M c | ∀ b ∈ B, u + b ∈ Λ M c}))
  refine (sub_pos.1 hK).not_ge (SP.le_value ((tendsto_id.const_mul_atTop' n0).frequently (Eventually.frequently ?_)))
  --> ⊢ ∀ᶠ (x : ℕ) in atTop, (24 * ∑ c ∈ cube 0 ↑n, max (y c - ε) 0 * (V c / 6 - ε)) / ↑n ^ 3 * ↑(n * id x) ^ 3 ≤ Real.log ↑(Problem.count (n * id x))
  filter_upwards [(eventually_all_finset _).2 ct, eventually_gt_atTop 0] with M hM M0
  --> M : ℕ;  hM : ∀ i ∈ cube 0 ↑n, (V i / 6 - ε) * ↑M ^ 3 ≤ ↑(#({u ∈ Λ M i | ∀ b ∈ B, u + b ∈ Λ M i}))
  --> M0 : 0 < M  ⊢ … * ↑(n * id M) ^ 3 ≤ Real.log ↑(Problem.count (n * id M))
  obtain ⟨o, t⟩ := h.count M0 (cube 0 n) (Λ M) fun c u hu => (mem_filter.1 hu).2
  --> o : Pt → ℝ
  --> t : 24 * ∑ c ∈ cube 0 ↑n, ent (fl fun x => lin (corners slope4 G c) x + o c) (Λ M c) r ≤ Real.log ↑(Problem.count (n * M))
  refine le_trans ?_ t
  --> ⊢ … ≤ 24 * ∑ c ∈ cube 0 ↑n, ent (fl fun x => lin (corners slope4 G c) x + o c) (Λ M c) r
  trans 24 * ∑ c ∈ cube 0 n, max (y c - ε) 0 * ((V c / 6 - ε) * M ^ 3)
  --> ⊢ … ≤ 24 * ∑ c ∈ cube 0 ↑n, max (y c - ε) 0 * ((V c / 6 - ε) * ↑M ^ 3)
  · simp only [← mul_assoc, ← sum_mul]; generalize (Finset.sum (cube 0 n) _ : ℝ) = s; simp; field_simp; /-> s : ℝ  ⊢ s ≤ s -/ rfl
  --> ⊢ 24 * ∑ c ∈ cube 0 ↑n, max (y c - ε) 0 * ((V c / 6 - ε) * ↑M ^ 3) ≤ …
  gcongr 2 with c hc
  --> c : Pt;  hc : c ∈ cube 0 ↑n
  --> ⊢ max (y c - ε) 0 * ((V c / 6 - ε) * ↑M ^ 3) ≤ ent (fl fun x => lin (corners slope4 G c) x + o c) (Λ M c) r
  grw [hM c hc]
  --> ⊢ max (y c - ε) 0 * ↑(#({u ∈ Λ M c | ∀ b ∈ B, u + b ∈ Λ M c})) ≤ …
  exact hB c hc _ _ _ fun u hu => (mem_filter.1 hu).2

end
end SP
end

section -- L.Main


/-! The lower bound. -/
namespace SP
open Numerics Chance Finset Real
noncomputable section

open scoped BigOperators
attribute [local irreducible] poolSize pooled Par.total mesh NC NJ NG rate slack penalty goal grid boost count sharp excess base node claim klass plan tune enough basis

def A4 (a b c e : ℕ) := Ach fun i => (![a, b, c, e] i : ℕ) / 2 ^ 20
variable {a b c e : ℕ} {y : ℝ}

theorem simplex4 (h : a + b + c + e = 2 ^ 20) : (fun i => ((![a, b, c, e] i : ℕ) / 2 ^ 20 : ℝ)) ∈ stdSimplex ℝ _ :=
  ⟨fun _ => by positivity, by rw [← sum_div, ← Nat.cast_sum]; simp only [Fin.sum_univ_four, Matrix.cons_val, h]; /-> ⊢ ↑(2 ^ 20) / 2 ^ 20 = 1 -/ norm_num⟩

structure Pooled (n) (f : (ℕ → ℕ) → Draw → ℕ → ℕ → ℝ) (T : ℝ) : Prop where
  same : ∀ {sh u v m m'}, Same n sh u v m m' → ∀ d, f u d m sh = f v d m' sh
  sim : ∀ u m sh, Sim (f u · m sh)
  pos : ∀ u d m sh, 0 ≤ f u d m sh
  le : ∀ sh, 𝔼 p : Pool n, Ex (f (pl p) · 0 sh) ≤ T

theorem Pooled.const {n} (h : 0 ≤ y) : Pooled n (fun _ _ _ _ => y) y := by constructor <;> simp [Dep.const, h]

def mixed {n} (sh : ℕ) (p : Pool n) (d q) := if sh = 1 ∧ q < n then pl p q else fresh d q

variable (n : ℕ) [Slim n]
theorem sim_est (G : Par) [NeZero G.W] : Pooled n (fun u d m sh => G.sim d (Src.noise ⟨u, if sh = 1 then n else 0, n + m / 33554432, m % 33554432 + 1⟩ d)) (Ex fun d => G.sim d (fresh d)) := by
  have e (u d m sh) : Src.noise ⟨u, if sh = 1 then n else 0, n + m / 33554432, m % 33554432 + 1⟩ d = mixed sh (view n m (u ·)) d := by
    ext q; /-> q : ℕ  ⊢ … d q = mixed sh (view n m fun x => ↑(u x)) d q -/ by_cases a : sh = 1 <;> by_cases b : q < n <;> simp only [Src.noise, mixed, pl, view, ← Nat.cast_add, ZMod.val_natCast] <;> simp [a, b]
  have s (sh) (p : Pool n) : Dep {j | sh = 1 ∧ j / 1024 < n ∧ j % 1024 = 0}ᶜ fun d => G.sim d (mixed sh p d) :=
    (Dep.pathWt _ _ fun _ _ => G.next_dep (ν := mixed sh p) (by clear e; unfold mixed; split; exacts [.const _, .randint (by simp_all) K63]) (by clear e; grind)).map (· * 1)
  simp only [e]; clear e
  --> ⊢ Pooled n (fun u d m sh => G.sim d (mixed sh (view n m fun x => ↑(u x)) d)) (Ex fun d => G.sim d (fresh d))
  refine ⟨@fun sh _ _ _ _ h _ => ?_, fun _ _ _ => (s ..).sim, by intros; unfold Par.sim pathWt Par.sw lanes; positivity, fun sh => le_of_eq ?_⟩
  --> sh : ℕ;  x✝⁴ x✝³ : ℕ → ℕ;  h : Same n sh x✝⁴ x✝³ x✝² x✝¹;  x✝ : Draw
  --> ⊢ G.sim x✝ (mixed sh (view n x✝² fun x => ↑(x✝⁴ x)) x✝) = G.sim x✝ (mixed sh (view n x✝¹ fun x => ↑(x✝³ x)) x✝)
  all_goals by_cases a : sh = 1; swap; unfold mixed; simp [a]
  --> a : sh = 1
  · simp only [h a]
  --> a : sh = 1
  --> ⊢ (𝔼 p, Ex fun x => G.sim x (mixed sh (view n 0 fun x => ↑(pl p x)) x)) = Ex fun d => G.sim d (fresh d)
  simp only [view_zero]
  --> ⊢ (𝔼 i, Ex fun x => G.sim x (mixed sh i x)) = Ex fun d => G.sim d (fresh d)
  rw [← Ex_vector (e := fun q : Fin n => 1024 * q) (by intro; grind), ← Ex_bind (.pi fun q => (Dep.randint (by simp [a]) _).map _) _ (s sh) disjoint_compl_right]
  --> ⊢ (Ex fun d => G.sim d (mixed sh (fun i => ↑(randint d (1024 * ↑i) 9223372036854775808)) d)) = Ex fun d => G.sim d (fresh d)
  congr! 3; ext q
  --> q : ℕ  ⊢ mixed sh (fun i => ↑(randint x✝ (1024 * ↑i) 9223372036854775808)) x✝ q = fresh x✝ q
  simp +contextual [mixed, pl, show ∀ d q, fresh d q = randint d (1024 * q) K63 from fun _ _ => rfl, randint_lt]

theorem run_est (a b c e tt) : ∃ T, Pooled n (run n · · · · a b c (a + b + c + e) tt) T ∧ (T = 0 ∨ 0 < a ∧
    Ach (fun i => (![a, b, c, e] i : ℕ) / (a + b + c + e)) (8 * log T / ((a + b + c + e) * 32))) := by
  unfold run; generalize hx : inverse (32 * a) _ = x, hy : inverse _ 32 = y
  --> x y : ℕ;  hx : inverse (32 * a) (a + b + c + e) = x;  hy : inverse (a + b + c + e) 32 = y  ⊢ (long)
  generalize e2 : (b * (32 * x) + _) % _ = c2, e3 : (c * (32 * x) + _) % _ = c3
  --> c2 c3 : ℕ;  e2 : (b * (32 * x) + 6 * ((a + b + c + e) * y)) % (32 * (a + b + c + e)) = c2
  --> e3 : (c * (32 * x) + 15 * ((a + b + c + e) * y)) % (32 * (a + b + c + e)) = c3  ⊢ (long)
  generalize basis a b c _ c2 c3 = v
  --> v : ℕ → ℕ
  --> ⊢ ∃ T, Pooled n (fun x1 x2 x3 x4 => if 0 < a ∧ 0 < b ∧ 0 < c ∧ a + b + c < a + b + c + e ∧ a + b + c + e < 65536 ∧ a * (32 * x) % (a + b + c + e) = 1 ∧ (a + b + c + e) * y % 32 = 1 ∧ diff (half (v 0) (v 1) (v 2)) (half (v 1) (v 0) (v 2)) = 1 then √√√(melt x1 x2 (n + x3 / 33554432) (x3 % 33554432 + 1) (if x4 = 1 then n else 0) a b c (a + b + c + e) c2 c3 (32 * x) ((a + b + c + e) * y) (v 0) (v 1) (v 2) tt) else 0) T ∧ …
  split_ifs with h; swap; /-> h : ¬(0 < a ∧ 0 < b ∧ 0 < c ∧ a + b + c < a + b + c + e ∧ a + b + c + e < 65536 ∧ a * (32 * x) % (a + b + c + e) = 1 ∧ (a + b + c + e) * y % 32 = 1 ∧ diff (half (v 0) (v 1) (v 2)) (half (v 1) (v 0) (v 2)) = 1)  ⊢ ∃ T, Pooled n (fun x1 x2 x3 x4 => 0) T ∧ … -/ exact ⟨0, .const le_rfl, .inl rfl⟩
  --> h : 0 < a ∧ 0 < b ∧ 0 < c ∧ a + b + c < a + b + c + e ∧ a + b + c + e < 65536 ∧ a * (32 * x) % (a + b + c + e) = 1 ∧ (a + b + c + e) * y % 32 = 1 ∧ diff (half (v 0) (v 1) (v 2)) (half (v 1) (v 0) (v 2)) = 1
  --> ⊢ ∃ T, Pooled n (fun x1 x2 x3 x4 => …) T ∧ …
  let G : Par := ⟨a, b, c, a + b + c + e, c2, c3, 32 * x, (a + b + c + e) * y, v 0, v 1, v 2, tt⟩
  obtain ⟨h1, h2, h3, h4, h5, h6, h7, h8⟩ := h
  --> h1 : 0 < a;  h2 : 0 < b;  h3 : 0 < c;  h4 : a + b + c < a + b + c + e;  h5 : a + b + c + e < 65536
  --> h6 : a * (32 * x) % (a + b + c + e) = 1;  h7 : (a + b + c + e) * y % 32 = 1
  --> h8 : diff (half (v 0) (v 1) (v 2)) (half (v 1) (v 0) (v 2)) = 1
  have k : G.Ok := ⟨h1, h2, h3, h4, h5⟩
  have : NeZero G.W := .of_gt h4
  have s := sim_est n G
  --> s : Pooled n (fun u d m sh => G.sim d ({ pool := u, lim := if sh = 1 then n else 0, off1 := n + m / 33554432, off2 := m % 33554432 + 1 }.noise d)) (Ex fun d => G.sim d (fresh d))
  rw [k.est] at s; simp only [← k.root] at s; simp only [melt, zero_ne_one, if_false]
  --> s : Pooled n (fun u d m sh => √√√(G.total … d G.Ta)) (k.rule.total (1 / 8) (G.Ta * G.W))  ⊢ (long)
  refine ⟨_, s, .inr ⟨h1, ?_⟩⟩
  --> ⊢ Ach … (8 * log (k.rule.total (1 / 8) (G.Ta * G.W)) / ((↑a + ↑b + ↑c + ↑e) * 32))
  have := k.ach rfl rfl h6 h7 e2.symm e3.symm h8
  --> this : Ach (fun x => ↑(G.as x) / ↑G.W) (8 * log (k.rule.total (1 / 8) (G.Ta * G.W)) / ↑(Fintype.card G.S))
  generalize k.rule.total _ _ = T at *
  --> T : ℝ;  s : Pooled n … T;  this : Ach (fun x => ↑(G.as x) / ↑G.W) (8 * log T / ↑(Fintype.card G.S))
  --> ⊢ Ach (fun i => ↑(![a, b, c, e] i) / (↑a + ↑b + ↑c + ↑e)) (8 * log T / ((↑a + ↑b + ↑c + ↑e) * 32))
  simpa [Par.as, G] using this

def Tests (a b c e) (y N : ℝ) (f) := ∃ T, Pooled n f T ∧ ∀ z ≤ y, a + b + c + e = 2 ^ 20 → ¬A4 a b c e z → T ≤ exp (-(N * (y - z)) / 8)

theorem trial_tests (a b c e y N eff) : Tests n a b c e y N (trial n · · · · a b c e y N eff) := by
  unfold trial; generalize plan .. = pl
  --> pl : ℕ  ⊢ (long)
  generalize pl % 65536 = a1, pl / 65536 % 65536 = a2, pl / 4294967296 % 65536 = a3, pl / K48 = a4
  --> a1 a2 a3 a4 : ℕ
  --> ⊢ Tests n a b c e y N fun x1 x2 x3 x4 => if min (min a b) (min c e) = 0 ∨ 33554432 * max (max (↑a1 / ↑a) (↑a2 / ↑b)) (max (↑a3 / ↑c) (↑a4 / ↑e)) < N then 0 else run n x1 x2 x3 x4 a1 a2 a3 (a1 + a2 + a3 + a4) (tune a1 a2 a3 a4 (33554432 * max (max (↑a1 / ↑a) (↑a2 / ↑b)) (max (↑a3 / ↑c) (↑a4 / ↑e)) * y) eff) * rexp (-(33554432 * max (max (↑a1 / ↑a) (↑a2 / ↑b)) (max (↑a3 / ↑c) (↑a4 / ↑e)) * y) / 8)
  generalize hM : _ * (max _ _ : ℝ) = M
  --> M : ℝ;  hM : 33554432 * max (max (↑a1 / ↑a) (↑a2 / ↑b)) (max (↑a3 / ↑c) (↑a4 / ↑e)) = M
  --> ⊢ Tests n a b c e y N fun x1 x2 x3 x4 => if min (min a b) (min c e) = 0 ∨ M < N then 0 else run n x1 x2 x3 x4 a1 a2 a3 (a1 + a2 + a3 + a4) (tune a1 a2 a3 a4 (M * y) eff) * rexp (-(M * y) / 8)
  split_ifs with h; /-> h : min (min a b) (min c e) = 0 ∨ M < N  ⊢ Tests n a b c e y N fun x1 x2 x3 x4 => 0 -/ exact ⟨0, .const le_rfl, by intros; /-> a✝² : z✝ ≤ y;  a✝¹ : a + b + c + e = 2 ^ 20;  a✝ : ¬A4 a b c e z✝  ⊢ 0 ≤ rexp (-(N * (y - z✝)) / 8) -/ positivity⟩
  --> h : ¬(min (min a b) (min c e) = 0 ∨ M < N)  ⊢ Tests n a b c e y N fun x1 x2 x3 x4 => …
  obtain ⟨T, t, k⟩ := run_est n a1 a2 a3 a4 (tune a1 a2 a3 a4 (M * y) eff)
  --> T : ℝ
  --> t : Pooled n (fun x1 x2 x3 x4 => run n x1 x2 x3 x4 a1 a2 a3 (a1 + a2 + a3 + a4) (tune a1 a2 a3 a4 (M * y) eff)) T
  --> k : T = 0 ∨ 0 < a1 ∧ Ach (fun i => ↑(![a1, a2, a3, a4] i) / (↑a1 + ↑a2 + ↑a3 + ↑a4)) (8 * log T / ((↑a1 + ↑a2 + ↑a3 + ↑a4) * 32))
  refine ⟨_, ⟨fun h _ => by rw [t.1 h], fun _ _ _ => (t.2 ..).map (· * _), fun _ _ _ _ => mul_nonneg (t.3 ..) (exp_nonneg _),
    fun sh => le_trans (by simp only [Ex_mul_const, expect_mul]; rfl) (mul_le_mul_of_nonneg_right (t.4 sh) (exp_nonneg (-(M * y) / 8)))⟩, fun z hz s n => ?_⟩
  --> t : Pooled n✝ (fun x1 x2 x3 x4 => run n✝ x1 x2 x3 x4 a1 a2 a3 (a1 + a2 + a3 + a4) (tune a1 a2 a3 a4 (M * y) eff)) T
  --> z : ℝ;  hz : z ≤ y;  s : a + b + c + e = 2 ^ 20;  n : ¬A4 a b c e z
  --> ⊢ T * rexp (-(M * y) / 8) ≤ rexp (-(N * (y - z)) / 8)
  obtain rfl | ⟨_, k⟩ := k; /-> t : Pooled n✝ … 0  ⊢ 0 * rexp (-(M * y) / 8) ≤ rexp (-(N * (y - z)) / 8) -/ simp [exp_nonneg]
  --> left✝ : 0 < a1
  --> k : Ach (fun i => ↑(![a1, a2, a3, a4] i) / (↑a1 + ↑a2 + ↑a3 + ↑a4)) (8 * log T / ((↑a1 + ↑a2 + ↑a3 + ↑a4) * 32))
  have m : _ ≤ M / 33554432 := (mul_div_cancel_left₀ _ (by norm_num)).ge.trans_eq congr($hM / _)
  --> m : max (max (↑a1 / ↑a) (↑a2 / ↑b)) (max (↑a3 / ↑c) (↑a4 / ↑e)) ≤ M / 33554432
  simp at m
  --> m : (↑a1 / ↑a ≤ M / 33554432 ∧ ↑a2 / ↑b ≤ M / 33554432) ∧ ↑a3 / ↑c ≤ M / 33554432 ∧ ↑a4 / ↑e ≤ M / 33554432
  obtain ⟨_, h⟩ := (not_or.1 h).imp id not_lt.1
  --> left✝ : ¬min (min a b) (min c e) = 0;  h : N ≤ M
  obtain ⟨_, _, _, _⟩ : 0 < a ∧ 0 < b ∧ 0 < c ∧ 0 < e := by omega
  have M0 : 0 < M / 33554432 := m.1.1.trans_lt' (by positivity)
  simp at M0
  --> M0 : 0 < M
  have := lt_of_not_ge (mt (k.scale (l := (a1 + a2 + a3 + a4) * 32 / M) (simplex4 s) (by positivity) (by
    --> ⊢ ∀ (i : Fin 4), (↑a1 + ↑a2 + ↑a3 + ↑a4) * 32 / M * (↑(![a1, a2, a3, a4] i) / (↑a1 + ↑a2 + ↑a3 + ↑a4)) ≤ ↑(![a, b, c, e] i) / 2 ^ 20
    simp only [all4, Matrix.cons_val]; field_simp at m ⊢; casesm* _ ∧ _; and_intros <;> linarith)).mono n)
  --> this : (↑a1 + ↑a2 + ↑a3 + ↑a4) * 32 / M * (8 * log T / ((↑a1 + ↑a2 + ↑a3 + ↑a4) * 32)) < z
  grw [le_exp_log T, ← exp_add, exp_le_exp]
  --> ⊢ log T + -(M * y) / 8 ≤ -(N * (y - z)) / 8
  field_simp at this; /-> this : 8 * log T < M * z -/ nlinarith

attribute [local irreducible] trial in
theorem chain_tests (a b c e y N eff need) : Tests n a b c e y N (chain n · · · · a b c e y N eff need) := by
  choose T t l using fun k => trial_tests n a b c e y N (eff + k)
  --> T : ℕ → ℝ
  --> t : ∀ (k : ℕ), Pooled n (fun x1 x2 x3 x4 => trial n x1 x2 x3 x4 a b c e y N (eff + k)) (T k)
  --> l : ∀ (k : ℕ), ∀ z ≤ y, a + b + c + e = 2 ^ 20 → ¬A4 a b c e z → T k ≤ rexp (-(N * (y - z)) / 8)
  have r (u m sh k) := ((Est.mk ((t k).2 u m sh) (fun _ => (t k).3 ..) le_rfl).part k).mul (b := 9 / 10 ^ (k + 1)) (by positivity)
  --> r : ∀ (u : ℕ → ℕ) (m sh k : ℕ), Est (fun d => trial n u (part d k) m sh a b c e y N (eff + k) * (9 / 10 ^ (k + 1))) ((Ex fun x => trial n u x m sh a b c e y N (eff + k)) * (9 / 10 ^ (k + 1)))
  have s (u m sh) := (stop_sum (g := fun k d => main.won (trial n u) d m sh a b c e y N eff need k) (fun x => enough (x / need) N = 1) (fun _ => by rw [main.won]; /-> u : ℕ → ℕ;  m sh : ℕ;  x✝ : Draw  ⊢ (if 0 = 0 then 0 else if enough (main.won (trial n u) x✝ m sh a b c e y N eff need (0 - 1) / need) N = 1 then main.won (trial n u) x✝ m sh a b c e y N eff need (0 - 1) else main.won (trial n u) x✝ m sh a b c e y N eff need (0 - 1) + trial n u (part x✝ (0 - 1)) m sh a b c e y N (eff + (0 - 1)) * (9 / ↑(10 ^ 0))) = 0 -/ simp)
    (fun _ _ => by rw [main.won]; simp) (r u m sh · |>.1) (r u m sh · |>.2) 4).2
  --> s : ∀ (u : ℕ → ℕ) (m sh : ℕ), Est (fun d => main.won (trial n u) d m sh a b c e y N eff need 4) (∑ k ∈ range 4, Ex fun d => trial n u (part d k) m sh a b c e y N (eff + k) * (9 / 10 ^ (k + 1)))
  refine ⟨∑ k ∈ range 4, T k * (9 / 10 ^ (k + 1)), ⟨fun h _ => ?_, fun _ _ _ => (s ..).1, fun _ _ _ _ => (s ..).2 _,
    fun sh => (expect_le_expect fun _ _ => (s ..).3.trans (sum_le_sum fun _ _ => (r ..).3)).trans ?_⟩, fun z p q r => ?_⟩
  --> u✝ v✝ : ℕ → ℕ;  h : Same n sh✝ u✝ v✝ m✝ m'✝;  x✝ : Draw
  --> ⊢ chain n u✝ x✝ m✝ sh✝ a b c e y N eff need = chain n v✝ x✝ m'✝ sh✝ a b c e y N eff need
  · unfold chain
    --> ⊢ main.won (trial n u✝) x✝ m✝ sh✝ a b c e y N eff need 4 = main.won (trial n v✝) x✝ m'✝ sh✝ a b c e y N eff need 4
    induction 4 with unfold main.won
    | zero => simp
    --> k : ℕ
    --> ih : main.won (trial n u✝) x✝ m✝ sh✝ a b c e y N eff need k = main.won (trial n v✝) x✝ m'✝ sh✝ a b c e y N eff need k
    --> ⊢ (long)
    | succ k ih => simp only [Nat.add_sub_cancel, ih, (t k).1 h]
  --> sh : ℕ
  --> ⊢ 𝔼 i, ∑ i_1 ∈ range 4, (Ex fun x => trial n (pl i) x 0 sh a b c e y N (eff + i_1)) * (9 / 10 ^ (i_1 + 1)) ≤ ∑ k ∈ range 4, T k * (9 / 10 ^ (k + 1))
  · simp only [expect_sum_comm, ← expect_mul]; /-> ⊢ ∑ x ∈ range 4, (𝔼 i, Ex fun x_1 => trial n (pl i) x_1 0 sh a b c e y N (eff + x)) * (9 / 10 ^ (x + 1)) ≤ … -/ grw [(t _).4]
  --> z : ℝ;  p : z ≤ y;  q : a + b + c + e = 2 ^ 20;  r : ¬A4 a b c e z
  --> ⊢ ∑ k ∈ range 4, T k * (9 / 10 ^ (k + 1)) ≤ rexp (-(N * (y - z)) / 8)
  grw [l _ z p q r, ← mul_sum]; /-> ⊢ rexp (-(N * (y - z)) / 8) * ∑ i ∈ range 4, 9 / 10 ^ (i + 1) ≤ rexp (-(N * (y - z)) / 8) -/ exact mul_le_of_le_one_right (exp_nonneg _) (by norm_num [sum_range_succ])

attribute [local irreducible] chain

theorem above_le (a b c e z n) : above a b c e z n ≤ ovr z a b c e := by
  have s1 (a b c e) : ovr z a b c e = ovr z b a c e := over_swap.1.antisymm over_swap.1
  have s2 (a b c e) : ovr z a b c e = ovr z a c b e := over_swap.2.1.antisymm over_swap.2.1
  induction n using Nat.strong_induction_on generalizing a b c e with | _ n ih => ?_
  --> ih : ∀ m < n, ∀ (a b c e : ℕ), above a b c e z m ≤ ovr ↑z ↑a ↑b ↑c ↑e
  refine sort_inv (above a b c e z n ≤ ovr z · · · ·) (fun _ _ _ _ h => h.trans over_swap.1) (fun _ _ _ _ h => h.trans over_swap.2.1)
    (fun _ _ _ _ h => h.trans over_swap.2.2) ?_
  --> ⊢ above a b c e z n ≤ ovr ↑z ↑(min (min a b) (min c e)) ↑(min (max (min a b) (min c e)) (min (max a b) (max c e))) ↑(max (max (min a b) (min c e)) (min (max a b) (max c e))) ↑(max (max a b) (max c e))
  rw [above]
  set p := min (min a b) (min c e); set s := max (max a b) (max c e)
  --> ⊢ (if s ≤ z ∨ n = 0 then 0 else if z ≤ p then 1 else lerp (↑(s - z) / ↑(s - p)) (above p … … z z (n - 1)) (above z (min (max (min a b) (min c e)) (min (max a b) (max c e))) (max (max (min a b) (min c e)) (min (max a b) (max c e))) s z (n - 1))) ≤ ovr ↑z ↑p ↑(min (max (min a b) (min c e)) (min (max a b) (max c e))) ↑(max (max (min a b) (min c e)) (min (max a b) (max c e))) ↑s
  set q := min (max (min a b) (min c e)) (min (max a b) (max c e)); set r := max (max (min a b) (min c e)) (min (max a b) (max c e))
  --> ⊢ (if s ≤ z ∨ n = 0 then 0 else if z ≤ p then 1 else lerp (↑(s - z) / ↑(s - p)) (above p q r z z (n - 1)) (above z q r s z (n - 1))) ≤ ovr ↑z ↑p ↑q ↑r ↑s
  have o : p ≤ q ∧ q ≤ r := by omega
  clear_value p q r s
  split_ifs
  --> h✝ : s ≤ z ∨ n = 0  ⊢ 0 ≤ ovr ↑z ↑p ↑q ↑r ↑s
  · unfold ovr frac; /-> ⊢ 0 ≤ 6 * MeasureTheory.volume.real {x | x ∈ Tet ∧ (fun x => ↑z < bary (↑p) (↑q) (↑r) (↑s) x) x} -/ positivity
  --> h✝¹ : ¬(s ≤ z ∨ n = 0);  h✝ : z ≤ p  ⊢ 1 ≤ ovr ↑z ↑p ↑q ↑r ↑s
  · apply over_one <;> norm_cast <;> omega
  --> h✝¹ : ¬(s ≤ z ∨ n = 0);  h✝ : ¬z ≤ p
  --> ⊢ lerp (↑(s - z) / ↑(s - p)) (above p q r z z (n - 1)) (above z q r s z (n - 1)) ≤ ovr ↑z ↑p ↑q ↑r ↑s
  have : 0 < s - z ∧ 0 < s - p := by omega
  cases this
  --> left✝ : 0 < s - z;  right✝ : 0 < s - p
  have l : ((s - z : ℕ) / (s - p : ℕ) : ℝ) < 1 := by field_simp; norm_cast; /-> ⊢ s - z < s - p -/ omega
  have := sub_pos.2 l
  --> this : 0 < 1 - ↑(s - z) / ↑(s - p)
  grw [lerp, ih _ (by omega), ih _ (by omega), s1, s2, s1 z, s2 q z, s1 p, s2 q p]
  --> ⊢ (1 - ↑(s - z) / ↑(s - p)) * ovr ↑z ↑q ↑r ↑p ↑z + ↑(s - z) / ↑(s - p) * ovr ↑z ↑q ↑r ↑z ↑s ≤ ovr ↑z ↑q ↑r ↑p ↑s
  exact over_split (by positivity) l (by rw [← Nat.cast_sub (by omega), div_mul_cancel₀ _ (by positivity), Nat.cast_sub (by omega)]; /-> ⊢ ↑z = ↑s - (↑s - ↑z) -/ ring)

def Agrees (G : (Fin 4 → ℤ) → ℝ) := ∀ i ≤ mesh, ∀ j ≤ mesh, ∀ k ≤ mesh, G ![i, j, k, 0] = height i j k / 2 ^ 20 - 1024

theorem shape (F : Facts) : ∃ G, Shape G ∧ Agrees G := by
  obtain ⟨m, d, -, ⟨n0, -⟩, -⟩ := F
  --> m : ∀ i < mesh + 1, ∀ j < i + 1, ∀ k < mesh, height k j i ≤ height (k + 1) j i
  --> d : ∀ i < mesh, ∀ j < i + 1, ∀ k < j + 1, node (i + 1) (j + 1) (k + 1) ≤ node i j k + 1048576
  --> n0 : 0 < mesh
  have s (i j k) : height i j k = height j i k := by unfold height; /-> ⊢ node (max i (max j k)) (max (min i j) (min (max i j) k)) (min i (min j k)) = node (max j (max i k)) (max (min j i) (min (max j i) k)) (min j (min i k)) -/ congr 1 <;> omega
  have t (i j k) : height i j k = height i k j := by unfold height; /-> ⊢ node (max i (max j k)) (max (min i j) (min (max i j) k)) (min i (min j k)) = node (max i (max k j)) (max (min i k) (min (max i k) j)) (min i (min k j)) -/ congr 1 <;> omega
  replace m (i l j k) (h : (l = i ∨ l = i + 1) ∧ l ≤ mesh ∧ j ≤ mesh ∧ k ≤ mesh) : height i j k ≤ height l j k := by
    obtain ⟨rfl | rfl, _⟩ := h; /-> right✝ : l ≤ mesh ∧ j ≤ mesh ∧ k ≤ mesh  ⊢ height l j k ≤ height l j k -/ rfl
    --> right✝ : i + 1 ≤ mesh ∧ j ≤ mesh ∧ k ≤ mesh  ⊢ height i j k ≤ height (i + 1) j k
    cases le_total k j; rw [t, t _ j]
    --> h✝ : k ≤ j  ⊢ height i k j ≤ height (i + 1) k j
    all_goals apply m <;> omega
  replace d (i j k) (h : i < mesh ∧ j < mesh ∧ k < mesh) : height (i + 1) (j + 1) (k + 1) ≤ height i j k + 1048576 := by
    simp only [height, Nat.add_max_add_right, Nat.add_min_add_right]; /-> ⊢ node (max i (max j k) + 1) (max (min i j) (min (max i j) k) + 1) (min i (min j k) + 1) ≤ node (max i (max j k)) (max (min i j) (min (max i j) k)) (min i (min j k)) + 1048576 -/ apply d <;> omega
  refine (exists_shape (fun i j k => height (min i mesh) (min j mesh) (min k mesh) / 2 ^ 20 - 1024) (by simp [s]) (by simp [t])
    (monotone_nat_of_le_succ fun i j k => by gcongr; apply m; omega) fun i j k => ?_).imp fun G h => ⟨h.1, by simp +contextual [Agrees, h.2]⟩
  --> i j k : ℕ
  --> ⊢ ↑(height (min (i + 1) mesh) (min (j + 1) mesh) (min (k + 1) mesh)) / 2 ^ 20 - 1024 ≤ ↑(height (min i mesh) (min j mesh) (min k mesh)) / 2 ^ 20 - 1024 + 1
  suffices height (min (i + 1) mesh) (min (j + 1) mesh) (min (k + 1) mesh) ≤ height (min i mesh) (min j mesh) (min k mesh) + 1048576 by
    --> this : height (min (i + 1) mesh) (min (j + 1) mesh) (min (k + 1) mesh) ≤ height (min i mesh) (min j mesh) (min k mesh) + 1048576
    rify at this; /-> this : ↑(height (min (i + 1) mesh) (min (j + 1) mesh) (min (k + 1) mesh)) ≤ ↑(height (min i mesh) (min j mesh) (min k mesh)) + 1048576 -/ linarith
  simp only [show ∀ i, min (i + 1) mesh = min i (mesh - 1) + 1 by omega]
  --> ⊢ height (min i (mesh - 1) + 1) (min j (mesh - 1) + 1) (min k (mesh - 1) + 1) ≤ …
  grw [d, m _ (min i mesh), s, m _ (min j mesh), t, s, m _ (min k mesh), s, t, s] <;> omega

theorem Agrees.corners {G i j k} (h : Agrees G) (a : i < mesh) (b : j < mesh) (c : k < mesh) {α} (f : _ → _ → _ → _ → α) :
    corners f G ![i, j, k] = f (height i j k / 2 ^ 20 - 1024) (height (i + 1) j k / 2 ^ 20 - 1024)
      (height (i + 1) (j + 1) k / 2 ^ 20 - 1024) (height (i + 1) (j + 1) (k + 1) / 2 ^ 20 - 1024) := by
  unfold SP.corners; /-> ⊢ f (G ![![↑i, ↑j, ↑k] 0, ![↑i, ↑j, ↑k] 1, ![↑i, ↑j, ↑k] 2, 0]) (G ![![↑i, ↑j, ↑k] 0 + 1, ![↑i, ↑j, ↑k] 1, ![↑i, ↑j, ↑k] 2, 0]) (G ![![↑i, ↑j, ↑k] 0 + 1, ![↑i, ↑j, ↑k] 1 + 1, ![↑i, ↑j, ↑k] 2, 0]) (G ![![↑i, ↑j, ↑k] 0 + 1, ![↑i, ↑j, ↑k] 1 + 1, ![↑i, ↑j, ↑k] 2 + 1, 0]) = … -/ congr 1 <;> apply h <;> first | assumption | omega

theorem Agrees.order {G i j k} (h : Agrees G) (sh : Shape G) (a : i < mesh) (b : j < mesh) (c : k < mesh) :
    height i j k ≤ height (i + 1) j k ∧ height (i + 1) j k ≤ height (i + 1) (j + 1) k ∧
    height (i + 1) (j + 1) k ≤ height (i + 1) (j + 1) (k + 1) ∧ height (i + 1) (j + 1) (k + 1) ≤ height i j k + 1048576 := by
  have p : ∀ m, 0 ≤ SP.corners slope4 G ![i, j, k] m := by
    simp [all4, SP.corners, slope4]
    --> ⊢ G ![↑i, ↑j, ↑k, 0] ≤ G ![↑i + 1, ↑j, ↑k, 0] ∧ G ![↑i + 1, ↑j, ↑k, 0] ≤ G ![↑i + 1, ↑j + 1, ↑k, 0] ∧ G ![↑i + 1, ↑j + 1, ↑k, 0] ≤ G ![↑i + 1, ↑j + 1, ↑k + 1, 0] ∧ G ![↑i + 1, ↑j + 1, ↑k + 1, 0] ≤ 1 + G ![↑i, ↑j, ↑k, 0]
    rw [add_comm 1, ← Int.cast_one (R := ℝ), ← sh.diag]
    --> ⊢ … ∧ … ∧ … ∧ G ![↑i + 1, ↑j + 1, ↑k + 1, 0] ≤ G fun x => ![↑i, ↑j, ↑k, 0] x + 1
    and_intros <;> apply sh.mono <;> simp [Pi.le_def, all4]
  simp [h.corners a b c, all4, slope4] at p
  --> p : ↑(height i j k) / 2 ^ 20 ≤ ↑(height (i + 1) j k) / 2 ^ 20 ∧ ↑(height (i + 1) j k) / 2 ^ 20 ≤ ↑(height (i + 1) (j + 1) k) / 2 ^ 20 ∧ ↑(height (i + 1) (j + 1) k) / 2 ^ 20 ≤ ↑(height (i + 1) (j + 1) (k + 1)) / 2 ^ 20 ∧ ↑(height (i + 1) (j + 1) (k + 1)) / 2 ^ 20 ≤ 1 + (↑(height i j k) / 2 ^ 20 - 1024) + 1024
  rify; casesm* _ ∧ _; and_intros <;> linarith

theorem share_le {G i j k} (h : Agrees G) (sh : Shape G) (a : i < mesh) (b : j < mesh) (c : k < mesh) :
    0 ≤ share i j k ∧ share i j k ≤ frac (Inside G mesh ![i, j, k] 0) := by
  have p (P) : 0 ≤ frac P := by unfold frac; /-> ⊢ 0 ≤ 6 * MeasureTheory.volume.real {x | x ∈ Tet ∧ P x} -/ positivity
  have o := h.order sh a b c
  --> o : height i j k ≤ height (i + 1) j k ∧ height (i + 1) j k ≤ height (i + 1) (j + 1) k ∧ height (i + 1) (j + 1) k ≤ height (i + 1) (j + 1) (k + 1) ∧ height (i + 1) (j + 1) (k + 1) ≤ height i j k + 1048576
  simp only [share]; split; swap; /-> h✝ : ¬height (i + 1) (j + 1) (k + 1) < 2147483648  ⊢ 0 ≤ 0 ∧ 0 ≤ frac (Inside G mesh ![↑i, ↑j, ↑k] 0) -/ simp [p]
  --> h✝ : height (i + 1) (j + 1) (k + 1) < 2147483648  ⊢ (long)
  refine ⟨le_max_right .., max_le ?_ (p _)⟩
  grw [above_le, above_le, ovr, ovr, frac_and (.lt (by fun_prop) (by fun_prop))]
  refine frac_mono fun x ⟨x0, x1, x2, x3⟩ ⟨u, v⟩ => ?_
  --> x : Fin 3 → ℝ;  x✝¹ : x ∈ Tet;  x0 : x 0 < 1;  x1 : x 1 < x 0;  x2 : x 2 < x 1;  x3 : 0 < x 2
  --> u : ↑1073741824 < bary (↑(2147483648 - height i j k)) (↑(2147483648 - height (i + 1) j k)) (↑(2147483648 - height (i + 1) (j + 1) k)) (↑(2147483648 - height (i + 1) (j + 1) (k + 1))) x
  --> v : ↑1073741824 < bary (↑(height i j k + 1048576 * (mesh - max i (max j k)))) (↑(height (i + 1) j k + 1048576 * (mesh - max (i + 1) (max j k)))) (↑(height (i + 1) (j + 1) k + 1048576 * (mesh - max (i + 1) (max (j + 1) k)))) (↑(height (i + 1) (j + 1) (k + 1) + 1048576 * (mesh - max (i + 1) (max (j + 1) (k + 1))))) x
  --> ⊢ Inside G mesh ![↑i, ↑j, ↑k] 0 x
  have m {a b c e p q r s} (_ : a ≤ p) (_ : b ≤ q) (_ : c ≤ r) (_ : e ≤ s) : bary a b c e x ≤ bary p q r s x := by
    clear u v; unfold bary; /-> ⊢ a + (b - a) * x 0 + (c - b) * x 1 + (e - c) * x 2 ≤ p + (q - p) * x 0 + (r - q) * x 1 + (s - r) * x 2 -/ nlinarith
  have w {a m} (n) (h : n ≤ m ∧ m ≤ mesh := by omega) : ((a + 1048576 * (mesh - m) : ℕ) : ℝ) ≤ a + 1048576 * (mesh - n) := by
    simp [h]; /-> ⊢ ↑mesh ≤ ↑mesh - ↑n + ↑m -/ linarith [Nat.cast_le (α := ℝ).2 h.1]
  have := v.trans_le (m (w i) (w (i + 1)) (w (i + 1)) (w (i + 1)))
  --> this : ↑1073741824 < bary (↑(height i j k) + 1048576 * (↑mesh - ↑i)) (↑(height (i + 1) j k) + 1048576 * (↑mesh - ↑(i + 1))) (↑(height (i + 1) (j + 1) k) + 1048576 * (↑mesh - ↑(i + 1))) (↑(height (i + 1) (j + 1) (k + 1)) + 1048576 * (↑mesh - ↑(i + 1))) x
  have := v.trans_le (m (w j) (w j) (w (j + 1)) (w (j + 1)))
  --> this : ↑1073741824 < bary (↑(height i j k) + 1048576 * (↑mesh - ↑j)) (↑(height (i + 1) j k) + 1048576 * (↑mesh - ↑j)) (↑(height (i + 1) (j + 1) k) + 1048576 * (↑mesh - ↑(j + 1))) (↑(height (i + 1) (j + 1) (k + 1)) + 1048576 * (↑mesh - ↑(j + 1))) x
  have := v.trans_le (m (w k) (w k) (w k) (w (k + 1)))
  --> this : ↑1073741824 < bary (↑(height i j k) + 1048576 * (↑mesh - ↑k)) (↑(height (i + 1) j k) + 1048576 * (↑mesh - ↑k)) (↑(height (i + 1) (j + 1) k) + 1048576 * (↑mesh - ↑k)) (↑(height (i + 1) (j + 1) (k + 1)) + 1048576 * (↑mesh - ↑(k + 1))) x
  clear v w m
  simp (disch := omega) only [Nat.cast_sub] at u
  --> u : ↑1073741824 < bary (↑2147483648 - ↑(height i j k)) (↑2147483648 - ↑(height (i + 1) j k)) (↑2147483648 - ↑(height (i + 1) (j + 1) k)) (↑2147483648 - ↑(height (i + 1) (j + 1) (k + 1))) x
  simp [Inside, h.corners a b c, all3]
  clear p h o; unfold bary at *; push_cast at *; rename' this => t; and_intros <;> linarith

theorem lookup_ach (F : Facts) (h : a + b + c + e = 2 ^ 20) (o : a ≤ b ∧ b ≤ c ∧ c ≤ e) : A4 a b c e (lookup a b c) := by
  let B (x y z : ℝ) := Ach ![x / 64, y / 64, z / 64, 1 - (x + y + z) / 64]
  have t (i j k : ℕ) (l : i < 18 ∧ j < 23 ∧ k < 34 ∧ i + j + k ≤ 64) : B i j k (base i j k) := by
    have s : 16384 * i + 16384 * j + 16384 * k + 16384 * (64 - (i + j + k)) = 2 ^ 20 := by omega
    refine Ach.perm (by_contra (p := A4 ..) fun n => ?_) 1 (p := fun i => (![_, _, _, _] i : ℕ) / 2 ^ 20) (show ∀ m, _ =
      ((![16384 * i, 16384 * j, 16384 * k, 16384 * (64 - (i + j + k))] m : ℕ) / 2 ^ 20 : ℝ) by simp [all4, l]; /-> ⊢ ↑i / 64 = 16384 * ↑i / 2 ^ 20 ∧ ↑j / 64 = 16384 * ↑j / 2 ^ 20 ∧ ↑k / 64 = 16384 * ↑k / 2 ^ 20 ∧ 1 - (↑i + ↑j + ↑k) / 64 = 16384 * (64 - (↑i + ↑j + ↑k)) / 2 ^ 20 -/ and_intros <;> ring)
    --> n : ¬A4 (16384 * i) (16384 * j) (16384 * k) (16384 * (64 - (i + j + k))) (base i j k)  ⊢ False
    obtain ⟨T, t, u⟩ := chain_tests 0 (16384 * i) (16384 * j) (16384 * k) (16384 * (64 - (i + j + k))) (base i j k) 0 5 (10 ^ 9 : ℕ)
    --> T : ℝ
    --> t : Pooled 0 (fun x1 x2 x3 x4 => chain 0 x1 x2 x3 x4 (16384 * i) (16384 * j) (16384 * k) (16384 * (64 - (i + j + k))) (base i j k) 0 5 ↑(10 ^ 9)) T
    --> u : ∀ z ≤ base i j k, 16384 * i + 16384 * j + 16384 * k + 16384 * (64 - (i + j + k)) = 2 ^ 20 → ¬A4 (16384 * i) (16384 * j) (16384 * k) (16384 * (64 - (i + j + k))) z → T ≤ rexp (-(0 * (base i j k - z)) / 8)
    have e (p) := @t.1 0 p 0 0 0 (absurd · zero_ne_one)
    --> h : a + b + c + e✝ = 2 ^ 20;  o : a ≤ b ∧ b ≤ c ∧ c ≤ e✝
    --> e : ∀ (p : ℕ → ℕ) (d : Draw), chain 0 p d 0 0 (16384 * i) (16384 * j) (16384 * k) (16384 * (64 - (i + j + k))) (base i j k) 0 5 ↑(10 ^ 9) = chain 0 0 d 0 0 (16384 * i) (16384 * j) (16384 * k) (16384 * (64 - (i + j + k))) (base i j k) 0 5 ↑(10 ^ 9)
    replace t : Est _ T := ⟨t.2 0 0 0, fun _ => t.3 .., by simpa only [e (pl _), Fintype.expect_const] using t.4 0⟩
    --> t : Est (fun x => chain 0 0 x 0 0 (16384 * i) (16384 * j) (16384 * k) (16384 * (64 - (i + j + k))) (base i j k) 0 5 ↑(10 ^ 9)) T
    refine F.2.2.2.2.2.2.2.1.not_ge (((((t.part (i + 64 * j + 4096 * k)).part 0).mono (u _ le_rfl s n)).markov (b := (10 ^ 9 : ℕ)) (by norm_num) fun d (p : Passes d) => ?_).trans (by norm_num))
    --> d : Draw;  p : Passes d
    --> ⊢ ↑(10 ^ 9) ≤ chain 0 0 (part (part d 0) (i + 64 * j + 4096 * k)) 0 0 (16384 * i) (16384 * j) (16384 * k) (16384 * (64 - (i + j + k))) (base i j k) 0 5 ↑(10 ^ 9)
    replace p := p.1
    --> p : main (part d 0) 0 = 0
    simp only [main_eq, zero_ne_one, if_false, Nat.cast_eq_zero, sum_eq_zero_iff, mem_range, ite_eq_left_iff, one_ne_zero, imp_false, not_not] at p
    --> p : ∀ i < 34, ∀ i_1 < 23, ∀ i_2 < 18, base i_2 i_1 i ≤ 0 ∨ ↑(10 ^ 9) ≤ chain 0 (pool (part d 0)) (part (part d 0) (i_2 + 64 * i_1 + 4096 * i)) 0 0 (16384 * i_2) (16384 * i_1) (16384 * i) (16384 * (64 - (i_2 + i_1 + i))) (base i_2 i_1 i) 0 5 ↑(10 ^ 9)
    exact ((p k l.2.2.1 j l.2.1 i l.1).resolve_left (mt (Ach.zero (simplex4 s)) n)).trans_eq (e ..)
  have m (P : ℝ → Fin 4 → ℝ) (a : ℕ) {y z} (u : Ach (P (a / 16384 : ℕ)) y) (v : Ach (P (a / 16384 + 1 : ℕ)) z)
      (e : ∀ x l i, P (x + l) i = (1 - l) * P x i + l * P (x + 1) i) : Ach (P (a / 16384)) (lerp ((a % 16384 : ℕ) / 16384) y z) :=
    u.mix v (by positivity) (by field_simp; norm_cast; omega) fun i => by
      --> h : a✝ + b + c + e✝ = 2 ^ 20;  o : a✝ ≤ b ∧ b ≤ c ∧ c ≤ e✝;  P : ℝ → Fin 4 → ℝ;  y z : ℝ
      --> u : Ach (P ↑(a / 16384)) y;  v : Ach (P ↑(a / 16384 + 1)) z
      --> e : ∀ (x l : ℝ) (i : Fin 4), P (x + l) i = (1 - l) * P x i + l * P (x + 1) i;  i : Fin 4
      --> ⊢ P (↑a / 16384) i = (1 - ↑(a % 16384) / 16384) * P (↑(a / 16384)) i + ↑(a % 16384) / 16384 * P (↑(a / 16384 + 1)) i
      rw [Nat.cast_succ, ← e]; congr; field_simp; norm_cast; /-> ⊢ a = 16384 * (a / 16384) + a % 16384 -/ omega
  refine Ach.perm (?_ : B (a / 16384) (b / 16384) (c / 16384) _) 1 (by rify at h; simp [all4]; /-> h : ↑a + ↑b + ↑c + ↑e = 2 ^ 20  ⊢ ↑a / 2 ^ 20 = ↑a / 16384 / 64 ∧ ↑b / 2 ^ 20 = ↑b / 16384 / 64 ∧ ↑c / 2 ^ 20 = ↑c / 16384 / 64 ∧ ↑e / 2 ^ 20 = 1 - (↑a / 16384 + ↑b / 16384 + ↑c / 16384) / 64 -/ and_intros <;> linarith)
  --> ⊢ B (↑a / 16384) (↑b / 16384) (↑c / 16384) (lookup a b c)
  apply m fun x => ![x / 64, _, _, 1 - (x + _ + _) / 64]
  --> ⊢ Ach ![↑(a / 16384 + 1) / 64, ↑b / 16384 / 64, ↑c / 16384 / 64, 1 - (↑(a / 16384 + 1) + ↑b / 16384 + ↑c / 16384) / 64] (lerp (↑(b % 16384) / 16384) (lerp (↑(c % 16384) / 16384) (base (a / 16384 + 1) (b / 16384) (c / 16384)) (base (a / 16384 + 1) (b / 16384) (c / 16384 + 1))) (lerp (↑(c % 16384) / 16384) (base (a / 16384 + 1) (b / 16384 + 1) (c / 16384)) (base (a / 16384 + 1) (b / 16384 + 1) (c / 16384 + 1))))
  any_goals apply m fun x => ![_, x / 64, _, 1 - (_ + x + _) / 64]
  --> ⊢ Ach ![↑(a / 16384 + 1) / 64, ↑(b / 16384 + 1) / 64, ↑c / 16384 / 64, 1 - (↑(a / 16384 + 1) + ↑(b / 16384 + 1) + ↑c / 16384) / 64] …
  any_goals apply m fun x => ![_, _, x / 64, 1 - (_ + _ + x) / 64]
  --> ⊢ Ach ![↑(a / 16384 + 1) / 64, ↑(b / 16384 + 1) / 64, ↑(c / 16384 + 1) / 64, 1 - (↑(a / 16384 + 1) + ↑(b / 16384 + 1) + ↑(c / 16384 + 1)) / 64] …
  all_goals first | exact t _ _ _ (by omega) | intro x l; simp only [all4, Matrix.cons_val]; and_intros <;> ring

def Slope (i j k) (P : ℕ → ℕ → ℕ → ℕ → Prop) := let a := height (i + 1) j k - height i j k
  let b := height (i + 1) (j + 1) k - height (i + 1) j k
  let c := height (i + 1) (j + 1) (k + 1) - height (i + 1) (j + 1) k
  P a b c (1048576 - (a + b + c))

def cl (i j k : ℕ) : ℝ := (claim i j k % 1073741824 : ℕ) / 4294967296
def Good (i j k) (ε : ℝ) := Slope i j k fun a b c e => a + b + c + e = 2 ^ 20 → A4 a b c e (cl i j k - ε)

instance slim1 : Slim (poolSize % 2147483648) := ⟨by omega⟩

structure Soft (n : ℕ) (P : ℝ → Prop) (y N : ℝ) (f : (ℕ → ℕ) → Draw → ℕ → ℕ → ℝ) : Prop where
  same : ∀ {sh u v m m'}, Same n sh u v m m' → ∀ d, f u d m sh = f v d m' sh
  sim : ∀ u sh, Sim (f u · 0 sh)
  mem : ∀ u d m sh, 0 ≤ f u d m sh ∧ f u d m sh ≤ 1
  le : ∀ sh, ∀ z ≥ y, ¬P z → evidence (N * (z - y)) ≤ 1 - 𝔼 p : Pool n, Ex (f (pl p) · 0 sh)

theorem Soft.range {n P y N f} (h : Soft n P y N f) (u sh) : 0 ≤ Ex (f u · 0 sh) ∧ Ex (f u · 0 sh) ≤ 1 :=
  ⟨Ex_nonneg fun _ => (h.3 ..).1, Ex_le (h.2 ..) fun _ => (h.3 ..).2⟩

theorem one_est {n a} [Slim n] {P y N : ℕ → ℕ → ℕ → _} (n0 : 0 < mesh) (h : ∀ i j k, Soft n (P i j k) (y i j k) (N i j k) (test n · · · · a i j k)) (sh : ℕ) :
    ∃ c : Big n → ℝ, (∀ p, Est (one n (big p) a · sh) (c p)) ∧
      Near c (max (1 + boost a - exp (boost a) * avg3 mesh fun i j k => 𝔼 p : Pool n, Ex (test n (pl p) · 0 sh a i j k)) 0) (if sh = 1 then 1 / 33554432 else 0) := by
  let m (p : Pool n) (i j k) := Ex (test n (pl p) · 0 sh a i j k)
  have v (p : Big n) := (Dep.num 4 1125899906842624).map (viewHom n · p)
  --> v : ∀ (p : Big n), Dep {4} fun d => (viewHom n (randint d 4 1125899906842624)) p
  have e (p : Big n) (i j k m) := @(h i j k).1 sh (big p) (pl (viewHom n m p)) m 0 (by simp [Same, big, viewHom])
  --> e : ∀ (p : Big n) (i j k m : ℕ) (d : Draw), test n (big p) d m sh a i j k = test n (pl ((viewHom n m) p)) d 0 sh a i j k
  have b (p) : 0 ≤ avg3 mesh (m p) ∧ avg3 mesh (m p) ≤ 1 := by
    unfold avg3 m; constructor; grw [← ((h ..).range ..).1]; /-> ⊢ 0 ≤ (∑ i ∈ range mesh, ∑ j ∈ range mesh, ∑ k ∈ range mesh, 0) / ↑mesh ^ 3 -/ simp
    --> ⊢ (∑ i ∈ range mesh, ∑ j ∈ range mesh, ∑ k ∈ range mesh, Ex fun x => test n (pl p) x 0 sh a i j k) / ↑mesh ^ 3 ≤ 1
    grw [((h ..).range ..).2]; /-> ⊢ (∑ i ∈ range mesh, ∑ j ∈ range mesh, ∑ k ∈ range mesh, 1) / ↑mesh ^ 3 ≤ 1 -/ simp [← pow_three, div_self_le_one]
  refine ⟨fun p => Ex fun d => avg3 mesh (m (viewHom n (randint d 4 1125899906842624) p)), fun p => ?_, ?_⟩
  --> p : Big n
  --> ⊢ Est (fun x => one n (big p) a x sh) ((fun p => Ex fun d => avg3 mesh (m ((viewHom n (randint d 4 1125899906842624)) p))) p)
  · have s (i j k) (p : Pool n) := (h i j k).2 (pl p) sh
    --> s : ∀ (i j k : ℕ) (p : Pool n), Sim fun x => test n (pl p) x 0 sh a i j k
    simp only [one, e p]
    --> ⊢ Est (fun x => test n (pl ((viewHom n (randint x 4 1125899906842624)) p)) (part x 3) 0 sh a (randint x 0 mesh) (randint x 1 mesh) (randint x 2 mesh)) (Ex …)
    refine (Est.pick n0 (fun i j k => ((v p).mono (by simp)).bind _ fun p => (s i j k p).part (i := 3) (by simp)) fun _ _ _ _ => ((h ..).3 ..).1).mono (le_of_eq ?_)
    --> ⊢ (avg3 mesh fun i j k => Ex fun d => test n (pl …) (part d 3) 0 sh a i j k) = Ex fun d => avg3 mesh (m ((viewHom n (randint d 4 1125899906842624)) p))
    rw [avg3_swap Ex _ _ (fun _ _ => Ex_mul_const ..) fun _ => Ex_sum fun _ => (v p).map (m · _ _ _)]
    --> ⊢ … = avg3 mesh fun i j k => Ex fun x => m ((viewHom n (randint x 4 1125899906842624)) p) i j k
    congr! 4 with i j k
    --> i j k : ℕ
    --> ⊢ (Ex fun d => test n (pl ((viewHom n (randint d 4 1125899906842624)) p)) (part d 3) 0 sh a i j k) = Ex fun x => m ((viewHom n (randint x 4 1125899906842624)) p) i j k
    rw [Ex_bind (v p) _ (fun p => (s i j k p).at 3) (by simp)]
    --> ⊢ (Ex fun d => Ex fun d_1 => test n … (part d_1 3) 0 sh a i j k) = …
    exact Ex_congr fun _ => Ex_part (s ..) 3
  --> ⊢ Near (fun p => Ex fun d => avg3 mesh (m ((viewHom n (randint d 4 1125899906842624)) p))) … …
  rw [← avg3_swap (𝔼 p, · p) m _ (fun _ _ => (expect_mul ..).symm) fun _ => expect_sum_comm ..]
  --> ⊢ Near … (max (1 + boost a - rexp (boost a) * 𝔼 p, (fun x => avg3 mesh (m x)) p) 0) …
  have l := le_tangent (boost a) (expect_le univ_nonempty fun p _ => (b p).2)
  --> l : 𝔼 i, avg3 mesh (m i) ≤ rexp (-max (1 + boost a - rexp (boost a) * 𝔼 i, avg3 mesh (m i)) 0)
  split_ifs with z
  --> z : sh = 1  ⊢ Near … … (1 / 33554432)
  · convert Near.pair (ε := 1 / 33554432) (viewHom n) (by norm_num) (view_pair n Slim.lt) b (le_max_right ..) l using 2 with p
    --> p : Big n
    --> ⊢ (Ex …) = (∑ r ∈ range 1125899906842624, avg3 mesh (m ((viewHom n r) p))) / ↑1125899906842624
    exact Ex_randint 4 (by simp) fun r => avg3 _ (m (viewHom n r p))
  --> z : ¬sh = 1
  --> ⊢ Near (fun p => Ex fun d => avg3 mesh (m ((viewHom n (randint d 4 1125899906842624)) p))) (max (1 + boost a - rexp (boost a) * 𝔼 p, (fun x => avg3 mesh (m x)) p) 0) 0
  have k (p q) : m p = m q := by simp only [m, fun (p : Pool n) i j k => @(h i j k).1 sh (pl p) 0 0 0 (absurd · z)]
  obtain ⟨x, k⟩ : ∃ x, ∀ p, avg3 mesh (m p) = x := ⟨_, fun p => congrArg _ (k p 0)⟩
  exact .const (le_max_right ..) fun _ => ⟨Ex_nonneg fun _ => (b _).1, le_trans (by simp [k]) l⟩

theorem test_est (F : Facts) (i j k) : ∃ c < NC, ∀ job, Soft n (Good i j k) (excess c job) (sharp c job) (test n · · · · job i j k) := by
  unfold test Good Slope; dsimp only
  generalize height (i + 1) j k - _ = a, height (i + 1) (j + 1) k - _ = b, height (i + 1) (j + 1) (k + 1) - _ = c
  --> a b c : ℕ  ⊢ (long)
  generalize 1048576 - _ = e
  --> e : ℕ  ⊢ (long)
  set p := min (min a b) (min c e); set s := max (max a b) (max c e)
  set q := min (max (min a b) (min c e)) (min (max a b) (max c e)); set r := max (max (min a b) (min c e)) (min (max a b) (max c e))
  set C := klass p q r s % NC
  --> ⊢ ∃ c_1 < NC, ∀ (job : ℕ), Soft n (fun ε => a + b + c + e = 2 ^ 20 → A4 a b c e (cl i j k - ε)) (excess c_1 job) ↑(sharp c_1 job) fun x1 x2 x3 x4 => if ↑(claim i j k % 1073741824) / 4294967296 - excess C job ≤ 0 ∨ ↑(claim i j k % 1073741824) / 4294967296 - excess C job ≤ lookup p q r then 1 else min (chain n x1 x2 x3 x4 p q r s (↑(claim i j k % 1073741824) / 4294967296 - excess C job) (↑(sharp C job)) 0 1) 1
  refine ⟨C, Nat.mod_lt _ F.2.2.2.1.2.1, fun job => ?_⟩
  --> job : ℕ  ⊢ Soft n … (excess C job) ↑(sharp C job) …
  rw [← cl]; set y := cl i j k - excess C job
  --> ⊢ Soft n … (excess C job) ↑(sharp C job) fun x1 x2 x3 x4 => if y ≤ 0 ∨ y ≤ lookup p q r then 1 else min (chain n x1 x2 x3 x4 p q r s y (↑(sharp C job)) 0 1) 1
  have o : p ≤ q ∧ q ≤ r ∧ r ≤ s := by omega
  have g (ε) (h : p + q + r + s = 2 ^ 20 → A4 p q r s (cl i j k - ε)) : a + b + c + e = 2 ^ 20 → A4 a b c e (cl i j k - ε) := by
    refine sort_inv (fun a b c e => a + b + c + e = 2 ^ 20 → A4 a b c e (cl i j k - ε)) ?_ ?_ ?_ h <;> clear * - <;> intro _ _ _ _ h _
    --> h : a✝¹ + b✝ + c✝ + e✝ = 2 ^ 20 → A4 a✝¹ b✝ c✝ e✝ (cl i j k - ε);  a✝ : b✝ + a✝¹ + c✝ + e✝ = 2 ^ 20
    --> ⊢ A4 b✝ a✝¹ c✝ e✝ (cl i j k - ε)
    all_goals specialize h (by omega)
    --> h : A4 a✝¹ b✝ c✝ e✝ (cl i j k - ε)
    exacts [h.perm (.swap 0 1) (all4.2 ⟨rfl, rfl, rfl, rfl⟩), h.perm (.swap 1 2) (all4.2 ⟨rfl, rfl, rfl, rfl⟩),
      h.perm (.swap 2 3) (all4.2 ⟨rfl, rfl, rfl, rfl⟩)]
  clear_value p q r s C (hy : y = cl i j k - excess C job)
  --> hy : y = cl i j k - excess C job
  split_ifs with h
  --> h : y ≤ 0 ∨ y ≤ lookup p q r  ⊢ Soft n … (excess C job) ↑(sharp C job) fun x1 x2 x3 x4 => 1
  · exact ⟨by simp, by simp [Dep.const], by simp, fun _ z l n => (n (g _ fun b => .mono (y := y) (h.elim (.zero (simplex4 b)) (lookup_ach F b o).mono) (by linarith))).elim⟩
  --> h : ¬(y ≤ 0 ∨ y ≤ lookup p q r)  ⊢ Soft n … (excess C job) ↑(sharp C job) fun x1 x2 x3 x4 => …
  obtain ⟨T, t, u⟩ := chain_tests n p q r s y (sharp C job) 0 1
  --> T : ℝ;  t : Pooled n (fun x1 x2 x3 x4 => chain n x1 x2 x3 x4 p q r s y (↑(sharp C job)) 0 1) T
  --> u : ∀ z ≤ y, p + q + r + s = 2 ^ 20 → ¬A4 p q r s z → T ≤ rexp (-(↑(sharp C job) * (y - z)) / 8)
  refine ⟨fun h _ => by rw [t.1 h], fun _ _ => (t.2 ..).map (min · 1), by simp [t.3], fun sh z l n => ?_⟩
  --> t : Pooled n✝ (fun x1 x2 x3 x4 => chain n✝ x1 x2 x3 x4 p q r s y (↑(sharp C job)) 0 1) T;  sh : ℕ
  --> z : ℝ;  l : z ≥ excess C job;  n : ¬(a + b + c + e = 2 ^ 20 → A4 a b c e (cl i j k - z))
  --> ⊢ evidence (↑(sharp C job) * (z - excess C job)) ≤ 1 - 𝔼 p_1, Ex fun x => min (chain n✝ (pl p_1) x 0 sh p q r s y (↑(sharp C job)) 0 1) 1
  obtain ⟨v, w⟩ := Classical.not_imp.1 (mt (g z) n)
  --> v : p + q + r + s = 2 ^ 20;  w : ¬A4 p q r s (cl i j k - z)
  grw [expect_le_expect fun p _ => Ex_mono ((t.2 (pl p) 0 sh).map (min · 1)) (t.2 ..) fun _ => min_le_left .., t.4, u _ (by linarith) v w, hy]
  --> ⊢ … ≤ 1 - rexp (-(↑(sharp C job) * (cl i j k - excess C job - (cl i j k - z))) / 8)
  simp [evidence, mul_nonneg, l]

theorem lower (F : Facts) : goal ≤ _root_.value := by
  obtain ⟨G, sh, ag⟩ := shape F
  --> G : (Fin 4 → ℤ) → ℝ;  sh : Shape G;  ag : Agrees G
  choose C hC soft using test_est (poolSize % 2147483648) F
  --> C : ℕ → ℕ → ℕ → ℕ;  hC : ∀ (i j k : ℕ), C i j k < NC
  --> soft : ∀ (i j k job : ℕ), Soft (poolSize % 2147483648) (Good i j k) (excess (C i j k) job) ↑(sharp (C i j k) job) fun x1 x2 x3 x4 => test (poolSize % 2147483648) x1 x2 x3 x4 job i j k
  obtain ⟨-, -, sum, ⟨n0, -, r0, g0, sl⟩, pr, top, ⟨few, pen⟩, pass, -⟩ := F
  --> sum : goal + slack ≤ (4 * ∑ i ∈ range mesh, ∑ j ∈ range mesh, ∑ k ∈ range mesh, worth i j k) / 4294967296 / ↑(mesh ^ 3)
  --> n0 : 0 < mesh;  r0 : 0 < rate;  g0 : grid 0 ≤ 0
  --> sl : 4 * (20.75 + penalty + ∑ j ∈ range NJ, ↑(count j) * (rexp (boost j) - 1 - boost j)) ≤ rate * slack
  --> pr : ∀ k < NG, ∀ c < NC, rate * grid (k + 1) ≤ ∑ j ∈ range NJ, heft j * evidence (↑(sharp c j) * (grid k - excess c j))
  --> top : 0.25 ≤ grid NG;  few : (∑ j ∈ range NJ, if j < pooled then count j else 0) ≤ 2048
  --> pen : penalty ≤ 4;  pass : 1 / 10 ^ 9 < law.real {d | Passes d}
  have c0 (i j k) : 0 ≤ cl i j k ∧ cl i j k ≤ 1 / 4 := by unfold cl; /-> ⊢ 0 ≤ ↑(claim i j k % 1073741824) / 4294967296 ∧ ↑(claim i j k % 1073741824) / 4294967296 ≤ 1 / 4 -/ exact ⟨by positivity, by grw [Nat.mod_lt] <;> norm_num⟩
  let sd (a) := if a < pooled then 1 else 0
  choose c est near using fun a => one_est n0 (soft · · · a) (sd a)
  --> c : ℕ → Big (poolSize % 2147483648) → ℝ
  --> est : ∀ (a : ℕ) (p : Big (poolSize % 2147483648)), Est (fun x => one (poolSize % 2147483648) (big p) a x (sd a)) (c a p)
  --> near : ∀ (a : ℕ), Near (c a) (max (1 + boost a - rexp (boost a) * avg3 mesh fun i j k => 𝔼 p, Ex fun x => test (poolSize % 2147483648) (pl p) x 0 (sd a) a i j k) 0) (if sd a = 1 then 1 / 33554432 else 0)
  let n := poolSize % 2147483648
  let m (s a i j k) := 𝔼 p : Pool n, Ex (test n (pl p) · 0 s a i j k)
  have m1 (s a i j k) : m s a i j k ≤ 1 := expect_le univ_nonempty fun _ _ => ((soft ..).range ..).2
  obtain ⟨e, g, s⟩ := sprinkle n0 r0 g0 sl (fun a i j k => max (m 0 a i j k) (m 1 a i j k))
    Good (by simp [m1]) (fun i _ j _ k _ =>
    ⟨fun h => .zero (simplex4 h) (by linarith [(c0 i j k).2]), fun l (a : l < NG) n => (pr l a _ (hC i j k)).trans (by
      --> i : ℕ;  x✝² : i < mesh;  j : ℕ;  x✝¹ : j < mesh;  k : ℕ;  x✝ : k < mesh;  l : ℕ;  a : l < NG
      --> n : ¬Good i j k (grid l)
      --> ⊢ ∑ j_1 ∈ range NJ, heft j_1 * evidence (↑(sharp (C i j k) j_1) * (grid l - excess (C i j k) j_1)) ≤ ∑ a ∈ range NJ, ↑(count a) * rexp (boost a) * (1 - max (m 0 a i j k) (m 1 a i j k))
      unfold heft; gcongr with a
      --> a : ℕ;  a✝ : a ∈ range NJ
      --> ⊢ evidence (↑(sharp (C i j k) a) * (grid l - excess (C i j k) a)) ≤ 1 - max (m 0 a i j k) (m 1 a i j k)
      obtain h | h := le_total (excess (C i j k) a) (grid l)
      --> h : excess (C i j k) a ≤ grid l
      · rw [max_def]; /-> ⊢ … ≤ 1 - if m 0 a i j k ≤ m 1 a i j k then m 1 a i j k else m 0 a i j k -/ split <;> exact (soft i j k a).4 _ _ h n
      --> h : grid l ≤ excess (C i j k) a
      · rw [evidence, max_eq_right (by grw [h]; simp)]; norm_num [m1])⟩) (by
    --> ⊢ ∑ a ∈ range NJ, ↑(count a) * max (1 + boost a - rexp (boost a) * avg3 mesh fun i j k => max (m 0 a i j k) (m 1 a i j k)) 0 ≤ 20.75 + penalty
    have j (p) := Est.prod (range NJ) fun a => .prod (range (count a)) fun _ => est a p
    --> j : ∀ (p : Big (poolSize % 2147483648)), Est (fun d => ∏ i ∈ range NJ, ∏ i_1 ∈ range (count i), one (poolSize % 2147483648) (big p) i (part (part d i) i_1) (sd i)) (∏ i ∈ range NJ, ∏ i_1 ∈ range (count i), c i p)
    have s (p) : Dep (Set.Iio NJ) _ := Dep.prod (s := range NJ) fun a m => (Dep.prod (s := range (count a)) fun i _ => ((est a p).part i).1).part (mem_range.1 m)
    --> s : ∀ (p : Big (poolSize % 2147483648)), Dep (Set.Iio NJ) fun d => ∏ i ∈ range NJ, ∏ i_1 ∈ range (count i), one (poolSize % 2147483648) (big p) i (part (part d i) i_1) (sd i)
    replace s (p) := (s p).map (1.06 * exp (-penalty) ≤ ·)
    --> s : ∀ (p : Big (poolSize % 2147483648)), Dep (Set.Iio NJ) fun d => 1.06 * rexp (-penalty) ≤ …
    have v := Dep.pi fun q : Fin (2 * n + 67108864) => (Dep.num q K63).sim.map (Nat.cast (R := ZMod K63))
    --> v : Dep Set.univ fun d i => ↑(randint d (↑i) 9223372036854775808)
    refine le_of_not_ge fun l => pass.not_ge (le_trans ?_ (((Near.prod (fun a => .prod (fun _ => near a) (count a)) NJ)).tail ?_ (fun _ => MeasureTheory.measureReal_le_one)
      (fun p => (j p).markov (by positivity) fun _ h => h) ?_ pen))
    --> l : 20.75 + penalty ≤ ∑ a ∈ range NJ, ↑(count a) * max (1 + boost a - rexp (boost a) * avg3 mesh fun i j k => max (m 0 a i j k) (m 1 a i j k)) 0
    --> ⊢ law.real {d | Passes d} ≤ 𝔼 p, law.real {d | 1.06 * rexp (-penalty) ≤ ∏ i ∈ range NJ, ∏ i_1 ∈ range (count i), one (poolSize % 2147483648) (big p) i (part (part d i) i_1) (sd i)}
    · have t := ((v.at NJ).sim.bind _ fun p => (s p).sim).map ind
      --> t : Dep Set.univ fun d => ind (1.06 * rexp (-penalty) ≤ ∏ i ∈ range NJ, ∏ i_1 ∈ range (count i), one (poolSize % 2147483648) (big fun i => ↑(randint (part d NJ) (↑i) 9223372036854775808)) i (part (part d i) i_1) (sd i))
      refine (markov (t.at 1) (by simp) fun d (p : Passes d) => (if_pos (p.2.1.trans_eq ?_)).ge).trans_eq ?_
      --> d : Draw;  p : Passes d
      --> ⊢ main (part d 1) 1 = ∏ i ∈ range NJ, ∏ i_1 ∈ range (count i), one (poolSize % 2147483648) (big fun i => ↑(randint (part (part d 1) NJ) (↑i) 9223372036854775808)) i (part (part (part d 1) i) i_1) (sd i)
      · simp only [main_eq, if_true, jobs, one]
        refine prod_congr rfl fun a _ => prod_congr rfl fun i _ => (soft ..).1 (fun _ => funext fun q => ?_) _
        --> a : ℕ;  x✝² : a ∈ range NJ;  i : ℕ;  x✝¹ : i ∈ range (count a)
        --> x✝ : (if a < pooled then 1 else 0) = 1;  q : Fin (poolSize % 2147483648)
        --> ⊢ view (poolSize % 2147483648) (randint (part (part (part d 1) a) i) 4 1125899906842624) (fun x => ↑(pool (part d 1) x)) q = view (poolSize % 2147483648) (randint (part (part (part d 1) a) i) 4 1125899906842624) (fun x => ↑(big (fun i => …) x)) q
        have := randint_lt (part (part (part d 1) a) i) 4 (n := 1125899906842624) (by simp); clear * - this; generalize randint _ 4 _ = r at *
        --> r : ℕ;  this : r < 1125899906842624
        --> ⊢ view (poolSize % 2147483648) r (fun x => ↑(pool (part d 1) x)) q = view (poolSize % 2147483648) r … q
        simp (disch := omega) only [view, big, pool, ZMod.natCast_zmod_val, Fin.val_ofNat, @Nat.mod_eq_of_lt _ (2 * _ + _), @Nat.mod_eq_of_lt _ 4294967296]
      --> ⊢ (Ex fun d => ind (1.06 * rexp (-penalty) ≤ ∏ i ∈ range NJ, ∏ i_1 ∈ range (count i), one (poolSize % 2147483648) (big fun i => ↑(randint (part (part d 1) NJ) (↑i) 9223372036854775808)) i (part (part (part d 1) i) i_1) (sd i))) = …
      rw [Ex_part t, Ex_bind (v.at NJ) _ (fun p => (s p).map ind) (by simp), ← Ex_vector Fin.val_injective]
      simp only [← fun p => Ex_ind (s p)]
      exact Ex_part (v.map fun p : Big n => Ex fun d => ind (1.06 * exp (-penalty) ≤ (∏ a ∈ range NJ, ∏ i ∈ range (count a), one n (big p) a (part (part d a) i) (sd a)))) _
    --> l : 20.75 + penalty ≤ ∑ a ∈ range NJ, ↑(count a) * max (1 + boost a - rexp (boost a) * avg3 mesh fun i j k => max (m 0 a i j k) (m 1 a i j k)) 0
    --> ⊢ (∑ i ∈ range NJ, ∑ i_1 ∈ range (count i), if sd i = 1 then 1 / 33554432 else 0) ≤ 2176 / 2 ^ 25
    · replace few := (Nat.cast_le (α := ℝ)).2 few; push_cast at few; grw [sum_le_sum (s := range NJ) (g := fun a => (if a < pooled then count a else 0 : ℝ) / 33554432), ← sum_div]
      --> few : (∑ x ∈ range NJ, if x < pooled then ↑(count x) else 0) ≤ 2048
      --> ⊢ (∑ i ∈ range NJ, if i < pooled then ↑(count i) else 0) / 33554432 ≤ 2176 / 2 ^ 25
      · grw [few]; /-> ⊢ 2048 / 33554432 ≤ 2176 / 2 ^ 25 -/ norm_num
      --> few : (∑ x ∈ range NJ, if x < pooled then ↑(count x) else 0) ≤ 2048
      --> ⊢ ∀ i ∈ range NJ, (∑ i_1 ∈ range (count i), …) ≤ (if i < pooled then ↑(count i) else 0) / 33554432
      intro a _; /-> a : ℕ;  a✝ : a ∈ range NJ  ⊢ (∑ i ∈ range (count a), if sd a = 1 then 1 / 33554432 else 0) ≤ (if a < pooled then ↑(count a) else 0) / 33554432 -/ by_cases x : a < pooled <;> simp [sd, x, div_eq_mul_inv]
    --> l : 20.75 + penalty ≤ ∑ a ∈ range NJ, ↑(count a) * max (1 + boost a - rexp (boost a) * avg3 mesh fun i j k => max (m 0 a i j k) (m 1 a i j k)) 0
    --> ⊢ 20.75 + penalty ≤ ∑ i ∈ range NJ, ∑ i_1 ∈ range (count i), max (1 + boost i - rexp (boost i) * avg3 mesh fun i_2 j k => 𝔼 p, Ex fun x => test (poolSize % 2147483648) (pl p) x 0 (sd i) i i_2 j k) 0
    grw [l]
    --> ⊢ ∑ a ∈ range NJ, ↑(count a) * max (1 + boost a - rexp (boost a) * avg3 mesh fun i j k => max (m 0 a i j k) (m 1 a i j k)) 0 ≤ …
    refine sum_le_sum fun a _ => le_trans (by rw [card_range, nsmul_eq_mul]) (card_nsmul_le_sum _ _ _ fun i _ => max_le_max_right 0 (sub_le_sub_left (mul_le_mul_of_nonneg_left (avg3_mono ?_) (exp_nonneg _)) _))
    --> a : ℕ;  x✝¹ : a ∈ range NJ;  i : ℕ;  x✝ : i ∈ range (count a)
    --> ⊢ ∀ i < mesh, ∀ j < mesh, ∀ k < mesh, (𝔼 p, Ex fun x => test (poolSize % 2147483648) (pl p) x 0 (sd a) a i j k) ≤ max (m 0 a i j k) (m 1 a i j k)
    intros; unfold sd; split; /-> a✝² : i✝ < mesh;  a✝¹ : j✝ < mesh;  a✝ : k✝ < mesh;  h✝ : a < pooled  ⊢ (𝔼 i, Ex fun x => test (poolSize % 2147483648) (pl i) x 0 1 a i✝ j✝ k✝) ≤ max (m 0 a i✝ j✝ k✝) (m 1 a i✝ j✝ k✝) -/ exacts [le_max_right .., le_max_left ..])
  --> e : ℕ → ℕ → ℕ → ℝ;  g : ∀ i < mesh, ∀ j < mesh, ∀ k < mesh, Good i j k (e i j k)
  --> s : (4 * avg3 mesh fun i j k => max (e i j k) 0) ≤ slack
  refine le_trans ?_ (sh.le_value n0 (fun c => cl (c 0).toNat (c 1).toNat (c 2).toNat - e (c 0).toNat (c 1).toNat (c 2).toNat)
    (fun c => share (c 0).toNat (c 1).toNat (c 2).toNat) fun c m => ?_)
  --> ⊢ goal ≤ (4 * ∑ c ∈ cube 0 ↑mesh, share (c 0).toNat (c 1).toNat (c 2).toNat * (cl (c 0).toNat (c 1).toNat (c 2).toNat - e (c 0).toNat (c 1).toNat (c 2).toNat)) / ↑mesh ^ 3
  · rw [sum_cube, mul_div_assoc]
    --> ⊢ goal ≤ 4 * ((∑ i ∈ range mesh, ∑ j ∈ range mesh, ∑ k ∈ range mesh, share (![↑i, ↑j, ↑k] 0).toNat (![↑i, ↑j, ↑k] 1).toNat (![↑i, ↑j, ↑k] 2).toNat * (cl (![↑i, ↑j, ↑k] 0).toNat (![↑i, ↑j, ↑k] 1).toNat (![↑i, ↑j, ↑k] 2).toNat - e (![↑i, ↑j, ↑k] 0).toNat (![↑i, ↑j, ↑k] 1).toNat (![↑i, ↑j, ↑k] 2).toNat)) / ↑mesh ^ 3)
    change _ ≤ 4 * avg3 mesh fun i j k => share i j k * (cl i j k - e i j k)
    --> ⊢ goal ≤ 4 * avg3 mesh fun i j k => share i j k * (cl i j k - e i j k)
    grw [← avg3_mono (f := fun i j k => share i j k * cl i j k - max (e i j k) 0)]
    --> ⊢ goal ≤ 4 * avg3 mesh fun i j k => share i j k * cl i j k - max (e i j k) 0
    · simp only [worth, show ∀ (n : ℕ) (x : ℝ), (if n = 0 then 0 else x * n) = x * n by simp +contextual, Nat.cast_pow] at sum
      --> sum : goal + slack ≤ (4 * ∑ x ∈ range mesh, ∑ x_1 ∈ range mesh, ∑ k ∈ range mesh, share x x_1 k * ↑(claim x x_1 k % 1073741824)) / 4294967296 / ↑mesh ^ 3
      simp only [avg3, cl, sum_sub_distrib, ← mul_div_assoc, ← sum_div] at s ⊢
      --> s : (4 * ∑ x ∈ range mesh, ∑ x_1 ∈ range mesh, ∑ x_2 ∈ range mesh, max (e x x_1 x_2) 0) / ↑mesh ^ 3 ≤ slack
      --> ⊢ goal ≤ 4 * ((∑ i ∈ range mesh, ∑ i_1 ∈ range mesh, ∑ i_2 ∈ range mesh, share i i_1 i_2 * ↑(claim i i_1 i_2 % 1073741824)) / 4294967296 - ∑ x ∈ range mesh, ∑ x_1 ∈ range mesh, ∑ x_2 ∈ range mesh, max (e x x_1 x_2) 0) / ↑mesh ^ 3
      linear_combination s + sum
    --> ⊢ ∀ i < mesh, ∀ j < mesh, ∀ k < mesh, share i j k * cl i j k - max (e i j k) 0 ≤ share i j k * (cl i j k - e i j k)
    intro i a j b k c
    --> est : ∀ (a : ℕ) (p : Big (poolSize % 2147483648)), Est … (c✝ a p);  near : ∀ (a : ℕ), Near (c✝ a) … …
    --> i : ℕ;  a : i < mesh;  j : ℕ;  b : j < mesh;  k : ℕ;  c : k < mesh
    obtain ⟨u, v⟩ := share_le ag sh a b c
    --> u : 0 ≤ share i j k;  v : share i j k ≤ frac (Inside G mesh ![↑i, ↑j, ↑k] 0)
    replace v := v.trans ((frac_mono (by simp)).trans_eq frac_true)
    --> v : share i j k ≤ 1
    clear * - u v; nlinarith [le_max_left (e i j k) 0, le_max_right (e i j k) 0]
  --> est : ∀ (a : ℕ) (p : Big (poolSize % 2147483648)), Est … (c✝ a p);  near : ∀ (a : ℕ), Near (c✝ a) … …
  --> m1 : ∀ (s a i j k : ℕ), m✝ s a i j k ≤ 1;  c : Pt;  m : c ∈ cube 0 ↑mesh
  --> ⊢ Ach (corners slope4 G c) (cl (c 0).toNat (c 1).toNat (c 2).toNat - e (c 0).toNat (c 1).toNat (c 2).toNat) ∧ 0 ≤ share (c 0).toNat (c 1).toNat (c 2).toNat ∧ share (c 0).toNat (c 1).toNat (c 2).toNat ≤ frac (Inside G mesh c 0)
  obtain ⟨i, j, k, a, b, l, rfl⟩ : ∃ i j k, i < mesh ∧ j < mesh ∧ k < mesh ∧ c = ![↑i, ↑j, ↑k] :=
    ⟨(c 0).toNat, (c 1).toNat, (c 2).toNat, by simp at m; /-> m : ∀ (j : Fin 3), 0 ≤ c j ∧ c j < ↑mesh  ⊢ (c 0).toNat < mesh ∧ (c 1).toNat < mesh ∧ (c 2).toNat < mesh ∧ c = ![↑(c 0).toNat, ↑(c 1).toNat, ↑(c 2).toNat] -/ simp [funext_iff, all3, m]⟩
  --> ⊢ Ach (corners slope4 G ![↑i, ↑j, ↑k]) (cl (![↑i, ↑j, ↑k] 0).toNat (![↑i, ↑j, ↑k] 1).toNat (![↑i, ↑j, ↑k] 2).toNat - e (![↑i, ↑j, ↑k] 0).toNat (![↑i, ↑j, ↑k] 1).toNat (![↑i, ↑j, ↑k] 2).toNat) ∧ 0 ≤ share (![↑i, ↑j, ↑k] 0).toNat (![↑i, ↑j, ↑k] 1).toNat (![↑i, ↑j, ↑k] 2).toNat ∧ share (![↑i, ↑j, ↑k] 0).toNat (![↑i, ↑j, ↑k] 1).toNat (![↑i, ↑j, ↑k] 2).toNat ≤ frac (Inside G mesh ![↑i, ↑j, ↑k] 0)
  refine ⟨?_, share_le ag sh a b l⟩
  --> ⊢ Ach (corners slope4 G ![↑i, ↑j, ↑k]) (cl (![↑i, ↑j, ↑k] 0).toNat (![↑i, ↑j, ↑k] 1).toNat (![↑i, ↑j, ↑k] 2).toNat - e (![↑i, ↑j, ↑k] 0).toNat (![↑i, ↑j, ↑k] 1).toNat (![↑i, ↑j, ↑k] 2).toNat)
  have o := ag.order sh a b l
  --> o : height i j k ≤ height (i + 1) j k ∧ height (i + 1) j k ≤ height (i + 1) (j + 1) k ∧ height (i + 1) (j + 1) k ≤ height (i + 1) (j + 1) (k + 1) ∧ height (i + 1) (j + 1) (k + 1) ≤ height i j k + 1048576
  specialize g i a j b k l
  --> g : Good i j k (e i j k)
  rw [ag.corners a b l]
  --> ⊢ Ach (slope4 (↑(height i j k) / 2 ^ 20 - 1024) (↑(height (i + 1) j k) / 2 ^ 20 - 1024) (↑(height (i + 1) (j + 1) k) / 2 ^ 20 - 1024) (↑(height (i + 1) (j + 1) (k + 1)) / 2 ^ 20 - 1024)) …
  unfold Good Slope at g
  --> g : have a := height (i + 1) j k - height i j k; have b := height (i + 1) (j + 1) k - height (i + 1) j k; have c := height (i + 1) (j + 1) (k + 1) - height (i + 1) (j + 1) k; (fun a b c e_1 => a + b + c + e_1 = 2 ^ 20 → A4 a b c e_1 (cl i j k - e i j k)) a b c (1048576 - (a + b + c))
  clear * - o g
  generalize height i j k = a, height (i + 1) j k = b, height (i + 1) (j + 1) k = c, height (i + 1) (j + 1) (k + 1) = d at *
  --> a b c d : ℕ;  g : have a := b - a; have b := c - b; have c := d - c; …
  --> o : a ≤ b ∧ b ≤ c ∧ c ≤ d ∧ d ≤ a + 1048576
  --> ⊢ Ach (slope4 (↑a / 2 ^ 20 - 1024) (↑b / 2 ^ 20 - 1024) (↑c / 2 ^ 20 - 1024) (↑d / 2 ^ 20 - 1024)) …
  refine (g (by omega)).perm 1 ?_
  --> ⊢ ∀ (i : Fin 4), slope4 (↑a / 2 ^ 20 - 1024) (↑b / 2 ^ 20 - 1024) (↑c / 2 ^ 20 - 1024) (↑d / 2 ^ 20 - 1024) (1 i) = ↑(![b - a, c - b, d - c, 1048576 - (b - a + (c - b) + (d - c))] i) / 2 ^ 20
  simp [all4, slope4, o, show b - a + (c - b) + (d - c) ≤ 1048576 by omega]; /-> ⊢ ↑b / 2 ^ 20 - ↑a / 2 ^ 20 = (↑b - ↑a) / 2 ^ 20 ∧ ↑c / 2 ^ 20 - ↑b / 2 ^ 20 = (↑c - ↑b) / 2 ^ 20 ∧ ↑d / 2 ^ 20 - ↑c / 2 ^ 20 = (↑d - ↑c) / 2 ^ 20 ∧ 1 + (↑a / 2 ^ 20 - 1024) - (↑d / 2 ^ 20 - 1024) = (1048576 - (↑d - ↑a)) / 2 ^ 20 -/ and_intros <;> ring

end
end SP
end

section -- L.Final


theorem main : Facts → Lower (0.582805979) :=
  SP.lower

end
```

## Numerical facts for the upper bound

The proof assumes some finite numerical facts, as the proposition `Facts`, with their definitions in the namespace `Numerics`. They were checked in ball arithmetic by a generated program, which isn't shown.

Some assertions are random. `Passes d` says that those hold for a draw `d` of independent uniform numbers, whose law is `Chance.law`. Of them, `Facts` says only that they hold with probability above 10⁻⁹.

## Proof for the upper bound

What is the same as in the lower bound's proof, or nearly so, is left out.

```lean
-- Left out here: 278 repetitive declarations (Ex, alg, Dep, …, weight_eq).
section
namespace SP
structure Par where (m R Q k1 k2 k3 t1 t2 t3 : ℕ) (aim : ℝ)
structure Src where (pool : ℕ → ℕ) (lim : ℕ) (off1 off2 : ℕ)

-- Left out here: 136 repetitive declarations (unrolled, thin_eq, Gr, …, of_boxes).
open Finset Real
noncomputable section
variable {n n1 n2 n3 : ℕ} [NeZero n] [NeZero n1] [NeZero n2] [NeZero n3]

def emb (n) [NeZero n] (s : Bool) (x : ℕ) : Fin (2 * n) :=
  ⟨if s ∧ 0 < x ∧ x < n then 2 * n - x else min x n, by have := NeZero.pos n; /-> this : 0 < n  ⊢ (if s = true ∧ 0 < x ∧ x < n then 2 * n - x else min x n) < 2 * n -/ split <;> omega⟩

theorem emb_eq {s t x y} (a : x ≤ n) (b : y ≤ n) : emb n s x = emb n t y ↔ x = y ∧ (x = 0 ∨ x = n ∨ s = t) := by
  cases s <;> cases t <;> simp [emb] <;> grind

theorem emb_surj (v : Fin (2 * n)) : ∃ s, ∃ x ≤ n, emb n s x = v := ⟨n < v, min v (2 * n - v), by omega, by ext; simp [emb]; /-> ⊢ (if n < ↑v ∧ 0 < v ∧ (↑v < n ∨ 2 * n - ↑v < n) then 2 * n - min (↑v) (2 * n - ↑v) else min (↑v) (min (2 * n - ↑v) n)) = ↑v -/ grind⟩

abbrev Site (n1 n2 n3) := Fin (2 * n1) × Fin (2 * n2) × Fin (2 * n3)
def st (s : Bool × Bool × Bool) (x y z : ℕ) : Site n1 n2 n3 := (emb n1 s.1 x, emb n2 s.2.1 y, emb n3 s.2.2 z)
@[simp] theorem st_zero (s) : (st s 0 0 0 : Site n1 n2 n3) = 0 := by simp [st, emb]

theorem st_surj (u : Site n1 n2 n3) : ∃ s x y z, (x ≤ n1 ∧ y ≤ n2 ∧ z ≤ n3) ∧ st s x y z = u := by
  obtain ⟨a, x, _, _⟩ := emb_surj u.1; obtain ⟨b, y, _, _⟩ := emb_surj u.2.1; obtain ⟨c, z, _, _⟩ := emb_surj u.2.2
  --> a : Bool;  x : ℕ;  left✝² : x ≤ n1;  right✝² : emb n1 a x = u.1;  b : Bool;  y : ℕ;  left✝¹ : y ≤ n2
  --> right✝¹ : emb n2 b y = u.2.1;  c : Bool;  z : ℕ;  left✝ : z ≤ n3;  right✝ : emb n3 c z = u.2.2
  exact ⟨(a, b, c), x, y, z, by simp [st, *]⟩

abbrev Nb (x y z a b c : ℕ) (m : Bool) := m.toNat = 0 ∧ (a = x + 1 ∧ b = y ∧ c = z ∨ a = x ∧ b = y + 1 ∧ c = z ∨ a = x ∧ b = y ∧ c = z + 1) ∨
  m.toNat = 1 ∧ x = a + 1 ∧ y = b + 1 ∧ z = c + 1

def Edge (u v : Site n1 n2 n3) (m) := ∃ s x y z a b c, u = st s x y z ∧ v = st s a b c ∧
  (x ≤ n1 ∧ y ≤ n2 ∧ z ≤ n3) ∧ (a ≤ n1 ∧ b ≤ n2 ∧ c ≤ n3) ∧ Nb x y z a b c m

def ce (e : Bool × Fin n) (i : Fin 2) := emb n e.1 (e.2 + i)
variable {u v : Site n1 n2 n3} {t r : Site n1 n2 n3 → ℤ} {m : Bool}

theorem edge (s x y z a b c m) (h : (x ≤ n1 ∧ y ≤ n2 ∧ z ≤ n3) ∧ (a ≤ n1 ∧ b ≤ n2 ∧ c ≤ n3) ∧ Nb x y z a b c m := by simp [Nb] <;> omega) :
    @Edge n1 n2 n3 _ _ _ (st s x y z) (st s a b c) m := ⟨s, x, y, z, a, b, c, rfl, rfl, h⟩

theorem edge_ce (x y z) {i j k a b c : Fin 2} (h : Nb i j k a b c m) : @Edge n1 n2 n3 _ _ _ (ce x i, ce y j, ce z k) (ce x a, ce y b, ce z c) m :=
  edge (x.1, y.1, z.1) _ _ _ _ _ _ _ (by unfold Nb at *; /-> h : m.toNat = 0 ∧ (↑a = ↑i + 1 ∧ ↑b = ↑j ∧ ↑c = ↑k ∨ ↑a = ↑i ∧ ↑b = ↑j + 1 ∧ ↑c = ↑k ∨ ↑a = ↑i ∧ ↑b = ↑j ∧ ↑c = ↑k + 1) ∨ m.toNat = 1 ∧ ↑i = ↑a + 1 ∧ ↑j = ↑b + 1 ∧ ↑k = ↑c + 1  ⊢ (long) -/ omega)

theorem Edge.cube (h : Edge u v m) : ∃ x y z i j k a b c, u = (ce x i, ce y j, ce z k) ∧ v = (ce x a, ce y b, ce z c) ∧ Nb i j k a b c m := by
  obtain ⟨s, x, y, z, a, b, c, rfl, rfl, _, _, h⟩ := h
  --> s : Bool × Bool × Bool;  x y z a b c : ℕ;  left✝¹ : x ≤ n1 ∧ y ≤ n2 ∧ z ≤ n3
  --> left✝ : a ≤ n1 ∧ b ≤ n2 ∧ c ≤ n3;  h : Nb x y z a b c m
  --> ⊢ ∃ x_1 y_1 z_1 i j k a_1 b_1 c_1, st s x y z = (ce x_1 i, ce y_1 j, ce z_1 k) ∧ st s a b c = (ce x_1 a_1, ce y_1 b_1, ce z_1 c_1) ∧ Nb (↑i) (↑j) (↑k) (↑a_1) (↑b_1) (↑c_1) m
  have t (n) [NeZero n] (s x a) (h : x ≤ n ∧ a ≤ n ∧ x ≤ a + 1 ∧ a ≤ x + 1) : ∃ e i j, emb n s x = ce e i ∧ emb n s a = ce e j ∧ x + j = a + i := by
    have := NeZero.pos n
    --> this : 0 < n
    obtain ⟨e, _⟩ : ∃ e, e = min (min x a) (n - 1) := ⟨_, rfl⟩
    refine ⟨(s, ⟨e, by omega⟩), ⟨x - e, by omega⟩, ⟨a - e, by omega⟩, congrArg _ ?_, congrArg _ ?_, ?_⟩ <;> dsimp <;> omega
  unfold Nb at *
  --> h : m.toNat = 0 ∧ (a = x + 1 ∧ b = y ∧ c = z ∨ a = x ∧ b = y + 1 ∧ c = z ∨ a = x ∧ b = y ∧ c = z + 1) ∨ m.toNat = 1 ∧ x = a + 1 ∧ y = b + 1 ∧ z = c + 1
  --> ⊢ ∃ x_1 y_1 z_1 i j k a_1 b_1 c_1, … ∧ … ∧ (m.toNat = 0 ∧ (↑a_1 = ↑i + 1 ∧ ↑b_1 = ↑j ∧ ↑c_1 = ↑k ∨ ↑a_1 = ↑i ∧ ↑b_1 = ↑j + 1 ∧ ↑c_1 = ↑k ∨ ↑a_1 = ↑i ∧ ↑b_1 = ↑j ∧ ↑c_1 = ↑k + 1) ∨ m.toNat = 1 ∧ ↑i = ↑a_1 + 1 ∧ ↑j = ↑b_1 + 1 ∧ ↑k = ↑c_1 + 1)
  obtain ⟨X, i, p, e1, e2, _⟩ := t n1 s.1 x a (by omega)
  --> X : Bool × Fin n1;  i p : Fin 2;  e1 : emb n1 s.1 x = ce X i;  e2 : emb n1 s.1 a = ce X p
  --> right✝ : x + ↑p = a + ↑i
  obtain ⟨Y, j, q, e3, e4, _⟩ := t n2 s.2.1 y b (by omega)
  --> Y : Bool × Fin n2;  j q : Fin 2;  e3 : emb n2 s.2.1 y = ce Y j;  e4 : emb n2 s.2.1 b = ce Y q
  --> right✝ : y + ↑q = b + ↑j
  obtain ⟨Z, k, r, e5, e6, _⟩ := t n3 s.2.2 z c (by omega)
  --> Z : Bool × Fin n3;  k r : Fin 2;  e5 : emb n3 s.2.2 z = ce Z k;  e6 : emb n3 s.2.2 c = ce Z r
  --> right✝ : z + ↑r = c + ↑k
  exact ⟨X, Y, Z, i, j, k, p, q, r, congr(($e1, $e3, $e5)), congr(($e2, $e4, $e6)), by omega⟩

def tor : Gr (Site n1 n2 n3) where
  R := Edge
  irr := by rintro u m ⟨s, x, y, z, a, b, c, rfl, e, p, q, h⟩; simp [st, emb_eq, p, q] at e; unfold Nb at h; /-> s : Bool × Bool × Bool;  x y z a b c : ℕ;  p : x ≤ n1 ∧ y ≤ n2 ∧ z ≤ n3;  q : a ≤ n1 ∧ b ≤ n2 ∧ c ≤ n3;  h : m.toNat = 0 ∧ (a = x + 1 ∧ b = y ∧ c = z ∨ a = x ∧ b = y + 1 ∧ c = z ∨ a = x ∧ b = y ∧ c = z + 1) ∨ m.toNat = 1 ∧ x = a + 1 ∧ y = b + 1 ∧ z = c + 1;  e : x = a ∧ y = b ∧ z = c  ⊢ False -/ omega
  ex u := by
    --> ⊢ ∃ v c, Edge u v c
    obtain ⟨s, x, y, z, h, rfl⟩ := st_surj u
    --> s : Bool × Bool × Bool;  x y z : ℕ;  h : x ≤ n1 ∧ y ≤ n2 ∧ z ≤ n3  ⊢ ∃ v c, Edge (st s x y z) v c
    have := NeZero.pos n1; have := NeZero.pos n2; have := NeZero.pos n3
    --> this✝¹ : 0 < n1;  this✝ : 0 < n2;  this : 0 < n3
    by_cases x < n1; /-> h✝ : x < n1 -/ exact ⟨_, _, edge s x y z (x + 1) y z false⟩
    --> h✝ : ¬x < n1
    by_cases y < n2; /-> h✝ : y < n2 -/ exact ⟨_, _, edge s x y z x (y + 1) z false⟩
    --> h✝ : ¬y < n2
    by_cases z < n3; /-> h✝ : z < n3 -/ exact ⟨_, _, edge s x y z x y (z + 1) false⟩
    --> h✝ : ¬z < n3
    exact ⟨_, _, edge s x y z (x - 1) (y - 1) (z - 1) true⟩
  cyc {u v m} h := by
    --> ⊢ ∃ w z a b e, Edge v w a ∧ Edge w z b ∧ Edge z u e ∧ m.toNat + a.toNat + b.toNat + e.toNat = 1
    obtain ⟨x, y, z, i, j, k, a, b, c, rfl, rfl, e⟩ := h.cube
    --> x : Bool × Fin n1;  y : Bool × Fin n2;  z : Bool × Fin n3;  i j k a b c : Fin 2
    --> e : Nb (↑i) (↑j) (↑k) (↑a) (↑b) (↑c) m;  h : Edge (ce x i, ce y j, ce z k) (ce x a, ce y b, ce z c) m
    --> ⊢ ∃ w z_1 a_1 b_1 e, Edge (ce x a, ce y b, ce z c) w a_1 ∧ Edge w z_1 b_1 ∧ Edge z_1 (ce x i, ce y j, ce z k) e ∧ m.toNat + a_1.toNat + b_1.toNat + e.toNat = 1
    obtain ⟨_, _, _, _, p, _, _, _, _, q, _, r, s⟩ : ∃ (p q r : Fin 2) (e : Bool), Nb a b c p q r e ∧ ∃ (u v w : Fin 2) (f : Bool), Nb p q r u v w f ∧
        ∃ g, Nb u v w i j k g ∧ m.toNat + e.toNat + f.toNat + g.toNat = 1 := by
      clear h; revert i j k a b c m
      --> ⊢ ∀ {m : Bool} (i j k a b c : Fin 2), Nb (↑i) (↑j) (↑k) (↑a) (↑b) (↑c) m → …
      set_option synthInstance.maxSize 4000 in decide +kernel
    exact ⟨_, _, _, _, _, edge_ce x y z p, edge_ce x y z q, edge_ce x y z r, s⟩

theorem reach (P : Site n1 n2 n3 → ℕ → Prop) (h0 : P 0 0) (h : ∀ u v k, Edge u v false → P u k → P v (k + 1)) (u) : ∃ k ≤ n1 + n2 + n3, P u k := by
  obtain ⟨s, x, y, z, l, rfl⟩ := st_surj u
  --> s : Bool × Bool × Bool;  x y z : ℕ;  l : x ≤ n1 ∧ y ≤ n2 ∧ z ≤ n3
  --> ⊢ ∃ k ≤ n1 + n2 + n3, P (st s x y z) k
  refine ⟨x + y + z, by omega, ?_⟩
  --> ⊢ P (st s x y z) (x + y + z)
  induction' z with z ih; induction' y with y ih; induction' x with x ih; /-> l : 0 ≤ n1 ∧ 0 ≤ n2 ∧ 0 ≤ n3  ⊢ P (st s 0 0 0) (0 + 0 + 0) -/ simpa
  --> ih : x ≤ n1 ∧ 0 ≤ n2 ∧ 0 ≤ n3 → P (st s x 0 0) (x + 0 + 0);  l : x + 1 ≤ n1 ∧ 0 ≤ n2 ∧ 0 ≤ n3
  --> ⊢ P (st s (x + 1) 0 0) (x + 1 + 0 + 0)
  all_goals exact h _ _ _ (edge ..) (ih (by omega))

theorem ht_unique (a : tor.Ht t) (b : tor.Ht r) (e : parity t = parity r) (u) : t u = r u + (t 0 - r 0) :=
  (reach (fun u _ => t u = r u + (t 0 - r 0)) (by simp) (fun u v _ k _ => by
    --> ⊢ t v = r v + (t 0 - r 0)
    have := a k; have := b k; have := a.le k; have := b.le k; have := And.intro (congrFun e u) (congrFun e v)
    --> this✝³ : t u ≤ t v + ↑false.toNat;  this✝² : r u ≤ r v + ↑false.toNat
    --> this✝¹ : t v + ↑false.toNat ≤ t u + 1;  this✝ : r v + ↑false.toNat ≤ r u + 1
    --> this : parity t u = parity r u ∧ parity t v = parity r v
    simp [parity] at *; omega) u).choose_spec.2

theorem ht_range (a : tor.Ht t) (s x y z) (h : x ≤ n1 ∧ y ≤ n2 ∧ z ≤ n3) : t 0 ≤ t (st s x y z) ∧ t (st s x y z) ≤ t 0 + max x (max y z) := by
  have m {x y z i j k} (p : x ≤ i) (q : y ≤ j) (r : z ≤ k) (h : i ≤ n1 ∧ j ≤ n2 ∧ k ≤ n3) : t (st s x y z) ≤ t (st s i j k) := by
    induction' r with _ _ ih; induction' q with _ _ ih; induction' p with _ _ ih; /-> h : x ≤ n1 ∧ y ≤ n2 ∧ z ≤ n3  ⊢ t (st s x y z) ≤ t (st s x y z) -/ rfl
    --> a✝ : x.le m✝;  ih : m✝ ≤ n1 ∧ y ≤ n2 ∧ z ≤ n3 → t (st s x y z) ≤ t (st s m✝ y z)
    --> h : m✝.succ ≤ n1 ∧ y ≤ n2 ∧ z ≤ n3  ⊢ t (st s x y z) ≤ t (st s m✝.succ y z)
    all_goals exact (ih (by omega)).trans ((a (edge _ _ _ _ _ _ _ false)).trans_eq (add_zero _))
  refine ⟨by simpa using m x.zero_le y.zero_le z.zero_le h, ?_⟩
  --> ⊢ t (st s x y z) ≤ t 0 + ↑(max x (max y z))
  induction e : max x (max y z) generalizing x y z with
  --> e : max x (max y z) = 0  ⊢ t (st s x y z) ≤ t 0 + ↑0
  | zero => simp_all
  | succ k ih =>
    --> k : ℕ;  ih : ∀ (x y z : ℕ), x ≤ n1 ∧ y ≤ n2 ∧ z ≤ n3 → max x (max y z) = k → t (st s x y z) ≤ t 0 + ↑k
    --> e : max x (max y z) = k + 1  ⊢ t (st s x y z) ≤ t 0 + ↑(k + 1)
    have := NeZero.pos n1; have := NeZero.pos n2; have := NeZero.pos n3
    --> this✝¹ : 0 < n1;  this✝ : 0 < n2;  this : 0 < n3
    grw [@m x y z (x - 1 + 1) (y - 1 + 1) (z - 1 + 1), a (edge s (x - 1 + 1) (y - 1 + 1) (z - 1 + 1) (x - 1) (y - 1) (z - 1) true), ih]
    --> ⊢ t 0 + ↑k + ↑true.toNat ≤ t 0 + ↑(k + 1)
    simp [add_assoc]
    --> ⊢ x - 1 ≤ n1 ∧ y - 1 ≤ n2 ∧ z - 1 ≤ n3
    all_goals omega

theorem hs_fin : {t : Site n1 n2 n3 → ℤ | tor.Ht t ∧ t 0 = 0}.InjOn parity := fun _ a _ b e =>
  funext fun u => by simp [ht_unique a.1 b.1 e u, a.2, b.2]

variable (n1 n2 n3) in
def Hs := (Set.Finite.of_finite_image (Set.toFinite _) (@hs_fin n1 n2 n3 _ _ _)).toFinset
theorem mem_Hs : t ∈ Hs n1 n2 n3 ↔ tor.Ht t ∧ t 0 = 0 := Set.Finite.mem_toFinset _

def rise (f : Fin (2 * n) → ℤ) := f (emb n false n) - f (emb n false 0)
def X1 (t : Site n1 n2 n3 → ℤ) := ∑ y, ∑ z, rise fun x => t (x, y, z)
def X2 (t : Site n1 n2 n3 → ℤ) := ∑ z, ∑ x, rise fun y => t (x, y, z)
def X3 (t : Site n1 n2 n3 → ℤ) := ∑ x, ∑ y, rise fun z => t (x, y, z)
def oh (a b c : ℝ) (t : Site n1 n2 n3 → ℤ) := exp (a * X1 t + b * X2 t + c * X3 t)
variable (n1 n2 n3) in
def ZT (a b c) := ∑ t ∈ Hs n1 n2 n3, oh a b c t
def ox (a b c) (x : Site n1 n2 n3 → Bool) := oh a b c (Classical.epsilon fun t => tor.Ht t ∧ parity t = x)
variable {a b c : ℝ}

theorem zero_Hs : 0 ∈ Hs n1 n2 n3 := by simp [mem_Hs, Gr.Ht]
theorem ZT_pos : 0 < ZT n1 n2 n3 a b c := sum_pos (fun _ _ => exp_pos _) ⟨0, zero_Hs⟩
theorem oh_add (k) : oh a b c (t · + k) = oh a b c t := by simp [oh, X1, X2, X3, rise]

theorem ox_eq (h : tor.Ht t) : ox a b c (parity t) = oh a b c t := by
  obtain ⟨p, q⟩ := Classical.epsilon_spec (p := fun r => tor.Ht r ∧ parity r = parity t) ⟨t, h, rfl⟩
  --> p : tor.Ht (Classical.epsilon fun r => tor.Ht r ∧ parity r = parity t)
  --> q : parity (Classical.epsilon fun r => tor.Ht r ∧ parity r = parity t) = parity t
  exact (congrArg _ (funext (ht_unique p h q))).trans (oh_add _)

def push (v : Fin (2 * n)) : ℝ := rise (if · = v then 1 else 0)

theorem ox_tog {Λ x} (h : tor.Valid Λ x) (k : tor.Up x u) :
    ox a b c (tog {u} x) = ox a b c x * (exp (a * push u.1) * exp (b * push u.2.1) * exp (c * push u.2.2)) := by
  obtain ⟨t, h, -, rfl⟩ := h
  --> t : Site n1 n2 n3 → ℤ;  h : tor.Ht t;  k : tor.Up (parity t) u
  --> ⊢ ox a b c (tog {u} (parity t)) = ox a b c (parity t) * …
  rw [← parity_raise, ox_eq h, ox_eq (h.raise k)]
  --> ⊢ oh a b c (t + Pi.single u 1) = oh a b c t * …
  simp [oh, ← exp_add, X1, X2, X3, push, rise, sum_add_distrib, Pi.single_apply, Prod.ext_iff, ite_and]; ring

theorem sum_pinned (f : _ → ℝ) : ∑ x, ind (tor.Valid (univ.erase 0) x) * ox a b c x * f x = ∑ t ∈ Hs n1 n2 n3, oh a b c t * f (parity t) := by
  have e (x) : tor.Valid (univ.erase 0) x ↔ x ∈ parity '' SetLike.coe (Hs n1 n2 n3) := by simp [Gr.Valid, mem_Hs, and_assoc, -Prod.forall]
  refine (sum_of_injOn parity (hs_fin.mono fun _ => mem_Hs.1) (by simp) (by simp +contextual only [e, ind_false]; simp) fun t h => ?_).symm
  --> t : Site n1 n2 n3 → ℤ;  h : t ∈ Hs n1 n2 n3
  --> ⊢ oh a b c t * f (parity t) = ind (tor.Valid (univ.erase 0) (parity t)) * ox a b c (parity t) * f (parity t)
  rw [e, ind, if_pos ⟨t, h, rfl⟩, ox_eq (mem_Hs.1 h).1, one_mul]

theorem sum_flip (f : _ → ℝ) (h : ∀ x, 0 ≤ f x) :
    ∑ t ∈ Hs n1 n2 n3, ∑ s : Bool, oh a b c t * f (parity t · ^^ s) ≤ ∑ x, ind (tor.Valid univ x) * ox a b c x * f x := by
  rw [← sum_product']
  --> ⊢ (∑ x ∈ Hs n1 n2 n3 ×ˢ univ, oh a b c x.1 * f fun x_1 => parity x.1 x_1 ^^ x.2) ≤ …
  refine sum_le_inj (fun p u => parity p.1 u ^^ p.2) (fun p k q l e => ?_) (fun ⟨t, s⟩ k => ⟨mem_univ _, ?_⟩)
    fun x => mul_nonneg (mul_nonneg (by simp) (exp_nonneg _)) (h x) <;> simp [mem_Hs] at k
  --> p q : (Site n1 n2 n3 → ℤ) × Bool;  l : q ∈ Hs n1 n2 n3 ×ˢ univ
  --> e : (fun u => parity p.1 u ^^ p.2) = fun u => parity q.1 u ^^ q.2;  k : tor.Ht p.1 ∧ p.1 0 = 0
  --> ⊢ p = q
  · simp [mem_Hs] at l
    --> l : tor.Ht q.1 ∧ q.1 0 = 0
    have : p.2 = q.2 := by simpa [parity, k, l] using congrFun e 0
    exact Prod.ext (hs_fin k l (by simpa [funext_iff, this] using e)) this
  --> x✝ : (Site n1 n2 n3 → ℤ) × Bool;  t : Site n1 n2 n3 → ℤ;  s : Bool;  k : tor.Ht t ∧ t 0 = 0
  --> ⊢ (oh a b c (t, s).1 * f fun x => parity (t, s).1 x ^^ (t, s).2) ≤ (ind (tor.Valid univ fun u => parity (t, s).1 u ^^ (t, s).2) * ox a b c fun u => parity (t, s).1 u ^^ (t, s).2) * f fun u => parity (t, s).1 u ^^ (t, s).2
  have v : tor.Ht (t · + s.toNat) := fun _ _ _ r => by linarith [k.1 r]
  dsimp only
  --> ⊢ (oh a b c t * f fun x => parity t x ^^ s) ≤ (ind (tor.Valid univ fun u => parity t u ^^ s) * ox a b c fun u => parity t u ^^ s) * f fun u => parity t u ^^ s
  rw [show (parity t · ^^ s) = parity (t · + s.toNat) by clear * -; cases s <;> grind [parity], ox_eq v, oh_add, ind, if_pos ⟨_, v, by simp⟩, one_mul]

/-! The monotone coupling. -/
section
open Classical
variable {V : Type} [DecidableEq V] (Γ : Gr V) (I : Finset V) (B : V → Bool → Bool)

/-- A free site takes the higher of its two values if `B` holds at the parity of the lower one. -/
def Gr.bath (x : V → Bool) (u) := x u ^^ decide (u ∈ I ∧ (Γ.Up x u ∧ B u (x u) ∨ Γ.Dn x u ∧ !B u (!x u)))
def Gr.bathZ (t : V → ℤ) (u) := if u ∈ I ∧ Γ.Up (parity t) u ∧ B u (parity t u) then t u + 1 else
  if u ∈ I ∧ Γ.Dn (parity t) u ∧ !B u (!parity t u) then t u - 1 else t u

theorem parity_bath (t) : parity (Γ.bathZ I B t) = Γ.bath I B (parity t) := by
  ext u
  --> u : V  ⊢ parity (Γ.bathZ I B t) u = Γ.bath I B (parity t) u
  have : parity t u = decide (t u % 2 = 1) := rfl
  rw [parity]; /-> ⊢ decide (Γ.bathZ I B t u % 2 = 1) = Γ.bath I B (parity t) u -/ grind [Gr.bath, Gr.bathZ]

variable {Γ I} {t r : V → ℤ}
theorem Gr.Ht.bath (h : Γ.Ht t) (i : Γ.Indep I) : Γ.Ht (Γ.bathZ I B t) := fun u v c r => by
  --> ⊢ Γ.bathZ I B t u ≤ Γ.bathZ I B t v + ↑c.toNat
  have a := h r; have b := (h.up.1 · v c r); have d := (h.dn.1 · u c r); have e := (i u · v · c r)
  --> a : t u ≤ t v + ↑c.toNat;  b : Γ.Up (parity t) u → t u < t v + ↑c.toNat
  --> d : Γ.Dn (parity t) v → t u < t v + ↑c.toNat;  e : u ∈ I → v ∈ I → False
  clear i h r; grind [Gr.bathZ]

theorem Gr.Ht.bath_le (h : Γ.Ht t) (k : Γ.Ht r) (l : ∀ u, t u ≤ r u) (u) : Γ.bathZ I B t u ≤ Γ.bathZ I B r u := by
  have a (e : t u = r u) : (Γ.Up (parity t) u → Γ.Up (parity r) u) ∧ (Γ.Dn (parity r) u → Γ.Dn (parity t) u) ∧ parity t u = parity r u := by
    rw [h.up, k.up, h.dn, k.dn]
    --> ⊢ ((∀ (v : V) (c : Bool), Γ.R u v c → t u < t v + ↑c.toNat) → ∀ (v : V) (c : Bool), Γ.R u v c → r u < r v + ↑c.toNat) ∧ ((∀ (v : V) (c : Bool), Γ.R v u c → r v < r u + ↑c.toNat) → ∀ (v : V) (c : Bool), Γ.R v u c → t v < t u + ↑c.toNat) ∧ parity t u = parity r u
    exact ⟨fun p v c r => by linarith [p v c r, l v], fun p v c r => by linarith [p v c r, l v], by simp [parity, e]⟩
  have b (e : t u + 1 = r u) : (!parity r u) = parity t u := by clear * - e; grind [parity]
  have c := h.not_dn (u := u); specialize l u
  --> l : t u ≤ r u;  c : Γ.Up (parity t) u → ¬Γ.Dn (parity t) u
  clear h k; unfold Gr.bathZ; /-> ⊢ (if u ∈ I ∧ Γ.Up (parity t) u ∧ B u (parity t u) = true then t u + 1 else if u ∈ I ∧ Γ.Dn (parity t) u ∧ (!B u !parity t u) = true then t u - 1 else t u) ≤ if u ∈ I ∧ Γ.Up (parity r) u ∧ B u (parity r u) = true then r u + 1 else if u ∈ I ∧ Γ.Dn (parity r) u ∧ (!B u !parity r u) = true then r u - 1 else r u -/ split_ifs <;> grind
end

end
end SP
end

section -- U.Lanes


/-! How the torus is laid out in words. -/
namespace SP
open Numerics Finset Real
noncomputable section
variable {a b x k ty : ℕ} {l : Fin 32} {o : Bool}

def bi (o v l) := cond o (od v l) (ev v l)
theorem bi_eq : bi o x l = x.testBit (2 * l + o.toNat) := by cases o <;> rfl
@[simp] theorem bi_or (ha : Wd a) (hb : Wd b) : bi o (wor a b) l = (bi o a l || bi o b l) := by cases o <;> simp [bi, *]
@[simp] theorem bi_xor : bi o (wxor a b) l = (bi o a l ^^ bi o b l) := by cases o <;> simp [bi]
@[simp] theorem bi_not (h : Wd a) : bi o (MAXN - a) l = !bi o a l := by cases o <;> simp [bi, *]
@[simp] theorem bi_const : bi o 0 l = false ∧ bi o MAXN l := by simp [bi]
@[simp] theorem bi_dup (h : Wd a) : bi o (dup a) l = ev a l := by cases o <;> simp [bi, dup, *]
theorem bi_ext (ha : Wd a) (hb : Wd b) (h : ∀ o l, bi o a l = bi o b l) : a = b := ha.ext hb fun l => ⟨h false l, h true l⟩

theorem bi_seg (h : a % 65536 = b / 2 ^ (16 * (l.1 / 8)) % 65536) : bi o a ⟨l % 8, by omega⟩ = bi o b l := by
  have := o.toNat_le
  --> this : o.toNat ≤ 1
  have := congrArg (Nat.testBit · (2 * (l % 8) + o.toNat)) h
  --> this : (a % 65536).testBit (2 * (↑l % 8) + o.toNat) = (b / 2 ^ (16 * (↑l / 8)) % 65536).testBit (2 * (↑l % 8) + o.toNat)
  simp only [show 65536 = 2 ^ 16 from rfl, Nat.testBit_mod_two_pow, Nat.testBit_div_two_pow, bi_eq,
    decide_eq_true (show 2 * (l % 8) + o.toNat < 16 by omega), Bool.true_and] at this ⊢
  --> this : a.testBit (2 * (↑l % 8) + o.toNat) = b.testBit (2 * (↑l % 8) + o.toNat + 16 * (↑l / 8))
  --> ⊢ a.testBit (2 * (↑l % 8) + o.toNat) = b.testBit (2 * ↑l + o.toNat)
  rw [this]; congr 1; /-> ⊢ 2 * (↑l % 8) + o.toNat + 16 * (↑l / 8) = 2 * ↑l + o.toNat -/ omega

theorem step8 (l : Fin 32) : (l + 8).1 = (l + 8) % 32 ∧ (l - 8).1 = (24 + l) % 32 := ⟨rfl, rfl⟩

theorem bi_cat (f : ℕ → ℕ) (h : x = f 0 % 65536 + f 1 % 65536 * 65536 + f 2 % 65536 * 4294967296 + f 3 % 65536 * K48) :
    Wd x ∧ ∀ o l, bi o x l = bi o (f (l / 8)) ⟨l % 8, by omega⟩ := by
  refine ⟨by unfold Wd; omega, fun o l => ?_⟩
  --> o : Bool;  l : Fin 32
  have k : 2 * (l % 8) + o.toNat < 16 := by have := o.toNat_le; /-> this : o.toNat ≤ 1 -/ omega
  have := (digits_bit 16 4 (f · % 2 ^ 16) fun _ => by omega).2 (l / 8) (by omega) _ k
  --> this : (∑ l ∈ range 4, f l % 2 ^ 16 * 2 ^ (16 * l)).testBit (16 * (↑l / 8) + (2 * (↑l % 8) + o.toNat)) = (f (↑l / 8) % 2 ^ 16).testBit (2 * (↑l % 8) + o.toNat)
  rw [Nat.testBit_mod_two_pow, decide_eq_true k, Bool.true_and] at this
  --> this : … = (f (↑l / 8)).testBit (2 * (↑l % 8) + o.toNat)
  rw [bi_eq, bi_eq, ← this]; refine congrArg₂ _ ?_ (by omega); /-> ⊢ x = ∑ l ∈ range 4, f l % 2 ^ 16 * 2 ^ (16 * l) -/ simp [h, sum_range_succ]

def right (ty a c : ℕ) := if ty % 4 = 2 then a / 65536 + c / K48 * K48 else a
def left (ty a c : ℕ) := if ty % 4 = 1 then c % 65536 + a % K48 * 65536 else a

theorem bi_right (ha : Wd a) (hb : Wd b) : Wd (right ty a b) ∧ ∀ o l, bi o (right ty a b) l =
    if ty % 4 = 2 then if l.1 / 8 = 3 then bi o b l else bi o a (l + 8) else bi o a l := by
  unfold right; split; swap; /-> h✝ : ¬ty % 4 = 2  ⊢ Wd a ∧ ∀ (o : Bool) (l : Fin 32), bi o a l = bi o a l -/ simpa
  --> h✝ : ty % 4 = 2
  --> ⊢ Wd (a / 65536 + b / 281474976710656 * 281474976710656) ∧ ∀ (o : Bool) (l : Fin 32), bi o (a / 65536 + b / 281474976710656 * 281474976710656) l = …
  unfold Wd at ha hb
  --> ha : a < 2 ^ 64;  hb : b < 2 ^ 64
  refine (bi_cat (fun s => if s = 3 then b / 2 ^ (16 * s) else a / 2 ^ (16 * (s + 1))) (by norm_num; omega)).imp id fun h o l => ?_
  --> h : ∀ (o : Bool) (l : Fin 32), bi o (a / 65536 + b / 281474976710656 * 281474976710656) l = bi o (if ↑l / 8 = 3 then b / 2 ^ (16 * (↑l / 8)) else a / 2 ^ (16 * (↑l / 8 + 1))) ⟨↑l % 8, ⋯⟩
  --> o : Bool;  l : Fin 32
  rw [h]; split; /-> h✝ : ↑l / 8 = 3  ⊢ bi o (b / 2 ^ (16 * (↑l / 8))) ⟨↑l % 8, ⋯⟩ = bi o b l -/ exact bi_seg rfl
  --> h✝ : ¬↑l / 8 = 3  ⊢ bi o (a / 2 ^ (16 * (↑l / 8 + 1))) ⟨↑l % 8, ⋯⟩ = bi o a (l + 8)
  have := step8 l; /-> this : ↑(l + 8) = (↑l + 8) % 32 ∧ ↑(l - 8) = (24 + ↑l) % 32 -/ refine .trans (congrArg₂ _ (by congr 3; omega) (Fin.ext (by dsimp only; omega))) (bi_seg (l := l + 8) rfl)

theorem bi_left (ha : Wd a) : Wd (left ty a b) ∧ ∀ o l, bi o (left ty a b) l =
    if ty % 4 = 1 then if l.1 / 8 = 0 then bi o b l else bi o a (l - 8) else bi o a l := by
  unfold left; split; swap; /-> h✝ : ¬ty % 4 = 1  ⊢ Wd a ∧ ∀ (o : Bool) (l : Fin 32), bi o a l = bi o a l -/ simpa
  --> h✝ : ty % 4 = 1
  --> ⊢ Wd (b % 65536 + a % 281474976710656 * 65536) ∧ ∀ (o : Bool) (l : Fin 32), bi o (b % 65536 + a % 281474976710656 * 65536) l = …
  refine (bi_cat (fun s => if s = 0 then b / 2 ^ (16 * s) else a / 2 ^ (16 * (s - 1))) (by norm_num; omega)).imp id fun h o l => ?_
  --> h : ∀ (o : Bool) (l : Fin 32), bi o (b % 65536 + a % 281474976710656 * 65536) l = bi o (if ↑l / 8 = 0 then b / 2 ^ (16 * (↑l / 8)) else a / 2 ^ (16 * (↑l / 8 - 1))) ⟨↑l % 8, ⋯⟩
  --> o : Bool;  l : Fin 32
  rw [h]; split; /-> h✝ : ↑l / 8 = 0  ⊢ bi o (b / 2 ^ (16 * (↑l / 8))) ⟨↑l % 8, ⋯⟩ = bi o b l -/ exact bi_seg rfl
  --> h✝ : ¬↑l / 8 = 0  ⊢ bi o (a / 2 ^ (16 * (↑l / 8 - 1))) ⟨↑l % 8, ⋯⟩ = bi o a (l - 8)
  have := step8 l; refine .trans (congrArg₂ _ (by congr 3; omega) (Fin.ext (by dsimp only; omega))) (bi_seg (l := l - 8) rfl)

/-- Which mirrors the sites in quarter `s` of a word of type `ty` lie on. -/
def tys (ty s : ℕ) := if ty % 4 = 1 ∧ s = 0 ∨ ty % 4 = 2 ∧ s = 3 then ty else ty / 4 * 4
/-- The first lane with the same site as `l`. -/
def cn (ty : ℕ) (l : Fin 32) : Fin 32 := ⟨l - (if tys ty (l / 8) % 4 = 0 then 0 else l % 2) -
  (if ty / 4 % 4 = 0 then 0 else l / 2 % 2 * 2) - (if ty / 16 = 0 then 0 else l / 4 % 2 * 4), by omega⟩
def Ty := {ty ∈ range 43 | ty % 4 < 3 ∧ ty / 4 % 4 < 3}

theorem cn_facts : ∀ ty ∈ Ty, ∀ l, cn ty (cn ty l) = cn ty l ∧ (cn ty l).1 / 8 = l / 8 ∧ (tys ty (l / 8) = 0 → cn ty l = l) := by decide +kernel

def nbrs (o) (k : Fin 32) (nm) (l) := l :: (cond (bi o nm l) [] [l + k] ++ cond (bi o nm (l - k)) [] [l - k])

theorem bi_sall (t : ty ∈ Ty) (h : Wd x) : bi o (sall x ty a) l = (decide (∃ j, cn ty j = cn ty l ∧ bi o x j) ^^ bi o a l) := by
  have sp (k k' x nm c l) (e : k % 2 = 0 ∧ k + k' = 64) (h : Wd x) (n : Wd nm) : let t := wxor (wor (wor x (wror k x)) nm) nm
      bi o (wxor (wor (wor x t) (wror k' t)) c) l = ((nbrs o (.ofNat _ (k / 2)) nm l).any (bi o x) ^^ bi o c l) := by
    have r {x k l} (h : Wd x) (e : k % 2 = 0 ∧ k ≤ 64) : bi o (wror k x) l = bi o x (l + .ofNat _ (k / 2)) := by simp [bi, h, e]
    --> r : ∀ {x k : ℕ} {l : Fin 32}, Wd x → k % 2 = 0 ∧ k ≤ 64 → bi o (wror k x) l = bi o x (l + Fin.ofNat 32 (k / 2))
    have : k ≤ 64 ∧ k' % 2 = 0 ∧ k' ≤ 64 := by omega
    have u : Fin.ofNat 32 (k' / 2) = -.ofNat _ (k / 2) := by ext; simp only [Fin.val_neg', Fin.val_ofNat]; /-> ⊢ k' / 2 % 32 = (32 - k / 2 % 32) % 32 -/ omega
    --> u : Fin.ofNat 32 (k' / 2) = -Fin.ofNat 32 (k / 2)
    simp [r, h, n, this, e, u, nbrs, -Fin.ofNat_eq_cast, sub_eq_add_neg]
    --> ⊢ (bi o x l || (bi o x l || bi o x (l + Fin.ofNat 32 (k / 2)) || bi o nm l) ^^ bi o nm l || (bi o x (l + -Fin.ofNat 32 (k / 2)) || bi o x l || bi o nm (l + -Fin.ofNat 32 (k / 2))) ^^ bi o nm (l + -Fin.ofNat 32 (k / 2))) = (bi o x l || ((bif bi o nm l then [] else [l + Fin.ofNat 32 (k / 2)]).any (bi o x) || (bif bi o nm (l + -Fin.ofNat 32 (k / 2)) then [] else [l + -Fin.ofNat 32 (k / 2)]).any (bi o x)))
    cases bi o nm l <;> cases bi o nm (l + _) <;> cases bi o x l <;> simp
  have w : Wd NY ∧ Wd NZ ∧ Wd NXL ∧ Wd NXH := by unfold Wd; /-> ⊢ NY < 2 ^ 64 ∧ NZ < 2 ^ 64 ∧ NXL < 2 ^ 64 ∧ NXH < 2 ^ 64 -/ decide
  have key := (by decide +kernel : ∀ ty ∈ Ty, ∀ o l, let S (l) := (nbrs o 1 (if ty % 4 = 1 then NXL else if ty % 4 = 2 then NXH else MAXN) l).flatMap fun l =>
      (if ty / 16 = 0 then [l] else nbrs o 4 NZ l).flatMap fun l => if ty / 4 % 4 = 0 then [l] else nbrs o 2 NY l
    (S l).all (cn ty · = cn ty l) ∧ (S (cn ty l)).all (· ∈ S l) ∧ l ∈ S (cn ty l)) ty t o
  --> key : ∀ (l : Fin 32), let S := fun l => List.flatMap (fun l => List.flatMap (fun l => if ty / 4 % 4 = 0 then [l] else nbrs o 2 NY l) (if ty / 16 = 0 then [l] else nbrs o 4 NZ l)) (nbrs o 1 (if ty % 4 = 1 then NXL else if ty % 4 = 2 then NXH else 18446744073709551615) l); ((S l).all fun x => decide (cn ty x = cn ty l)) = true ∧ ((S (cn ty l)).all fun x => decide (x ∈ S l)) = true ∧ l ∈ S (cn ty l)
  lift_lets at key; extract_lets S at key
  --> S : Fin 32 → List (Fin 32);  key : ∀ (l : Fin 32), …
  simp only [List.all_eq_true, decide_eq_true_eq] at key
  --> key : ∀ (l : Fin 32), (∀ x ∈ S l, cn ty x = cn ty l) ∧ (∀ x ∈ S (cn ty l), x ∈ S l) ∧ l ∈ S (cn ty l)
  replace key (j) : cn ty j = cn ty l ↔ j ∈ S l := ⟨fun e => (key l).2.1 j (e ▸ (key j).2.2), (key l).1 j⟩
  simp only [key, ← List.any_eq_true, Bool.decide_eq_true]
  --> ⊢ bi o (sall x ty a) l = ((S l).any (bi o x) ^^ bi o a l)
  simp only [S, sall, sp2, sp4, sp8, List.any_flatMap]
  by_cases p : ty / 16 = 0 <;> by_cases q : ty / 4 % 4 = 0 <;> simp only [p, q, if_true, if_false]
  --> p : ty / 16 = 0;  q : ty / 4 % 4 = 0  ⊢ (long)
  all_goals simp (disch := simp [h, w]) only [sp, fun k k' x nm c e h n => funext fun l => sp k k' x nm c l e h n]; simp; rfl

theorem bi_spread (t : ty ∈ Ty) (h : Wd x) (c : ∀ l, bi o x l → cn ty l = l) : bi o (sall x ty a) l = (bi o x (cn ty l) ^^ bi o a l) := by
  rw [bi_sall t h, Bool.xor_left_inj, Bool.eq_iff_iff, decide_eq_true_eq]
  --> ⊢ (∃ j, cn ty j = cn ty l ∧ bi o x j = true) ↔ bi o x (cn ty l) = true
  exact ⟨fun ⟨j, e, k⟩ => by rwa [← e, c j k], fun k => ⟨_, (cn_facts ty t l).1, k⟩⟩

theorem sall_zero (h : Wd x) : sall x 0 a = wxor x a := bi_ext wd_xor wd_xor fun _ _ => by simp [bi_sall (ty := 0) (by decide) h, cn, tys]

theorem side_eq (x n) : side x n = 0 ∧ x ≠ 0 ∧ x + 1 ≠ n ∨ side x n = 1 ∧ x = 0 ∨ side x n = 2 ∧ x ≠ 0 ∧ x + 1 = n := by grind [side]

def Kok (k) := 0 < k ∧ k < 2097152
theorem Kok.pos (h : Kok k) (s) : 0 < upw k s ∧ 0 < dnw k s := by grind [Kok, upw, dnw]
theorem Kok.odds (h : Kok k) : 0 < odds k := by simp [Numerics.odds, h.pos]

theorem Kok.push (h : Kok k) {n} [NeZero n] (s) (l : x ≤ n) :
    exp (log (Numerics.odds k) * push (emb n s x)) * dnw k (side x (n + 1)) = upw k (side x (n + 1)) := by
  have := (h.pos 2).1; have := (h.pos 2).2; have n0 := NeZero.ne n
  --> this✝ : 0 < upw k 2;  this : 0 < dnw k 2;  n0 : n ≠ 0
  unfold side; split_ifs with e f <;> try simp at f
  --> e : x = 0  ⊢ rexp (log (Numerics.odds k) * SP.push (emb n s x)) * ↑(dnw k 1) = ↑(upw k 1)
  · simp [SP.push, rise, emb_eq, e, n0, exp_neg, exp_log h.odds]; rw [Numerics.odds]; field_simp; /-> ⊢ ↑(dnw k 2) * ↑(dnw k 1) = ↑(upw k 2) * ↑(upw k 1) -/ simp [upw, dnw, mul_comm]
  --> e : ¬x = 0;  f : x = n
  --> ⊢ rexp (log (Numerics.odds k) * SP.push (emb n s x)) * ↑(dnw k 2) = ↑(upw k 2)
  · simp [SP.push, rise, emb_eq, f, n0.symm, exp_log h.odds]; rw [Numerics.odds]; /-> ⊢ ↑(upw k 2) / ↑(dnw k 2) * ↑(dnw k 2) = ↑(upw k 2) -/ field_simp
  --> e : ¬x = 0;  f : ¬x = n
  --> ⊢ rexp (log (Numerics.odds k) * SP.push (emb n s x)) * ↑(dnw k 0) = ↑(upw k 0)
  · simp [SP.push, rise, emb_eq, l, Ne.symm e, Ne.symm f, upw, dnw]

namespace Par
class Ok (G : Par) : Prop where
  dim : 2 ≤ G.m ∧ 2 ≤ G.R ∧ 2 ≤ G.Q ∧ G.W ≤ 16384
  (k1 : Kok G.k1) (k2 : Kok G.k2) (k3 : Kok G.k3)

variable (G : Par) [ok : G.Ok]
theorem dims : G.n1 + 1 = 4 * G.m ∧ G.n2 + 1 = G.R ∧ G.n3 + 1 = G.Q ∧ 2 ≤ G.m ∧ 2 ≤ G.R ∧ 2 ≤ G.Q := by
  have := ok.dim; unfold n1 n2 n3; /-> this : 2 ≤ G.m ∧ 2 ≤ G.R ∧ 2 ≤ G.Q ∧ G.W ≤ 16384  ⊢ 4 * G.m - 1 + 1 = 4 * G.m ∧ G.R - 1 + 1 = G.R ∧ G.Q - 1 + 1 = G.Q ∧ 2 ≤ G.m ∧ 2 ≤ G.R ∧ 2 ≤ G.Q -/ omega
theorem sizes : 2 ≤ G.m ∧ G.m * 2 ≤ G.m * G.R ∧ G.m * G.R * 2 ≤ G.W ∧ G.W ≤ 16384 :=
  ok.dim.imp id (.imp (Nat.mul_le_mul_left _) (.imp (Nat.mul_le_mul_left _) id))
instance nz1 : NeZero G.n1 := ⟨by have := G.dims; /-> this : G.n1 + 1 = 4 * G.m ∧ G.n2 + 1 = G.R ∧ G.n3 + 1 = G.Q ∧ 2 ≤ G.m ∧ 2 ≤ G.R ∧ 2 ≤ G.Q  ⊢ G.n1 ≠ 0 -/ omega⟩
instance nz2 : NeZero G.n2 := ⟨by have := G.dims; omega⟩
instance nz3 : NeZero G.n3 := ⟨by have := G.dims; omega⟩
instance nzW : NeZero G.W := ⟨by have := G.sizes; /-> this : 2 ≤ G.m ∧ G.m * 2 ≤ G.m * G.R ∧ G.m * G.R * 2 ≤ G.W ∧ G.W ≤ 16384  ⊢ G.W ≠ 0 -/ omega⟩

abbrev V := Site G.n1 G.n2 G.n3
abbrev St := ZMod G.W → ℕ
def oct (l : Fin 32) : Bool × Bool × Bool := (l.1 % 2 = 1, l.1 / 2 % 2 = 1, l.1 / 4 % 2 = 1)
def site (w : ZMod G.W) (l : Fin 32) : G.V := st (oct l) (w.val % G.m + G.m * (l / 8)) (w.val / G.m % G.R) (w.val / G.m / G.R)
def typ (w : ZMod G.W) := side (w.val % G.m) G.m + 4 * side (w.val / G.m % G.R) G.R + 16 * side (w.val / G.m / G.R) G.Q
def wd (x y z : ℕ) : ZMod G.W := (x + G.m * (y + G.R * z) : ℕ)
abbrev In (x y z) := x < G.m ∧ y < G.R ∧ z < G.Q

theorem wd_surj (w) : ∃ x y z, G.In x y z ∧ G.wd x y z = w := have := G.dims
  ⟨w.val % G.m, w.val / G.m % G.R, _, ⟨Nat.mod_lt _ (by omega), Nat.mod_lt _ (by omega), Nat.div_lt_of_lt_mul w.val_lt⟩,
    by rw [wd, ← Nat.div_div_eq_div_mul, Nat.mod_add_div, Nat.mod_add_div, w.natCast_zmod_val]⟩

theorem wd_val {y z} (h : G.In x y z) : (G.wd x y z).val = x + G.m * (y + G.R * z) :=
  have t {x y a b : ℕ} (_ : x < a) (_ : y < b) : x + a * y < a * b := by nlinarith
  ZMod.val_cast_of_lt ((t h.1 (t h.2.1 h.2.2)).trans_eq (mul_assoc ..).symm)

theorem wd_eq {y z} (h : G.In x y z) : G.typ (G.wd x y z) = side x G.m + 4 * side y G.R + 16 * side z G.Q ∧
    ∀ l, G.site (G.wd x y z) l = st (oct l) (x + G.m * (l / 8)) y z := by
  have t {x y a : ℕ} (h : x < a) : (x + a * y) / a = y ∧ (x + a * y) % a = x := (Nat.div_mod_unique (by omega)).2 ⟨rfl, h⟩
  simp only [typ, site, G.wd_val h, t h.1, t h.2.1]; /-> ⊢ True ∧ ∀ (l : Fin 32), True -/ simp

theorem quarter (m) (l : Fin 32) : l.1 / 8 = 0 ∧ m * (l.1 / 8) = 0 ∨ l.1 / 8 = 1 ∧ m * (l.1 / 8) = m ∨
    l.1 / 8 = 2 ∧ m * (l.1 / 8) = m * 2 ∨ l.1 / 8 = 3 ∧ m * (l.1 / 8) = m * 3 := by fin_cases l <;> simp

theorem in_box {y z} (h : G.In x y z) (l : Fin 32) : x + G.m * (l / 8) ≤ G.n1 ∧ y ≤ G.n2 ∧ z ≤ G.n3 := by
  have := quarter G.m l; have := G.dims; unfold In at h; /-> h : x < G.m ∧ y < G.R ∧ z < G.Q;  this✝ : ↑l / 8 = 0 ∧ G.m * (↑l / 8) = 0 ∨ ↑l / 8 = 1 ∧ G.m * (↑l / 8) = G.m ∨ ↑l / 8 = 2 ∧ G.m * (↑l / 8) = G.m * 2 ∨ ↑l / 8 = 3 ∧ G.m * (↑l / 8) = G.m * 3;  this : G.n1 + 1 = 4 * G.m ∧ G.n2 + 1 = G.R ∧ G.n3 + 1 = G.Q ∧ 2 ≤ G.m ∧ 2 ≤ G.R ∧ 2 ≤ G.Q -/ omega

theorem typ_mem (w) : G.typ w ∈ Ty := by unfold typ side; /-> ⊢ (((if w.val % G.m = 0 then 1 else if w.val % G.m + 1 = G.m then 2 else 0) + 4 * if w.val / G.m % G.R = 0 then 1 else if w.val / G.m % G.R + 1 = G.R then 2 else 0) + 16 * if w.val / G.m / G.R = 0 then 1 else if w.val / G.m / G.R + 1 = G.Q then 2 else 0) ∈ Ty -/ split_ifs <;> decide

theorem tys_eq {y z} (h : G.In x y z) (l : Fin 32) : let t := tys (G.typ (G.wd x y z)) (l / 8)
    t % 4 = side (x + G.m * (l / 8)) (G.n1 + 1) ∧ t / 4 % 4 = side y (G.n2 + 1) ∧ t / 16 = side z (G.n3 + 1) := by
  have := quarter G.m l; have d := G.dims; have := side_eq x G.m; have := side_eq (x + G.m * (l / 8)) (4 * G.m); have := h.1
  --> this✝² : ↑l / 8 = 0 ∧ G.m * (↑l / 8) = 0 ∨ ↑l / 8 = 1 ∧ G.m * (↑l / 8) = G.m ∨ ↑l / 8 = 2 ∧ G.m * (↑l / 8) = G.m * 2 ∨ ↑l / 8 = 3 ∧ G.m * (↑l / 8) = G.m * 3
  --> d : G.n1 + 1 = 4 * G.m ∧ G.n2 + 1 = G.R ∧ G.n3 + 1 = G.Q ∧ 2 ≤ G.m ∧ 2 ≤ G.R ∧ 2 ≤ G.Q
  --> this✝¹ : side x G.m = 0 ∧ x ≠ 0 ∧ x + 1 ≠ G.m ∨ side x G.m = 1 ∧ x = 0 ∨ side x G.m = 2 ∧ x ≠ 0 ∧ x + 1 = G.m
  --> this✝ : side (x + G.m * (↑l / 8)) (4 * G.m) = 0 ∧ x + G.m * (↑l / 8) ≠ 0 ∧ x + G.m * (↑l / 8) + 1 ≠ 4 * G.m ∨ side (x + G.m * (↑l / 8)) (4 * G.m) = 1 ∧ x + G.m * (↑l / 8) = 0 ∨ side (x + G.m * (↑l / 8)) (4 * G.m) = 2 ∧ x + G.m * (↑l / 8) ≠ 0 ∧ x + G.m * (↑l / 8) + 1 = 4 * G.m
  --> this : x < G.m
  have : side y G.R < 3 := by grind [side]
  simp only [G.wd_eq h, d]; unfold tys; split <;> omega

theorem site_inj {w v j} : G.site w l = G.site v j ↔ w = v ∧ cn (G.typ v) l = cn (G.typ v) j := by
  obtain ⟨x, y, z, h, rfl⟩ := G.wd_surj w; obtain ⟨a, b, c, k, rfl⟩ := G.wd_surj v
  --> x y z : ℕ;  h : G.In x y z;  a b c : ℕ;  k : G.In a b c
  --> ⊢ G.site (G.wd x y z) l = G.site (G.wd a b c) j ↔ G.wd x y z = G.wd a b c ∧ cn (G.typ (G.wd a b c)) l = cn (G.typ (G.wd a b c)) j
  have e : G.wd x y z = G.wd a b c ↔ x = a ∧ y = b ∧ z = c := ⟨fun e => by
    --> e : G.wd x y z = G.wd a b c  ⊢ x = a ∧ y = b ∧ z = c
    have p := G.in_box h 0; have q := G.in_box k 0; simp at p q
    --> p : x ≤ G.n1 ∧ y ≤ G.n2 ∧ z ≤ G.n3;  q : a ≤ G.n1 ∧ b ≤ G.n2 ∧ c ≤ G.n3
    simpa [G.wd_eq h, G.wd_eq k, st, emb_eq, p, q] using congrArg (G.site · 0) e, by simp +contextual⟩
  have p : x + G.m * (l / 8) = a + G.m * (j / 8) ↔ x = a ∧ l.1 / 8 = j / 8 := by
    have := quarter G.m l; have := quarter G.m j; have := h.1; have := k.1; /-> this✝² : ↑l / 8 = 0 ∧ G.m * (↑l / 8) = 0 ∨ ↑l / 8 = 1 ∧ G.m * (↑l / 8) = G.m ∨ ↑l / 8 = 2 ∧ G.m * (↑l / 8) = G.m * 2 ∨ ↑l / 8 = 3 ∧ G.m * (↑l / 8) = G.m * 3;  this✝¹ : ↑j / 8 = 0 ∧ G.m * (↑j / 8) = 0 ∨ ↑j / 8 = 1 ∧ G.m * (↑j / 8) = G.m ∨ ↑j / 8 = 2 ∧ G.m * (↑j / 8) = G.m * 2 ∨ ↑j / 8 = 3 ∧ G.m * (↑j / 8) = G.m * 3;  this✝ : x < G.m;  this : a < G.m -/ omega
  simp only [e, (G.wd_eq h).2, (G.wd_eq k).2, st, Prod.mk.injEq, emb_eq, G.in_box h l, G.in_box k j, p, oct, decide_eq_decide]
  --> ⊢ ((x = a ∧ ↑l / 8 = ↑j / 8) ∧ (x + G.m * (↑l / 8) = 0 ∨ x + G.m * (↑l / 8) = G.n1 ∨ (↑l % 2 = 1 ↔ ↑j % 2 = 1))) ∧ (y = b ∧ (y = 0 ∨ y = G.n2 ∨ (↑l / 2 % 2 = 1 ↔ ↑j / 2 % 2 = 1))) ∧ z = c ∧ (z = 0 ∨ z = G.n3 ∨ (↑l / 4 % 2 = 1 ↔ ↑j / 4 % 2 = 1)) ↔ (x = a ∧ y = b ∧ z = c) ∧ …
  by_cases q : x = a ∧ y = b ∧ z = c; swap; clear * - q; /-> q : ¬(x = a ∧ y = b ∧ z = c) -/ tauto
  --> q : x = a ∧ y = b ∧ z = c
  obtain ⟨rfl, rfl, rfl⟩ := q
  --> p : x + G.m * (↑l / 8) = x + G.m * (↑j / 8) ↔ x = x ∧ ↑l / 8 = ↑j / 8;  k : G.In x y z
  --> e : G.wd x y z = G.wd x y z ↔ x = x ∧ y = y ∧ z = z
  --> ⊢ ((x = x ∧ ↑l / 8 = ↑j / 8) ∧ …) ∧ (y = y ∧ …) ∧ z = z ∧ … ↔ (x = x ∧ y = y ∧ z = z) ∧ cn (G.typ (G.wd x y z)) l = cn (G.typ (G.wd x y z)) j
  have t := G.tys_eq h l
  --> t : have t := tys (G.typ (G.wd x y z)) (↑l / 8); t % 4 = side (x + G.m * (↑l / 8)) (G.n1 + 1) ∧ t / 4 % 4 = side y (G.n2 + 1) ∧ t / 16 = side z (G.n3 + 1)
  have s (x n) : x = 0 ∨ x = n ↔ side x (n + 1) ≠ 0 := by grind [side]
  simp only [← or_assoc, s, ← t.1, ← t.2.1, ← t.2.2, true_and]
  --> ⊢ (↑l / 8 = ↑j / 8 ∧ (tys (G.typ (G.wd x y z)) (↑l / 8) % 4 ≠ 0 ∨ (↑l % 2 = 1 ↔ ↑j % 2 = 1))) ∧ (tys (G.typ (G.wd x y z)) (↑l / 8) / 4 % 4 ≠ 0 ∨ (↑l / 2 % 2 = 1 ↔ ↑j / 2 % 2 = 1)) ∧ (tys (G.typ (G.wd x y z)) (↑l / 8) / 16 ≠ 0 ∨ (↑l / 4 % 2 = 1 ↔ ↑j / 4 % 2 = 1)) ↔ …
  have := G.typ_mem (G.wd x y z)
  --> this : G.typ (G.wd x y z) ∈ Ty
  generalize G.typ _ = ty at this; clear * - this; revert l j ty; /-> ⊢ ∀ {l j : Fin 32}, ∀ ty ∈ Ty, (↑l / 8 = ↑j / 8 ∧ (tys ty (↑l / 8) % 4 ≠ 0 ∨ (↑l % 2 = 1 ↔ ↑j % 2 = 1))) ∧ (tys ty (↑l / 8) / 4 % 4 ≠ 0 ∨ (↑l / 2 % 2 = 1 ↔ ↑j / 2 % 2 = 1)) ∧ (tys ty (↑l / 8) / 16 ≠ 0 ∨ (↑l / 4 % 2 = 1 ↔ ↑j / 4 % 2 = 1)) ↔ cn ty l = cn ty j -/ decide +kernel

theorem st_site (s) {x y z} (h : x ≤ G.n1 ∧ y ≤ G.n2 ∧ z ≤ G.n3) : ∃ a l, G.In a y z ∧ oct l = s ∧ a + G.m * (l / 8) = x := by
  have := G.dims
  --> this : G.n1 + 1 = 4 * G.m ∧ G.n2 + 1 = G.R ∧ G.n3 + 1 = G.Q ∧ 2 ≤ G.m ∧ 2 ≤ G.R ∧ 2 ≤ G.Q
  obtain ⟨l, p, q⟩ := (by decide +kernel : ∀ s, ∀ q < 4, ∃ l, oct l = s ∧ l.1 / 8 = q) s (x / G.m) (Nat.div_lt_of_lt_mul (by omega))
  --> l : Fin 32;  p : oct l = s;  q : ↑l / 8 = x / G.m
  exact ⟨x % G.m, l, ⟨Nat.mod_lt _ (by omega), by omega⟩, p, q ▸ Nat.mod_add_div ..⟩

theorem site_surj (u) : ∃ w l, G.site w l = u := by
  obtain ⟨s, x, y, z, h, rfl⟩ := st_surj u
  --> s : Bool × Bool × Bool;  x y z : ℕ;  h : x ≤ G.n1 ∧ y ≤ G.n2 ∧ z ≤ G.n3
  --> ⊢ ∃ w l, G.site w l = st s x y z
  obtain ⟨a, l, k, rfl, rfl⟩ := G.st_site s h
  --> a : ℕ;  l : Fin 32;  k : G.In a y z;  h : a + G.m * (↑l / 8) ≤ G.n1 ∧ y ≤ G.n2 ∧ z ≤ G.n3
  --> ⊢ ∃ w l_1, G.site w l_1 = st (oct l) (a + G.m * (↑l / 8)) y z
  exact ⟨_, l, (G.wd_eq k).2 l⟩

def sites (w) := univ.image (G.site w)

theorem indep (w) : tor.Indep (G.sites w) := by
  simp only [Gr.Indep, sites, forall_mem_image]
  --> ⊢ ∀ ⦃x : Fin 32⦄, x ∈ univ → ∀ ⦃x_1 : Fin 32⦄, x_1 ∈ univ → ∀ (c : Bool), ¬tor.R (G.site w x) (G.site w x_1) c
  obtain ⟨x, y, z, h, rfl⟩ := G.wd_surj w
  --> x y z : ℕ;  h : G.In x y z
  --> ⊢ ∀ ⦃x_1 : Fin 32⦄, x_1 ∈ univ → ∀ ⦃x_2 : Fin 32⦄, x_2 ∈ univ → ∀ (c : Bool), ¬tor.R (G.site (G.wd x y z) x_1) (G.site (G.wd x y z) x_2) c
  rintro l - j - m ⟨s, _, _, _, _, _, _, e, f, p, q, n⟩
  --> l j : Fin 32;  m : Bool;  s : Bool × Bool × Bool;  e : G.site (G.wd x y z) l = st s w✝⁵ w✝⁴ w✝³
  --> f : G.site (G.wd x y z) j = st s w✝² w✝¹ w✝;  p : w✝⁵ ≤ G.n1 ∧ w✝⁴ ≤ G.n2 ∧ w✝³ ≤ G.n3
  --> q : w✝² ≤ G.n1 ∧ w✝¹ ≤ G.n2 ∧ w✝ ≤ G.n3;  n : Nb w✝⁵ w✝⁴ w✝³ w✝² w✝¹ w✝ m  ⊢ False
  simp only [G.wd_eq h, st, Prod.mk.injEq, emb_eq, G.in_box h l, G.in_box h j, p, q] at e f
  --> e : (x + G.m * (↑l / 8) = w✝⁵ ∧ (x + G.m * (↑l / 8) = 0 ∨ x + G.m * (↑l / 8) = G.n1 ∨ (oct l).1 = s.1)) ∧ (y = w✝⁴ ∧ (y = 0 ∨ y = G.n2 ∨ (oct l).2.1 = s.2.1)) ∧ z = w✝³ ∧ (z = 0 ∨ z = G.n3 ∨ (oct l).2.2 = s.2.2)
  --> f : (x + G.m * (↑j / 8) = w✝² ∧ (x + G.m * (↑j / 8) = 0 ∨ x + G.m * (↑j / 8) = G.n1 ∨ (oct j).1 = s.1)) ∧ (y = w✝¹ ∧ (y = 0 ∨ y = G.n2 ∨ (oct j).2.1 = s.2.1)) ∧ z = w✝ ∧ (z = 0 ∨ z = G.n3 ∨ (oct j).2.2 = s.2.2)
  rw [Nb, ← e.1.1, ← e.2.1.1, ← e.2.2.1, ← f.1.1, ← f.2.1.1, ← f.2.2.1] at n
  --> n : m.toNat = 0 ∧ (x + G.m * (↑j / 8) = x + G.m * (↑l / 8) + 1 ∧ y = y ∧ z = z ∨ x + G.m * (↑j / 8) = x + G.m * (↑l / 8) ∧ y = y + 1 ∧ z = z ∨ x + G.m * (↑j / 8) = x + G.m * (↑l / 8) ∧ y = y ∧ z = z + 1) ∨ m.toNat = 1 ∧ x + G.m * (↑l / 8) = x + G.m * (↑j / 8) + 1 ∧ y = y + 1 ∧ z = z + 1
  have := quarter G.m l; have := quarter G.m j; have := ok.dim.1; clear e f; /-> this✝¹ : ↑l / 8 = 0 ∧ G.m * (↑l / 8) = 0 ∨ ↑l / 8 = 1 ∧ G.m * (↑l / 8) = G.m ∨ ↑l / 8 = 2 ∧ G.m * (↑l / 8) = G.m * 2 ∨ ↑l / 8 = 3 ∧ G.m * (↑l / 8) = G.m * 3;  this✝ : ↑j / 8 = 0 ∧ G.m * (↑j / 8) = 0 ∨ ↑j / 8 = 1 ∧ G.m * (↑j / 8) = G.m ∨ ↑j / 8 = 2 ∧ G.m * (↑j / 8) = G.m * 2 ∨ ↑j / 8 = 3 ∧ G.m * (↑j / 8) = G.m * 3;  this : 2 ≤ G.m -/ omega

theorem prod_sites (w) (f : G.V → ℝ) : ∏ u ∈ G.sites w, f u = ∏ l, if cn (G.typ w) l = l then f (G.site w l) else 1 := by
  have c (l) := (cn_facts _ (G.typ_mem w) l).1
  --> c : ∀ (l : Fin 32), cn (G.typ w) (cn (G.typ w) l) = cn (G.typ w) l
  rw [← prod_filter]
  --> ⊢ ∏ u ∈ G.sites w, f u = ∏ a with cn (G.typ w) a = a, f (G.site w a)
  refine (prod_nbij (G.site w) (by simp [sites]) (by simp +contextual [Set.InjOn, site_inj]) (forall_mem_image.2 fun l _ => ?_) (by simp)).symm
  --> l : Fin 32;  x✝ : l ∈ univ  ⊢ G.site w l ∈ G.site w '' ↑{a | cn (G.typ w) a = a}
  exact ⟨cn (G.typ w) l, by simp [site_inj, c]⟩

def laneOf (w u) := cn (G.typ w) (Function.invFun (G.site w) u)
@[simp] theorem laneOf_site (w) : G.laneOf w (G.site w l) = cn (G.typ w) l := (G.site_inj.1 (Function.invFun_eq ⟨l, rfl⟩)).2

def wt : (G.V → Bool) → ℝ := ox (log (odds G.k1)) (log (odds G.k2)) (log (odds G.k3))

theorem balance {Λ X w} (v : tor.Valid Λ X) (u : tor.Up X (G.site w l)) : let t := tys (G.typ w) (l / 8)
    G.wt (tog {G.site w l} X) * (dnw G.k1 (t % 4) * dnw G.k2 (t / 4 % 4) * dnw G.k3 (t / 16)) =
      G.wt X * (upw G.k1 (t % 4) * upw G.k2 (t / 4 % 4) * upw G.k3 (t / 16)) := by
  obtain ⟨x, y, z, h, rfl⟩ := G.wd_surj w
  --> x y z : ℕ;  h : G.In x y z;  u : tor.Up X (G.site (G.wd x y z) l)
  --> ⊢ let t := tys (G.typ (G.wd x y z)) (↑l / 8); G.wt (tog {G.site (G.wd x y z) l} X) * … = …
  have b := G.in_box h l
  --> b : x + G.m * (↑l / 8) ≤ G.n1 ∧ y ≤ G.n2 ∧ z ≤ G.n3
  simp only [wt, ox_tog v u, G.tys_eq h l]
  rw [(G.wd_eq h).2, st, ← ok.k1.push (oct l).1 b.1, ← ok.k2.push (oct l).2.1 b.2.1, ← ok.k3.push (oct l).2.2 b.2.2]; ring

def wp (w : ZMod G.W) := w + 1 - if G.typ w % 4 = 2 then ↑G.m else 0
def wm (w : ZMod G.W) := w - 1 + if G.typ w % 4 = 1 then ↑G.m else 0
def raw {α} (σ : G.St) (w) (f : ℕ → ℕ → ℕ → ℕ → ℕ → ℕ → ℕ → ℕ → ℕ → α) := f (σ w) (σ (G.wp w)) (σ (w + G.m)) (σ (w + G.m * G.R))
  (σ (G.wm w - G.m - G.m * G.R)) (σ (G.wm w)) (σ (w - G.m)) (σ (w - G.m * G.R)) (σ (G.wp w + G.m + G.m * G.R))

theorem reads {σ : G.St} {r : ℕ → ℕ} (h : ∀ j < G.W, r j = σ (k - 1 - j)) : let t := G.typ k
    G.offs (k % G.W) = t ∧ [G.W - 1, if t % 4 = 2 then G.m - 2 else G.W - 2, G.W - 1 - G.m, G.W - 1 - G.m * G.R, if t % 4 = 1 then G.m * G.R else G.m * G.R + G.m,
      if t % 4 = 1 then G.W - G.m else 0, G.m - 1, G.m * G.R - 1, if t % 4 = 2 then G.W - G.m * G.R - 2 else G.W - G.m * G.R - G.m - 2].map r = G.raw σ k ([·, ·, ·, ·, ·, ·, ·, ·, ·]) := by
  have s := G.sizes
  --> s : 2 ≤ G.m ∧ G.m * 2 ≤ G.m * G.R ∧ G.m * G.R * 2 ≤ G.W ∧ G.W ≤ 16384
  rw [offs, ← ZMod.val_natCast G.W, ← typ]
  --> ⊢ let t := G.typ ↑k; G.typ ↑k = t ∧ …
  unfold raw wp wm; dsimp only; split_ifs; /-> h✝¹ : G.typ ↑k % 4 = 2;  h✝ : G.typ ↑k % 4 = 1  ⊢ G.typ ↑k = G.typ ↑k ∧ List.map r [G.W - 1, G.m - 2, G.W - 1 - G.m, G.W - 1 - G.m * G.R, G.m * G.R, G.W - G.m, G.m - 1, G.m * G.R - 1, G.W - G.m * G.R - 2] = [σ ↑k, σ (↑k + 1 - ↑G.m), σ (↑k + ↑G.m), σ (↑k + ↑G.m * ↑G.R), σ (↑k - 1 + ↑G.m - ↑G.m - ↑G.m * ↑G.R), σ (↑k - 1 + ↑G.m), σ (↑k - ↑G.m), σ (↑k - ↑G.m * ↑G.R), σ (↑k + 1 - ↑G.m + ↑G.m + ↑G.m * ↑G.R)] -/ omega
  --> h✝¹ : G.typ ↑k % 4 = 2;  h✝ : ¬G.typ ↑k % 4 = 1
  --> ⊢ G.typ ↑k = G.typ ↑k ∧ List.map r [G.W - 1, G.m - 2, G.W - 1 - G.m, G.W - 1 - G.m * G.R, G.m * G.R + G.m, 0, G.m - 1, G.m * G.R - 1, G.W - G.m * G.R - 2] = [σ ↑k, σ (↑k + 1 - ↑G.m), σ (↑k + ↑G.m), σ (↑k + ↑G.m * ↑G.R), σ (↑k - 1 + 0 - ↑G.m - ↑G.m * ↑G.R), σ (↑k - 1 + 0), σ (↑k - ↑G.m), σ (↑k - ↑G.m * ↑G.R), σ (↑k + 1 - ↑G.m + ↑G.m + ↑G.m * ↑G.R)]
  all_goals
    simp (disch := omega) only [List.map, h, Nat.cast_sub]
    simp; ring_nf; simp

def NU (b p q r s) := wor (wor (wxor (wxor b MAXN) p) (wxor (wxor b MAXN) q)) (wor (wxor (wxor b MAXN) r) (wxor b s))
def nU (σ w) := G.raw σ w fun b p q r s _ _ _ _ => let t := G.typ w; let c := MAXN - b
  NU b (right t p c) (if t / 4 % 4 = 2 then c else q) (if t / 16 = 2 then c else r) (if t / 4 % 4 = 1 ∨ t / 16 = 1 then b else left t s b)
def nD (σ w) := G.raw σ w fun b _ _ _ _ p q r s => let t := G.typ w; let c := MAXN - b
  NU b (left t p c) (if t / 4 % 4 = 1 then c else q) (if t / 16 = 1 then c else r) (if t / 4 % 4 = 2 ∨ t / 16 = 2 then b else right t s b)

def Rep (o) (σ : G.St) (X : G.V → Bool) := (∀ w, Wd (σ w)) ∧ ∀ w l, bi o (σ w) l = X (G.site w l)
variable {G} {σ : G.St} {X Y : G.V → Bool}

theorem Rep.update {w} (h : G.Rep o σ X) (v : Wd a) (e : ∀ l, bi o a l = Y (G.site w l)) (k : ∀ u ∉ G.sites w, Y u = X u) :
    G.Rep o (Function.update σ w a) Y := by
  constructor <;> intro u <;> obtain rfl | n := eq_or_ne w u
  --> ⊢ Wd (Function.update σ w a w)
  all_goals first | simp [h.1, n.symm, h.2] | simp [v, e]
  --> u : ZMod G.W;  n : w ≠ u  ⊢ ∀ (l : Fin 32), X (G.site u l) = Y (G.site u l)
  exact fun l => (k _ (by simp [sites, site_inj, n])).symm

theorem Rep.local {y z} (r : G.Rep o σ X) (h : G.In x y z) (l) : let i := x + G.m * (Fin.val l / 8); let F (a b c) := X (st (oct l) a b c)
    (bi o (G.nU σ (G.wd x y z)) l = false ↔ ∀ a b c m, Nb i y z a b c m → a ≤ G.n1 ∧ b ≤ G.n2 ∧ c ≤ G.n3 → (F i y z ^^ F a b c ^^ m)) ∧
    (bi o (G.nD σ (G.wd x y z)) l = false ↔ ∀ a b c m, Nb a b c i y z m → a ≤ G.n1 ∧ b ≤ G.n2 ∧ c ≤ G.n3 → (F i y z ^^ F a b c ^^ m)) := by
  intro i F
  --> i : ℕ;  F : ℕ → ℕ → ℕ → Bool
  --> ⊢ (bi o (G.nU σ (G.wd x y z)) l = false ↔ ∀ (a b c : ℕ) (m : Bool), Nb i y z a b c m → a ≤ G.n1 ∧ b ≤ G.n2 ∧ c ≤ G.n3 → (F i y z ^^ F a b c ^^ m) = true) ∧ (bi o (G.nD σ (G.wd x y z)) l = false ↔ ∀ (a b c : ℕ) (m : Bool), Nb a b c i y z m → a ≤ G.n1 ∧ b ≤ G.n2 ∧ c ≤ G.n3 → (F i y z ^^ F a b c ^^ m) = true)
  have g {w u} {j : Fin 32} (a b c) (k : G.In a b c ∧ j.1 % 8 = l % 8 ∧ a + G.m * (Fin.val j / 8) = u) (e : w = G.wd a b c) : bi o (σ w) j = F u b c := by
    rw [r.2, e, (G.wd_eq k.1).2, k.2.2]; congr 2; have := k.2.1; clear * - this; simp [oct]; /-> this : ↑j % 8 = ↑l % 8  ⊢ (↑j % 2 = 1 ↔ ↑l % 2 = 1) ∧ (↑j / 2 % 2 = 1 ↔ ↑l / 2 % 2 = 1) ∧ (↑j / 4 % 2 = 1 ↔ ↑l / 4 % 2 = 1) -/ omega
  have d := G.dims; have B : i ≤ _ ∧ _ := G.in_box h l
  --> d : G.n1 + 1 = 4 * G.m ∧ G.n2 + 1 = G.R ∧ G.n3 + 1 = G.Q ∧ 2 ≤ G.m ∧ 2 ≤ G.R ∧ 2 ≤ G.Q
  --> B : i ≤ G.n1 ∧ y ≤ G.n2 ∧ z ≤ G.n3
  generalize ht : G.typ (G.wd x y z) = t
  --> t : ℕ;  ht : G.typ (G.wd x y z) = t
  have T : (t % 4 = 1 ↔ x = 0) ∧ (t % 4 = 2 ↔ x + 1 = G.m) ∧ (t / 4 % 4 = 1 ↔ y = 0) ∧ (t / 4 % 4 = 2 ↔ y = G.n2) ∧ (t / 16 = 1 ↔ z = 0) ∧ (t / 16 = 2 ↔ z = G.n3) := by
    rw [← ht, (G.wd_eq h).1]; unfold side; clear * - d; split_ifs <;> simp <;> omega
  have R {w v} (b c) (k : b < G.R ∧ c < G.Q) (wv : Wd v) (e : w = G.wp (G.wd x y z) + G.m * (b - y + G.R * (c - z))) :
      bi o (right t (σ w) v) l = if i = G.n1 then bi o v l else F (i + 1) b c := by
    have := quarter G.m l; have := h.1
    --> this✝ : ↑l / 8 = 0 ∧ G.m * (↑l / 8) = 0 ∨ ↑l / 8 = 1 ∧ G.m * (↑l / 8) = G.m ∨ ↑l / 8 = 2 ∧ G.m * (↑l / 8) = G.m * 2 ∨ ↑l / 8 = 3 ∧ G.m * (↑l / 8) = G.m * 3
    --> this : x < G.m
    rw [(bi_right (r.1 _) wv).2]; rw [wp, ht] at e; simp only [T] at e ⊢; clear T
    --> e : w = (G.wd x y z + 1 - if x + 1 = G.m then ↑G.m else 0) + ↑G.m * (↑b - ↑y + ↑G.R * (↑c - ↑z))
    --> ⊢ (if x + 1 = G.m then if ↑l / 8 = 3 then bi o v l else bi o (σ w) (l + 8) else bi o (σ w) l) = …
    split_ifs at e ⊢ with p <;> first | rfl | omega | skip
    --> p : x + 1 = G.m;  e : w = G.wd x y z + 1 - ↑G.m + ↑G.m * (↑b - ↑y + ↑G.R * (↑c - ↑z))
    --> h✝¹ : ¬↑l / 8 = 3;  h✝ : ¬i = G.n1  ⊢ bi o (σ w) (l + 8) = F (i + 1) b c
    · exact g 0 b c (by have := quarter G.m (l + 8); unfold In; omega) (by simp [e, wd, ← p]; /-> ⊢ (↑x + 1) * (↑y + ↑G.R * ↑z) + (↑x + 1) * (↑b - ↑y + ↑G.R * (↑c - ↑z)) = (↑x + 1) * (↑b + ↑G.R * ↑c) -/ ring)
    --> p : ¬x + 1 = G.m;  e : w = G.wd x y z + 1 - 0 + ↑G.m * (↑b - ↑y + ↑G.R * (↑c - ↑z));  h✝ : ¬i = G.n1
    --> ⊢ bi o (σ w) l = F (i + 1) b c
    · exact g (x + 1) b c (by unfold In; omega) (by simp [e, wd]; /-> ⊢ ↑x + ↑G.m * (↑y + ↑G.R * ↑z) + 1 + ↑G.m * (↑b - ↑y + ↑G.R * (↑c - ↑z)) = ↑x + 1 + ↑G.m * (↑b + ↑G.R * ↑c) -/ ring)
  have L {w v} (b c) (k : b < G.R ∧ c < G.Q) (e : w = G.wm (G.wd x y z) + G.m * (b - y + G.R * (c - z))) :
      bi o (left t (σ w) v) l = if i = 0 then bi o v l else F (i - 1) b c := by
    have := quarter G.m l; have := h.1
    --> this✝ : ↑l / 8 = 0 ∧ G.m * (↑l / 8) = 0 ∨ ↑l / 8 = 1 ∧ G.m * (↑l / 8) = G.m ∨ ↑l / 8 = 2 ∧ G.m * (↑l / 8) = G.m * 2 ∨ ↑l / 8 = 3 ∧ G.m * (↑l / 8) = G.m * 3
    --> this : x < G.m
    rw [(bi_left (r.1 _)).2]; rw [wm, ht] at e; simp only [T] at e ⊢; clear T
    --> e : w = (G.wd x y z - 1 + if x = 0 then ↑G.m else 0) + ↑G.m * (↑b - ↑y + ↑G.R * (↑c - ↑z))
    --> ⊢ (if x = 0 then if ↑l / 8 = 0 then bi o v l else bi o (σ w) (l - 8) else bi o (σ w) l) = …
    split_ifs at e ⊢ with p <;> first | rfl | omega | skip
    --> p : x = 0;  e : w = G.wd x y z - 1 + ↑G.m + ↑G.m * (↑b - ↑y + ↑G.R * (↑c - ↑z));  h✝¹ : ¬↑l / 8 = 0
    --> h✝ : ¬i = 0  ⊢ bi o (σ w) (l - 8) = F (i - 1) b c
    · exact g (G.m - 1) b c (by have := quarter G.m (l - 8); unfold In; omega) (by simp (disch := omega) [e, wd, p]; /-> ⊢ ↑G.m * (↑y + ↑G.R * ↑z) - 1 + ↑G.m + ↑G.m * (↑b - ↑y + ↑G.R * (↑c - ↑z)) = ↑G.m - 1 + ↑G.m * (↑b + ↑G.R * ↑c) -/ ring)
    --> p : ¬x = 0;  e : w = G.wd x y z - 1 + 0 + ↑G.m * (↑b - ↑y + ↑G.R * (↑c - ↑z));  h✝ : ¬i = 0
    --> ⊢ bi o (σ w) l = F (i - 1) b c
    · exact g (x - 1) b c (by unfold In; omega) (by simp (disch := omega) [e, wd]; /-> ⊢ ↑x + ↑G.m * (↑y + ↑G.R * ↑z) - 1 + ↑G.m * (↑b - ↑y + ↑G.R * (↑c - ↑z)) = ↑x - 1 + ↑G.m * (↑b + ↑G.R * ↑c) -/ ring)
  have I {p v w} [Decidable p] (f) (e : ¬p → bi o w l = f) : bi o (if p then v else w) l = if p then bi o v l else f := by split <;> simp_all only [not_false_eq_true]
  have w := r.1; obtain ⟨_, _, _⟩ := id h
  --> w : ∀ (w : ZMod G.W), Wd (σ w);  left✝¹ : x < G.m;  left✝ : y < G.R;  right✝ : z < G.Q
  unfold nU nD raw NU; simp only [ht, T]; clear T
  simp (disch := simp [w, (bi_left _).1, (bi_right _ _).1]) only [bi_or, bi_xor]
  rw [R y z h.2 wd_not, L y z h.2, I (F i (y + 1) z), I (F i y (z + 1)), I _ fun _ => L (y - 1) (z - 1) (by omega) (by simp (disch := omega); /-> x✝ : ¬(y = 0 ∨ z = 0)  ⊢ G.wm (G.wd x y z) - ↑G.m - ↑G.m * ↑G.R = G.wm (G.wd x y z) + ↑G.m * (-1 + -↑G.R) -/ ring),
    I (F i (y - 1) z), I (F i y (z - 1)), I _ fun _ => R (y + 1) (z + 1) (by omega) (w _) (by simp; ring), bi_not (w _), g x y z ⟨h, rfl, (rfl : _ = i)⟩ rfl]
  any_goals intro; exact g x _ _ (by unfold In; omega) (by simp (disch := omega) [wd]; ring)
  rotate_left; simp; /-> ⊢ G.wp (G.wd x y z) = G.wp (G.wd x y z) + ↑G.m * (↑y - ↑y + ↑G.R * (↑z - ↑z)) -/ simp
  clear_value i F; clear * - B
  constructor <;> refine ⟨fun h a b c m n k => ?_, fun h => ?_⟩
  --> h : (((F i y z ^^ bi o 18446744073709551615 l ^^ if i = G.n1 then !F i y z else F (i + 1) y z) || F i y z ^^ bi o 18446744073709551615 l ^^ if y = G.n2 then !F i y z else F i (y + 1) z) || ((F i y z ^^ bi o 18446744073709551615 l ^^ if z = G.n3 then !F i y z else F i y (z + 1)) || F i y z ^^ if y = 0 ∨ z = 0 then F i y z else if i = 0 then F i y z else F (i - 1) (y - 1) (z - 1))) = false
  --> a b c : ℕ;  m : Bool;  n : Nb i y z a b c m;  k : a ≤ G.n1 ∧ b ≤ G.n2 ∧ c ≤ G.n3
  --> ⊢ (F i y z ^^ F a b c ^^ m) = true
  any_goals cases m <;> simp [Nb] at n h ⊢ <;> grind
  --> h : ∀ (a b c : ℕ) (m : Bool), Nb i y z a b c m → a ≤ G.n1 ∧ b ≤ G.n2 ∧ c ≤ G.n3 → (F i y z ^^ F a b c ^^ m) = true
  --> ⊢ (((F i y z ^^ bi o 18446744073709551615 l ^^ if i = G.n1 then !F i y z else F (i + 1) y z) || F i y z ^^ bi o 18446744073709551615 l ^^ if y = G.n2 then !F i y z else F i (y + 1) z) || ((F i y z ^^ bi o 18446744073709551615 l ^^ if z = G.n3 then !F i y z else F i y (z + 1)) || F i y z ^^ if y = 0 ∨ z = 0 then F i y z else if i = 0 then F i y z else F (i - 1) (y - 1) (z - 1))) = false
  on_goal 1 => replace h := And.intro (.intro (h (i + 1) y z false) (h i (y + 1) z false) : _ ∧ _) (And.intro (h i y (z + 1) false) (h (i - 1) (y - 1) (z - 1) true))
  on_goal 2 => replace h := And.intro (.intro (h (i - 1) y z false) (h i (y - 1) z false) : _ ∧ _) (And.intro (h i y (z - 1) false) (h (i + 1) (y + 1) (z + 1) true))
  all_goals simp [Nb] at h ⊢; and_intros <;> grind

theorem Rep.free (r : G.Rep o σ X) (w l) : (tor.Up X (G.site w l) ↔ ∀ j, cn (G.typ w) j = cn (G.typ w) l → bi o (G.nU σ w) j = false) ∧
    (tor.Dn X (G.site w l) ↔ ∀ j, cn (G.typ w) j = cn (G.typ w) l → bi o (G.nD σ w) j = false) := by
  constructor <;> refine ⟨fun u j e => ?_, ?_⟩
  --> u : tor.Up X (G.site w l);  j : Fin 32;  e : cn (G.typ w) j = cn (G.typ w) l
  --> ⊢ bi o (G.nU σ w) j = false
  any_goals
    rw [← G.site_inj.2 ⟨rfl, e⟩] at u
    obtain ⟨x, y, z, h, rfl⟩ := G.wd_surj w
    simp only [r.local h j, G.wd_eq h] at u ⊢
    exact fun a b c m n k => u _ _ (edge _ _ _ _ _ _ _ _ (by simp only [k, n, G.in_box h j, and_self]))
  --> ⊢ (∀ (j : Fin 32), cn (G.typ w) j = cn (G.typ w) l → bi o (G.nU σ w) j = false) → tor.Up X (G.site w l)
  rintro u _ m ⟨s, x, y, z, a, b, c, e, rfl, p, q, n⟩; swap; rintro u _ m ⟨s, a, b, c, x, y, z, rfl, e, q, p, n⟩
  --> u : ∀ (j : Fin 32), cn (G.typ w) j = cn (G.typ w) l → bi o (G.nD σ w) j = false;  m : Bool
  --> s : Bool × Bool × Bool;  a b c x y z : ℕ;  e : G.site w l = st s x y z
  --> q : a ≤ G.n1 ∧ b ≤ G.n2 ∧ c ≤ G.n3;  p : x ≤ G.n1 ∧ y ≤ G.n2 ∧ z ≤ G.n3;  n : Nb a b c x y z m
  --> ⊢ (X (G.site w l) ^^ X (st s a b c) ^^ m) = true
  all_goals
    obtain ⟨x, j, h, rfl, rfl⟩ := G.st_site s p
    obtain ⟨rfl, k⟩ := G.site_inj.1 (e.trans ((G.wd_eq h).2 j).symm)
    specialize u j k.symm
    simp only [r.local h j] at u
    exact e ▸ u a b c m n q

end Par
end
end SP
end

section -- U.Cftp

/-! One step of the coupling from the past. -/
namespace SP
open Numerics Chance Finset Real
noncomputable section
variable {a b x k q ty nz : ℕ} {l : Fin 32} {o : Bool} {d : Draw}

theorem Dep.app {α β S} {F : Draw → α → β} {X} (h : Dep S F) (k : Dep S X) : Dep S fun d => F d (X d) := h.map2 k id
macro "deps " t:tactic : tactic => `(tactic| repeat' with_reducible first | exact Dep.const _ | $t:tactic | apply Dep.app)

def Mn (k : ℕ) (f : ℕ → ℝ) := (∑ x ∈ range (2 ^ k), f x) / (2 ^ k : ℕ)

theorem Mn_add (a b f) : Mn (a + b) f = Mn a fun x => Mn b fun y => f (x * 2 ^ b + y) := by
  simp [Mn, pow_add, sum_blocks, ← sum_div]; /-> ⊢ (∑ t ∈ range (2 ^ a), ∑ w ∈ range (2 ^ b), f (t * 2 ^ b + w)) / (2 ^ a * 2 ^ b) = (∑ t ∈ range (2 ^ a), ∑ w ∈ range (2 ^ b), f (t * 2 ^ b + w)) / 2 ^ b / 2 ^ a -/ ring

theorem Mn_mul (f g : ℕ → ℝ) : Mn (a + b) (fun x => f (x % 2 ^ b) * g (x / 2 ^ b)) = Mn b f * Mn a g := by
  rw [Mn_add]
  --> ⊢ (Mn a fun x => Mn b fun y => f ((x * 2 ^ b + y) % 2 ^ b) * g ((x * 2 ^ b + y) / 2 ^ b)) = Mn b f * Mn a g
  simp +contextual only [Mn, fun x y (h : y ∈ range (2 ^ b)) => @block_div x _ _ (mem_range.1 h), ← sum_mul, ← sum_div, ← mul_sum]; /-> ⊢ ((∑ i ∈ range (2 ^ b), f i) * ∑ i ∈ range (2 ^ a), g i) / ↑(2 ^ b) / ↑(2 ^ a) = (∑ i ∈ range (2 ^ b), f i) / ↑(2 ^ b) * ((∑ i ∈ range (2 ^ a), g i) / ↑(2 ^ a)) -/ ring

theorem Mn_digits (k w v n) (f : ℕ → ℕ → ℝ) (h : v ≤ w ∧ ∀ s < n, w * s + v ≤ k := by decide) :
    Mn k (fun x => ∏ s ∈ range n, f s (x / 2 ^ (w * s) % 2 ^ v)) = ∏ s ∈ range n, Mn v (f s) := by
  induction n generalizing k with
  --> h : v ≤ w ∧ ∀ s < 0, w * s + v ≤ k
  --> ⊢ (Mn k fun x => ∏ s ∈ range 0, f s (x / 2 ^ (w * s) % 2 ^ v)) = ∏ s ∈ range 0, Mn v (f s)
  | zero => simp [Mn]
  | succ n ih =>
    --> ih : ∀ (k : ℕ), (v ≤ w ∧ ∀ s < n, w * s + v ≤ k) → (Mn k fun x => ∏ s ∈ range n, f s (x / 2 ^ (w * s) % 2 ^ v)) = ∏ s ∈ range n, Mn v (f s)
    --> h : v ≤ w ∧ ∀ s < n + 1, w * s + v ≤ k
    --> ⊢ (Mn k fun x => ∏ s ∈ range (n + 1), f s (x / 2 ^ (w * s) % 2 ^ v)) = ∏ s ∈ range (n + 1), Mn v (f s)
    obtain ⟨j, rfl⟩ : ∃ j, k = j + v + w * n := ⟨k - v - w * n, by have := h.2 n; /-> this : n < n + 1 → w * n + v ≤ k  ⊢ k = k - v - w * n + v + w * n -/ omega⟩
    --> ⊢ (Mn (j + v + w * n) …) = ∏ s ∈ range (n + 1), Mn v (f s)
    have l (s) (_ : s < n) : w * s + v ≤ w * n := by nlinarith [h.1]
    rw [prod_range_succ, ← ih _ ⟨h.1, l⟩, ← show Mn v (f n) * Mn j 1 = Mn v (f n) by simp [Mn], ← Mn_mul, ← Mn_mul]
    --> ⊢ … = Mn (j + v + w * n) fun x => (∏ s ∈ range n, f s (x % 2 ^ (w * n) / 2 ^ (w * s) % 2 ^ v)) * (f n (x / 2 ^ (w * n) % 2 ^ v) * 1 (x / 2 ^ (w * n) / 2 ^ v))
    simp only [prod_range_succ, Pi.one_apply, mul_one]
    --> ⊢ (Mn (j + v + w * n) fun x => (∏ s ∈ range n, f s (x / 2 ^ (w * s) % 2 ^ v)) * f n (x / 2 ^ (w * n) % 2 ^ v)) = Mn (j + v + w * n) fun x => … * f n (x / 2 ^ (w * n) % 2 ^ v)
    congr! 5 with x s m
    --> x s : ℕ;  m : s ∈ range n  ⊢ x / 2 ^ (w * s) % 2 ^ v = x % 2 ^ (w * n) / 2 ^ (w * s) % 2 ^ v
    refine Nat.eq_of_testBit_eq fun i => ?_
    --> i : ℕ  ⊢ (x / 2 ^ (w * s) % 2 ^ v).testBit i = (x % 2 ^ (w * n) / 2 ^ (w * s) % 2 ^ v).testBit i
    simp only [Nat.testBit_mod_two_pow, Nat.testBit_div_two_pow]; /-> ⊢ (decide (i < v) && x.testBit (i + w * s)) = (decide (i < v) && (decide (i + w * s < w * n) && x.testBit (i + w * s))) -/ grind

theorem Ex_range {F : ℕ → Draw → ℝ} (blk : ℕ → ℕ) (h : ∀ k, Dep {j | blk j = k} (F k)) (n) :
    Ex (fun d => ∏ k ∈ range n, F k d) = ∏ k ∈ range n, Ex (F k) := by
  induction n with
  --> ⊢ (Ex fun d => ∏ k ∈ range 0, F k d) = ∏ k ∈ range 0, Ex (F k)
  | zero => simp
  --> ih : (Ex fun d => ∏ k ∈ range n, F k d) = ∏ k ∈ range n, Ex (F k)
  --> ⊢ (Ex fun d => ∏ k ∈ range (n + 1), F k d) = ∏ k ∈ range (n + 1), Ex (F k)
  | succ n ih => simp only [prod_range_succ, ← ih]; /-> ⊢ (Ex fun d => (∏ k ∈ range n, F k d) * F n d) = (Ex fun d => ∏ k ∈ range n, F k d) * Ex (F n) -/ exact Ex_mul (S := {j | blk j < n}) (.prod fun k _ => (h k).mono (by grind)) (h n) (by grind)

theorem det_eq {K lo hi R acc n} (d j r) (h : lo ≤ r ∧ r ≤ hi) : det a K x lo hi R acc n ≠ 65536 → det a K x lo hi R acc n = dec d j a K x r R acc n := by
  induction n generalizing x lo hi R acc r with rw [det, dec]
  | zero => simp
  --> ih : ∀ {x lo hi R acc : ℕ} (r : ℕ), lo ≤ r ∧ r ≤ hi → det a K x lo hi R acc n ≠ 65536 → det a K x lo hi R acc n = dec d j a K x r R acc n
  --> ⊢ (long)
  | succ n ih => have := Nat.div_le_div_right (c := K) h.2; /-> this : r / K ≤ hi / K  ⊢ (long) -/ split_ifs <;> first | exact ih _ (by omega) | omega

def cm (t : ℕ) := canon (t - t / 2 % 2) % 65536

theorem cm_facts : ∀ ty ∈ Ty, ∀ l : Fin 32, (ev (cm ty) l → cn (ty - ty / 2 % 2) l = l) ∧ let t := tys ty (l / 8)
    t ∈ Ty ∧ t - t / 2 % 2 ∈ Ty ∧ (cn (t - t / 2 % 2) ⟨l % 8, by omega⟩).1 = cn ty l % 8 ∧ (cm t).testBit (2 * (l % 8)) = decide (cn ty l = l) := by
  decide +kernel

theorem bi_pin (t : ty ∈ Ty) (h : Wd x) : Wd (pin x ty) ∧ ∀ o l, bi o (pin x ty) l = (tys ty (l / 8) = 21 || bi o x l) := by
  simp only [(by decide +kernel : ∀ ty ∈ Ty, ∀ l : Fin 32, tys ty (l / 8) = 21 ↔ ty = 21 ∧ l.1 / 8 = 0) ty t]
  --> ⊢ Wd (pin x ty) ∧ ∀ (o : Bool) (l : Fin 32), bi o (pin x ty) l = (decide (ty = 21 ∧ ↑l / 8 = 0) || bi o x l)
  unfold pin; split; swap; /-> h✝ : ¬ty = 21  ⊢ Wd x ∧ ∀ (o : Bool) (l : Fin 32), bi o x l = (decide (ty = 21 ∧ ↑l / 8 = 0) || bi o x l) -/ simp [*]
  --> h✝ : ty = 21
  --> ⊢ Wd (65535 + x / 65536 * 65536) ∧ ∀ (o : Bool) (l : Fin 32), bi o (65535 + x / 65536 * 65536) l = …
  refine (bi_cat (fun s => if s = 0 then MAXN else x / 2 ^ (16 * s)) (by unfold Wd at h; norm_num; omega)).imp id fun h o l => ?_
  --> h : ∀ (o : Bool) (l : Fin 32), bi o (65535 + x / 65536 * 65536) l = bi o (if ↑l / 8 = 0 then 18446744073709551615 else x / 2 ^ (16 * (↑l / 8))) ⟨↑l % 8, ⋯⟩
  --> o : Bool;  l : Fin 32
  rw [h]; /-> ⊢ bi o (if ↑l / 8 = 0 then 18446744073709551615 else x / 2 ^ (16 * (↑l / 8))) ⟨↑l % 8, ⋯⟩ = … -/ split_ifs with k <;> simp [‹ty = 21›, k, bi_seg rfl]

namespace Par
variable (G : Par)
def qv (d) (q t s x : ℕ) := if t = 0 then x else
  dec d (1024 * q + 1 + 130 * s) (G.cdn t) (G.csum t) (cm t) (x % 2 ^ 12 * 2 ^ 51 + randint d (1024 * q + 1 + 130 * s) (2 ^ 51)) (2 ^ 63) 0 128
def rb (d q) (nz ty l : ℕ) := (G.qv d q (tys ty (l / 8)) (l / 8) (nz / 2 ^ (16 * (l / 8)) % 2 ^ 15)).testBit (2 * (l % 8))
def pdn (t : ℕ) : ℝ := G.cdn t / G.csum t

theorem qv_dep (q t s x) : Dep {j | 1024 * q + 130 * s < j ∧ j < 1024 * q + 130 * s + 130} (G.qv · q t s x) :=
  .ite _ (.const _) (.bind (.randint (by grind) _) (fun r d => dec d _ _ _ _ (_ + r) _ _ _) fun _ => (dec_dep ..).mono (by grind))

theorem look_eq (d q t s) {u lo hi} (h : u = t ∧ ∀ r < 2 ^ 51, let x := nz / 2 ^ (16 * s) % 4096 * 2251799813685248 + r; lo ≤ x ∧ x ≤ hi) :
    G.look u lo hi < 65536 → G.look u lo hi = G.slow d t q s nz := by
  rw [h.1, look]; split_ifs with n; /-> n : det (G.cdn t) (G.csum t) (canon (t - t / 2 % 2) % 65536) lo hi 9223372036854775808 0 128 = 65536  ⊢ 65536 < 65536 → 65536 = G.slow d t q s nz -/ simp
  --> n : ¬det (G.cdn t) (G.csum t) (canon (t - t / 2 % 2) % 65536) lo hi 9223372036854775808 0 128 = 65536
  --> ⊢ sall (dup (det (G.cdn t) (G.csum t) (canon (t - t / 2 % 2) % 65536) lo hi 9223372036854775808 0 128)) (t - t / 2 % 2) 0 % 65536 < 65536 → sall (dup (det (G.cdn t) (G.csum t) (canon (t - t / 2 % 2) % 65536) lo hi 9223372036854775808 0 128)) (t - t / 2 % 2) 0 % 65536 = G.slow d t q s nz
  rw [slow, two_eq, det_eq d (1024 * q + 1 + 130 * s) _ (h.2 _ (randint_lt d (1024 * q + 1 + 130 * s) (by simp))) n]; simp

theorem rough_eq (d q t s) (h : k = t * 512 + nz / 2 ^ (16 * s) / 8 % 512) : G.rough k < 65536 → G.rough k = G.slow d t q s nz := by
  unfold rough; split; simp; /-> h✝ : ¬(k / 512 % 4 = 3 ∨ k / 2048 % 4 = 3)  ⊢ G.look (k / 512) (k % 512 * 18014398509481984) (k % 512 * 18014398509481984 + (18014398509481984 - 1)) < 65536 → G.look (k / 512) (k % 512 * 18014398509481984) (k % 512 * 18014398509481984 + (18014398509481984 - 1)) = G.slow d t q s nz -/ exact G.look_eq _ _ _ _ ⟨by omega, fun _ _ => by omega⟩

theorem fine_eq (d q t s) (h : k = t * 4096 + nz / 2 ^ (16 * s) % 4096) : G.fine k < 65536 → G.fine k = G.slow d t q s nz := by
  unfold fine; split; simp; /-> h✝ : G.rd1 (k / 8) < 65536 ∨ k / 4096 % 4 = 3 ∨ k / 16384 % 4 = 3  ⊢ G.rough (k / 8) < 65536 → G.rough (k / 8) = G.slow d t q s nz -/ exacts [G.rough_eq _ _ _ _ (by omega), G.look_eq _ _ _ _ ⟨by omega, fun _ _ => by omega⟩]

theorem pat_eq {t s} (h : k = t * 4096 + nz / 2 ^ (16 * s) % 4096) : G.pat d (G.fine k) t q s nz = G.slow d t q s nz :=
  ite_eq_right_iff.2 (G.fine_eq _ _ _ _ h)

theorem pats_eq (t : ty ∈ Ty) : G.pats d ty q nz = let f (s) := G.slow d (tys ty s) q s nz % 65536; f 0 + f 1 * 65536 + f 2 * 4294967296 + f 3 * K48 := by
  obtain ⟨a, b, c, e, f⟩ := (by decide +kernel : ∀ ty ∈ Ty, ty % 64 = ty ∧ tys ty 0 = ty / 4 * 4 + ty % 2 ∧ tys ty 1 = ty / 4 * 4 ∧ tys ty 2 = ty / 4 * 4 ∧ tys ty 3 = ty / 2 * 2) ty t
  --> a : ty % 64 = ty;  b : tys ty 0 = ty / 4 * 4 + ty % 2;  c : tys ty 1 = ty / 4 * 4
  --> e : tys ty 2 = ty / 4 * 4;  f : tys ty 3 = ty / 2 * 2
  rw [pats, a, ite_eq_iff']
  refine ⟨fun ⟨a, b, c, e⟩ => ?_, fun _ => by simp [pats2, pat_eq, b, c, e, f]⟩
  --> x✝ : (if ty % 4 = 1 then G.rd2 (ty * 512 + nz / 8 % 512) else G.rd3 (ty / 4 * 4 * 4096 + nz / 1 % 4096)) < 65536 ∧ G.rd4 (ty / 4 * 4 * 4096 + nz / 65536 % 4096) < 65536 ∧ G.rd5 (ty / 4 * 4 * 4096 + nz / 4294967296 % 4096) < 65536 ∧ (if ty % 4 = 2 then G.rd6 (ty * 512 + nz / 2251799813685248 % 512) else G.rd7 (ty / 4 * 4 * 4096 + nz / 281474976710656 % 4096)) < 65536
  --> a : (if ty % 4 = 1 then G.rd2 (ty * 512 + nz / 8 % 512) else G.rd3 (ty / 4 * 4 * 4096 + nz / 1 % 4096)) < 65536
  --> b : G.rd4 (ty / 4 * 4 * 4096 + nz / 65536 % 4096) < 65536
  --> c : G.rd5 (ty / 4 * 4 * 4096 + nz / 4294967296 % 4096) < 65536
  --> e : (if ty % 4 = 2 then G.rd6 (ty * 512 + nz / 2251799813685248 % 512) else G.rd7 (ty / 4 * 4 * 4096 + nz / 281474976710656 % 4096)) < 65536
  --> ⊢ (if ty % 4 = 1 then G.rd2 (ty * 512 + nz / 8 % 512) else G.rd3 (ty / 4 * 4 * 4096 + nz / 1 % 4096)) + G.rd4 (ty / 4 * 4 * 4096 + nz / 65536 % 4096) * 65536 + G.rd5 (ty / 4 * 4 * 4096 + nz / 4294967296 % 4096) * 4294967296 + (if ty % 4 = 2 then G.rd6 (ty * 512 + nz / 2251799813685248 % 512) else G.rd7 (ty / 4 * 4 * 4096 + nz / 281474976710656 % 4096)) * 281474976710656 = …
  have m {x y : ℕ} (l : x < 65536) (h : x < 65536 → x = y) : x = y % 65536 := by clear * - l h; omega
  refine congr($(m a ?_) + $(m b ?_) * _ + $(m c ?_) * _ + $(m e ?_) * _) <;> clear * - <;> simp [tys] <;> try split
  --> h✝ : ty % 4 = 1
  --> ⊢ G.rough (ty * 512 + nz / 8 % 512) < 65536 → G.rough (ty * 512 + nz / 8 % 512) = G.slow d ty q 0 nz
  all_goals first | with_reducible refine G.rough_eq _ _ _ _ ?_ | refine G.fine_eq _ _ _ _ ?_
  --> ⊢ ty * 512 + nz / 8 % 512 = ty * 512 + nz / 2 ^ (16 * 0) / 8 % 512
  all_goals simp [Nat.div_div_eq_div_mul]

theorem rb_word (t : ty ∈ Ty) (h : Wd nz) : bi o (if tys ty (l / 8) = 0 then dup nz / 2 ^ (16 * (l.1 / 8)) else
    G.slow d (tys ty (l / 8)) q (l / 8) nz) ⟨l % 8, by omega⟩ = G.rb d q nz ty (cn ty l) := by
  obtain ⟨-, a, b⟩ := cn_facts ty t l
  --> a : ↑(cn ty l) / 8 = ↑l / 8;  b : tys ty (↑l / 8) = 0 → cn ty l = l
  obtain ⟨-, c, e, f, -⟩ := cm_facts ty t l
  --> c : tys ty (↑l / 8) ∈ Ty;  e : tys ty (↑l / 8) - tys ty (↑l / 8) / 2 % 2 ∈ Ty
  --> f : ↑(cn (tys ty (↑l / 8) - tys ty (↑l / 8) / 2 % 2) ⟨↑l % 8, ⋯⟩) = ↑(cn ty l) % 8
  rw [rb, a, qv]; split_ifs with z
  --> z : tys ty (↑l / 8) = 0
  --> ⊢ bi o (dup nz / 2 ^ (16 * (↑l / 8))) ⟨↑l % 8, ⋯⟩ = (nz / 2 ^ (16 * (↑l / 8)) % 2 ^ 15).testBit (2 * (↑(cn ty l) % 8))
  · rw [bi_seg rfl, bi_dup h, b z, Nat.testBit_mod_two_pow, Nat.testBit_div_two_pow, decide_eq_true (by omega), Bool.true_and, ev]; congr 1; /-> ⊢ 2 * ↑l = 2 * (↑l % 8) + 16 * (↑l / 8) -/ omega
  --> z : ¬tys ty (↑l / 8) = 0
  --> ⊢ bi o (G.slow d (tys ty (↑l / 8)) q (↑l / 8) nz) ⟨↑l % 8, ⋯⟩ = (dec d (1024 * q + 1 + 130 * (↑l / 8)) (G.cdn (tys ty (↑l / 8))) (G.csum (tys ty (↑l / 8))) (cm (tys ty (↑l / 8))) (nz / 2 ^ (16 * (↑l / 8)) % 2 ^ 15 % 2 ^ 12 * 2 ^ 51 + randint d (1024 * q + 1 + 130 * (↑l / 8)) (2 ^ 51)) (2 ^ 63) 0 128).testBit (2 * (↑(cn ty l) % 8))
  have i (j a K r) := dec_inv (d := d) j a K (cm (tys ty (l / 8))) r K63 0 128 (by unfold Wd cm; omega) (by simp)
  --> i : ∀ (j a K r : ℕ), Wd (dec d j a K (cm (tys ty (↑l / 8))) r 9223372036854775808 0 128) ∧ ∀ i < 64, (cm (tys ty (↑l / 8))).testBit i = false → (dec d j a K (cm (tys ty (↑l / 8))) r 9223372036854775808 0 128).testBit i = Nat.testBit 0 i
  have s (x) : bi o (x % 65536) ⟨l % 8, by omega⟩ = bi o x ⟨l % 8, by omega⟩ := by simpa using @bi_seg (x % 65536) x ⟨l % 8, by omega⟩ o
  rw [slow, s, ← cm, bi_spread (x := dup _) e wd_or, bi_dup (i ..).1, ev, f]; /-> ⊢ ((dec d (1024 * q + 1 + 130 * (↑l / 8)) (G.cdn (tys ty (↑l / 8))) (G.csum (tys ty (↑l / 8))) (cm (tys ty (↑l / 8))) (nz / two (16 * (↑l / 8)) % 4096 * 2251799813685248 + randint d (1024 * q + 1 + 130 * (↑l / 8)) 2251799813685248) 9223372036854775808 0 128).testBit (2 * (↑(cn ty l) % 8)) ^^ bi o 0 ⟨↑l % 8, ⋯⟩) = … -/ simp
  --> ⊢ ∀ (l_1 : Fin 32), bi o (dup (dec d (1024 * q + 1 + 130 * (↑l / 8)) (G.cdn (tys ty (↑l / 8))) (G.csum (tys ty (↑l / 8))) (cm (tys ty (↑l / 8))) (nz / two (16 * (↑l / 8)) % 4096 * 2251799813685248 + randint d (1024 * q + 1 + 130 * (↑l / 8)) 2251799813685248) 9223372036854775808 0 128)) l_1 = true → cn (tys ty (↑l / 8) - tys ty (↑l / 8) / 2 % 2) l_1 = l_1
  intro j; rw [bi_dup (i ..).1]
  --> j : Fin 32  ⊢ ev … j = true → cn … j = j
  exact fun k => (cm_facts _ c j).1 (by_contra fun n => by simp [ev, (i ..).2 (2 * j) (by omega) (Bool.eq_false_iff.2 n)] at k)

def disp (d) (ty q _t _w b e f g h i j k l nz : ℕ) := if ty = 0 then bulk b e f g h i j k l nz else if ty = 1 then xlo b e f g h i j k l (G.slow d 1 q 0 nz % 65536 + nz / 65536 * 65536) else
  if ty = 2 then xhi b e f g h i j k l (nz % K48 + G.slow d 2 q 3 nz % 65536 * K48) else face ty b e f g h i j k l (G.pats d ty q nz)
def cword (d q nz σ w) := G.raw σ w (G.disp d (G.typ w) q 0 0) nz
def stuck (b u v r S) := let n := wxor r (wor (wxor b MAXN) S); vand (wor u (wxor n S)) (wor v n)
theorem core_eq (b e f g h i j k l r S) : core b e f g h i j k l r S = stuck b (NU b e f g h) (NU b i j k l) r S := by unfold core stuck vand NU; rfl
@[simp] theorem wd_NU (c e f) : Wd (NU a b c e f) := wd_or
@[simp] theorem bi_and (ha : Wd a) (hb : Wd b) : bi o (vand a b) l = (bi o a l && bi o b l) := by simp [vand, *]; /-> ⊢ ((bi o a l || bi o b l) ^^ (bi o a l ^^ bi o b l)) = (bi o a l && bi o b l) -/ cases bi o a l <;> simp

theorem not_eq (h : Wd a) : MAXN - a = wxor a MAXN := bi_ext wd_not wd_xor (by simp [h])

theorem dup_cat (t : ty ∈ Ty) (h : Wd nz) : let F (x) := let f (s) := (if tys ty s = 0 then x / 2 ^ (16 * s) else G.slow d (tys ty s) q s nz) % 65536; f 0 + f 1 * 65536 + f 2 * 4294967296 + f 3 * K48
    dup (F nz) = F (dup nz) := by
  have c (x) := bi_cat (fun s => if tys ty s = 0 then x / 2 ^ (16 * s) else G.slow d (tys ty s) q s nz) rfl
  refine bi_ext wd_or (c _).1 fun o l => ?_
  --> o : Bool;  l : Fin 32
  --> ⊢ bi o (dup ((fun x => …) nz)) l = bi o ((fun x => let f := fun s => (if tys ty s = 0 then x / 2 ^ (16 * s) else G.slow d (tys ty s) q s nz) % 65536; f 0 + f 1 * 65536 + f 2 * 4294967296 + f 3 * 281474976710656) (dup nz)) l
  rw [bi_dup (c _).1, show ev = bi false from rfl, (c _).2, (c _).2, G.rb_word t h, ← G.rb_word (o := false) t h]
  --> ⊢ bi false (if tys ty (↑l / 8) = 0 then nz / 2 ^ (16 * (↑l / 8)) else G.slow d (tys ty (↑l / 8)) q (↑l / 8) nz) ⟨↑l % 8, ⋯⟩ = bi false (if tys ty (↑l / 8) = 0 then dup nz / 2 ^ (16 * (↑l / 8)) else G.slow d (tys ty (↑l / 8)) q (↑l / 8) nz) ⟨↑l % 8, ⋯⟩
  split; rw [bi_seg rfl, bi_seg rfl, bi_dup h]; /-> h✝ : tys ty (↑l / 8) = 0  ⊢ bi false nz l = ev nz l -/ all_goals rfl

variable [ok : G.Ok]
theorem cword_eq (d q) {σ : G.St} {w} (h : Wd nz) (b : Wd (σ w)) : ∃ r, (∀ o l, bi o r l = G.rb d q nz (G.typ w) (cn (G.typ w) l)) ∧
    ∃ S, (S < 2 ^ 64 ∧ ∀ o l, bi o S l = decide (tys (G.typ w) (l / 8) ≠ 0)) ∧
    G.cword d q nz σ w = sall (pin (stuck (σ w) (G.nU σ w) (G.nD σ w) r S) (G.typ w)) (G.typ w) (MAXN - σ w) := by
  have t := G.typ_mem w
  --> t : G.typ w ∈ Ty
  unfold cword nU nD raw disp
  generalize G.typ w = ty at *
  --> ty : ℕ;  t : ty ∈ Ty  ⊢ (long)
  refine ⟨_, fun o l => ((bi_cat (fun s => if tys ty s = 0 then dup nz / 2 ^ (16 * s) else G.slow d (tys ty s) q s nz) rfl).2 o l).trans (G.rb_word t h), ?_⟩
  have : dup nz < 2 ^ 64 := wd_or
  obtain rfl | rfl | rfl | e := (by decide +kernel : ∀ ty ∈ Ty, ty = 0 ∨ ty = 1 ∨ ty = 2 ∨ ty ≠ 0 ∧ ty ≠ 1 ∧ ty ≠ 2 ∧ (∀ s < 4, tys ty s ≠ 0)) ty t
  --> t : 0 ∈ Ty  ⊢ (long)
  · refine ⟨0, by decide +kernel, ?_⟩
    simp [pin, right, left, bulk, tys, ← NU.eq_1]
    rw [sall_zero (x := stuck ..) wd_xor]
    refine bi_ext wd_xor wd_xor fun o l => ?_
    --> o : Bool;  l : Fin 32  ⊢ (long)
    have e : bi o (wxor (wor nz ODD) (wror 63 (wor nz ODD))) l = !bi o (dup nz) l := by rw [bi_dup h]; /-> ⊢ bi o (wxor (wor nz ODD) (wror 63 (wor nz ODD))) l = !ev nz l -/ simp [bi, h]
    generalize hr : (_ + _ * K48) = r, wxor (wor nz _) _ = s at e ⊢
    --> r s : ℕ
    --> hr : dup nz % 65536 + dup nz / 65536 % 65536 * 65536 + dup nz / 4294967296 % 65536 * 4294967296 + dup nz / 281474976710656 % 65536 * 281474976710656 = r
    --> e : bi o s l = !bi o (dup nz) l  ⊢ (long)
    obtain rfl : r = dup nz := by omega
    simp [stuck, e, b]; clear * -; grind (splits := 30)
  --> t : 1 ∈ Ty  ⊢ (long)
  refine ⟨65535, by decide +kernel, ?_⟩; rotate_left
  --> t : 2 ∈ Ty  ⊢ (long)
  refine ⟨18446462598732840960, by decide +kernel, ?_⟩; rotate_left
  --> e : ty ≠ 0 ∧ ty ≠ 1 ∧ ty ≠ 2 ∧ ∀ s < 4, tys ty s ≠ 0  ⊢ (long)
  refine ⟨MAXN, ⟨by simp, fun o l => by simp [e.2.2.2 (l / 8) (by omega)]⟩, ?_⟩
  · simp [e, face, core_eq, pats_eq, t, right, left]
  all_goals
    have := G.dup_cat (d := d) (q := q) t h; dsimp only at this ⊢; rw [← this]; clear this; simp [xlo, xhi, right, left, pin, tys, sall, sp2, stuck, vand, NU, dup, SLO, SHI, not_eq b]
  · rw [show _ + _ + _ + _ * K48 = G.slow d 1 q 0 nz % 65536 + nz / 65536 * 65536 by unfold Wd at h; /-> h : nz < 2 ^ 64 -/ omega]
  --> t : 2 ∈ Ty  ⊢ (long)
  · rw [show _ + _ + _ * 4294967296 = nz % K48 from (by omega : nz % 65536 + nz / 65536 % 65536 * 65536 + nz / 4294967296 % 65536 * 4294967296 = nz % K48)]

def tu (w u) := tys (G.typ w) (G.laneOf w u / 8)
@[simp] theorem tu_site (w) : G.tu w (G.site w l) = tys (G.typ w) (l / 8) := by simp [tu, (cn_facts _ (G.typ_mem w) l).2.1]

theorem site_zero (w) : G.site w l = 0 ↔ tys (G.typ w) (l / 8) = 21 := by
  obtain ⟨x, y, z, h, rfl⟩ := G.wd_surj w
  --> x y z : ℕ;  h : G.In x y z  ⊢ G.site (G.wd x y z) l = 0 ↔ tys (G.typ (G.wd x y z)) (↑l / 8) = 21
  rw [← st_zero (oct l), (G.wd_eq h).2, show ∀ t, t = 21 ↔ t % 4 = 1 ∧ t / 4 % 4 = 1 ∧ t / 16 = 1 by omega]
  --> ⊢ st (oct l) (x + G.m * (↑l / 8)) y z = st (oct l) 0 0 0 ↔ tys (G.typ (G.wd x y z)) (↑l / 8) % 4 = 1 ∧ tys (G.typ (G.wd x y z)) (↑l / 8) / 4 % 4 = 1 ∧ tys (G.typ (G.wd x y z)) (↑l / 8) / 16 = 1
  simp only [G.tys_eq h l, st, Prod.mk.injEq, emb_eq, G.in_box h l, Nat.zero_le, show ∀ x n, side x n = 1 ↔ x = 0 by grind [side]]; /-> ⊢ (x + G.m * (↑l / 8) = 0 ∧ (x + G.m * (↑l / 8) = 0 ∨ x + G.m * (↑l / 8) = G.n1 ∨ True)) ∧ (y = 0 ∧ (y = 0 ∨ y = G.n2 ∨ True)) ∧ z = 0 ∧ (z = 0 ∨ z = G.n3 ∨ True) ↔ x + G.m * (↑l / 8) = 0 ∧ y = 0 ∧ z = 0 -/ simp

def wq (q : ℕ) : ZMod G.W := -1 - q
def Bf (w) (r : Fin 32 → Bool) (u) (e : Bool) := r (G.laneOf w u) ^^ (e || G.tu w u ≠ 0)
def hop (d) (ν : ℕ → ℕ) (q) := tor.bath ((G.sites (G.wq q)).erase 0) (G.Bf (G.wq q) (G.rb d q (ν q) (G.typ (G.wq q)) ·))
def cstep (d) (ν : ℕ → ℕ) (q) (σ : G.St) := Function.update σ (G.wq q) (G.cword d q (ν q) σ (G.wq q))

theorem rep_step {σ X} {ν : ℕ → ℕ} (r : G.Rep o σ X) (h : Wd (ν q)) : G.Rep o (G.cstep d ν q σ) (G.hop d ν q X) := by
  unfold cstep hop; generalize G.wq q = w
  --> w : ZMod G.W
  --> ⊢ G.Rep o (Function.update σ w (G.cword d q (ν q) σ w)) (tor.bath ((G.sites w).erase 0) (G.Bf w fun x => G.rb d q (ν q) (G.typ w) ↑x) X)
  obtain ⟨v, a, S, ⟨(b : Wd S), c⟩, e⟩ := G.cword_eq d q h (r.1 w)
  --> v : ℕ;  a : ∀ (o : Bool) (l : Fin 32), bi o v l = G.rb d q (ν q) (G.typ w) ↑(cn (G.typ w) l);  S : ℕ
  --> e : G.cword d q (ν q) σ w = sall (pin (stuck (σ w) (G.nU σ w) (G.nD σ w) v S) (G.typ w)) (G.typ w) (18446744073709551615 - σ w)
  --> b : Wd S;  c : ∀ (o : Bool) (l : Fin 32), bi o S l = decide (tys (G.typ w) (↑l / 8) ≠ 0)
  rw [e]
  --> ⊢ G.Rep o (Function.update σ w (sall (pin (stuck (σ w) (G.nU σ w) (G.nD σ w) v S) (G.typ w)) (G.typ w) (18446744073709551615 - σ w))) …
  refine r.update wd_xor (fun l => ?_) (by simp +contextual [Gr.bath])
  --> l : Fin 32  ⊢ bi o … l = tor.bath ((G.sites w).erase 0) … X (G.site w l)
  have t := G.typ_mem w
  --> t : G.typ w ∈ Ty
  have p := @bi_pin (stuck (σ w) (G.nU σ w) (G.nD σ w) v S) _ t wd_xor
  --> p : Wd (pin (stuck (σ w) (G.nU σ w) (G.nD σ w) v S) (G.typ w)) ∧ ∀ (o : Bool) (l : Fin 32), bi o (pin (stuck (σ w) (G.nU σ w) (G.nD σ w) v S) (G.typ w)) l = (decide (tys (G.typ w) (↑l / 8) = 21) || bi o (stuck (σ w) (G.nU σ w) (G.nD σ w) v S) l)
  have k (j) (e : cn (G.typ w) j = cn (G.typ w) l) : bi o (pin (stuck (σ w) (G.nU σ w) (G.nD σ w) v S) (G.typ w)) j =
      let n := bi o v l ^^ (!X (G.site w l) || bi o S l)
      (tys (G.typ w) (l / 8) = 21 || (bi o (G.nU σ w) j || (n ^^ bi o S l)) && (bi o (G.nD σ w) j || n)) := by
    have f : j.1 / 8 = l / 8 := by rw [← (cn_facts _ t j).2.1, e, (cn_facts _ t l).2.1]
    rw [p.2]; /-> ⊢ (decide (tys (G.typ w) (↑j / 8) = 21) || bi o … j) = … -/ simp [stuck, b, a, c, e, f, r.2, G.site_inj.2 ⟨rfl, e⟩, show Wd (G.nU σ w) from wd_or, show Wd (G.nD σ w) from wd_or]
  rw [bi_sall t p.1, bi_not (r.1 w), r.2]
  --> ⊢ (decide (∃ j, cn (G.typ w) j = cn (G.typ w) l ∧ bi o … j = true) ^^ !X (G.site w l)) = …
  simp only [exists_congr fun j => and_congr_right fun e => (k j e).congr_left, Gr.bath, r.free, mem_erase, Ne, site_zero, Bf, tu_site, laneOf_site, a, c]
  have u (z : tys (G.typ w) (l / 8) = 0) (j) : cn (G.typ w) j = cn (G.typ w) l ↔ j = l := by
    have a := cn_facts _ t j; have b := cn_facts _ t l; clear * - a b z; /-> a : cn (G.typ w) (cn (G.typ w) j) = cn (G.typ w) j ∧ ↑(cn (G.typ w) j) / 8 = ↑j / 8 ∧ (tys (G.typ w) (↑j / 8) = 0 → cn (G.typ w) j = j);  b : cn (G.typ w) (cn (G.typ w) l) = cn (G.typ w) l ∧ ↑(cn (G.typ w) l) / 8 = ↑l / 8 ∧ (tys (G.typ w) (↑l / 8) = 0 → cn (G.typ w) l = l) -/ grind
  by_cases y : tys (G.typ w) (l / 8) = 0; simp only [u y]; swap; by_cases z : tys (G.typ w) (l / 8) = 21
  --> y : ¬tys (G.typ w) (↑l / 8) = 0;  z : tys (G.typ w) (↑l / 8) = 21  ⊢ (long)
  all_goals clear a c e p k u; rw [Bool.eq_iff_iff]; cases G.rb .. <;> cases X _ <;> simp [*, sites]
  all_goals cases bi o (G.nU σ w) l <;> simp

theorem hop_dep {S} {ν : Draw → ℕ → ℕ} (h : Dep S (ν · q)) (s : ∀ j, j / 1024 = q → j % 1024 ≠ 0 → j ∈ S) (X) : Dep S fun d => G.hop d (ν d) q X :=
  (h.bind (fun x d (l : Fin 32) => G.rb d q x _ l) fun _ => .pi fun l => ((G.qv_dep ..).map (Nat.testBit · _)).mono
    fun j ⟨_, _⟩ => s j (by omega) (by grind)).map fun r => tor.bath _ (G.Bf _ r) X

theorem csum_mem (t) : G.cdn t ≤ G.csum t ∧ 0 < G.csum t ∧ G.csum t ≤ 2 ^ 63 := by
  have a (k s) : upw k s ≤ 2 ^ 20 := by grind [upw]
  have b (k s) : dnw k s ≤ 2 ^ 20 := by grind [dnw]
  simp [csum, ok.k1.pos, ok.k2.pos, ok.k3.pos]; grw [cdn, a, a, a, b, b, b]; /-> ⊢ 2 ^ 20 * 2 ^ 20 * 2 ^ 20 + 2 ^ 20 * 2 ^ 20 * 2 ^ 20 ≤ 9223372036854775808 -/ norm_num

theorem qv_law (q t s) (h : ℕ → Bool → ℝ) : Mn 15 (fun x => Ex fun d => ∏ i ∈ range 8, h i ((G.qv d q t s x).testBit (2 * i))) =
    ∏ i ∈ range 8, mx (G.pdn t) ((cm t).testBit (2 * i)) false (h i) := by
  unfold qv; split_ifs with z
  --> z : t = 0  ⊢ (Mn 15 fun x => Ex fun d => ∏ x_1 ∈ range 8, h x_1 (x.testBit (2 * x_1))) = …
  · simp +contextual only [z, (by decide +kernel : ∀ i ∈ range 8, (cm 0).testBit (2 * i))]
    --> ⊢ … = ∏ x ∈ range 8, mx (G.pdn 0) true false (h x)
    simp only [Ex_const, Nat.testBit_eq_decide_div_mod_eq]
    --> ⊢ (Mn 15 fun x => ∏ x_1 ∈ range 8, h x_1 (decide (x / 2 ^ (2 * x_1) % 2 = 1))) = …
    refine (Mn_digits 15 2 1 8 fun i x => h i (x = 1)).trans (prod_congr rfl fun i _ => ?_)
    --> i : ℕ;  x✝ : i ∈ range 8  ⊢ (Mn 1 fun x => h i (decide (x = 1))) = mx (G.pdn 0) true false (h i)
    simp [Mn, sum_range_succ, mx, pdn, csum, cdn, upw, dnw]; /-> ⊢ (h i false + h i true) / 2 = 2⁻¹ * h i true + (1 - 2⁻¹) * h i false -/ ring
  --> z : ¬t = 0
  --> ⊢ (Mn 15 fun x => Ex fun d => ∏ x_1 ∈ range 8, h x_1 ((dec d (1024 * q + 1 + 130 * s) (G.cdn t) (G.csum t) (cm t) (x % 2 ^ 12 * 2 ^ 51 + randint d (1024 * q + 1 + 130 * s) (2 ^ 51)) (2 ^ 63) 0 128).testBit (2 * x_1))) = …
  obtain ⟨a, b, c⟩ := G.csum_mem t
  --> a : G.cdn t ≤ G.csum t;  b : 0 < G.csum t;  c : G.csum t ≤ 2 ^ 63
  have e (f : ℕ → ℝ) : ∏ i ∈ range 8, f i = ∏ l : Fin 32, if l.1 < 8 then f l else 1 := by
    rw [← prod_range fun l => if l < 8 then f l else 1, ← prod_filter]; /-> ⊢ ∏ i ∈ range 8, f i = ∏ a ∈ range 32 with a < 8, f a -/ rfl
  generalize 1024 * q + 1 + 130 * s = j
  --> j : ℕ
  --> ⊢ (Mn 15 fun x => Ex fun d => ∏ x_1 ∈ range 8, h x_1 ((dec d j (G.cdn t) (G.csum t) (cm t) (x % 2 ^ 12 * 2 ^ 51 + randint d j (2 ^ 51)) (2 ^ 63) 0 128).testBit (2 * x_1))) = …
  let F (r) (d) := lanes (fun l e _ => if l.1 < 8 then h l e else 1) (dec d j (G.cdn t) (G.csum t) (cm t) r (2 ^ 63) 0 128)
  have := Mn_digits 15 12 12 1 fun _ x => Ex fun d => F (x * 2 ^ 51 + randint d j (2 ^ 51)) d
  --> this : (Mn 15 fun x => ∏ s ∈ range 1, Ex fun d => F (x / 2 ^ (12 * s) % 2 ^ 12 * 2 ^ 51 + randint d j (2 ^ 51)) d) = ∏ s ∈ range 1, Mn 12 fun x => Ex fun d => F (x * 2 ^ 51 + randint d j (2 ^ 51)) d
  simp only [prod_range_one, mul_zero, pow_zero, Nat.div_one, e] at this ⊢
  --> this : (Mn 15 fun x => Ex fun d => F (x % 2 ^ 12 * 2 ^ 51 + randint d j (2 ^ 51)) d) = …
  --> ⊢ (Mn 15 fun x => Ex fun d => ∏ l, if ↑l < 8 then h (↑l) (… (2 * ↑l)) else 1) = ∏ l, if ↑l < 8 then mx (G.pdn t) ((cm t).testBit (2 * ↑l)) false (h ↑l) else 1
  refine this.trans (.trans ?_ ((Mn_add 12 51 (Ex <| F ·)).symm.trans ((coin_sum _ j 0 a b c (by unfold Wd cm; omega)).trans ?_)))
  --> ⊢ (Mn 12 fun x => Ex fun d => F (x * 2 ^ 51 + randint d j (2 ^ 51)) d) = Mn 12 fun x => Mn 51 fun y => Ex (F (x * 2 ^ 51 + y))
  · exact congrArg _ (funext fun x => Ex_draw (by simp) (F <| x * 2 ^ 51 + ·) (fun _ => (dec_dep ..).map _) (by simp))
  --> ⊢ mix (↑(G.cdn t) / ↑(G.csum t)) (fun l e x => if ↑l < 8 then h (↑l) e else 1) (cm t) 0 = …
  · refine prod_congr rfl fun l _ => ?_; /-> l : Fin 32;  x✝ : l ∈ univ  ⊢ (mx (↑(G.cdn t) / ↑(G.csum t)) (ev (cm t) l) (ev 0 l) fun e => mx (↑(G.cdn t) / ↑(G.csum t)) (od (cm t) l) (od 0 l) (… l e)) = … -/ by_cases k : l.1 < 8 <;> simp [mx, ev, k, pdn] <;> ring

theorem rb_law (q w) {I} (s : I ⊆ G.sites w) (h : G.V → Bool → ℝ) :
    Ex (fun d => ∏ u ∈ I, h u (G.rb d q (fresh d q) (G.typ w) (G.laneOf w u))) = ∏ u ∈ I, mx (G.pdn (G.tu w u)) true false (h u) := by
  have key (ty) (h : ℕ → Bool → ℝ) : Ex (fun d => ∏ l ∈ range (4 * 8), h l (G.rb d q (randint d (1024 * q) (2 ^ 63)) ty l)) =
      ∏ l ∈ range (4 * 8), mx (G.pdn (tys ty (l / 8))) ((cm (tys ty (l / 8))).testBit (2 * (l % 8))) false (h l) := by
    simp +contextual only [prod_blocks, rb, fun x y (h : y ∈ range 8) => @block_div x _ _ (mem_range.1 h)]
    --> ⊢ (Ex fun d => ∏ x ∈ range 4, ∏ x_1 ∈ range 8, h (x * 8 + x_1) ((G.qv d q (tys ty x) x (randint d (1024 * q) (2 ^ 63) / 2 ^ (16 * x) % 2 ^ 15)).testBit (2 * x_1))) = ∏ x ∈ range 4, ∏ x_1 ∈ range 8, mx (G.pdn (tys ty x)) ((cm (tys ty x)).testBit (2 * x_1)) false (h (x * 8 + x_1))
    have p (s x) := (G.qv_dep q (tys ty s) s x).map fun v => ∏ i ∈ range 8, h (s * 8 + i) (v.testBit (2 * i))
    --> p : ∀ (s x : ℕ), Dep {j | 1024 * q + 130 * s < j ∧ j < 1024 * q + 130 * s + 130} fun d => ∏ i ∈ range 8, h (s * 8 + i) ((G.qv d q (tys ty s) s x).testBit (2 * i))
    rw [Ex_draw (by simp) _ (fun x => .prod (S := Set.Ioi (1024 * q)) fun s _ => (p s (x / 2 ^ (16 * s) % 2 ^ 15)).mono (by grind)) (by simp),
      ← prod_congr rfl fun s _ => G.qv_law q _ s _, ← Mn_digits 63 16 15 4, ← Mn]
    --> ⊢ (Mn 63 fun r => Ex fun d => ∏ i ∈ range 4, ∏ i_1 ∈ range 8, h (i * 8 + i_1) ((G.qv d q (tys ty i) i (r / 2 ^ (16 * i) % 2 ^ 15)).testBit (2 * i_1))) = Mn 63 fun x => ∏ s ∈ range 4, Ex fun d => ∏ i ∈ range 8, h (s * 8 + i) ((G.qv d q (tys ty s) s (x / 2 ^ (16 * s) % 2 ^ 15)).testBit (2 * i))
    exact congrArg _ (funext fun x => Ex_range (fun j => (j - 1024 * q) / 130) (fun s => (p ..).mono (by grind)) 4)
  specialize key (G.typ w) fun l b => let u := G.site w (.ofNat _ l); if cn (G.typ w) (.ofNat _ l) = .ofNat _ l then if u ∈ I then h u b else 1 else 1
  rw [← inter_eq_right.2 s]
  --> ⊢ (Ex fun d => ∏ u ∈ G.sites w ∩ I, …) = ∏ u ∈ G.sites w ∩ I, …
  simp +contextual only [← prod_ite_mem, prod_sites, laneOf_site, tu_site]
  --> ⊢ (Ex fun d => ∏ x, if cn (G.typ w) x = x then if G.site w x ∈ I then h (G.site w x) (G.rb d q (fresh d q) (G.typ w) ↑x) else 1 else 1) = ∏ x, if cn (G.typ w) x = x then if G.site w x ∈ I then mx (G.pdn (tys (G.typ w) (↑x / 8))) true false (h (G.site w x)) else 1 else 1
  simp only [Nat.reduceMul, prod_range, Fin.ofNat_val_eq_self, (cm_facts _ (G.typ_mem w) _).2.2.2.2] at key
  --> key : (Ex fun d => ∏ x, if cn (G.typ w) x = x then if G.site w x ∈ I then h (G.site w x) (G.rb d q (randint d (1024 * q) (2 ^ 63)) (G.typ w) ↑x) else 1 else 1) = ∏ x, mx (G.pdn (tys (G.typ w) (↑x / 8))) (decide (cn (G.typ w) x = x)) false fun b => if cn (G.typ w) x = x then if G.site w x ∈ I then h (G.site w x) b else 1 else 1
  refine key.trans (prod_congr rfl fun l _ => ?_)
  --> l : Fin 32;  x✝ : l ∈ univ
  --> ⊢ (mx (G.pdn (tys (G.typ w) (↑l / 8))) (decide (cn (G.typ w) l = l)) false fun b => if cn (G.typ w) l = l then if G.site w l ∈ I then h (G.site w l) b else 1 else 1) = if cn (G.typ w) l = l then if G.site w l ∈ I then mx (G.pdn (tys (G.typ w) (↑l / 8))) true false (h (G.site w l)) else 1 else 1
  clear key; split_ifs <;> simp [mx, *]

def gibbs (Λ X) := ind (tor.Valid Λ X) * G.wt X
theorem gibbs_nonneg (Λ X) : 0 ≤ G.gibbs Λ X := mul_nonneg (by simp) (exp_nonneg _)

theorem fresh_dep : Dep {j | j / 1024 = q} (fresh · q) := .randint (by simp) K63

theorem hop_shrinks (q) : Shrinks univ (G.gibbs (univ.erase 0)) fun f X => Ex fun d => f (G.hop d (fresh d) q X) := fun f f0 => by
  --> ⊢ (∀ (x : Site G.n1 G.n2 G.n3 → Bool), 0 ≤ (fun f X => Ex fun d => f (G.hop d (fresh d) q X)) f x) ∧ ∑ x, G.gibbs (univ.erase 0) x * (fun f X => Ex fun d => f (G.hop d (fresh d) q X)) f x ≤ ∑ x, G.gibbs (univ.erase 0) x * f x
  have s := erase_subset 0 (G.sites (G.wq q))
  --> s : (G.sites (G.wq q)).erase 0 ⊆ G.sites (G.wq q)
  let p (u) := G.pdn (G.tu (G.wq q) u)
  refine ⟨fun _ => Ex_nonneg fun _ => f0 _, (sum_congr rfl fun X _ => ?_).trans_le (shrinks_metro (o := G.wt) (1 - p ·) p (fun _ _ b => ind b)
    (fun _ => exp_nonneg _) (by simp [p, pdn, div_nonneg, div_le_one, G.csum_mem]) (by simp [SubInv]) (fun u a v b => G.indep _ u (s a) v (s b))
    (erase_subset_erase _ (subset_univ _)) (by simp) (fun u m X v k => ?_) f f0).2⟩
  --> X : Site G.n1 G.n2 G.n3 → Bool;  x✝ : X ∈ univ
  --> ⊢ G.gibbs (univ.erase 0) X * … f X = (fun x => ind (tor.Valid (univ.erase 0) x) * G.wt x) X * (fun f x => kern ((G.sites (G.wq q)).erase 0) (fun u => metro (tor.pass (1 - p u) (p u) x u) fun b => ind (b = true)) f x) f X
  · by_cases v : tor.Valid (univ.erase 0) X; swap; /-> v : ¬tor.Valid (univ.erase 0) X -/ simp [gibbs, v]
    --> v : tor.Valid (univ.erase 0) X
    refine congrArg _ (.trans (by simp) (Ex_kern (G.hop_dep (@fresh_dep q) (fun _ h _ => h) X).sim 1 id _ f
      (fun _ u n => by simp [hop, Gr.bath, n, -mem_erase]) fun g => ?_))
    --> g : Site G.n1 G.n2 G.n3 → Bool → ℝ
    --> ⊢ (Ex fun d => 1 (G.hop d (fresh d) q X) * ∏ u ∈ (G.sites (G.wq q)).erase 0, g u (X u ^^ id (G.hop d (fresh d) q X) u)) = ∏ u ∈ (G.sites (G.wq q)).erase 0, (metro (tor.pass (1 - p u) (p u) X u) (fun b => ind (b = true)) false * g u false + metro (tor.pass (1 - p u) (p u) X u) (fun b => ind (b = true)) true * g u true)
    simp only [Pi.one_apply, one_mul]
    --> ⊢ (Ex fun d => …) = …
    refine (G.rb_law q _ s fun u b => g u (X u ^^ tor.bath _ (G.Bf _ fun _ => b) X u)).trans (prod_congr rfl fun u m => ?_)
    --> u : G.V;  m : u ∈ (G.sites (G.wq q)).erase 0
    --> ⊢ (mx (G.pdn (G.tu (G.wq q) u)) true false fun b => g u (X u ^^ tor.bath ((G.sites (G.wq q)).erase 0) (G.Bf (G.wq q) fun x => b) X u)) = … + …
    have n : tor.Up X u → ¬tor.Dn X u := by obtain ⟨t, h, -, rfl⟩ := v; /-> t : Site G.n1 G.n2 G.n3 → ℤ;  h : tor.Ht t;  x✝ : parity t ∈ univ  ⊢ tor.Up (parity t) u → ¬tor.Dn (parity t) u -/ exact h.not_dn
    simp only [mx, Gr.bath, Bf, m, metro, Gr.pass]; revert n
    cases X u <;> by_cases c : G.tu (G.wq q) u = 0 <;> by_cases a : tor.Up X u <;> by_cases b : tor.Dn X u <;> simp [a, b, c, p, mem_erase.1 m, show G.pdn 0 = 1 / 2 by simp [pdn, csum, cdn, upw, dnw]] <;> ring
  --> u : G.V;  m : u ∈ (G.sites (G.wq q)).erase 0;  X : G.V → Bool;  v : tor.Valid (univ.erase 0) X
  --> k : tor.Up X u  ⊢ G.wt X * (1 - p u) = G.wt (tog {u} X) * p u
  obtain ⟨l, -, rfl⟩ := mem_image.1 (s m)
  --> l : Fin 32;  m : G.site (G.wq q) l ∈ (G.sites (G.wq q)).erase 0;  k : tor.Up X (G.site (G.wq q) l)
  --> ⊢ G.wt X * (1 - p (G.site (G.wq q) l)) = G.wt (tog {G.site (G.wq q) l} X) * p (G.site (G.wq q) l)
  have a := G.balance v k; have := (G.csum_mem (tys (G.typ (G.wq q)) (l / 8))).2.1
  --> a : have t := tys (G.typ (G.wq q)) (↑l / 8); G.wt (tog {G.site (G.wq q) l} X) * (↑(dnw G.k1 (t % 4)) * ↑(dnw G.k2 (t / 4 % 4)) * ↑(dnw G.k3 (t / 16))) = G.wt X * (↑(upw G.k1 (t % 4)) * ↑(upw G.k2 (t / 4 % 4)) * ↑(upw G.k3 (t / 16)))
  --> this : 0 < G.csum (tys (G.typ (G.wq q)) (↑l / 8))
  simp only [p, tu_site, pdn] at a ⊢; field_simp; simp [csum, cdn]; linarith

theorem cstep_dep {S} {ν : Draw → ℕ → ℕ} (h : Dep S (ν · q)) (m : ∀ j, j / 1024 = q → j % 1024 ≠ 0 → j ∈ S) (σ) : Dep S fun d => G.cstep d (ν d) q σ := by
  refine (h.bind (fun x d => G.cword d q x σ _) fun x => ?_).map _
  --> x : ℕ  ⊢ Dep S fun d => G.cword d q x σ (G.wq q)
  have p (t s : ℕ) (l : s < 4) (a K c x n R) : Dep S fun d => dec d (1024 * q + 1 + 130 * s) a K c (x + randint d (1024 * q + 1 + 130 * s) n) R 0 128 :=
    .bind (.randint (m _ (by omega) (by grind)) _) (fun r d => dec d _ a K c (x + r) R 0 128) fun _ => (dec_dep ..).mono fun j k => m j (by grind) (by grind)
  simp only [cword, raw, disp, G.pats_eq (G.typ_mem _)]; delta slow
  deps (exact p 0 _ (by omega) ..)

end Par
end
end SP
end

section -- U.Ais

/-! One step of the annealing. -/
namespace SP
open Numerics Chance Finset Real
noncomputable section
variable {a b j n k q v ty nz rf : ℕ} {l : Fin 32} {o s : Bool} {d : Draw} {S : Set ℕ}

theorem bi_two : bi false v l = ev v l ∧ bi true v l = od v l := ⟨rfl, rfl⟩

theorem dec_xor (K x r R acc) : dec d j a K x r R (wxor acc v) n = wxor (dec d j a K x r R acc n) v := by
  have e (a b) : wxor (wxor a v) b = wxor (wxor a b) v := bi_ext wd_xor wd_xor fun _ _ => by simp only [bi_xor, Bool.xor_right_comm]
  induction n generalizing x r R acc with unfold dec
  | zero => simp
  --> ih : ∀ (x r R acc : ℕ), dec d j a K x r R (wxor acc v) n = wxor (dec d j a K x r R acc n) v  ⊢ (long)
  | succ n ih => simp only [ixor_eq, e, Nat.add_sub_cancel, ih]; split_ifs <;> rfl

def coinR (k d j a x r acc) := dec d j (a % 2 ^ 20) (2 ^ 20) x r (2 ^ k) acc 128

theorem thin_more : thinS = coinR 33 ∧ thinG = coinR 30 := by
  constructor <;> ext d j a x r acc <;> simp only [thinS, thinG, thrS, thrG, coinR, zero_ne_one, false_and, if_false, add_zero, Nat.reducePow, ite_eq_right_iff]
  --> d : Draw;  j a x r acc : ℕ
  --> ⊢ (if x = 0 then acc else th31 8589934592 r acc x (x - 1) a) ≠ 18446744073709551615 → (if x = 0 then acc else th31 8589934592 r acc x (x - 1) a) = dec d j (a % 1048576) 1048576 x r 8589934592 acc 128
  all_goals split; simp [dec_zero, *]; exact unrolled _ _ _ _ _ _ _ _ (by simp) ‹_›

theorem coin_inv {x r R} (h : Wd x) (k : Wd v) : Wd (coinR R d j a x r v) ∧ ∀ o l, bi o x l = false → bi o (coinR R d j a x r v) l = bi o v l :=
  (dec_inv (hx := h) (ha := k) ..).imp id fun h o l => by simp only [bi_eq]; /-> ⊢ x.testBit (2 * ↑l + o.toNat) = false → (coinR R d j a x r v).testBit (2 * ↑l + o.toNat) = v.testBit (2 * ↑l + o.toNat) -/ exact h _ (by have := o.toNat_le; /-> this : o.toNat ≤ 1  ⊢ 2 * ↑l + o.toNat < 64 -/ omega)

theorem coinR_law {x} (g) (h : Wd x) : Mn k (fun r => Ex fun d => lanes g (coinR k d j a x r v)) = mix (pr (a % 2 ^ 20)) g x v := by
  have : ones x ≤ 64 := (card_filter_le _ _).trans_eq (card_range _)
  unfold Mn coinR; rw [dec_law g j x _ _ _ (by omega) (by simp) (by simp) h (by omega), pr]; /-> ⊢ ↑(2 ^ k) * mix (↑(a % 2 ^ 20) / ↑(2 ^ 20)) g x v / ↑(2 ^ k) = mix (↑(a % 2 ^ 20) / 2 ^ 20) g x v -/ norm_num

theorem Mn_Ex {F : ℕ → Draw → ℝ} (h : ∀ r, Dep S (F r)) : Mn k (Ex <| F ·) = Ex fun d => Mn k (F · d) := by simp only [Mn, div_eq_mul_inv, Ex_mul_const, Ex_sum h]
theorem Mn_congr {f g} (h : ∀ x < 2 ^ k, f x = g x) : Mn k f = Mn k g := by rw [Mn, sum_congr rfl fun x m => h x (mem_range.1 m), Mn]
@[simp] theorem Mn_const (c) : Mn k (fun _ => c) = c := by simp [Mn]

def keep (p : Bool → Fin 32 → ℝ) (g : _ → _ → _ → ℝ) (l e o) := mx (p false l) e false fun e => mx (p true l) o false (g l e)

structure Kept (j n v : ℕ) (p : Bool → Fin 32 → ℝ) (F : ℕ → Draw → ℕ) : Prop where
  dep (r : ℕ) : Dep (Set.Ico (j + 130) (j + n)) (F r)
  sub (r : ℕ) (d : Draw) : Wd (F r d) ∧ ∀ o l, bi o v l = false → bi o (F r d) l = false
  law (g : _) : Mn 30 (fun r => Ex fun d => lanes g (F r d)) = lanes (keep p g) v

def thru (k s : ℕ) (o : Bool) : ℝ := (cond o (dnw k s) (upw k s) : ℕ) / if s = 0 then 1 else 2 ^ 20
def door (u d j k g v r) := coinR 30 d j (k - 1048576 + (1048576 - k)) (vand v g) (cond u r (randint d j 1073741824)) v
theorem vand_zero (h : Wd v) : vand v 0 = 0 := bi_ext wd_xor (by simp) (by simp [h])
@[simp] theorem door_zero (h : Wd v) (u r) : door u d j k 0 v r = v := by simp [door, vand_zero h, coinR, dec_zero]
@[simp] theorem wd_door (h : Wd v) (u g r) : Wd (door u d j k g v r) := (coin_inv wd_xor h).1
theorem gate_eq (h : Wd v) (g r) : gate d j k g v r = door (r < 1073741824) d j k g v r := by
  rw [gate, (ite_eq_right_iff (p := g = 0) (y := vand v g)).2 fun z => by rw [z, vand_zero h]]
  --> ⊢ (if vand v g = 0 then v else gate2 d j k (vand v g) v r) = door (decide (r < 1073741824)) d j k g v r
  simp +contextual [gate2, thin_more, coinR, dec_zero, door, cond_eq_ite]

theorem Kept.gate {p F s L} (h : Kept j n v p F) (ok : Kok k) (m : 130 ≤ n ∧ s < 3 ∧ L ∈ [0, 65535, 18446462598732840960, MAXN]) (u : Bool) (e : u → ∀ r, F r = F 0) :
    Kept j (n + 130) v (fun o l => p o l * thru k (cond (ev L l) s 0) o) fun r d => door u d (j + n) k (gmask k s L) (F r d) r := by
  obtain ⟨w, b⟩ : Wd (gmask k s L) ∧ ∀ o l, bi o (gmask k s L) l = (s ≠ 0 && ev L l && (o ^^ upw k s < 1048576)) := by
    replace m := m.2.2
    --> m : L ∈ [0, 65535, 18446462598732840960, 18446744073709551615]
    unfold gmask Wd; /-> ⊢ (if s = 0 then 0 else L / 3 * if upw k s < 1048576 then 1 else 2) < 2 ^ 64 ∧ ∀ (o : Bool) (l : Fin 32), bi o (if s = 0 then 0 else L / 3 * if upw k s < 1048576 then 1 else 2) l = … -/ split_ifs with a b <;> simp only [Ne, *, not_true, decide_false, Bool.false_and] <;> revert L <;> decide +kernel
  generalize gmask k s L = g at *
  --> g : ℕ;  w : Wd g
  --> b : ∀ (o : Bool) (l : Fin 32), bi o g l = (decide (s ≠ 0) && ev L l && (o ^^ decide (upw k s < 1048576)))
  --> ⊢ Kept j (n + 130) v … fun r d => door u d (j + n) k g (F r d) r
  have c (r f) : Dep (Set.Icc (j + n) (j + n + 128)) (door u · (j + n) k g f r) :=
    (Dep.randint (by simp) _).bind (fun x d => coinR _ d _ _ _ (cond u r x) _) fun _ => (dec_dep ..).mono Set.Ioc_subset_Icc_self
  refine ⟨fun r => ((h.dep r).mono (by grind)).bind _ fun f => (c _ f).mono (by grind), fun r d => ?_, fun G => ?_⟩
  --> r : ℕ;  d : Draw
  --> ⊢ Wd (door u d (j + n) k g (F r d) r) ∧ ∀ (o : Bool) (l : Fin 32), bi o v l = false → bi o (door u d (j + n) k g (F r d) r) l = false
  · obtain ⟨a, b⟩ := h.sub r d
    --> a : Wd (F r d);  b : ∀ (o : Bool) (l : Fin 32), bi o v l = false → bi o (F r d) l = false
    exact (coin_inv (x := vand _ _) wd_xor a).imp id fun h o l z => (h o l (by simp [a, w, b o l z])).trans (b o l z)
  --> G : Fin 32 → Bool → Bool → ℝ
  --> ⊢ (Mn 30 fun r => Ex fun d => lanes G (door u d (j + n) k g (F r d) r)) = lanes (keep … G) v
  simp only [fun r => Ex_bind (h.dep r) _ (fun f => (c r f).map (lanes G)) (by grind)]
  --> ⊢ (Mn 30 fun r => Ex fun d => Ex fun d_1 => lanes G (door u d_1 (j + n) k g (F r d) r)) = …
  trans Mn 30 fun r => Ex fun d => Mn 30 fun x => Ex fun e => lanes G (door true e (j + n) k g (F r d) x)
  --> ⊢ … = Mn 30 fun r => Ex fun d => Mn 30 fun x => Ex fun e => lanes G (door true e (j + n) k g (F r d) x)
  · cases u
    --> e : false = true → ∀ (r : ℕ), F r = F 0
    --> c : ∀ (r f : ℕ), Dep (Set.Icc (j + n) (j + n + 128)) fun x => door false x (j + n) k g f r
    --> ⊢ (Mn 30 fun r => Ex fun d => Ex fun d_1 => lanes G (door false d_1 (j + n) k g (F r d) r)) = …
    · congr! 4; /-> x✝ : Draw  ⊢ (Ex fun d => lanes G (door false d (j + n) k g (F x✝¹ x✝) x✝¹)) = Mn 30 fun x => Ex fun e => lanes G (door true e (j + n) k g (F x✝¹ x✝) x) -/ exact Ex_draw (j := j + n) (n := 1073741824) (by simp) (fun x e => lanes G (door true e _ k g _ x)) (fun _ => (dec_dep ..).map _) (by simp)
    --> e : true = true → ∀ (r : ℕ), F r = F 0
    --> c : ∀ (r f : ℕ), Dep (Set.Icc (j + n) (j + n + 128)) fun x => door true x (j + n) k g f r
    --> ⊢ (Mn 30 fun r => Ex fun d => Ex fun d_1 => lanes G (door true d_1 (j + n) k g (F r d) r)) = …
    · rw [funext (e rfl), Mn_const]; /-> ⊢ (Mn 30 fun r => Ex fun d => Ex fun d_1 => lanes G (door true d_1 (j + n) k g ((fun x => F 0) r d) r)) = Ex fun d => Mn 30 fun x => Ex fun e => lanes G (door true e (j + n) k g (F 0 d) x) -/ exact Mn_Ex fun r => (h.dep 0).map fun f => Ex fun e => lanes G (door true e _ k g f r)
  --> ⊢ (Mn 30 fun r => Ex fun d => Mn 30 fun x => Ex fun e => lanes G (door true e (j + n) k g (F r d) x)) = …
  refine (congrArg _ <| funext fun r => Ex_congr fun d => (coinR_law (x := vand _ _) _ wd_xor).trans (prod_congr rfl fun l _ => ?_)).trans
    ((h.law (keep (fun o l => thru k (cond (ev L l) s 0) o) G)).trans (prod_congr rfl fun l _ => ?_))
  swap; /-> l : Fin 32;  x✝ : l ∈ univ  ⊢ keep p (keep (fun o l => thru k (bif ev L l then s else 0) o) G) l (ev v l) (od v l) = keep … G l (ev v l) (od v l) -/ cases ev v l <;> cases od v l <;> simp [keep, mx] <;> ring
  --> r : ℕ;  d : Draw;  l : Fin 32;  x✝ : l ∈ univ
  --> ⊢ (mx (pr ((k - 1048576 + (1048576 - k)) % 2 ^ 20)) (ev (vand (F r d) g) l) (ev (F r d) l) fun e => mx (pr ((k - 1048576 + (1048576 - k)) % 2 ^ 20)) (od (vand (F r d) g) l) (od (F r d) l) (G l e)) = keep (fun o l => thru k (bif ev L l then s else 0) o) G l (ev (F r d) l) (od (F r d) l)
  replace h := h.sub r d; generalize F r = F at h ⊢
  --> e : u = true → ∀ (r : ℕ), F✝ r = F✝ 0;  F : Draw → ℕ
  --> h : Wd (F d) ∧ ∀ (o : Bool) (l : Fin 32), bi o v l = false → bi o (F d) l = false
  --> ⊢ (mx … (ev (vand (F d) g) l) (ev (F d) l) fun e => mx … (od (vand (F d) g) l) (od (F d) l) (G l e)) = keep … G l (ev (F d) l) (od (F d) l)
  suffices ∀ o f, mx (pr ((k - 1048576 + (1048576 - k)) % 2 ^ 20)) (bi o (vand (F d) g) l) (bi o (F d) l) f = mx (thru k (cond (ev L l) s 0) o) (bi o (F d) l) false f by
    --> this : ∀ (o : Bool) (f : Bool → ℝ), mx (pr ((k - 1048576 + (1048576 - k)) % 2 ^ 20)) (bi o (vand (F d) g) l) (bi o (F d) l) f = mx (thru k (bif ev L l then s else 0) o) (bi o (F d) l) false f
    simp only [Bool.forall_bool, bi_two] at this; rw [this.1]; /-> this : (∀ (f : Bool → ℝ), mx … (ev (vand (F d) g) l) (ev (F d) l) f = mx (thru k (bif ev L l then s else 0) false) (ev (F d) l) false f) ∧ ∀ (f : Bool → ℝ), mx (pr ((k - 1048576 + (1048576 - k)) % 2 ^ 20)) (od (vand (F d) g) l) (od (F d) l) f = mx (thru k (bif ev L l then s else 0) true) (od (F d) l) false f  ⊢ (mx (thru k (bif ev L l then s else 0) false) (ev (F d) l) false …) = … -/ exact congrArg _ (funext fun _ => this.2 _)
  intro o f
  --> o : Bool;  f : Bool → ℝ
  rw [Par.bi_and h.1 w, b, Nat.mod_eq_of_lt (by unfold Kok at ok; /-> ok : 0 < k ∧ k < 2097152  ⊢ k - 1048576 + (1048576 - k) < 2 ^ 20 -/ omega)]
  --> ⊢ mx (pr (k - 1048576 + (1048576 - k))) (bi o (F d) l && (decide (s ≠ 0) && ev L l && (o ^^ decide (upw k s < 1048576)))) (bi o (F d) l) f = …
  replace m := m.2.1; replace ok := ok.2.le; clear * - m ok
  --> m : s < 3;  ok : k ≤ 2097152
  cases bi ..; /-> ⊢ mx (pr (k - 1048576 + (1048576 - k))) (false && …) false f = mx … false false f -/ simp
  --> ⊢ mx (pr (k - 1048576 + (1048576 - k))) (true && …) true f = mx … true false f
  have : s ≠ 0 → upw k s < 1048576 ∧ dnw k s = 1048576 ∧ upw k s + (k - 1048576 + (1048576 - k)) = 1048576 ∨
      ¬upw k s < 1048576 ∧ upw k s = 1048576 ∧ dnw k s + (k - 1048576 + (1048576 - k)) = 1048576 := by grind [upw, dnw]
  generalize k - 1048576 + _ = a at *
  --> a : ℕ
  --> this : s ≠ 0 → upw k s < 1048576 ∧ dnw k s = 1048576 ∧ upw k s + a = 1048576 ∨ ¬upw k s < 1048576 ∧ upw k s = 1048576 ∧ dnw k s + a = 1048576
  --> ⊢ mx (pr a) … true f = …
  cases ev L l; swap; by_cases z : s = 0; swap
  --> z : ¬s = 0
  --> ⊢ mx (pr a) (true && (decide (s ≠ 0) && true && (o ^^ decide (upw k s < 1048576)))) true f = mx (thru k (bif true then s else 0) o) true false f
  · obtain ⟨a, b, c⟩ | ⟨a, b, c⟩ := this z <;> rify at c <;> cases o <;> simp [z, a, b, thru, eq_sub_of_add_eq c, pr, mx] <;> ring
  --> z : s = 0
  --> ⊢ mx (pr a) (true && (decide (s ≠ 0) && true && (o ^^ decide (upw k s < 1048576)))) true f = mx (thru k (bif true then s else 0) o) true false f
  all_goals simp [thru, upw, dnw, mx, *]; ring

def tos (d) (q a rf b ty nz f : ℕ) := coinR (if ty = 0 then 63 else 33) d (1024 * q) a (calm f b rf) nz (sure f (calm f b rf))
def aw (d) (q a rf b ty nz f : ℕ) := sall (tos d q a rf b ty nz f) ty (store f b 0)
def lob (ty nz : ℕ) := if ty = 0 then nz else nz % 8589934592
def hib (nz : ℕ) := nz / 8589934592 % 1073741824
def lwt (a rf b : ℕ) (l e o) := wv (a % 2 ^ 20) (a / 2 ^ 20 % 2 ^ 20) (o && !(ev b l ^^ ev rf l)) (o && !(e ^^ ev rf l))

theorem calm_lanes (h : Wd v) : let c := calm v b rf; let A := ev v l || od v l; let e := ev b l ^^ ev rf l
    ev c l = (A && !e) ∧ od c l = false ∧ ev (sure v c) l = (A && e) ∧ od (sure v c) l = false := by
  simp [calm, sure, h]; /-> ⊢ ((ev v l || od v l || ev b l ^^ ev rf l) ^^ (ev b l ^^ ev rf l)) = ((ev v l || od v l) && !(ev b l ^^ ev rf l)) ∧ ((ev v l || od v l) ^^ ((ev v l || od v l || ev b l ^^ ev rf l) ^^ (ev b l ^^ ev rf l))) = ((ev v l || od v l) && (ev b l ^^ ev rf l)) -/ grind (splits := 30)

theorem aw_lanes (t : ty ∈ Ty) (wb : Wd b) (h : Wd v) (z : ∀ l, cn ty l ≠ l → (ev v l || od v l) = false) :
    ev (aw d q a rf b ty nz v) l = (ev b l ^^ ev (tos d q a rf b ty nz v) (cn ty l)) ∧ od (aw d q a rf b ty nz v) l = (ev v l || od v l) := by
  obtain ⟨w, k⟩ := @coin_inv a (1024 * q) (sure v (calm v b rf)) d (calm v b rf) nz (if ty = 0 then 63 else 33) wd_xor wd_xor
  --> w : Wd (coinR (if ty = 0 then 63 else 33) d (1024 * q) a (calm v b rf) nz (sure v (calm v b rf)))
  --> k : ∀ (o : Bool) (l : Fin 32), bi o (calm v b rf) l = false → bi o (coinR (if ty = 0 then 63 else 33) d (1024 * q) a (calm v b rf) nz (sure v (calm v b rf))) l = bi o (sure v (calm v b rf)) l
  unfold aw tos; generalize coinR .. = c at *
  --> c : ℕ;  w : Wd c
  --> k : ∀ (o : Bool) (l : Fin 32), bi o (calm v b rf) l = false → bi o c l = bi o (sure v (calm v b rf)) l
  --> ⊢ ev (sall c ty (store v b 0)) l = (ev b l ^^ ev c (cn ty l)) ∧ od (sall c ty (store v b 0)) l = (ev v l || od v l)
  simp only [Bool.forall_bool, bi_two, calm_lanes h, true_implies] at k
  --> k : (∀ (l : Fin 32), ((ev v l || od v l) && !(ev b l ^^ ev rf l)) = false → ev c l = ((ev v l || od v l) && (ev b l ^^ ev rf l))) ∧ ∀ (l : Fin 32), od c l = false
  rw [← bi_two.1, ← bi_two.2]
  --> ⊢ bi false (sall c ty (store v b 0)) l = (ev b l ^^ ev c (cn ty l)) ∧ bi true (sall c ty (store v b 0)) l = (ev v l || od v l)
  refine ⟨(bi_spread (o := false) t w fun l e => by_contra fun n => ?_).trans ?_, (bi_spread (o := true) t w ?_).trans ?_⟩
  --> e : bi false c l = true;  n : ¬cn ty l = l  ⊢ False
  · simp [bi_two, k.1 l, z l n] at e
  --> ⊢ (bi false c (cn ty l) ^^ bi false (store v b 0) l) = (ev b l ^^ ev c (cn ty l))
  all_goals simp [bi_two, k.2, store, wb, h] <;> clear * - <;> grind

def Sees (S) (ν : Draw → ℕ → ℕ) (q) := Dep S (ν · q) ∧ ∀ j, j / 1024 = q → j % 1024 ≠ 0 → j ∈ S

namespace Par
variable (G : Par)
def gw (d) (q ty v r : ℕ) := door (16 ≤ ty) d (1024 * q + 390) G.k3 (gmask G.k3 (ty / 16) MAXN) (door (3 ≤ ty ∧ ty < 16) d (1024 * q + 260) G.k2
  (gmask G.k2 (ty / 4 % 4) MAXN) (door (ty < 3) d (1024 * q + 130) G.k1 (gmask G.k1 (ty % 4) (xmask ty)) v r) r) r
def thr3 (t : ℕ) (o) := thru G.k1 (t % 4) o * thru G.k2 (t / 4 % 4) o * thru G.k3 (t / 16) o
def fw (σ w) := vand (3 * canon (G.typ w)) (sall (MAXN - wxor (wor (G.nU σ w) ODD) (wror 63 (wor (G.nD σ w) ODD))) (G.typ w) MAXN)

@[simp] theorem gmask_zero : gmask k 0 n = 0 := rfl
@[simp] theorem wd_vand : Wd (vand a b) := wd_xor

theorem astep_eq (σ w) : G.raw σ w (G.astep d (G.typ w) q a rf) nz =
    aw d q a rf (σ w) (G.typ w) (lob (G.typ w) nz) (G.gw d q (G.typ w) (G.fw σ w) (hib nz)) := by
  unfold fw nU nD raw astep aw gw tos lob hib; generalize G.typ w = ty
  --> ty : ℕ  ⊢ (long)
  obtain z | z | z | z : ty = 0 ∨ ty = 1 ∨ ty = 2 ∨ ty ≠ 0 ∧ ¬ty < 3 ∧ 3 ≤ ty := by omega
  rotate_left
  iterate 2 simp [z, aside, xend, flips, fLO, fHI, thin_more, sall, not_eq (a := wxor ..) wd_xor]; simp [door, sp2, vand, calm, sure, store, NU, right, left, CLO, CHI, SLO, SHI, xmask]
  · obtain y | y : ¬16 ≤ ty ∧ ty / 16 = 0 ∨ 16 ≤ ty := by omega
    all_goals simp (maxDischargeDepth := 5) [z, y, aseam, flips, ← calm.eq_1, ← sure.eq_1, front, gate_eq, both, ← NU.eq_1, right, left, thin_more, Nat.mod_lt, show (ty < 16) = ¬16 ≤ ty by simp, -not_le]; simp only [door, cond]
  have a (x y) : vand (3 * canon 0) (sall (MAXN - wxor x y) 0 MAXN) = wxor x y := bi_ext wd_xor wd_xor (by
    --> x y : ℕ
    --> ⊢ ∀ (o : Bool) (l : Fin 32), bi o (vand (3 * canon 0) (sall (18446744073709551615 - wxor x y) 0 18446744073709551615)) l = bi o (wxor x y) l
    simp [show 3 * canon 0 = MAXN by decide +kernel, sall_zero])
  have b (f b x) : store f b (sure f x) = wxor (sure f x) (store f b 0) := bi_ext wd_xor wd_xor (by simp only [store, bi_xor, bi_const]; /-> f b x : ℕ  ⊢ ∀ (o : Bool) (l : Fin 32), (bi o (wor b ODD) l ^^ true ^^ bi o (wor (wor f (wror 63 f)) EVEN) l ^^ bi o (sure f x) l) = (bi o (sure f x) l ^^ (bi o (wor b ODD) l ^^ true ^^ bi o (wor (wor f (wror 63 f)) EVEN) l ^^ false)) -/ grind)
  simp [z, abulk, ← calm.eq_1, ← sure.eq_1, ← store.eq_1, both, ← NU.eq_1, right, left, thin_eq, a, b]
  exact (dec_xor ..).trans (sall_zero (coin_inv wd_xor wd_xor).1).symm

variable [ok : G.Ok] {σ : G.St} {w : ZMod G.W} {X : G.V → Bool}
theorem gw_kept (q σ w) : Kept (1024 * q) 520 (G.fw σ w) (fun o l => G.thr3 (tys (G.typ w) (l / 8)) o) (fun r d => G.gw d q (G.typ w) (G.fw σ w) r) := by
  obtain ⟨a, b⟩ := (by decide +kernel : ∀ ty ∈ Ty, (ty % 4 < 3 ∧ ty / 4 % 4 < 3 ∧ ty / 16 < 3) ∧ ∀ l : Fin 32, let t := tys ty (l / 8)
    t % 4 = cond (ev (xmask ty) l) (ty % 4) 0 ∧ t / 4 % 4 = ty / 4 % 4 ∧ t / 16 = ty / 16) _ (G.typ_mem w)
  --> a : G.typ w % 4 < 3 ∧ G.typ w / 4 % 4 < 3 ∧ G.typ w / 16 < 3
  --> b : ∀ (l : Fin 32), let t := tys (G.typ w) (↑l / 8); (t % 4 = bif ev (xmask (G.typ w)) l then G.typ w % 4 else 0) ∧ t / 4 % 4 = G.typ w / 4 % 4 ∧ t / 16 = G.typ w / 16
  have : Kept (1024 * q) 130 (G.fw σ w) 1 fun _ _ => G.fw σ w := ⟨fun _ => .const _, fun _ _ => ⟨wd_xor, by simp⟩, by simp [lanes, keep, mx]⟩
  --> this : Kept (1024 * q) 130 (G.fw σ w) 1 fun x x_1 => G.fw σ w
  generalize G.typ w = t at *
  --> t : ℕ;  a : t % 4 < 3 ∧ t / 4 % 4 < 3 ∧ t / 16 < 3
  --> b : ∀ (l : Fin 32), let t_1 := tys t (↑l / 8); (t_1 % 4 = bif ev (xmask t) l then t % 4 else 0) ∧ t_1 / 4 % 4 = t / 4 % 4 ∧ t_1 / 16 = t / 16
  --> ⊢ Kept (1024 * q) 520 (G.fw σ w) (fun o l => G.thr3 (tys t (↑l / 8)) o) fun r d => G.gw d q t (G.fw σ w) r
  simpa [thr3, b, gw] using ((this.gate (L := xmask t) ok.k1 ⟨le_rfl, a.1, by grind [xmask]⟩ (t < 3) (by simp)).gate (L := MAXN) ok.k2
    ⟨by simp, a.2.1, by simp⟩ (3 ≤ t ∧ t < 16) (by simp +contextual [door, not_lt_of_ge])).gate (L := MAXN) ok.k3 ⟨by simp, a.2.2, by simp⟩ (16 ≤ t)
    fun h => by simp [door, show ¬t < 3 ∧ ¬t < 16 by simp at h; /-> h : 16 ≤ t -/ omega]

abbrev nw (d q a rf σ w nz) := aw d q a rf (σ w) (G.typ w) (lob (G.typ w) nz) (G.gw d q (G.typ w) (G.fw σ w) (hib nz))

theorem aw_dep {ν} (h : Sees S ν q) : Dep S fun d => G.nw d q a rf σ w (ν d q) :=
  h.1.bind _ fun nz => (((G.gw_kept q σ w).dep (hib nz)).mono fun j ⟨_, _⟩ => h.2 j (by omega) (by grind)).bind (fun f d => aw d q a rf _ _ (lob _ nz) f)
    fun _ => ((dec_dep ..).map (sall · _ _)).mono fun j ⟨_, _⟩ => h.2 j (by omega) (by grind)

def wordOf (u) := (G.site_surj u).choose
@[simp] theorem wordOf_site : G.wordOf (G.site w l) = w := (G.site_inj.1 (G.site_surj _).choose_spec.choose_spec).1
def ab (s) (σ : G.St) (u) := ev (σ (G.wordOf u)) (G.laneOf (G.wordOf u) u) ^^ s

theorem rep_cn (r : G.Rep false σ X) : ev (σ w) (cn (G.typ w) l) = ev (σ w) l :=
  (r.2 ..).trans ((congrArg X (G.site_inj.2 ⟨rfl, (cn_facts _ (G.typ_mem w) l).1⟩)).trans (r.2 ..).symm)

theorem rep_ab (r : G.Rep false σ X) : G.ab s σ = (X · ^^ s) := funext fun u => by
  --> ⊢ G.ab s σ u = (X u ^^ s)
  obtain ⟨w, l, rfl⟩ := G.site_surj u; /-> w : ZMod G.W;  l : Fin 32  ⊢ G.ab s σ (G.site w l) = (X (G.site w l) ^^ s) -/ simp [ab, G.rep_cn r, ← r.2, bi_two]

open Classical in
theorem fw_lanes (r : G.Rep false σ X) (s) : ev (G.fw σ w) l = (cn (G.typ w) l = l && tor.Up (G.ab s σ) (G.site w l)) ∧
    od (G.fw σ w) l = (cn (G.typ w) l = l && tor.Dn (G.ab s σ) (G.site w l)) := by
  have t := G.typ_mem w
  --> t : G.typ w ∈ Ty
  obtain ⟨a, b⟩ := (by decide +kernel : ∀ ty ∈ Ty, 3 * canon ty < 2 ^ 64 ∧ ∀ o l, bi o (3 * canon ty) l = decide (cn ty l = l)) _ t
  --> a : 3 * canon (G.typ w) < 2 ^ 64
  --> b : ∀ (o : Bool) (l : Fin 32), bi o (3 * canon (G.typ w)) l = decide (cn (G.typ w) l = l)
  have e : tor.Up (G.ab s σ) = tor.Up X ∧ tor.Dn (G.ab s σ) = tor.Dn X := by unfold Gr.Up Gr.Dn; /-> ⊢ ((fun u => ∀ (v : Site G.n1 G.n2 G.n3) (c : Bool), tor.R u v c → (G.ab s σ u ^^ G.ab s σ v ^^ c) = true) = fun u => ∀ (v : Site G.n1 G.n2 G.n3) (c : Bool), tor.R u v c → (X u ^^ X v ^^ c) = true) ∧ (fun u => ∀ (v : Site G.n1 G.n2 G.n3) (c : Bool), tor.R v u c → (G.ab s σ u ^^ G.ab s σ v ^^ c) = true) = fun u => ∀ (v : Site G.n1 G.n2 G.n3) (c : Bool), tor.R v u c → (X u ^^ X v ^^ c) = true -/ cases s <;> simp only [G.rep_ab r] <;> simp
  rw [← bi_two.1, ← bi_two.2]
  --> ⊢ bi false (G.fw σ w) l = … ∧ bi true (G.fw σ w) l = …
  simp only [fw, bi_and a (b := sall ..) wd_xor, b, bi_sall t wd_not, e, r.free]
  simp [bi_two, show Wd (G.nU σ w) from wd_or, show Wd (G.nD σ w) from wd_or, ← decide_not]

theorem new_lanes (r : G.Rep false σ X) : let v := G.gw d q (G.typ w) (G.fw σ w) n; let x := aw d q a rf (σ w) (G.typ w) nz v
    ev x l = (ev (σ w) l ^^ ev (tos d q a rf (σ w) (G.typ w) nz v) (cn (G.typ w) l)) ∧ od x l = (ev v l || od v l) :=
  have k := (G.gw_kept q σ w).sub n d
  aw_lanes (G.typ_mem w) (r.1 w) k.1 fun l n => by simpa [bi_two, G.fw_lanes r true, n] using (k.2 · l)

theorem aw_rep (r : G.Rep false σ X) : ∃ Y, G.Rep false (Function.update σ w (G.nw d q a rf σ w nz)) Y := by
  generalize e : Function.update σ w _ = τ
  --> τ : ZMod G.W → ℕ;  e : Function.update σ w (G.nw d q a rf σ w nz) = τ  ⊢ ∃ Y, G.Rep false τ Y
  refine ⟨G.ab false τ, ?_, ?_⟩ <;> intro v <;> obtain rfl | n := eq_or_ne v w <;> subst e <;> simp [ab, bi_two, r.1, G.rep_cn r, G.new_lanes r, (cn_facts _ (G.typ_mem _) _).1, *]
  --> v : ZMod G.W  ⊢ Wd (G.nw d q a rf σ v nz)
  exact wd_xor

def AK (w) (a : ℕ) (ρ : G.V → Bool) (f X) := kern (G.sites w) (fun u => metro (tor.pass (G.thr3 (G.tu w u) false) (G.thr3 (G.tu w u) true) X u)
  (kap (a % 2 ^ 20) (a / 2 ^ 20 % 2 ^ 20) (X u ^^ ρ u))) f X

theorem AK_shrinks (w a ρ) : Shrinks univ (G.gibbs univ) (G.AK w a ρ) := by
  have t (k s o) : thru k s o ∈ Set.Icc 0 1 := ⟨by unfold thru; positivity, div_le_one_of_le₀ (by norm_cast; grind [upw, dnw]) (by positivity)⟩
  refine shrinks_metro _ _ (fun u e => kap _ _ (e ^^ ρ u)) (fun _ => exp_nonneg _) (fun _ => ?_) (fun u => ?_) (G.indep w) (subset_univ _) (by simp) fun u m X v k => ?_
  --> x✝ : G.V  ⊢ G.thr3 (G.tu w x✝) false ∈ Set.Icc 0 1 ∧ G.thr3 (G.tu w x✝) true ∈ Set.Icc 0 1
  · constructor <;> exact unitInterval.mul_mem (unitInterval.mul_mem (t ..) (t ..)) (t ..)
  --> u : G.V  ⊢ SubInv fun e => kap (a % 2 ^ 20) (a / 2 ^ 20 % 2 ^ 20) (e ^^ ρ u)
  · exact (@kap_sub (a % 2 ^ 20) (a / 2 ^ 20 % 2 ^ 20) (by omega)).imp (fun h _ => h _) fun h e => by simp only [Bool.not_xor, h]
  --> u : G.V;  m : u ∈ G.sites w;  X : G.V → Bool;  v : tor.Valid univ X;  k : tor.Up X u
  --> ⊢ G.wt X * G.thr3 (G.tu w u) false = G.wt (tog {u} X) * G.thr3 (G.tu w u) true
  obtain ⟨l, -, rfl⟩ := mem_image.1 m
  --> l : Fin 32;  m : G.site w l ∈ G.sites w;  k : tor.Up X (G.site w l)
  --> ⊢ G.wt X * G.thr3 (G.tu w (G.site w l)) false = G.wt (tog {G.site w l} X) * G.thr3 (G.tu w (G.site w l)) true
  simp only [thr3, thru, cond, tu_site, div_mul_div_comm]; simp only [← mul_div_assoc, G.balance v k]

theorem aw_law {ρ : G.St} (r : G.Rep false σ X) (f) : Ex (fun d => let v := G.nw d q a (ρ w) σ w (fresh d q)
    lanes (lwt a (ρ w) (σ w)) v * f (G.ab s (Function.update σ w v))) = G.AK w a (G.ab s ρ) f (G.ab s σ) := by
  refine Ex_kern (G.aw_dep ⟨fresh_dep, fun _ h _ => h⟩).sim _ (fun v => G.ab s (Function.update σ w v)) _ f (fun d u n => ?_) fun g => ?_
  --> d : Draw;  u : G.V;  n : u ∉ G.sites w
  --> ⊢ G.ab s (Function.update σ w (G.nw d q a (ρ w) σ w (fresh d q))) u = G.ab s σ u
  · obtain ⟨v, l, rfl⟩ := G.site_surj u
    --> v : ZMod G.W;  l : Fin 32;  n : G.site v l ∉ G.sites w
    --> ⊢ G.ab s (Function.update σ w (G.nw d q a (ρ w) σ w (fresh d q))) (G.site v l) = G.ab s σ (G.site v l)
    simp [ab, show v ≠ w by rintro rfl; /-> n : G.site v l ∉ G.sites v  ⊢ False -/ simp [sites] at n]
  --> g : G.V → Bool → ℝ  ⊢ (long)
  have k := G.gw_kept q σ w
  --> k : Kept (1024 * q) 520 (G.fw σ w) (fun o l => G.thr3 (tys (G.typ w) (↑l / 8)) o) fun r d => G.gw d q (G.typ w) (G.fw σ w) r
  --> ⊢ (long)
  let H (l A t) := lwt a (ρ w) (σ w) l (ev (σ w) l ^^ t) A * if cn (G.typ w) l = l then g (G.site w l) t else 1
  let T (x v d) := lanes (fun l t _ => H l (ev v l || od v l) t) (tos d q a (ρ w) (σ w) (G.typ w) x v)
  have : Ex (fun d => T (lob (G.typ w) (fresh d q)) (G.gw d q (G.typ w) (G.fw σ w) (hib (fresh d q))) d) =
      Mn 30 fun r => Ex fun d => Mn (if G.typ w = 0 then 63 else 33) fun x => Ex (T x (G.gw d q (G.typ w) (G.fw σ w) r)) := by
    have t (x v) : Dep _ (T x v) := (dec_dep ..).map _
    --> t : ∀ (x v : ℕ), Dep (Set.Ioc (1024 * q) (1024 * q + 128)) (T x v)
    clear_value T; clear H
    simp only [show ∀ d, fresh d q = randint d (1024 * q) (2 ^ 63) from fun _ => rfl]
    --> ⊢ (Ex fun d => T (lob (G.typ w) (randint d (1024 * q) (2 ^ 63))) (G.gw d q (G.typ w) (G.fw σ w) (hib (randint d (1024 * q) (2 ^ 63)))) d) = …
    rw [Ex_draw (T := Set.Ioi (1024 * q)) (by simp) (fun x d => T (lob (G.typ w) x) (G.gw d q (G.typ w) (G.fw σ w) (hib x)) d)
      (fun x => ((k.dep (hib x)).mono (by clear * -; grind)).bind (T _) fun v => (t _ v).mono Set.Ioc_subset_Ioi_self) (by simp), ← Mn]
    --> ⊢ (Mn 63 fun r => Ex fun d => T (lob (G.typ w) r) (G.gw d q (G.typ w) (G.fw σ w) (hib r)) d) = …
    simp only [fun x r => Ex_bind (k.dep r) _ (t x) (by clear * -; grind), ← fun n r => Mn_Ex (k := n) fun x => (k.dep r).map (Ex <| T x ·), lob]
    --> ⊢ (Mn 63 fun r => Ex fun d => Ex (T (if G.typ w = 0 then r else r % 8589934592) …)) = Mn 30 fun r => Mn (if G.typ w = 0 then 63 else 33) fun x => Ex fun d => …
    split; /-> h✝ : G.typ w = 0  ⊢ (Mn 63 fun r => Ex fun d => Ex (T r …)) = Mn 30 fun r => Mn 63 … -/ simp [gw, fw, *]
    --> h✝ : ¬G.typ w = 0  ⊢ (Mn 63 fun r => Ex fun d => Ex (T (r % 8589934592) …)) = Mn 30 fun r => Mn 33 …
    rw [Mn_add 30 33]; unfold hib; refine Mn_congr fun x a => Mn_congr fun y b => ?_
    --> x : ℕ;  a : x < 2 ^ 30;  y : ℕ;  b : y < 2 ^ 33
    --> ⊢ (Ex fun d => Ex (T ((x * 2 ^ 33 + y) % 8589934592) (G.gw d q (G.typ w) (G.fw σ w) ((x * 2 ^ 33 + y) / 8589934592 % 1073741824)))) = Ex fun d => Ex (T y (G.gw d q (G.typ w) (G.fw σ w) x))
    simp only [show (x * 2 ^ 33 + y) % 8589934592 = y ∧ (x * 2 ^ 33 + y) / 8589934592 % 1073741824 = x by clear * - a b; omega]
  refine (Ex_congr fun d => ?_).trans (this.trans ((congrArg _ <| funext fun y => Ex_congr fun d => (coinR_law (x := calm ..) _ wd_xor).trans ?_).trans
    ((k.law fun l e o => let c := ev (σ w) l ^^ ev (ρ w) l; mx (pr (a % 2 ^ 20)) ((e || o) && !c) ((e || o) && c) (H l (e || o))).trans ?_)))
  --> d : Draw
  --> ⊢ lanes (lwt a (ρ w) (σ w)) (G.nw d q a (ρ w) σ w (fresh d q)) * ∏ u ∈ G.sites w, g u (G.ab s σ u ^^ G.ab s (Function.update σ w (G.nw d q a (ρ w) σ w (fresh d q))) u) = T (lob (G.typ w) (fresh d q)) (G.gw d q (G.typ w) (G.fw σ w) (hib (fresh d q))) d
  all_goals clear this; simp only [T, lanes, mix, prod_sites, ← prod_mul_distrib]; refine prod_congr rfl fun l _ => ?_
  --> l : Fin 32;  x✝ : l ∈ univ
  --> ⊢ (lwt a (ρ w) (σ w) l (ev (G.nw d q a (ρ w) σ w (fresh d q)) l) (od (G.nw d q a (ρ w) σ w (fresh d q)) l) * if cn (G.typ w) l = l then g (G.site w l) (G.ab s σ (G.site w l) ^^ G.ab s … (G.site w l)) else 1) = H l (ev … l || od (G.gw d q (G.typ w) (G.fw σ w) (hib (fresh d q))) l) (ev (tos d q a (ρ w) (σ w) (G.typ w) (lob (G.typ w) (fresh d q)) (G.gw d q (G.typ w) (G.fw σ w) (hib (fresh d q)))) l)
  · simp only [G.new_lanes r]
    split_ifs with c; /-> c : cn (G.typ w) l = l  ⊢ (long) -/ cases s <;> simp [H, c, ab, G.new_lanes r]
    --> c : ¬cn (G.typ w) l = l
    --> ⊢ lwt a (ρ w) (σ w) l (ev (σ w) l ^^ ev … (cn (G.typ w) l)) (ev (G.gw d q (G.typ w) (G.fw σ w) (hib (fresh d q))) l || od (G.gw d q (G.typ w) (G.fw σ w) (hib (fresh d q))) l) * 1 = H l (ev (G.gw d q (G.typ w) (G.fw σ w) (hib (fresh d q))) l || od (G.gw d q (G.typ w) (G.fw σ w) (hib (fresh d q))) l) (ev (tos d q a (ρ w) (σ w) (G.typ w) (lob (G.typ w) (fresh d q)) (G.gw d q (G.typ w) (G.fw σ w) (hib (fresh d q)))) l)
    have z := ((k.sub (hib (fresh d q)) d).2 · l)
    --> z : ∀ (x : Bool), bi x (G.fw σ w) l = false → bi x (G.gw d q (G.typ w) (G.fw σ w) (hib (fresh d q))) l = false
    simp [bi_two, G.fw_lanes r s, c] at z; /-> z : ev … l = false ∧ od (G.gw d q (G.typ w) (G.fw σ w) (hib (fresh d q))) l = false -/ simp [H, c, z, lwt]
  --> y : ℕ;  l : Fin 32;  x✝ : l ∈ univ  ⊢ (long)
  · simp only [calm_lanes (k.sub _ d).1, mx_false]
  --> l : Fin 32;  x✝ : l ∈ univ  ⊢ (long)
  simp only [keep, G.fw_lanes r s, metro, Gr.pass, tu_site]
  by_cases c : cn (G.typ w) l = l; swap; /-> c : ¬cn (G.typ w) l = l  ⊢ (long) -/ simp [c, H, lwt, wv]
  --> c : cn (G.typ w) l = l  ⊢ (long)
  have := (@pr_mem (a % 1048576) (by omega)).2
  --> this : 0 < 1 - pr (a % 1048576)  ⊢ (long)
  have e (t) : mx (pr (a % 2 ^ 20)) (t && !(ev (σ w) l ^^ ev (ρ w) l)) (t && (ev (σ w) l ^^ ev (ρ w) l)) (H l t) =
      cond t (∑ b, kap (a % 2 ^ 20) (a / 2 ^ 20 % 2 ^ 20) (G.ab s σ (G.site w l) ^^ G.ab s ρ (G.site w l)) b * g (G.site w l) b) (g (G.site w l) false) := by
    simp only [ab, wordOf_site, laneOf_site, c, H, lwt]
    --> ⊢ (mx (pr (a % 2 ^ 20)) (t && !(ev (σ w) l ^^ ev (ρ w) l)) (t && (ev (σ w) l ^^ ev (ρ w) l)) fun t_1 => wv (a % 2 ^ 20) (a / 2 ^ 20 % 2 ^ 20) (t && !(ev (σ w) l ^^ ev (ρ w) l)) (t && !(ev (σ w) l ^^ t_1 ^^ ev (ρ w) l)) * if True then g (G.site w l) t_1 else 1) = bif t then ∑ x, kap (a % 2 ^ 20) (a / 2 ^ 20 % 2 ^ 20) (ev (σ w) l ^^ s ^^ (ev (ρ w) l ^^ s)) x * g (G.site w l) x else g (G.site w l) false
    cases t; /-> ⊢ (mx (pr (a % 2 ^ 20)) (false && !(ev (σ w) l ^^ ev (ρ w) l)) (false && (ev (σ w) l ^^ ev (ρ w) l)) fun t => wv (a % 2 ^ 20) (a / 2 ^ 20 % 2 ^ 20) (false && !(ev (σ w) l ^^ ev (ρ w) l)) (false && !(ev (σ w) l ^^ t ^^ ev (ρ w) l)) * if True then g (G.site w l) t else 1) = bif false then … else g (G.site w l) false -/ simp [wv]
    --> ⊢ (mx (pr (a % 2 ^ 20)) (true && !(ev (σ w) l ^^ ev (ρ w) l)) (true && (ev (σ w) l ^^ ev (ρ w) l)) fun t => wv (a % 2 ^ 20) (a / 2 ^ 20 % 2 ^ 20) (true && !(ev (σ w) l ^^ ev (ρ w) l)) (true && !(ev (σ w) l ^^ t ^^ ev (ρ w) l)) * if True then g (G.site w l) t else 1) = bif true then … else g (G.site w l) false
    cases s <;> cases ev (σ w) l <;> cases ev (ρ w) l <;> simp [mx, kap, wv] <;> field_simp <;> ring
  simp only [e]
  by_cases u : tor.Up (G.ab s σ) (G.site w l) <;> by_cases v : tor.Dn (G.ab s σ) (G.site w l) <;> simp [mx, u, v, c] <;> ring

-- Left out here: 28 repetitive declarations (Near, le_tangent, const, …, big).
end Par
end
open scoped BigOperators
noncomputable section
variable {a b j n k q s lev : ℕ} {d : Draw} {S : Set ℕ} {f ν : ℕ → ℕ}

def enc (n) (f : ℕ → ℕ) := ∏ w ∈ range n, pw w ^ f w

theorem log_pw (k) : log (pw (k + 1)) = 2 ^ 66 * log (pw k) := by rw [pw]; simp; /-> ⊢ 8589934592 * (8589934592 * log (pw k)) = 2 ^ 66 * log (pw k) -/ ring

theorem pw_gt : ∀ k, 1 < pw k
  | 0 => by rw [pw]; /-> ⊢ 1 < if 0 = 0 then 2 else (pw (0 - 1) ^ 8589934592) ^ 8589934592 -/ simp
  | k + 1 => by rw [pw, if_neg (by simp)]; /-> ⊢ 1 < (pw (k + 1 - 1) ^ 8589934592) ^ 8589934592 -/ exact one_lt_pow₀ (one_lt_pow₀ (pw_gt k) (by simp)) (by simp)

theorem pw_pos (k) : 0 < pw k := one_pos.trans (pw_gt k)

theorem flo_eq {x : ℝ} (h : ⌊x⌋₊ = a) (p : 0 ≤ x) (l : n ≤ a ∧ a < n + 2 ^ k) : flo x n k = a := by
  induction k generalizing n with rw [flo]
  --> l : n ≤ a ∧ a < n + 2 ^ 0
  --> ⊢ (if 0 = 0 then n else flo x (if x < ↑(n + two (0 - 1)) then n else n + two (0 - 1)) (0 - 1)) = a
  | zero => simp; /-> ⊢ n = a -/ omega
  --> ih : ∀ {n : ℕ}, n ≤ a ∧ a < n + 2 ^ k → flo x n k = a;  l : n ≤ a ∧ a < n + 2 ^ (k + 1)
  --> ⊢ (if k + 1 = 0 then n else flo x (if x < ↑(n + two (k + 1 - 1)) then n else n + two (k + 1 - 1)) (k + 1 - 1)) = a
  | succ k ih => exact (if_neg (by simp)).trans (ih (by simp only [← Nat.floor_lt p, h, two_eq]; /-> ⊢ (if a < n + 2 ^ (k + 1 - 1) then n else n + 2 ^ (k + 1 - 1)) ≤ a ∧ a < (if a < n + 2 ^ (k + 1 - 1) then n else n + 2 ^ (k + 1 - 1)) + 2 ^ k -/ grind))

theorem dig_enc (h : ∀ w, Wd (f w)) (n) : dig (enc (n + 1) f) n = f n := by
  have e (n) : log (enc (n + 1) f) = log (enc n f) + f n * log (pw n) := by simp [enc, log_prod, (pw_pos _).ne', sum_range_succ]
  have p (n) := log_pos (pw_gt n)
  --> p : ∀ (n : ℕ), 0 < log (pw n)
  obtain ⟨a, b⟩ : 0 ≤ log (enc n f) ∧ 2 * log (enc n f) < log (pw n) := by
    induction n with
    --> ⊢ 0 ≤ log (enc 0 f) ∧ 2 * log (enc 0 f) < log (pw 0)
    | zero => simp [enc, p]
    --> ih : 0 ≤ log (enc n f) ∧ 2 * log (enc n f) < log (pw n)
    --> ⊢ 0 ≤ log (enc (n + 1) f) ∧ 2 * log (enc (n + 1) f) < log (pw (n + 1))
    | succ n ih => have : (f n : ℝ) < 2 ^ 64 := mod_cast h n; rw [e, log_pw]; /-> ⊢ 0 ≤ log (enc n f) + ↑(f n) * log (pw n) ∧ 2 * (log (enc n f) + ↑(f n) * log (pw n)) < 2 ^ 66 * log (pw n) -/ constructor <;> nlinarith [p n, (f n).cast_nonneg (α := ℝ)]
  specialize p n
  --> p : 0 < log (pw n)
  rw [dig, e]
  --> ⊢ flo ((log (enc n f) + ↑(f n) * log (pw n)) / log (pw n) + 0.5) 0 64 = f n
  exact flo_eq ((Nat.floor_eq_iff (by positivity)).2 (by constructor <;> field_simp <;> linarith)) (by positivity) (by simpa [Wd] using h n)

def down {α} (F : ℕ → α → α) (top : ℕ) := iter fun k => F (top - 1 - k)

theorem down_add {α} (F top) (x : α) : down F top x (a + b) = down F (top - a) (down F top x a) b := by
  induction b with
  --> ⊢ down F top x (a + 0) = down F (top - a) (down F top x a) 0
  | zero => rfl
  --> ih : down F top x (a + b) = down F (top - a) (down F top x a) b
  --> ⊢ down F top x (a + (b + 1)) = down F (top - a) (down F top x a) (b + 1)
  | succ b ih => exact congrArg₂ F (by simp; omega) ih

theorem iter_rel {α β} {F : ℕ → α → α} {G : ℕ → β → β} {x y} (R : α → β → Prop) (h : R x y) (s : ∀ k < n, ∀ x y, R x y → R (F k x) (G k y)) :
    R (iter F x n) (iter G y n) := by
  induction n with
  --> s : ∀ k < 0, ∀ (x : α) (y : β), R x y → R (F k x) (G k y)  ⊢ R (iter F x 0) (iter G y 0)
  | zero => exact h
  --> ih : (∀ k < n, ∀ (x : α) (y : β), R x y → R (F k x) (G k y)) → R (iter F x n) (iter G y n)
  --> s : ∀ k < n + 1, ∀ (x : α) (y : β), R x y → R (F k x) (G k y)
  --> ⊢ R (iter F x (n + 1)) (iter G y (n + 1))
  | succ n ih => exact s _ (by simp) _ _ (ih fun k _ => s k (by omega))

def Src.noise (S : Src) (d q) := if q < S.lim then ((S.pool q + S.pool (q % 4294967296 + S.off1 % 4294967296)) % K63 + S.pool (q % 4294967296 + (S.off1 + S.off2) % 4294967296)) % K63 else fresh d q
theorem magic {W} (h : 0 < W ∧ W ≤ 16384) (k) : (if k < 1073741824 then k * (17592186044416 / W + 1) / 17592186044416 else k / W) = k / W ∧
    (if k < 1073741824 then k * (17592186044416 / W + 1) % 17592186044416 * (W % 65536) / 17592186044416 else k % W) = k % W := by
  split_ifs with l; swap; /-> l : ¬k < 1073741824  ⊢ k / W = k / W ∧ k % W = k % W -/ simp
  --> l : k < 1073741824  ⊢ … = k / W ∧ … = k % W
  exact (Nat.mod_eq_of_lt (by omega : W < 65536)).symm ▸ div_by_mul h.1 (by nlinarith)

theorem fresh_eq (d q) : fresh d q = randint d (1024 * q) K63 := rfl

theorem fold_emb [NeZero n] (s) (h : a ≤ n) : Numerics.fold n (emb n s a) = a := by simp [Numerics.fold, emb]; /-> ⊢ min (if s = true ∧ 0 < a ∧ a < n then 2 * n - a else min a n) (2 * n - if s = true ∧ 0 < a ∧ a < n then 2 * n - a else min a n) = a -/ grind

namespace Par
variable (G : Par) [ok : G.Ok] {σ : G.St} {X : G.V → Bool}

theorem first_enc (h : ∀ w, Wd (σ w)) : (G.first (enc G.W (σ ·)) (s + 1) ·.val) = σ := by
  have e (k n) (l : G.W = n + k) : main.rem G.W (enc G.W (σ ·)) k = enc n (σ ·) := by
    induction k generalizing n with rw [main.rem]
    --> l : G.W = n + 0
    --> ⊢ (if 0 = 0 then enc G.W fun x => σ ↑x else main.rem G.W (enc G.W fun x => σ ↑x) (0 - 1) / pw (G.W - 0) ^ dig (main.rem G.W (enc G.W fun x => σ ↑x) (0 - 1)) (G.W - 0)) = enc n fun x => σ ↑x
    | zero => exact (if_pos rfl).trans (congrArg (enc · _) l)
    | succ k ih =>
      --> ih : ∀ (n : ℕ), G.W = n + k → main.rem G.W (enc G.W fun x => σ ↑x) k = enc n fun x => σ ↑x
      --> l : G.W = n + (k + 1)
      --> ⊢ (if k + 1 = 0 then enc G.W fun x => σ ↑x else main.rem G.W (enc G.W fun x => σ ↑x) (k + 1 - 1) / pw (G.W - (k + 1)) ^ dig (main.rem G.W (enc G.W fun x => σ ↑x) (k + 1 - 1)) (G.W - (k + 1))) = enc n fun x => σ ↑x
      rw [if_neg (by simp), Nat.add_sub_cancel, ih (n + 1) (by omega), Nat.sub_eq_of_eq_add l, dig_enc fun _ => h _]
      --> ⊢ (enc (n + 1) fun x => σ ↑x) / pw n ^ σ ↑n = enc n fun x => σ ↑x
      simp [enc, prod_range_succ, (pw_pos n).ne']
  ext w
  --> w : ZMod G.W  ⊢ G.first (enc G.W fun x => σ ↑x) (s + 1) w.val = σ w
  rw [first, if_neg (by simp), e _ (w.val + 1) (by have := w.val_lt; omega), dig_enc fun _ => h _]; /-> ⊢ σ ↑w.val = σ w -/ simp

def nx (F : ℕ → ℕ → ℕ → ℕ → _) (qq) (ν : ℕ → ℕ) := upd fun k σ => (G.raw σ k (F (G.typ k) (qq - k) (k / G.W) (k % G.W)) : ℕ → ℕ) (ν (qq - k))
abbrev tab (S : Src) (d f r s F) := main.A S.pool G.W (fresh d) G.offs f r s F G.W (17592186044416 / G.W + 1) S.lim S.off1 (S.off1 + S.off2) (G.W - 1) (G.W - 1 - G.m) (G.W - 1 - G.m * G.R) (G.m - 1) (G.m * G.R - 1)
  (G.W - 2) (G.m - 2) (G.W - G.m) (G.W - G.m * G.R - G.m - 2) (G.W - G.m * G.R - 2) (G.m * G.R + G.m) (G.m * G.R)

theorem tab_eq {S F r s} (h : j ∈ range G.W) : G.tab S d f r s F q (16384 - G.W + k + j) = iter (G.nx (fun a b t w => F a b (s t) (r w)) q (S.noise d)) (f ·.val) k (k + j) := by
  rw [← Nat.cast_add]
  --> ⊢ … = iter … (fun x => f x.val) k ↑(k + j)
  refine (table_iter (A := G.tab S d f r s F q) G.sizes.2.2.2 (fun i a => by rw [tab, main.A]; exact if_pos a) (fun k σ e => ?_) k).2 j (mem_range.1 h)
  --> σ : ZMod G.W → ℕ;  e : ∀ j < G.W, G.tab S d f r s F q (16384 + k - 1 - j) = σ (↑k - 1 - ↑j)
  --> ⊢ G.tab S d f r s F q (16384 + k) = G.raw σ (↑k) ((fun a b t w => F a b (s t) (r w)) (G.typ ↑k) (q - k) (k / G.W) (k % G.W)) (S.noise d (q - k))
  have z := G.sizes; have := G.reads e
  --> z : 2 ≤ G.m ∧ G.m * 2 ≤ G.m * G.R ∧ G.m * G.R * 2 ≤ G.W ∧ G.W ≤ 16384
  simp only [raw, tab, List.map, List.cons.injEq] at this
  rw [tab, main.A]
  have g (x y) (h : x < 16384) : (if x ≤ 16384 + k - 1 then x else y) = x := if_pos (by clear * - h; /-> x : ℕ;  h : x < 16384  ⊢ x ≤ 16384 + k - 1 -/ omega)
  simp only [raw, ← this.2.1, ← this.2.2.1, ← this.2.2.2.1, ← this.2.2.2.2.1, ← this.2.2.2.2.2.1, ← this.2.2.2.2.2.2.1, ← this.2.2.2.2.2.2.2.1, ← this.2.2.2.2.2.2.2.2.1, ← this.2.2.2.2.2.2.2.2.2.1]
  replace this := this.1; clear e
  --> this : G.offs (k % G.W) = G.typ ↑k  ⊢ (long)
  delta ballast
  simp -zeta only [Nat.reduceEqDiff, ↓reduceIte, zero_add, add_zero, Nat.add_sub_cancel_left, Z_eq, false_and, ite_self]
  simp only [magic ⟨NeZero.pos _, z.2.2.2⟩, this]; generalize G.typ k = t
  --> t : ℕ  ⊢ (long)
  simp (disch := first | omega | split <;> omega) only [g]
  replace g (x) (h : x < 16384) := eq_true (Nat.lt_add_right k h)
  --> g : ∀ x < 16384, (x < 16384 + k) = True  ⊢ (long)
  simp (disch := first | omega | split <;> omega) only [g]
  simp [Src.noise]; by_cases c : t % 4 = 1 <;> simp [c]

theorem seg_eq (S X) (h : (q + n : ℕ) = (0 : ZMod G.W)) (z : n = (0 : ZMod G.W)) :
    G.seg S d X s q n = enc G.W fun w => down (G.cstep d (S.noise d)) (q + n) (G.first X s ·.val) n w := by
  simp only [seg, zero_ne_one, if_false]
  --> ⊢ G.pack S d q n (G.first X s) n = …
  refine prod_congr rfl fun w m => congrArg _ (.trans (?_ : _ = G.tab S d (G.first X s) id id (G.disp d) (q + n - 1) _) ((G.tab_eq (k := n) m).trans ?_))
  --> w : ℕ;  m : w ∈ range G.W  ⊢ (long)
  · generalize 16384 - G.W + n + w = i
    --> i : ℕ
    --> ⊢ main.T S.pool bulk xlo xhi face G.W (fresh d) G.offs G.fine (G.pat d) (G.pats d) (G.first X s) G.W (17592186044416 / G.W + 1) S.lim S.off1 (S.off1 + S.off2) (G.W - 1) (G.W - 1 - G.m) (G.W - 1 - G.m * G.R) (G.m - 1) (G.m * G.R - 1) (G.W - 2) (G.m - 2) (G.W - G.m) (G.W - G.m * G.R - G.m - 2) (G.W - G.m * G.R - 2) (G.m * G.R + G.m) (G.m * G.R) (q + n - 1) i = G.tab S d (G.first X s) id id (G.disp d) (q + n - 1) i
    induction i using Nat.strong_induction_on with | _ i ih => ?_
    rw [main.T, tab, main.A]
    by_cases c : i < 16384; /-> c : i < 16384  ⊢ (long) -/ simp only [c, if_true]
    --> c : ¬i < 16384  ⊢ (long)
    delta ballast; simp [c, disp, @pat_eq _ _ _ d G 1 0, @pat_eq _ _ _ d G 2 3, ih (i - 1) (by omega), fun j => ih (i - 1 - j) (by omega)]
  --> w : ℕ;  m : w ∈ range G.W
  --> ⊢ iter (G.nx (fun a b t w => G.disp d a b (id t) (id w)) (q + n - 1) (S.noise d)) (fun x => G.first X s x.val) n (↑n + ↑w) = (fun w => …) w
  · refine congr (iter_rel Eq rfl fun k _ x _ e => ?_) (by simp [z])
    --> k : ℕ;  x✝¹ : k < n;  x x✝ : ZMod G.W → ℕ;  e : x = x✝
    --> ⊢ G.nx … (q + n - 1) (S.noise d) k x = G.cstep d (S.noise d) (q + n - 1 - k) x✝
    rw [← e, cstep, show G.wq (q + n - 1 - k) = k by simp (disch := omega) only [wq, Nat.cast_sub, h]; ring]; /-> ⊢ … = Function.update x (↑k) (G.cword d (q + n - 1 - k) (S.noise d (q + n - 1 - k)) x ↑k) -/ rfl

def Sand (σ X) := ∃ lo hi t, (lo ∈ Hs G.n1 G.n2 G.n3 ∧ hi ∈ Hs _ _ _ ∧ t ∈ Hs _ _ _) ∧ G.Rep false σ (parity lo) ∧ G.Rep true σ (parity hi) ∧
  X = parity t ∧ ∀ u, lo u ≤ t u ∧ t u ≤ hi u
def init : G.St := (start G.m G.R ·.val)
def Coal (σ : G.St) := ∀ w, dup (σ w) = σ w
def roof (u : G.V) : ℤ := (max (Numerics.fold G.n1 u.1) (max (Numerics.fold G.n2 u.2.1) (Numerics.fold G.n3 u.2.2)) : ℕ)

theorem rep_init (o) : G.Rep o G.init (parity (cond o G.roof 0)) := by
  have e (w : ZMod G.W) := @bi_cat (G.init w) (fun s => max (w.val % G.m + G.m * s) (max (w.val / G.m % G.R) (w.val / G.m / G.R)) % 2 * 43690)
    (by simp [init, start, sum_range_succ, show ∀ x, x % 2 * 43690 % 65536 = x % 2 * 43690 by omega])
  --> e : ∀ (w : ZMod G.W), Wd (G.init w) ∧ ∀ (o : Bool) (l : Fin 32), bi o (G.init w) l = bi o (max (w.val % G.m + G.m * (↑l / 8)) (max (w.val / G.m % G.R) (w.val / G.m / G.R)) % 2 * 43690) ⟨↑l % 8, ⋯⟩
  refine ⟨(e · |>.1), fun w l => ?_⟩
  --> w : ZMod G.W;  l : Fin 32  ⊢ bi o (G.init w) l = parity (bif o then G.roof else 0) (G.site w l)
  have d := G.dims
  --> d : G.n1 + 1 = 4 * G.m ∧ G.n2 + 1 = G.R ∧ G.n3 + 1 = G.Q ∧ 2 ≤ G.m ∧ 2 ≤ G.R ∧ 2 ≤ G.Q
  rw [(e w).2, (by decide +kernel : ∀ x < 2, ∀ o (l : Fin 32), bi o (x * 43690) ⟨l % 8, (Nat.mod_le ..).trans_lt l.2⟩ = (o && x = 1)) _ (Nat.mod_lt _ two_pos)]
  --> ⊢ (o && decide (max (w.val % G.m + G.m * (↑l / 8)) (max (w.val / G.m % G.R) (w.val / G.m / G.R)) % 2 = 1)) = …
  cases o; /-> ⊢ (false && …) = parity (bif false then G.roof else 0) (G.site w l) -/ rfl
  --> ⊢ (true && …) = parity (bif true then G.roof else 0) (G.site w l)
  simp only [parity, cond, roof, site, st, fold_emb, G.in_box (x := w.val % G.m) (y := w.val / G.m % G.R) (z := w.val / G.m / G.R)
    ⟨Nat.mod_lt _ (by omega), Nat.mod_lt _ (by omega), Nat.div_div_eq_div_mul .. ▸ Nat.div_lt_of_lt_mul w.val_lt⟩ l, Bool.true_and]
  --> ⊢ … = decide (↑(max (w.val % G.m + G.m * (↑l / 8)) (max (w.val / G.m % G.R) (w.val / G.m / G.R))) % 2 = 1)
  norm_cast

theorem sand_init {t} (h : t ∈ Hs G.n1 G.n2 G.n3) : G.Sand G.init (parity t) := by
  refine ⟨0, G.roof, t, ⟨zero_Hs, mem_Hs.2 ⟨?_, by simp [roof, Numerics.fold]⟩, h⟩, G.rep_init false, G.rep_init true, rfl, fun u => ?_⟩
  --> ⊢ tor.Ht G.roof
  · rintro _ _ m ⟨s, x, y, z, a, b, c, rfl, rfl, p, q, n⟩
    --> m : Bool;  s : Bool × Bool × Bool;  x y z a b c : ℕ;  p : x ≤ G.n1 ∧ y ≤ G.n2 ∧ z ≤ G.n3
    --> q : a ≤ G.n1 ∧ b ≤ G.n2 ∧ c ≤ G.n3;  n : Nb x y z a b c m
    --> ⊢ G.roof (st s x y z) ≤ G.roof (st s a b c) + ↑m.toNat
    simp only [roof, st, fold_emb, p, q]; unfold Nb at n; /-> n : m.toNat = 0 ∧ (a = x + 1 ∧ b = y ∧ c = z ∨ a = x ∧ b = y + 1 ∧ c = z ∨ a = x ∧ b = y ∧ c = z + 1) ∨ m.toNat = 1 ∧ x = a + 1 ∧ y = b + 1 ∧ z = c + 1  ⊢ ↑(max x (max y z)) ≤ ↑(max a (max b c)) + ↑m.toNat -/ omega
  --> u : Site G.n1 G.n2 G.n3  ⊢ 0 u ≤ t u ∧ t u ≤ G.roof u
  obtain ⟨s, x, y, z, p, rfl⟩ := st_surj u
  --> s : Bool × Bool × Bool;  x y z : ℕ;  p : x ≤ G.n1 ∧ y ≤ G.n2 ∧ z ≤ G.n3
  --> ⊢ 0 (st s x y z) ≤ t (st s x y z) ∧ t (st s x y z) ≤ G.roof (st s x y z)
  rw [mem_Hs] at h
  --> h : tor.Ht t ∧ t 0 = 0
  simpa [roof, st, fold_emb, p, h] using ht_range h.1 s x y z p

theorem sand_step (h : G.Sand σ X) : G.Sand (G.cstep d (fresh d) q σ) (G.hop d (fresh d) q X) := by
  obtain ⟨lo, hi, t, ⟨a, b, c⟩, l, h, rfl, o⟩ := h
  --> lo hi t : Site G.n1 G.n2 G.n3 → ℤ;  a : lo ∈ Hs G.n1 G.n2 G.n3;  b : hi ∈ Hs G.n1 G.n2 G.n3
  --> c : t ∈ Hs G.n1 G.n2 G.n3;  l : G.Rep false σ (parity lo);  h : G.Rep true σ (parity hi)
  --> o : ∀ (u : Site G.n1 G.n2 G.n3), lo u ≤ t u ∧ t u ≤ hi u
  --> ⊢ G.Sand (G.cstep d (fresh d) q σ) (G.hop d (fresh d) q (parity t))
  have w : Wd (fresh d q) := (randint_lt d _ (by simp)).trans (by simp)
  replace l := G.rep_step (d := d) l w; replace h := G.rep_step (d := d) h w
  --> l : G.Rep false (G.cstep d (fresh d) q σ) (G.hop d (fresh d) q (parity lo))
  --> h : G.Rep true (G.cstep d (fresh d) q σ) (G.hop d (fresh d) q (parity hi))
  simp only [hop, ← parity_bath] at l h ⊢
  --> l : G.Rep false (G.cstep d (fresh d) q σ) (parity (tor.bathZ ((G.sites (G.wq q)).erase 0) (G.Bf (G.wq q) fun x => G.rb d q (fresh d q) (G.typ (G.wq q)) ↑x) lo))
  --> h : G.Rep true (G.cstep d (fresh d) q σ) (parity (tor.bathZ ((G.sites (G.wq q)).erase 0) (G.Bf (G.wq q) fun x => G.rb d q (fresh d q) (G.typ (G.wq q)) ↑x) hi))
  --> ⊢ G.Sand (G.cstep d (fresh d) q σ) (parity (tor.bathZ ((G.sites (G.wq q)).erase 0) (G.Bf (G.wq q) fun x => G.rb d q (fresh d q) (G.typ (G.wq q)) ↑x) t))
  have m {t w B} (h : t ∈ Hs G.n1 G.n2 G.n3) : tor.bathZ ((G.sites w).erase 0) B t ∈ Hs _ _ _ := by
    rw [mem_Hs] at *; /-> a : tor.Ht lo ∧ lo 0 = 0;  b : tor.Ht hi ∧ hi 0 = 0;  c : tor.Ht t✝ ∧ t✝ 0 = 0;  h : tor.Ht t ∧ t 0 = 0  ⊢ tor.Ht (tor.bathZ ((G.sites w).erase 0) B t) ∧ tor.bathZ ((G.sites w).erase 0) B t 0 = 0 -/ exact ⟨h.1.bath B fun u a v b => G.indep w u (mem_of_mem_erase a) v (mem_of_mem_erase b), by simp [Gr.bathZ, h]⟩
  --> m : ∀ {t : Site G.n1 G.n2 G.n3 → ℤ} {w : ZMod G.W} {B : Site G.n1 G.n2 G.n3 → Bool → Bool}, t ∈ Hs G.n1 G.n2 G.n3 → tor.bathZ ((G.sites w).erase 0) B t ∈ Hs G.n1 G.n2 G.n3
  refine ⟨_, _, _, ⟨m a, m b, m c⟩, l, h, rfl, fun u => ?_⟩
  --> u : Site G.n1 G.n2 G.n3
  --> ⊢ tor.bathZ ((G.sites (G.wq q)).erase 0) … lo u ≤ tor.bathZ ((G.sites (G.wq q)).erase 0) (G.Bf (G.wq q) fun x => G.rb d q (fresh d q) (G.typ (G.wq q)) ↑x) t u ∧ tor.bathZ ((G.sites (G.wq q)).erase 0) (G.Bf (G.wq q) fun x => G.rb d q (fresh d q) (G.typ (G.wq q)) ↑x) t u ≤ tor.bathZ ((G.sites (G.wq q)).erase 0) (G.Bf (G.wq q) fun x => G.rb d q (fresh d q) (G.typ (G.wq q)) ↑x) hi u
  rw [mem_Hs] at a b c
  --> a : tor.Ht lo ∧ lo 0 = 0;  b : tor.Ht hi ∧ hi 0 = 0;  c : tor.Ht t ∧ t 0 = 0
  exact ⟨a.1.bath_le _ c.1 (o · |>.1) u, c.1.bath_le _ b.1 (o · |>.2) u⟩

theorem sand_coal (h : G.Sand σ X) (c : G.Coal σ) (o) : G.Rep o σ X := by
  obtain ⟨lo, hi, t, ⟨a, b, -⟩, l, h, rfl, k⟩ := h
  --> lo hi t : Site G.n1 G.n2 G.n3 → ℤ;  a : lo ∈ Hs G.n1 G.n2 G.n3;  b : hi ∈ Hs G.n1 G.n2 G.n3
  --> l : G.Rep false σ (parity lo);  h : G.Rep true σ (parity hi)
  --> k : ∀ (u : Site G.n1 G.n2 G.n3), lo u ≤ t u ∧ t u ≤ hi u  ⊢ G.Rep o σ (parity t)
  obtain rfl := hs_fin (mem_Hs.1 a) (mem_Hs.1 b) (funext fun u => by
    --> u : Site G.n1 G.n2 G.n3  ⊢ parity lo u = parity hi u
    obtain ⟨w, j, rfl⟩ := G.site_surj u; rw [← l.2, ← h.2, ← c w]; /-> w : ZMod G.W;  j : Fin 32  ⊢ bi false (dup (σ w)) j = bi true (dup (σ w)) j -/ simp [l.1])
  --> b : lo ∈ Hs G.n1 G.n2 G.n3;  h : G.Rep true σ (parity lo)
  --> k : ∀ (u : Site G.n1 G.n2 G.n3), lo u ≤ t u ∧ t u ≤ lo u
  rw [funext fun u => (k u).2.antisymm (k u).1 |> @id (t u = _)]; /-> ⊢ G.Rep o σ (parity lo) -/ cases o <;> assumption

theorem not_coal : ¬G.Coal G.init := fun c => by
  --> ⊢ False
  obtain ⟨w, l, e⟩ := G.site_surj (st default 1 0 0)
  --> w : ZMod G.W;  l : Fin 32;  e : G.site w l = st default 1 0 0
  simpa [e, parity, roof, st, fold_emb, NeZero.one_le] using ((G.rep_init true).2 w l).symm.trans ((G.sand_coal (G.sand_init zero_Hs) c true).2 w l)

def words (X : G.V → Bool) : G.St := fun w => ∑ l ∈ range 32, cond (X (G.site w (.ofNat _ l))) 3 0 * 2 ^ (2 * l)

theorem rep_words (o X) : G.Rep o (G.words X) X := by
  have e (w) := digits_bit 2 32 (fun l => cond (X (G.site w (.ofNat _ l))) 3 0) (by grind)
  --> e : ∀ (w : ZMod G.W), ∑ l ∈ range 32, (bif X (G.site w (Fin.ofNat 32 l)) then 3 else 0) * 2 ^ (2 * l) < 2 ^ (2 * 32) ∧ ∀ l < 32, ∀ i < 2, (∑ l ∈ range 32, (bif X (G.site w (Fin.ofNat 32 l)) then 3 else 0) * 2 ^ (2 * l)).testBit (2 * l + i) = (bif X (G.site w (Fin.ofNat 32 l)) then 3 else 0).testBit i
  refine ⟨(e · |>.1), fun w l => ?_⟩
  --> w : ZMod G.W;  l : Fin 32  ⊢ bi o (G.words X w) l = X (G.site w l)
  rw [bi_eq, words, (e w).2 _ l.2 _ o.toNat_lt, Fin.ofNat_val_eq_self]; /-> ⊢ (bif X (G.site w l) then 3 else 0).testBit o.toNat = X (G.site w l) -/ cases o <;> cases X _ <;> rfl

def past (d ν n) := down (G.cstep d ν) (2 * (G.Ta * G.W) + n) G.init n

theorem past_eq {N} (v : tor.Valid (univ.erase 0) X) (c : G.Coal (G.past d (fresh d) n)) (l : n ≤ N) :
    G.past d (fresh d) n = G.words (down (G.hop d (fresh d)) (2 * (G.Ta * G.W) + N) X N) := by
  obtain ⟨k, rfl⟩ := Nat.exists_eq_add_of_le' l
  --> k : ℕ;  l : n ≤ k + n
  --> ⊢ G.past d (fresh d) n = G.words (down (G.hop d (fresh d)) (2 * (G.Ta * G.W) + (k + n)) X (k + n))
  have s {t} (h) (top n) : G.Sand (down (G.cstep d (fresh d)) top G.init n) (down (G.hop d (fresh d)) top (parity t) n) :=
    iter_rel _ (G.sand_init h) fun _ _ _ _ => G.sand_step
  obtain ⟨t, h, z, rfl⟩ := v
  --> t : Site G.n1 G.n2 G.n3 → ℤ;  h : tor.Ht t;  z : ∀ u ∉ univ.erase 0, t u = 0
  --> ⊢ G.past d (fresh d) n = G.words (down (G.hop d (fresh d)) (2 * (G.Ta * G.W) + (k + n)) (parity t) (k + n))
  obtain ⟨-, -, r, ⟨-, -, m⟩, -, -, e, -⟩ := s (mem_Hs.2 ⟨h, z 0 (by simp)⟩) (2 * (G.Ta * G.W) + (k + n)) k
  --> r : Site G.n1 G.n2 G.n3 → ℤ;  m : r ∈ Hs G.n1 G.n2 G.n3
  --> e : down (G.hop d (fresh d)) (2 * (G.Ta * G.W) + (k + n)) (parity t) k = parity r
  rw [down_add, e, show _ - k = 2 * (G.Ta * G.W) + n by omega]
  --> ⊢ G.past d (fresh d) n = G.words (down (G.hop d (fresh d)) (2 * (G.Ta * G.W) + n) (parity r) n)
  have r := G.sand_coal (s m _ _) c
  --> m : r✝ ∈ Hs G.n1 G.n2 G.n3
  --> e : down (G.hop d (fresh d)) (2 * (G.Ta * G.W) + (k + n)) (parity t) k = parity r✝
  --> r : ∀ (o : Bool), G.Rep o (down (G.cstep d (fresh d)) (2 * (G.Ta * G.W) + n) G.init n) (down (G.hop d (fresh d)) (2 * (G.Ta * G.W) + n) (parity r✝) n)
  --> ⊢ G.past d (fresh d) n = G.words (down (G.hop d (fresh d)) (2 * (G.Ta * G.W) + n) (parity r✝) n)
  exact funext fun w => bi_ext ((r true).1 w) ((G.rep_words true _).1 w) fun o l => ((r o).2 w l).trans ((G.rep_words ..).2 w l).symm

def den (lev) := odds G.k1 ^ (∑ y ∈ range (2 * G.n2), ∑ z ∈ range (2 * G.n3), ∑ x ∈ range G.n1, (G.par lev x y z + G.par lev (x + 1) y z) % 2) *
  odds G.k2 ^ (∑ z ∈ range (2 * G.n3), ∑ x ∈ range (2 * G.n1), ∑ y ∈ range G.n2, (G.par lev x y z + G.par lev x (y + 1) z) % 2) *
  odds G.k3 ^ ∑ x ∈ range (2 * G.n1), ∑ y ∈ range (2 * G.n2), ∑ z ∈ range G.n3, (G.par lev x y z + G.par lev x y (z + 1)) % 2
def rfs (lev : ℕ) : G.St := (G.ref lev ·.val)

theorem den_pos : 0 < G.den lev := by simp [den, ok.k1.odds, ok.k2.odds, ok.k3.odds]

theorem den_eq {t s} (h : tor.Ht t) (r : G.Rep false (G.rfs lev) (parity t · ^^ s)) : G.den lev = G.wt (parity t) := by
  have e (u : G.V) : G.par lev u.1 u.2.1 u.2.2 = (parity t u ^^ s).toNat := by
    have f (n) [NeZero n] (x : Fin (2 * n)) : Numerics.fold n x ≤ n ∧ emb n (n < x) (Numerics.fold n x) = x := by
      clear h r; simp [Numerics.fold, emb, Fin.ext_iff]; /-> ⊢ (↑x ≤ n ∨ 2 * n ≤ n + ↑x) ∧ (if n < ↑x ∧ 0 < x ∧ (↑x < n ∨ 2 * n - ↑x < n) then 2 * n - min (↑x) (2 * n - ↑x) else min (↑x) (min (2 * n - ↑x) n)) = ↑x -/ grind
    obtain ⟨a, l, i, o, x⟩ := G.st_site (G.n1 < u.1, G.n2 < u.2.1, G.n3 < u.2.2) ⟨(f _ u.1).1, (f _ u.2.1).1, (f _ u.2.2).1⟩
    --> a : ℕ;  l : Fin 32;  i : G.In a (Numerics.fold G.n2 ↑u.2.1) (Numerics.fold G.n3 ↑u.2.2)
    --> o : oct l = (decide (G.n1 < ↑u.1), decide (G.n2 < ↑u.2.1), decide (G.n3 < ↑u.2.2))
    --> x : a + G.m * (↑l / 8) = Numerics.fold G.n1 ↑u.1
    have := r.2 (G.wd a (Numerics.fold G.n2 u.2.1) (Numerics.fold G.n3 u.2.2)) l
    --> this : bi false (G.rfs lev (G.wd a (Numerics.fold G.n2 ↑u.2.1) (Numerics.fold G.n3 ↑u.2.2))) l = (fun x => parity t x ^^ s) (G.site (G.wd a (Numerics.fold G.n2 ↑u.2.1) (Numerics.fold G.n3 ↑u.2.2)) l)
    simp only [G.wd_eq i, o, x, st, f, rfs, G.wd_val i] at this
    --> this : bi false (G.ref lev (a + G.m * (Numerics.fold G.n2 ↑u.2.1 + G.R * Numerics.fold G.n3 ↑u.2.2))) l = (parity t (u.1, u.2.1, u.2.2) ^^ s)
    simp only [← this, par, word, lane, (Nat.div_mod_unique i.1.pos).2 ⟨x, i.1⟩, bi_eq, Nat.toNat_testBit, two_eq]
    --> ⊢ G.ref lev (a + G.m * (Numerics.fold G.n2 ↑u.2.1 + G.R * Numerics.fold G.n3 ↑u.2.2)) / 2 ^ (((16 * (↑l / 8) + if G.n1 < ↑u.1 then 2 else 0) + if G.n2 < ↑u.2.1 then 4 else 0) + if G.n3 < ↑u.2.2 then 8 else 0) % 2 = G.ref lev (a + G.m * (Numerics.fold G.n2 ↑u.2.1 + G.R * Numerics.fold G.n3 ↑u.2.2)) / 2 ^ (2 * ↑l + false.toNat) % 2
    congr 3; clear * - o; simp [oct] at o; /-> o : (↑l % 2 = 1 ↔ G.n1 < ↑u.1) ∧ (↑l / 2 % 2 = 1 ↔ G.n2 < ↑u.2.1) ∧ (↑l / 4 % 2 = 1 ↔ G.n3 < ↑u.2.2)  ⊢ … = 2 * ↑l + false.toNat -/ grind
  have p {n} [NeZero n] (u : _ → G.V) (P : ℕ → ℕ) (a : ∀ x : Fin (2 * n), P x = G.par lev (u x).1 (u x).2.1 (u x).2.2)
      (b : ∀ x < n, Edge (u (emb n false x)) (u (emb n false (x + 1))) false) : (∑ x ∈ range n, (P x + P (x + 1)) % 2 : ℕ) = rise fun x => t (u x) := by
    rw [rise, ← sum_range_sub fun x => t (u (emb n false x)), Nat.cast_sum]
    --> ⊢ ∑ x ∈ range n, ↑((P x + P (x + 1)) % 2) = ∑ i ∈ range n, (t (u (emb n false (i + 1))) - t (u (emb n false i)))
    congr! 1 with x m; rw [mem_range] at m
    --> x : ℕ;  m : x < n  ⊢ ↑((P x + P (x + 1)) % 2) = t (u (emb n false (x + 1))) - t (u (emb n false x))
    replace a (x) (l : x ≤ n) : P x = _ := (congrArg P (by simp [emb, l])).trans ((a (emb n false x)).trans (e _))
    --> a : ∀ x ≤ n, P x = (parity t (u (emb n false x)) ^^ s).toNat
    have i := h (b x m); have j := h.le (b x m)
    --> i : t (u (emb n false x)) ≤ t (u (emb n false (x + 1))) + ↑false.toNat
    --> j : t (u (emb n false (x + 1))) + ↑false.toNat ≤ t (u (emb n false x)) + 1
    rw [a _ m.le, a _ m]; unfold parity; generalize t (u (emb n false x)) = a, t (u (emb n false (x + 1))) = b at *; clear * - i j; /-> a b : ℤ;  i : a ≤ b + ↑false.toNat;  j : b + ↑false.toNat ≤ a + 1  ⊢ ↑(((decide (a % 2 = 1) ^^ s).toNat + (decide (b % 2 = 1) ^^ s).toNat) % 2) = b - a -/ cases s <;> simp [Bool.toNat, cond_eq_ite] at * <;> omega
  have o {k} (h : Kok k) {n : ℕ} {x : ℤ} (e : n = x) : odds k ^ n = exp (log (odds k) * x) := by simp [← e, exp_mul, exp_log h.odds]
  rw [wt, ox_eq h, oh, exp_add, exp_add, den, o ok.k1, o ok.k2, o ok.k3]
  --> ⊢ ↑(∑ x ∈ range (2 * G.n1), ∑ y ∈ range (2 * G.n2), ∑ z ∈ range G.n3, (G.par lev x y z + G.par lev x y (z + 1)) % 2) = X3 t
  all_goals
    iterate 2 rw [sum_range, Nat.cast_sum]; refine sum_congr rfl fun _ _ => ?_
    rename_i x _ y _
    obtain ⟨a, x, _, rfl⟩ := emb_surj x; obtain ⟨b, y, _, rfl⟩ := emb_surj y
  --> a : Bool;  x : ℕ;  left✝¹ : x ≤ G.n1;  x✝¹ : emb G.n1 a x ∈ univ;  b : Bool;  y : ℕ;  left✝ : y ≤ G.n2
  --> x✝ : emb G.n2 b y ∈ univ
  --> ⊢ ↑(∑ z ∈ range G.n3, (G.par lev (↑(emb G.n1 a x)) (↑(emb G.n2 b y)) z + G.par lev (↑(emb G.n1 a x)) (↑(emb G.n2 b y)) (z + 1)) % 2) = rise fun z => t (emb G.n1 a x, emb G.n2 b y, z)
  exacts [p (_, _, ·) (G.par lev _ _) (fun _ => rfl) fun z _ => edge (a, b, false) _ _ _ _ _ _ _, p (_, ·, _) (G.par lev _ · _) (fun _ => rfl)
    fun z _ => edge (b, false, a) _ _ _ _ _ _ _, p (·, _, _) (G.par lev · _ _) (fun _ => rfl) fun z _ => edge (false, a, b) _ _ _ _ _ _ _]

def anx (d lev ν) := G.nx (fun a b t w => G.astep d a b (G.sch t) (G.ref lev w)) (G.Ta * G.W - 1 + (G.Ta * G.W - lev % (G.Ta * G.W))) ν
def Home (lev) (σ : G.St) := ∀ w, iand (ixor (σ w) (G.rfs lev w)) EVEN = 0
def awt (lev k) (σ τ : G.St) := lanes (lwt (G.sch (k / G.W)) (G.rfs lev k) (σ k)) (τ k)
def ann (d ν lev σ) := pathWt (G.awt lev) (G.anx d lev ν) σ (G.Ta * G.W) * (ind (G.Home lev (iter (G.anx d lev ν) σ (G.Ta * G.W))) / G.den lev)

theorem anx_eq : G.anx d lev ν k σ = let q := G.Ta * G.W - 1 + (G.Ta * G.W - lev % (G.Ta * G.W)) - k
    Function.update σ k (G.nw d q (G.sch (k / G.W)) (G.rfs lev k) σ k (ν q)) := by
  simp only [anx, nx, upd, astep_eq, rfs, ZMod.val_natCast]

theorem all_words (P : ZMod G.W → Prop) : (∀ w, P w) ↔ ∀ w ∈ range G.W, P w := ⟨fun h _ _ => h _, fun h w => by simpa using h _ (mem_range.2 w.val_lt)⟩

theorem anneal_eq (S) (e : (f ·.val) = σ) (h : ∀ w, Wd (σ w)) : G.anneal S d f lev = G.ann d (S.noise d) lev σ := by
  have v {w} (m : w ∈ range G.W) := ZMod.val_cast_of_lt (mem_range.1 m)
  --> v : ∀ {w : ℕ}, w ∈ range G.W → (↑w).val = w
  simp only [anneal, zero_ne_one, if_false]
  rw [total, ite_not, ← boole_mul, ann, ← mul_div_assoc, mul_comm, ← den, ← ind_eq]
  refine congr($(?_) * ind $(?_) / _); swap; simp +contextual [-mem_range, Home, all_words, tab_eq, e, anx, rfs, v, -ZMod.val_natCast]
  --> ⊢ ∏ t ∈ range G.Ta, weight (G.sch t % 1048576) (G.sch t / 1048576 % 1048576) (∑ w ∈ range G.W, G.counts S d f lev (16384 - G.W + t * G.W) w) = pathWt (G.awt lev) (G.anx d lev (S.noise d)) σ (G.Ta * G.W)
  rw [pathWt, prod_blocks]
  --> ⊢ … = ∏ t ∈ range G.Ta, ∏ w ∈ range G.W, G.awt lev (t * G.W + w) (iter (G.anx d lev (S.noise d)) σ (t * G.W + w)) (iter (G.anx d lev (S.noise d)) σ (t * G.W + w + 1))
  have w (k) : ∀ w, Wd (iter (G.anx d lev (S.noise d)) σ k w) := iter_inv (fun σ : G.St => ∀ w, Wd (σ w)) h
    (fun _ _ h w => by simp only [anx_eq, Function.update_apply]; exact wd_ite wd_xor (h w)) k
  have t (k j) (h : j < G.W) : G.tab S d f (G.ref lev) G.sch (G.astep d) _ (16384 - G.W + k + j) = iter (G.anx d lev (S.noise d)) σ k _ := e ▸ G.tab_eq (mem_range.2 h)
  --> t : ∀ (k j : ℕ), j < G.W → G.tab S d f (G.ref lev) G.sch (G.astep d) (G.Ta * G.W - 1 + (G.Ta * G.W - lev % (G.Ta * G.W))) (16384 - G.W + k + j) = iter (G.anx d lev (S.noise d)) σ k (↑k + ↑j)
  generalize iter _ σ = c at *
  --> c : ℕ → G.St;  w : ∀ (k : ℕ) (w : ZMod G.W), Wd (c k w);  t : ∀ (k j : ℕ), j < G.W → … = c k (↑k + ↑j)
  --> ⊢ … = ∏ t ∈ range G.Ta, ∏ w ∈ range G.W, G.awt lev (t * G.W + w) (c (t * G.W + w)) (c (t * G.W + w + 1))
  refine prod_congr rfl fun s _ => .trans (congrArg _ ?_) ((weight_eq _ _ _ (by have := G.sizes; simp; omega) (by omega) (by omega)).trans
    ((prod_product' (range G.W) univ fun w l => let k := s * G.W + w; lwt (G.sch s) (G.ref lev w) (c k k) l (ev (c (k + 1) k) l) (od (c (k + 1) k) l)).trans
    (prod_congr rfl fun w m => by simp only [awt, lanes, rfs, ZMod.val_natCast, block_div (mem_range.1 m)])))
  --> s : ℕ;  x✝ : s ∈ range G.Ta
  --> ⊢ ∑ w ∈ range G.W, G.counts S d f lev (16384 - G.W + s * G.W) w = ∑ i ∈ range G.W ×ˢ univ, tv (od (c (s * G.W + i.1 + 1) ↑(s * G.W + i.1)) i.2 && !(ev (c (s * G.W + i.1) ↑(s * G.W + i.1)) i.2 ^^ ev (G.ref lev i.1) i.2)) (od (c (s * G.W + i.1 + 1) ↑(s * G.W + i.1)) i.2 && !(ev (c (s * G.W + i.1 + 1) ↑(s * G.W + i.1)) i.2 ^^ ev (G.ref lev i.1) i.2))
  rw [sum_product]; refine sum_congr rfl fun i _ => ?_
  --> i : ℕ;  x✝ : i ∈ range G.W
  --> ⊢ G.counts S d f lev (16384 - G.W + s * G.W) i = ∑ y, tv (od (c (s * G.W + (i, y).1 + 1) ↑(s * G.W + (i, y).1)) (i, y).2 && !(ev (c (s * G.W + (i, y).1) ↑(s * G.W + (i, y).1)) (i, y).2 ^^ ev (G.ref lev (i, y).1) (i, y).2)) (od (c (s * G.W + (i, y).1 + 1) ↑(s * G.W + (i, y).1)) (i, y).2 && !(ev (c (s * G.W + (i, y).1 + 1) ↑(s * G.W + (i, y).1)) (i, y).2 ^^ ev (G.ref lev (i, y).1) (i, y).2))
  have p := NeZero.pos G.W
  --> p : 0 < G.W
  have a := t (s * G.W + i) 0 p; have b := t (s * G.W + i + 1) (G.W - 1) (by omega)
  --> a : G.tab S d f (G.ref lev) G.sch (G.astep d) (G.Ta * G.W - 1 + (G.Ta * G.W - lev % (G.Ta * G.W))) (16384 - G.W + (s * G.W + i) + 0) = c (s * G.W + i) (↑(s * G.W + i) + ↑0)
  --> b : G.tab S d f (G.ref lev) G.sch (G.astep d) (G.Ta * G.W - 1 + (G.Ta * G.W - lev % (G.Ta * G.W))) (16384 - G.W + (s * G.W + i + 1) + (G.W - 1)) = c (s * G.W + i + 1) (↑(s * G.W + i + 1) + ↑(G.W - 1))
  rw [show _ + (G.W - 1) = 16384 - G.W + s * G.W + i + G.W by omega] at b
  --> b : G.tab S d f (G.ref lev) G.sch (G.astep d) … (16384 - G.W + s * G.W + i + G.W) = …
  simp [← add_assoc, p] at a b
  --> a : G.tab S d f (G.ref lev) G.sch (G.astep d) … (16384 - G.W + s * G.W + i) = c (s * G.W + i) ↑i
  --> b : … = c (s * G.W + i + 1) ↑i
  simp [counts, a, b]
  rw [tally_sum (x := code ..) wd_xor]
  --> ⊢ ∑ l, tv (ev (code (c (s * G.W + i) ↑i) (c (s * G.W + i + 1) ↑i) (G.ref lev i)) l) (od (code (c (s * G.W + i) ↑i) (c (s * G.W + i + 1) ↑i) (G.ref lev i)) l) = ∑ x, tv (od (c (s * G.W + i + 1) ↑i) x && !(ev (c (s * G.W + i) ↑i) x ^^ ev (G.ref lev i) x)) (od (c (s * G.W + i + 1) ↑i) x && !(ev (c (s * G.W + i + 1) ↑i) x ^^ ev (G.ref lev i) x))
  congr! 2 <;> simp [code, w] <;> clear * - <;> grind (splits := 30)

def mu (σ : G.St) := (∑ i ∈ range (8 * G.n1 * G.n2 * G.n3), main.hh (G.first (enc G.W (σ ·)) 1) G.n1 G.n2 G.n3 G.word G.lane i) * 8192 / (G.n1 * G.n2 * G.n3)
def pri (j : ℕ) : ℝ := prior G.t3 j / (∑ j ∈ range 64, prior G.t3 j : ℕ)
def shot (d ν r σ k) := let pk (r) := pick G.t3 (G.mu σ) k r % 128
  G.ann d ν (2 * level G.m G.R G.Q G.t1 k (pk r % 64) + pk r / 64) σ * (G.pri (pk r % 64) * 1024 / #{s ∈ range 1024 | pk s = pk r})
def fini (d ν r σ) := main.got G.t2 G.aim (G.shot d ν r σ) (reps G.t2)
open Classical in
def att (d ν r) (ns L) := let σ := G.past d ν (ns * (L * G.W)); if G.Coal σ then G.fini d ν r σ else -1
def sim (d ν r) := max (main.cftp G.t2 G.W (G.att d ν r) (tuneK G.t2)) 0

theorem attempt_eq (S p) : G.attempt S d p = G.att d (S.noise d) (randint p 0 1024) := by
  classical
  ext n L
  --> n L : ℕ  ⊢ G.attempt S d p n L = G.att d (S.noise d) (randint p 0 1024) n L
  let c (s) := down (G.cstep d (S.noise d)) (2 * (G.Ta * G.W) + n * (L * G.W)) G.init (s * (L * G.W))
  have w (s) : ∀ w, Wd (c s w) := iter_inv (fun σ : G.St => ∀ w, Wd (σ w)) (G.rep_init true).1 (fun _ _ h w => by
    --> s : ℕ;  x✝ : G.St;  h : ∀ (w : ZMod G.W), Wd (x✝ w);  w : ZMod G.W
    --> ⊢ Wd (G.cstep d (S.noise d) (2 * (G.Ta * G.W) + n * (L * G.W) - 1 - x✝¹) x✝ w)
    rw [cstep, Function.update_apply]; exact wd_ite (wd_ite wd_xor (wd_ite wd_xor (wd_ite wd_xor wd_xor))) (h w)) _
  have key (s) (l : s ≤ n) : let X := main.state G.W G.Ta (G.seg S d) n L s; (s ≠ 0 → X = enc G.W (c s ·)) ∧ (G.first X s ·.val) = c s := by
    induction s with
    --> l : 0 ≤ n
    --> ⊢ let X := main.state G.W G.Ta (G.seg S d) n L 0; (0 ≠ 0 → X = enc G.W fun x => c 0 ↑x) ∧ (fun x => G.first X 0 x.val) = c 0
    | zero => simp [c, first, down, iter]; /-> ⊢ (fun x => start G.m G.R x.val) = G.init -/ rfl
    | succ s ih =>
      --> ih : s ≤ n → let X := main.state G.W G.Ta (G.seg S d) n L s; (s ≠ 0 → X = enc G.W fun x => c s ↑x) ∧ (fun x => G.first X s x.val) = c s
      --> l : s + 1 ≤ n
      --> ⊢ let X := main.state G.W G.Ta (G.seg S d) n L (s + 1); (s + 1 ≠ 0 → X = enc G.W fun x => c (s + 1) ↑x) ∧ (fun x => G.first X (s + 1) x.val) = c (s + 1)
      refine (fun e => ⟨fun _ => e, by rw [e, G.first_enc (w _)]⟩) ?_
      --> ⊢ main.state G.W G.Ta (G.seg S d) n L (s + 1) = enc G.W fun x => c (s + 1) ↑x
      rw [main.state, if_neg (by simp), G.seg_eq _ _ (by simp) (by simp), Nat.add_sub_cancel, (ih (by omega)).2]
      --> ⊢ (enc G.W fun w => down (G.cstep d (S.noise d)) (2 * (G.Ta * G.W) + (n - (s + 1)) * (L * G.W) + L * G.W) (c s) (L * G.W) ↑w) = enc G.W fun x => c (s + 1) ↑x
      simp only [c, add_one_mul, down_add]
      --> ⊢ (enc G.W fun w => down (G.cstep d (S.noise d)) … (down (G.cstep d (S.noise d)) (2 * (G.Ta * G.W) + n * (L * G.W)) G.init (s * (L * G.W))) (L * G.W) ↑w) = enc G.W fun x => down (G.cstep d (S.noise d)) (2 * (G.Ta * G.W) + n * (L * G.W) - s * (L * G.W)) (down (G.cstep d (S.noise d)) (2 * (G.Ta * G.W) + n * (L * G.W)) G.init (s * (L * G.W))) (L * G.W) ↑x
      congr! 3; obtain ⟨k, rfl⟩ := Nat.exists_eq_add_of_le l; simp [add_mul]; /-> k : ℕ;  ih : s ≤ s + 1 + k → let X := main.state G.W G.Ta (G.seg S d) (s + 1 + k) L s; …;  l : s + 1 ≤ s + 1 + k  ⊢ 2 * (G.Ta * G.W) + k * (L * G.W) + L * G.W = 2 * (G.Ta * G.W) + (s * (L * G.W) + L * G.W + k * (L * G.W)) - s * (L * G.W) -/ omega
  obtain ⟨a, b⟩ := key n le_rfl
  --> a : n ≠ 0 → main.state G.W G.Ta (G.seg S d) n L n = enc G.W fun x => c n ↑x
  --> b : (fun x => G.first (main.state G.W G.Ta (G.seg S d) n L n) n x.val) = c n
  rw [attempt, finish, att]
  refine ite_congr (c := G.Coal (c n)) ?_ (fun k => ?_) fun _ => rfl
  --> ⊢ ((∑ w ∈ range G.W, if dup (G.first (main.state G.W G.Ta (G.seg S d) n L n) n w) = G.first (main.state G.W G.Ta (G.seg S d) n L n) n w then 0 else 1) = 0) = G.Coal (c n)
  · simp +contextual [Coal, all_words, ← b, Nat.mod_eq_of_lt]
  --> k : G.Coal (c n)
  --> ⊢ G.adapt S d p (G.first (main.state G.W G.Ta (G.seg S d) n L n) n) ((∑ i ∈ range (8 * G.n1 * G.n2 * G.n3), main.hh (G.first (main.state G.W G.Ta (G.seg S d) n L n) n) G.n1 G.n2 G.n3 G.word G.lane i) * 8192 / (G.n1 * G.n2 * G.n3)) = G.fini d (S.noise d) (randint p 0 1024) (G.past d (S.noise d) (n * (L * G.W)))
  have z : n ≠ 0 := by rintro rfl; /-> key : ∀ s ≤ 0, let X := main.state G.W G.Ta (G.seg S d) 0 L s; …;  a : 0 ≠ 0 → main.state G.W G.Ta (G.seg S d) 0 L 0 = enc G.W fun x => c 0 ↑x;  b : (fun x => G.first (main.state G.W G.Ta (G.seg S d) 0 L 0) 0 x.val) = c 0;  k : G.Coal (c 0)  ⊢ False -/ simp [c, down, iter, not_coal] at k
  refine congrArg (main.got _ _ · _) (funext fun k => ?_)
  --> k : ℕ  ⊢ G.once S d p … … k = G.shot d (S.noise d) (randint p 0 1024) … k
  rw [once, G.anneal_eq S b (w _), a z, show G.first _ n = G.first _ 1 by ext; simp [first, z]; rfl, ← mu, ← card_filter]
  --> ⊢ G.ann d (S.noise d) (2 * level G.m G.R G.Q G.t1 k (pick G.t3 (G.mu (c n)) k (randint p 0 1024) % 128 % 64) + pick G.t3 (G.mu (c n)) k (randint p 0 1024) % 128 / 64) (c n) * ↑(prior G.t3 (pick G.t3 (G.mu (c n)) k (randint p 0 1024) % 128 % 64)) / ↑(∑ j ∈ range 64, prior G.t3 j) * 1024 / ↑(#({i ∈ range 1024 | pick G.t3 (G.mu (c n)) k i % 128 = pick G.t3 (G.mu (c n)) k (randint p 0 1024) % 128})) = …
  simp only [shot, pri, c, past]; ring

theorem ann_dep {ν} (h : ∀ q < 2 * (G.Ta * G.W), Sees S ν q) (f : _ → ℝ) :
    Dep S fun d => pathWt (G.awt lev) (G.anx d lev (ν d)) σ (G.Ta * G.W) * f (iter (G.anx d lev (ν d)) σ (G.Ta * G.W)) := by
  have s (k) (_ : k < G.Ta * G.W) (σ) : Dep S fun d => G.anx d lev (ν d) k σ := by simp only [anx_eq]; /-> ⊢ Dep S fun d => Function.update σ (↑k) (G.nw d (G.Ta * G.W - 1 + (G.Ta * G.W - lev % (G.Ta * G.W)) - k) (G.sch (k / G.W)) (G.rfs lev ↑k) σ (↑k) (ν d (G.Ta * G.W - 1 + (G.Ta * G.W - lev % (G.Ta * G.W)) - k))) -/ exact (G.aw_dep (h _ (by omega))).map _
  exact (Dep.pathWt _ _ s).map2 (.iter _ s) (· * f ·)

theorem awt_nonneg (F) : 0 ≤ pathWt (G.awt lev) F σ n := by
  unfold pathWt awt lanes lwt; /-> ⊢ 0 ≤ ∏ k ∈ range n, ∏ l, wv (G.sch (k / G.W) % 2 ^ 20) (G.sch (k / G.W) / 2 ^ 20 % 2 ^ 20) (od (iter F σ (k + 1) ↑k) l && !(ev (iter F σ k ↑k) l ^^ ev (G.rfs lev ↑k) l)) (od (iter F σ (k + 1) ↑k) l && !(ev (iter F σ (k + 1) ↑k) l ^^ ev (G.rfs lev ↑k) l)) -/ exact prod_nonneg fun _ _ => prod_nonneg fun _ _ => wv_nonneg (by omega) (by omega) ..
theorem ann_nonneg : 0 ≤ G.ann d ν lev σ := mul_nonneg (G.awt_nonneg _) (div_nonneg (by simp) G.den_pos.le)
theorem fini_est {ν} (h : ∀ q < 2 * (G.Ta * G.W), Sees S ν q) (r σ) : (Dep S fun d => G.fini d (ν d) r σ) ∧ Est (fun d => G.fini d (ν d) r σ)
    (∑ k ∈ range (reps G.t2), Ex fun d => G.shot d (ν d) r σ k * (share G.t2 k / (∑ j ∈ range (reps G.t2), share G.t2 j : ℕ))) :=
  stop_sum (g := fun k d => main.got G.t2 G.aim (G.shot d (ν d) r σ) k) (a := fun k d => G.shot d (ν d) r σ k * (share G.t2 k / (∑ j ∈ range (reps G.t2), share G.t2 j : ℕ))) (G.aim < ·) (fun _ => by rw [main.got]; simp) (fun _ _ => by rw [main.got]; simp)
    (fun _ => ((G.ann_dep h fun σ => ind (G.Home _ σ) / _).map2 (.const _) (· * ·)).map2 (.const _) (· * ·)) (fun _ _ => mul_nonneg (mul_nonneg G.ann_nonneg (by unfold pri; positivity)) (by positivity)) _
theorem fini_nonneg (r) : 0 ≤ G.fini d ν r σ := (G.fini_est (S := .univ) (ν := fun _ => ν) (fun _ _ => ⟨.const _, by simp⟩) r σ).2.2 d
theorem fini_dep {ν} (h : ∀ q < 2 * (G.Ta * G.W), Sees S ν q) (r σ) : Dep S fun d => G.fini d (ν d) r σ := (G.fini_est h ..).1

theorem sees_fresh (h : q < n) : Sees {j | j / 1024 < n} fresh q := ⟨fresh_dep.mono (by grind), by grind⟩

theorem ann_mean (v) : ∑ t ∈ Hs G.n1 G.n2 G.n3, ∑ s : Bool, G.wt (parity t) * Ex (fun d => G.ann d (fresh d) (2 * v + s.toNat) (G.words (parity t))) ≤ 1 := by
  obtain ⟨ρ, e⟩ : ∃ ρ, ∀ s, G.ab s (G.rfs (2 * v + s.toNat)) = ρ := ⟨G.ab false (G.rfs (2 * v)), fun s => funext fun u => by
    --> s : Bool;  u : G.V  ⊢ G.ab s (G.rfs (2 * v + s.toNat)) u = G.ab false (G.rfs (2 * v)) u
    unfold ab rfs ref; simp only [mul_comm 2, block_div s.toNat_lt, ixor_eq, ev_xor, (by decide +kernel : ∀ s l, ev (Bool.toNat s * MAXN) l = s)]; /-> ⊢ (ev (plane G.m G.R G.Q G.t1 v (G.wordOf u).val) (G.laneOf (G.wordOf u) u) ^^ s ^^ s) = (ev (plane G.m G.R G.Q G.t1 (v * 2 / 2) (G.wordOf u).val) (G.laneOf (G.wordOf u) u) ^^ ev (v * 2 % 2 * 18446744073709551615) (G.laneOf (G.wordOf u) u) ^^ false) -/ simp⟩
  obtain ⟨C, c0, c1, c⟩ : ∃ C, 0 ≤ C ∧ G.gibbs univ ρ * C ≤ 1 ∧ ∀ s, ind (G.Rep false (G.rfs (2 * v + s.toNat)) (ρ · ^^ s)) / G.den (2 * v + s.toNat) ≤ C := by
    obtain ⟨s, h⟩ := Finite.exists_max fun s : Bool => ind (G.Rep false (G.rfs (2 * v + s.toNat)) (ρ · ^^ s)) / G.den (2 * v + s.toNat)
    --> s : Bool
    --> h : ∀ (x : Bool), ind (G.Rep false (G.rfs (2 * v + x.toNat)) fun x_1 => ρ x_1 ^^ x) / G.den (2 * v + x.toNat) ≤ ind (G.Rep false (G.rfs (2 * v + s.toNat)) fun x => ρ x ^^ s) / G.den (2 * v + s.toNat)
    refine ⟨_, div_nonneg (ind_nonneg _) G.den_pos.le, ?_, h⟩
    --> ⊢ G.gibbs univ ρ * (ind (G.Rep false (G.rfs (2 * v + s.toNat)) fun x => ρ x ^^ s) / G.den (2 * v + s.toNat)) ≤ 1
    unfold gibbs ind; split_ifs with a b <;> simp
    --> a : tor.Valid univ ρ;  b : G.Rep false (G.rfs (2 * v + s.toNat)) fun x => ρ x ^^ s
    --> ⊢ G.wt ρ * (G.den (2 * v + s.toNat))⁻¹ ≤ 1
    obtain ⟨t, k, -, rfl⟩ := a
    --> t : Site G.n1 G.n2 G.n3 → ℤ;  k : tor.Ht t
    --> e : ∀ (s : Bool), G.ab s (G.rfs (2 * v + s.toNat)) = parity t
    --> h : ∀ (x : Bool), ind (G.Rep false (G.rfs (2 * v + x.toNat)) fun x_1 => parity t x_1 ^^ x) / G.den (2 * v + x.toNat) ≤ ind (G.Rep false (G.rfs (2 * v + s.toNat)) fun x => parity t x ^^ s) / G.den (2 * v + s.toNat)
    --> b : G.Rep false (G.rfs (2 * v + s.toNat)) fun x => parity t x ^^ s
    --> ⊢ G.wt (parity t) * (G.den (2 * v + s.toNat))⁻¹ ≤ 1
    rw [G.den_eq k b]; /-> ⊢ G.wt (parity t) * (G.wt (parity t))⁻¹ ≤ 1 -/ exact mul_inv_le_one
  have f0 (X) : 0 ≤ ind (X = ρ) * C := mul_nonneg (by simp) c0
  obtain ⟨a, b⟩ := Shrinks.back (fun k => G.AK_shrinks k (G.sch (k / G.W)) ρ) (G.Ta * G.W) _ f0
  --> a : ∀ (x : Site G.n1 G.n2 G.n3 → Bool), 0 ≤ back (fun k => G.AK (↑k) (G.sch (k / G.W)) ρ) (G.Ta * G.W) (fun x => ind (x = ρ) * C) x
  --> b : ∑ x, G.gibbs univ x * back (fun k => G.AK (↑k) (G.sch (k / G.W)) ρ) (G.Ta * G.W) (fun x => ind (x = ρ) * C) x ≤ ∑ x, G.gibbs univ x * (ind (x = ρ) * C)
  refine le_trans (sum_le_sum fun t m => sum_le_sum fun s _ => ?_) ((sum_flip _ a).trans (b.trans (by simpa [ind])))
  --> t : Site G.n1 G.n2 G.n3 → ℤ;  m : t ∈ Hs G.n1 G.n2 G.n3;  s : Bool;  x✝ : s ∈ univ
  --> ⊢ (G.wt (parity t) * …) ≤ oh (log (odds G.k1)) (log (odds G.k2)) (log (odds G.k3)) t * back (fun k => G.AK (↑k) (G.sch (k / G.W)) ρ) (G.Ta * G.W) (fun x => ind (x = ρ) * C) fun x => parity t x ^^ s
  have r := G.rep_words false (parity t)
  --> r : G.Rep false (G.words (parity t)) (parity t)
  have p (d k σ) : (∃ X, G.Rep false σ X) → ∃ X, G.Rep false (G.anx d (2 * v + s.toNat) (fresh d) k σ) X := fun ⟨_, r⟩ => by rw [anx_eq]; /-> d : Draw;  k : ℕ;  σ : G.St;  x✝ : ∃ X, G.Rep false σ X;  r : G.Rep false σ w✝  ⊢ ∃ X, G.Rep false (have q := G.Ta * G.W - 1 + (G.Ta * G.W - (2 * v + s.toNat) % (G.Ta * G.W)) - k; Function.update σ (↑k) (G.nw d q (G.sch (k / G.W)) (G.rfs (2 * v + s.toNat) ↑k) σ (↑k) (fresh d q))) X -/ exact G.aw_rep r
  rw [wt, ox_eq (mem_Hs.1 m).1, ← G.rep_ab r, ← Ex_chain _ (G.awt (2 * v + s.toNat)) (fun _ => G.ab s) _ (∃ X, G.Rep false · X) (G.Ta * G.W - 1 + (G.Ta * G.W - (2 * v + s.toNat) % (G.Ta * G.W)) - · / 1024) ⟨_, r⟩ p]
  --> ⊢ (… * Ex fun d => G.ann d (fresh d) (2 * v + s.toNat) (G.words (parity t))) ≤ oh (log (odds G.k1)) (log (odds G.k2)) (log (odds G.k3)) t * Ex fun d => pathWt (G.awt (2 * v + s.toNat)) (G.anx d (2 * v + s.toNat) (fresh d)) (G.words (parity t)) (G.Ta * G.W) * (ind (G.ab s (iter (G.anx d (2 * v + s.toNat) (fresh d)) (G.words (parity t)) (G.Ta * G.W)) = ρ) * C)
  · refine mul_le_mul_of_nonneg_left (Ex_mono (G.ann_dep (fun _ => sees_fresh) fun σ => ind (G.Home _ σ) / _)
      (G.ann_dep (fun _ => sees_fresh) fun σ => ind (G.ab s σ = ρ) * C) fun d => mul_le_mul_of_nonneg_left ?_ (G.awt_nonneg _)) (exp_nonneg _)
    --> d : Draw
    --> ⊢ ind (G.Home (2 * v + s.toNat) …) / G.den (2 * v + s.toNat) ≤ ind (G.ab s (iter (G.anx d (2 * v + s.toNat) (fresh d)) (G.words (parity t)) (G.Ta * G.W)) = ρ) * C
    obtain ⟨X, r⟩ := iter_inv (∃ X, G.Rep false · X) ⟨_, r⟩ (p d) (G.Ta * G.W)
    --> X : G.V → Bool
    --> r : G.Rep false (iter (G.anx d (2 * v + s.toNat) (fresh d)) (G.words (parity t)) (G.Ta * G.W)) X
    generalize iter _ (G.words _) _ = σ at r ⊢
    --> σ : G.St;  r : G.Rep false σ X
    --> ⊢ ind (G.Home (2 * v + s.toNat) σ) / G.den (2 * v + s.toNat) ≤ ind (G.ab s σ = ρ) * C
    specialize e s; specialize c s; generalize 2 * v + s.toNat = v at e c ⊢
    --> p : ∀ (d : Draw) (k : ℕ) (σ : G.St), (∃ X, G.Rep false σ X) → ∃ X, G.Rep false (G.anx d (2 * v✝ + s.toNat) (fresh d) k σ) X
    --> e : G.ab s (G.rfs v) = ρ;  c : ind (G.Rep false (G.rfs v) fun x => ρ x ^^ s) / G.den v ≤ C
    --> ⊢ ind (G.Home v σ) / G.den v ≤ ind (G.ab s σ = ρ) * C
    by_cases h : G.Home v σ; swap; /-> h : ¬G.Home v σ -/ simp [h, f0]
    --> h : G.Home v σ
    have k (w l) : ev (σ w) l = ev (G.rfs v w) l := by
      have := congr(ev $(h w) l); simp [iand_eq, ixor_eq] at this; clear * - this; /-> this : ev (σ w) l = ev (G.rfs v w) l -/ grind
    have u : G.Rep false (G.rfs v) X := ⟨fun _ => by simp [rfs, ref, ixor_eq], fun w l => by rw [← r.2, bi_two.1, bi_two.1, k]⟩
    simpa [h, ← e, G.rep_ab u, G.rep_ab r, u] using c
  --> ⊢ ∀ k < G.Ta * G.W, ∀ (a : G.St), Dep {j | G.Ta * G.W - 1 + (G.Ta * G.W - (2 * v + s.toNat) % (G.Ta * G.W)) - j / 1024 = k} fun x => G.anx x (2 * v + s.toNat) (fresh x) k a
  · intro k _ σ; simp only [anx_eq]; /-> k : ℕ;  a✝ : k < G.Ta * G.W;  σ : G.St  ⊢ Dep … fun x => Function.update σ (↑k) (G.nw x (G.Ta * G.W - 1 + (G.Ta * G.W - (2 * v + s.toNat) % (G.Ta * G.W)) - k) (G.sch (k / G.W)) (G.rfs (2 * v + s.toNat) ↑k) σ (↑k) (fresh x (G.Ta * G.W - 1 + (G.Ta * G.W - (2 * v + s.toNat) % (G.Ta * G.W)) - k))) -/ exact ((G.aw_dep ⟨fresh_dep, fun _ h _ => h⟩).map _).mono fun j (_ : _ = _) => show _ = _ by omega
  --> ⊢ ∀ k < G.Ta * G.W, ∀ (a : G.St), (∃ X, G.Rep false a X) → ∀ (f : (G.V → Bool) → ℝ), (Ex fun d => G.awt (2 * v + s.toNat) k a (G.anx d (2 * v + s.toNat) (fresh d) k a) * f (G.ab s (G.anx d (2 * v + s.toNat) (fresh d) k a))) = G.AK (↑k) (G.sch (k / G.W)) ρ f (G.ab s a)
  · rintro k - σ ⟨X, r⟩ f; rw [← e s, ← G.aw_law r]; simp only [anx_eq, awt, Function.update_self]; /-> k : ℕ;  σ : G.St;  X : G.V → Bool;  r : G.Rep false σ X;  f : (G.V → Bool) → ℝ  ⊢ (long) -/ rfl

theorem shot_mean (k) : ∑ X, G.gibbs (univ.erase 0) X * ∑ r ∈ range 1024, Ex (fun d => G.shot d (fresh d) r (G.words X) k) ≤ 1024 := by
  have p (j) : 0 ≤ G.pri j * 1024 := by unfold pri; /-> ⊢ 0 ≤ ↑(prior G.t3 j) / ↑(∑ j ∈ range 64, prior G.t3 j) * 1024 -/ positivity
  have := sum_le_sum (s := range 64) fun j _ => mul_le_of_le_one_left (p j) (G.ann_mean (level G.m G.R G.Q G.t1 k j))
  --> this : ∑ i ∈ range 64, (∑ t ∈ Hs G.n1 G.n2 G.n3, ∑ s, G.wt (parity t) * Ex fun d => G.ann d (fresh d) (2 * level G.m G.R G.Q G.t1 k i + s.toNat) (G.words (parity t))) * (G.pri i * 1024) ≤ ∑ i ∈ range 64, G.pri i * 1024
  unfold gibbs wt; rw [sum_pinned]
  --> ⊢ (∑ t ∈ Hs G.n1 G.n2 G.n3, oh (log (odds G.k1)) (log (odds G.k2)) (log (odds G.k3)) t * ∑ r ∈ range 1024, Ex fun d => G.shot d (fresh d) r (G.words (parity t)) k) ≤ 1024
  refine le_trans ?_ (this.trans (by unfold pri; /-> ⊢ ∑ i ∈ range 64, ↑(prior G.t3 i) / ↑(∑ j ∈ range 64, prior G.t3 j) * 1024 ≤ 1024 -/ grw [← sum_mul, ← sum_div, Nat.cast_sum, div_self_le_one, one_mul]))
  --> ⊢ … ≤ ∑ i ∈ range 64, (∑ t ∈ Hs G.n1 G.n2 G.n3, ∑ s, G.wt (parity t) * Ex fun d => G.ann d (fresh d) (2 * level G.m G.R G.Q G.t1 k i + s.toNat) (G.words (parity t))) * (G.pri i * 1024)
  simp only [sum_mul]; rw [sum_comm]
  --> ⊢ … ≤ ∑ y ∈ Hs G.n1 G.n2 G.n3, ∑ x ∈ range 64, ∑ i, (G.wt (parity y) * Ex fun d => G.ann d (fresh d) (2 * level G.m G.R G.Q G.t1 k x + i.toNat) (G.words (parity y))) * (G.pri x * 1024)
  refine sum_le_sum fun t m => ?_
  --> t : Site G.n1 G.n2 G.n3 → ℤ;  m : t ∈ Hs G.n1 G.n2 G.n3
  --> ⊢ (… * …) ≤ ∑ x ∈ range 64, ∑ i, (G.wt (parity t) * Ex fun d => G.ann d (fresh d) … (G.words (parity t))) * (G.pri x * 1024)
  simp only [wt, ox_eq (mem_Hs.1 m).1, mul_assoc, ← mul_sum, shot, Ex_mul_const]
  refine mul_le_mul_of_nonneg_left ?_ (exp_nonneg _)
  have K (A : ℕ → ℝ) (a : ∀ j, 0 ≤ A j) (pk : ℕ → ℕ) (R) : ∑ r ∈ R, A (pk r % 128) / #{s ∈ R | pk s % 128 = pk r % 128} ≤ ∑ j ∈ range (64 + 64), A j := by
    rw [← sum_fiberwise_of_maps_to' (t := range (64 + 64)) (g := (pk · % 128)) (by grind) fun j => A j / #{s ∈ R | pk s % 128 = j}]
    --> ⊢ ∑ j ∈ range (64 + 64), ∑ i ∈ R with pk i % 128 = j, A j / ↑(#({s ∈ R | pk s % 128 = j})) ≤ ∑ j ∈ range (64 + 64), A j
    gcongr with j; grw [sum_const, nsmul_eq_mul, mul_div_left_comm, div_self_le_one, mul_one]; /-> j : ℕ;  a✝ : j ∈ range (64 + 64)  ⊢ 0 ≤ A j -/ exact a j
  simp only [← mul_div_assoc]
  refine (K (fun j => Ex (fun d => G.ann d (fresh d) (2 * level G.m G.R G.Q G.t1 k (j % 64) + j / 64) _) * (G.pri (j % 64) * 1024))
    (fun _ => mul_nonneg (Ex_nonneg fun _ => G.ann_nonneg) (p _)) _ _).trans_eq ?_
  --> ⊢ ∑ j ∈ range (64 + 64), (Ex fun d => G.ann d (fresh d) (2 * level G.m G.R G.Q G.t1 k (j % 64) + j / 64) (G.words (parity t))) * (G.pri (j % 64) * 1024) = ∑ i ∈ range 64, ∑ i_1, (Ex fun d => G.ann d (fresh d) (2 * level G.m G.R G.Q G.t1 k i + i_1.toNat) (G.words (parity t))) * (G.pri i * 1024)
  rw [sum_range_add, ← sum_add_distrib]
  --> ⊢ ∑ x ∈ range 64, ((Ex fun d => G.ann d (fresh d) (2 * level G.m G.R G.Q G.t1 k (x % 64) + x / 64) (G.words (parity t))) * (G.pri (x % 64) * 1024) + (Ex fun d => G.ann d (fresh d) (2 * level G.m G.R G.Q G.t1 k ((64 + x) % 64) + (64 + x) / 64) (G.words (parity t))) * (G.pri ((64 + x) % 64) * 1024)) = …
  exact sum_congr rfl (by simp +contextual [Nat.mod_eq_of_lt, Nat.div_eq_of_lt, add_comm])

theorem fini_mean : ∑ X, G.gibbs (univ.erase 0) X * ∑ r ∈ range 1024, Ex (fun d => G.fini d (fresh d) r (G.words X)) ≤ 1024 := by
  refine (sum_le_sum fun X _ => mul_le_mul_of_nonneg_left (sum_le_sum fun r _ => (G.fini_est (fun _ => sees_fresh) r _).2.3) (G.gibbs_nonneg ..)).trans ?_
  --> ⊢ (∑ i, G.gibbs (univ.erase 0) i * ∑ i_1 ∈ range 1024, ∑ k ∈ range (reps G.t2), Ex fun d => G.shot d (fresh d) i_1 (G.words i) k * (↑(share G.t2 k) / ↑(∑ j ∈ range (reps G.t2), share G.t2 j))) ≤ 1024
  simp only [Ex_mul_const, mul_sum, sum_comm (t := range (reps _)), ← mul_assoc]; simp only [← sum_mul, ← mul_sum]
  --> ⊢ ∑ x ∈ range (reps G.t2), (∑ i, G.gibbs (univ.erase 0) i * ∑ i_1 ∈ range 1024, Ex fun d => G.shot d (fresh d) i_1 (G.words i) x) * (↑(share G.t2 x) / …) ≤ 1024
  grw [G.shot_mean, ← mul_sum, ← sum_div, Nat.cast_sum, div_self_le_one, mul_one]

theorem hop_mean (top) (Φ : _ → _ → ℝ) (p : ∀ X d, 0 ≤ Φ X d) (l : n ≤ top) (h : ∀ X, Dep {j | j / 1024 < top - n} (Φ X)) :
    ∑ X, G.gibbs (univ.erase 0) X * Ex (fun d => Φ (down (G.hop d (fresh d)) top X n) d) ≤ ∑ X, G.gibbs (univ.erase 0) X * Ex (Φ X) := by
  induction n generalizing Φ with
  --> l : 0 ≤ top;  h : ∀ (X : Site G.n1 G.n2 G.n3 → Bool), Dep {j | j / 1024 < top - 0} (Φ X)
  --> ⊢ (∑ X, G.gibbs (univ.erase 0) X * Ex fun d => Φ (down (G.hop d (fresh d)) top X 0) d) ≤ …
  | zero => rfl
  | succ n ih =>
    --> ih : ∀ (Φ : (Site G.n1 G.n2 G.n3 → Bool) → Draw → ℝ), (∀ (X : Site G.n1 G.n2 G.n3 → Bool) (d : Draw), 0 ≤ Φ X d) → n ≤ top → (∀ (X : Site G.n1 G.n2 G.n3 → Bool), Dep {j | j / 1024 < top - n} (Φ X)) → (∑ X, G.gibbs (univ.erase 0) X * Ex fun d => Φ (down (G.hop d (fresh d)) top X n) d) ≤ ∑ X, G.gibbs (univ.erase 0) X * Ex (Φ X)
    --> l : n + 1 ≤ top;  h : ∀ (X : Site G.n1 G.n2 G.n3 → Bool), Dep {j | j / 1024 < top - (n + 1)} (Φ X)
    --> ⊢ (∑ X, G.gibbs (univ.erase 0) X * Ex fun d => Φ (down (G.hop d (fresh d)) top X (n + 1)) d) ≤ …
    have s := G.hop_dep (@fresh_dep (top - 1 - n)) fun _ h _ => h
    --> s : ∀ (X : Site G.n1 G.n2 G.n3 → Bool), Dep {j | j / 1024 = top - 1 - n} fun d => G.hop d (fresh d) (top - 1 - n) X
    refine (ih (fun X d => Φ (G.hop d (fresh d) (top - 1 - n) X) d) (fun _ _ => p ..) (by omega) fun X =>
      ((s X).mono (by grind)).bind Φ fun X => (h X).mono (by grind)).trans ?_
    --> ⊢ (∑ X, G.gibbs (univ.erase 0) X * Ex fun d => Φ (G.hop d (fresh d) (top - 1 - n) X) d) ≤ …
    simp only [fun X => Ex_bind (s X) Φ h (by grind)]
    --> ⊢ (∑ x, G.gibbs (univ.erase 0) x * Ex fun d => Ex (Φ (G.hop d (fresh d) (top - 1 - n) x))) ≤ …
    exact (G.hop_shrinks _ _ fun X => Ex_nonneg (p X)).2

theorem sim_dep {ν} (h : ∀ q, Sees S ν q) (r) : Dep S fun d => G.sim d (ν d) r := by
  classical
  have a (n L) : Dep S fun d => G.att d (ν d) r n L := (Dep.iter _ fun _ _ σ => G.cstep_dep (h _).1 (h _).2 σ).bind
    (fun σ d => if G.Coal σ then G.fini d (ν d) r σ else -1) fun _ => .ite _ (G.fini_dep (fun q _ => h q) ..) (.const _)
  refine Dep.map ?_ (max · 0)
  --> ⊢ Dep S fun d => main.cftp G.t2 G.W (G.att d (ν d) r) (tuneK G.t2)
  induction tuneK G.t2 with unfold main.cftp
  --> ⊢ Dep S fun d => if 0 = 0 then -1 else if main.cftp G.t2 G.W (G.att d (ν d) r) (0 - 1) < 0 then G.att d (ν d) r (tuneS G.W G.t2 0) (tuneL G.W G.t2 0) else main.cftp G.t2 G.W (G.att d (ν d) r) (0 - 1)
  | zero => simp [Dep.const]
  --> k : ℕ;  ih : Dep S fun d => main.cftp G.t2 G.W (G.att d (ν d) r) k
  --> ⊢ Dep S fun d => if k + 1 = 0 then -1 else if main.cftp G.t2 G.W (G.att d (ν d) r) (k + 1 - 1) < 0 then G.att d (ν d) r (tuneS G.W G.t2 (k + 1)) (tuneL G.W G.t2 (k + 1)) else main.cftp G.t2 G.W (G.att d (ν d) r) (k + 1 - 1)
  | succ k ih => exact .ite _ (.const _) (ih.map2 (a ..) fun x y => if x < 0 then y else x)

theorem sim_fresh (r) : Sim fun d => G.sim d (fresh d) r := G.sim_dep (fun _ => ⟨fresh_dep.sim, by simp⟩) r

def ZZ := ZT G.n1 G.n2 G.n3 (log (odds G.k1)) (log (odds G.k2)) (log (odds G.k3))

theorem sim_mean : (∑ r ∈ range 1024, Ex fun d => G.sim d (fresh d) r) * G.ZZ ≤ 1024 := by
  obtain ⟨N, h⟩ := @Filter.Eventually.exists _ (fun N => ∀ d r X, tor.Valid (univ.erase 0) X → G.sim d (fresh d) r ≤
      G.fini d (fresh d) r (G.words (down (G.hop d (fresh d)) (2 * (G.Ta * G.W) + N) X N))) .atTop _ (by
    --> ⊢ ∀ᶠ (x : ℕ) in Filter.atTop, ∀ (d : Draw) (r : ℕ) (X : Site G.n1 G.n2 G.n3 → Bool), tor.Valid (univ.erase 0) X → G.sim d (fresh d) r ≤ G.fini d (fresh d) r (G.words (down (G.hop d (fresh d)) (2 * (G.Ta * G.W) + x) X x))
    have z (d r σ) : -1 ≤ G.fini d (fresh d) r σ := le_trans (by simp) (G.fini_nonneg r)
    simp only [sim, max_le_iff, fini_nonneg, and_true]
    --> ⊢ ∀ᶠ (x : ℕ) in Filter.atTop, ∀ (d : Draw) (r : ℕ) (X : Site G.n1 G.n2 G.n3 → Bool), tor.Valid (univ.erase 0) X → main.cftp G.t2 G.W (G.att d (fresh d) r) (tuneK G.t2) ≤ …
    induction tuneK G.t2 with unfold main.cftp
    --> ⊢ ∀ᶠ (x : ℕ) in Filter.atTop, ∀ (d : Draw) (r : ℕ) (X : Site G.n1 G.n2 G.n3 → Bool), tor.Valid (univ.erase 0) X → (if 0 = 0 then -1 else if main.cftp G.t2 G.W (G.att d (fresh d) r) (0 - 1) < 0 then G.att d (fresh d) r (tuneS G.W G.t2 0) (tuneL G.W G.t2 0) else main.cftp G.t2 G.W (G.att d (fresh d) r) (0 - 1)) ≤ …
    | zero => simp [z]
    | succ k ih =>
      --> k : ℕ
      --> ih : ∀ᶠ (x : ℕ) in Filter.atTop, ∀ (d : Draw) (r : ℕ) (X : Site G.n1 G.n2 G.n3 → Bool), tor.Valid (univ.erase 0) X → main.cftp G.t2 G.W (G.att d (fresh d) r) k ≤ G.fini d (fresh d) r (G.words (down (G.hop d (fresh d)) (2 * (G.Ta * G.W) + x) X x))
      --> ⊢ ∀ᶠ (x : ℕ) in Filter.atTop, ∀ (d : Draw) (r : ℕ) (X : Site G.n1 G.n2 G.n3 → Bool), tor.Valid (univ.erase 0) X → (if k + 1 = 0 then -1 else if main.cftp G.t2 G.W (G.att d (fresh d) r) (k + 1 - 1) < 0 then G.att d (fresh d) r (tuneS G.W G.t2 (k + 1)) (tuneL G.W G.t2 (k + 1)) else main.cftp G.t2 G.W (G.att d (fresh d) r) (k + 1 - 1)) ≤ …
      filter_upwards [ih, Filter.eventually_ge_atTop (tuneS G.W G.t2 (k + 1) * (tuneL G.W G.t2 (k + 1) * G.W))] with N a b d r X v
      --> N : ℕ
      --> a : ∀ (d : Draw) (r : ℕ) (X : Site G.n1 G.n2 G.n3 → Bool), tor.Valid (univ.erase 0) X → main.cftp G.t2 G.W (G.att d (fresh d) r) k ≤ G.fini d (fresh d) r (G.words (down (G.hop d (fresh d)) (2 * (G.Ta * G.W) + N) X N))
      --> b : tuneS G.W G.t2 (k + 1) * (tuneL G.W G.t2 (k + 1) * G.W) ≤ N;  d : Draw;  r : ℕ
      --> X : Site G.n1 G.n2 G.n3 → Bool;  v : tor.Valid (univ.erase 0) X
      --> ⊢ … ≤ G.fini d (fresh d) r (G.words (down (G.hop d (fresh d)) (2 * (G.Ta * G.W) + N) X N))
      simp only [k.add_one_ne_zero, if_false]; split_ifs; swap; /-> h✝ : ¬main.cftp G.t2 G.W (G.att d (fresh d) r) (k + 1 - 1) < 0  ⊢ main.cftp G.t2 G.W (G.att d (fresh d) r) (k + 1 - 1) ≤ G.fini d (fresh d) r (G.words (down (G.hop d (fresh d)) (2 * (G.Ta * G.W) + N) X N)) -/ exact a d r X v
      --> h✝ : main.cftp G.t2 G.W (G.att d (fresh d) r) (k + 1 - 1) < 0
      --> ⊢ G.att d (fresh d) r (tuneS G.W G.t2 (k + 1)) (tuneL G.W G.t2 (k + 1)) ≤ G.fini d (fresh d) r (G.words (down (G.hop d (fresh d)) (2 * (G.Ta * G.W) + N) X N))
      simp only [att]; split_ifs with c; rw [G.past_eq v c b]; /-> c : ¬G.Coal (G.past d (fresh d) (tuneS G.W G.t2 (k + 1) * (tuneL G.W G.t2 (k + 1) * G.W)))  ⊢ -1 ≤ G.fini d (fresh d) r (G.words (down (G.hop d (fresh d)) (2 * (G.Ta * G.W) + N) X N)) -/ apply z)
  --> N : ℕ
  --> h : ∀ (d : Draw) (r : ℕ) (X : Site G.n1 G.n2 G.n3 → Bool), tor.Valid (univ.erase 0) X → G.sim d (fresh d) r ≤ G.fini d (fresh d) r (G.words (down (G.hop d (fresh d)) (2 * (G.Ta * G.W) + N) X N))
  grw [← G.fini_mean, show G.ZZ = ∑ X, G.gibbs (univ.erase 0) X by simpa [ZZ, ZT, gibbs, wt] using (sum_pinned 1).symm, mul_comm, sum_mul]
  --> ⊢ (∑ i, G.gibbs (univ.erase 0) i * ∑ r ∈ range 1024, Ex fun d => G.sim d (fresh d) r) ≤ ∑ X, G.gibbs (univ.erase 0) X * ∑ r ∈ range 1024, Ex fun d => G.fini d (fresh d) r (G.words X)
  simp only [mul_sum, sum_comm (t := range _)]
  --> ⊢ (∑ y ∈ range 1024, ∑ x, G.gibbs (univ.erase 0) x * Ex fun d => G.sim d (fresh d) y) ≤ ∑ y ∈ range 1024, ∑ x, G.gibbs (univ.erase 0) x * Ex fun d => G.fini d (fresh d) y (G.words x)
  refine sum_le_sum fun r _ => ?_
  --> r : ℕ;  x✝ : r ∈ range 1024
  --> ⊢ (∑ x, G.gibbs (univ.erase 0) x * Ex fun d => G.sim d (fresh d) r) ≤ ∑ x, G.gibbs (univ.erase 0) x * Ex fun d => G.fini d (fresh d) r (G.words x)
  have s (X) := G.fini_dep (fun _ => sees_fresh) r (G.words X)
  --> s : ∀ (X : G.V → Bool), Dep {j | j / 1024 < 2 * (G.Ta * G.W)} fun d => G.fini d (fresh d) r (G.words X)
  refine le_trans (sum_le_sum fun X _ => ?_) (G.hop_mean (n := N) (2 * (G.Ta * G.W) + N) _ (fun _ _ => G.fini_nonneg _) (by simp) (by simpa))
  --> X : Site G.n1 G.n2 G.n3 → Bool;  x✝ : X ∈ univ
  --> ⊢ (G.gibbs (univ.erase 0) X * Ex fun d => G.sim d (fresh d) r) ≤ G.gibbs (univ.erase 0) X * Ex fun d => G.fini d (fresh d) r (G.words (down (G.hop d (fresh d)) (2 * (G.Ta * G.W) + N) X N))
  by_cases v : tor.Valid (univ.erase 0) X; swap; simp [gibbs, v]
  --> v : tor.Valid (univ.erase 0) X
  exact mul_le_mul_of_nonneg_left (Ex_mono (G.sim_fresh r) ((Dep.iter _ fun _ _ => G.hop_dep fresh_dep.sim (by simp)).bind _ fun X => (s X).sim :)
    (h · r X v)) (G.gibbs_nonneg ..)

end Par
namespace Par
variable (G : Par) [ok : G.Ok]
def go (n p d t m sh) := run n p (part d t) (part d (t + 2)) (n + m / 33554432) (m % 33554432 + 1) sh G.m G.R G.Q G.k1 G.k2 G.k3 G.t1 G.t2 G.t3 G.aim
def mixed (sh : ℕ) (p : Pool n) (d q) := if sh = 1 ∧ q < n then pl p q else fresh d q

theorem go_eq (p t m sh) : G.go n p d t m sh = G.sim (part d t) (mixed sh (view n m (p ·)) (part d t)) (randint (part d (t + 2)) 0 1024) := by
  unfold go run sim; erw [G.attempt_eq]
  congr! 3; ext q
  --> q : ℕ
  --> ⊢ { pool := p, lim := if sh = 1 then n else 0, off1 := n + m / 33554432, off2 := m % 33554432 + 1 }.noise (part d t) q = mixed sh (view n m fun x => ↑(p x)) (part d t) q
  by_cases a : sh = 1 <;> by_cases b : q < n <;> simp only [Src.noise, mixed, pl, view, ← Nat.cast_add, ZMod.val_natCast] <;> simp [a, b]

theorem go_same {sh p p' m m'} (h : Same n sh p p' m m') (t) : G.go n p d t m sh = G.go n p' d t m' sh := by
  simp only [go_eq]; by_cases a : sh = 1; simp only [h a]; unfold mixed; /-> a : ¬sh = 1  ⊢ G.sim (part d t) (fun q => if sh = 1 ∧ q < n then pl (view n m fun x => ↑(p x)) q else fresh (part d t) q) (randint (part d (t + 2)) 0 1024) = G.sim (part d t) (fun q => if sh = 1 ∧ q < n then pl (view n m' fun x => ↑(p' x)) q else fresh (part d t) q) (randint (part d (t + 2)) 0 1024) -/ simp [a]

theorem mixed_dep (sh) (p : Pool n) (r) : Dep {j | sh = 1 ∧ j / 1024 < n ∧ j % 1024 = 0}ᶜ fun d => G.sim d (mixed sh p d) r :=
  G.sim_dep (fun q => ⟨by unfold mixed; split; exacts [.const _, .randint (by simp_all) K63], by simp +contextual⟩) r

theorem go_dep (p t m sh) : Dep {t, t + 2} (G.go n p · t m sh) := by
  simp only [go_eq]; /-> ⊢ Dep {t, t + 2} fun x => G.sim (part x t) (mixed sh (view n m fun x => ↑(p x)) (part x t)) (randint (part x (t + 2)) 0 1024) -/ exact ((Dep.num 0 1024).part (i := t + 2) (by simp)).bind (fun r d => G.sim (part d t) (mixed sh _ (part d t)) r) fun r => (G.mixed_dep sh _ r).part (by simp)

theorem go_mean [Slim n] (t sh) : 𝔼 p : Pool n, Ex (G.go n (pl p) · t 0 sh) ≤ 1 / G.ZZ := by
  have e (p : Pool n) : Ex (G.go n (pl p) · t 0 sh) = (∑ r ∈ range 1024, Ex fun d => G.sim d (mixed sh p d) r) / (1024 : ℕ) := by
    simp only [go_eq, view_zero]
    --> ⊢ (Ex fun x => G.sim (part x t) (mixed sh p (part x t)) (randint (part x (t + 2)) 0 1024)) = …
    rw [Ex_bind ((Dep.num ..).at _) _ (fun r => (G.mixed_dep sh p r).at t) (by simp), ← Ex_randint 0 (by simp)]
    --> ⊢ (Ex fun d => Ex fun d_1 => G.sim (part d_1 t) (mixed sh p (part d_1 t)) (randint (part d (t + 2)) 0 1024)) = Ex fun d => Ex fun d_1 => G.sim d_1 (mixed sh p d_1) (randint d 0 1024)
    simp only [fun r => Ex_part (G.mixed_dep sh p r)]
    --> ⊢ (Ex fun d => Ex fun d_1 => G.sim d_1 (mixed sh p d_1) (randint (part d (t + 2)) 0 1024)) = …
    exact Ex_part ((Dep.num ..).map fun r => Ex fun d => G.sim d (mixed sh p d) r) _
  have k (r) : 𝔼 p : Pool n, Ex (fun d => G.sim d (mixed sh p d) r) = Ex fun d => G.sim d (fresh d) r := by
    by_cases a : sh = 1; swap; unfold mixed; /-> a : ¬sh = 1  ⊢ (𝔼 p, Ex fun d => G.sim d (fun q => if sh = 1 ∧ q < n then pl p q else fresh d q) r) = Ex fun d => G.sim d (fresh d) r -/ simp [a]
    --> a : sh = 1
    rw [← Ex_vector (e := fun q : Fin n => 1024 * q) (by intro; grind), ← Ex_bind (.pi fun q => (Dep.randint (by simp [a]) _).map _) _
      (G.mixed_dep sh · r) disjoint_compl_right]
    --> ⊢ (Ex fun d => G.sim d (mixed sh (fun i => ↑(randint d (1024 * ↑i) 9223372036854775808)) d) r) = Ex fun d => G.sim d (fresh d) r
    congr! 3; ext q
    --> x✝ : Draw;  q : ℕ
    --> ⊢ mixed sh (fun i => ↑(randint x✝ (1024 * ↑i) 9223372036854775808)) x✝ q = fresh x✝ q
    simp +contextual [mixed, pl, fresh_eq, randint_lt]
  simp only [e, ← expect_div, expect_sum_comm, k]
  --> ⊢ (∑ x ∈ range 1024, Ex fun d => G.sim d (fresh d) x) / ↑1024 ≤ 1 / G.ZZ
  exact (div_le_div_iff₀ (by simp) ZT_pos).2 (G.sim_mean.trans (by simp))

end Par
end
end SP
end

section -- C.Refl

/-! Three reflections bound the pressure by the partition function of the torus. -/
namespace SP
open Finset Real
noncomputable section
variable {n n1 n2 n3 q : ℕ} [NeZero n] [NeZero n1] [NeZero n2] [NeZero n3] [NeZero q]

def pe {L} (e : Fin L) (i : Fin 2) : Fin (L + 1) := ⟨e + i, by omega⟩

section
variable {Y : Type} [Fintype Y] [DecidableEq Y] (T : (Fin 2 → Y) → ℝ)
def mat : Matrix Y Y ℝ := .of fun a b => T ![a, b]

theorem path_sum (L) (f : Y → Y → ℝ) :
    ∑ t : _ → Y, (∏ e : Fin L, T fun i => t (pe e i)) * f (t 0) (t (.last L)) = ∑ a, ∑ b, (mat T ^ L) a b * f a b := by
  have e {L} (t : _ → Y) (e : Fin L) : (T fun i => t (pe e i)) = mat T (t e.castSucc) (t e.succ) := congrArg T (FinVec.etaExpand_eq _).symm
  simp only [e]
  --> ⊢ ∑ x, (∏ x_1, mat T (x x_1.castSucc) (x x_1.succ)) * f (x 0) (x (Fin.last L)) = ∑ a, ∑ b, (mat T ^ L) a b * f a b
  induction L generalizing f with (rw [← (Fin.consEquiv _).sum_comp, Fintype.sum_prod_type]; congr! 1 with a)
  --> a : Y;  a✝ : a ∈ univ
  --> ⊢ ∑ y, (∏ x, mat T ((Fin.consEquiv fun i => Y) (a, y) x.castSucc) ((Fin.consEquiv fun i => Y) (a, y) x.succ)) * f ((Fin.consEquiv fun i => Y) (a, y) 0) ((Fin.consEquiv fun i => Y) (a, y) (Fin.last 0)) = ∑ b, (mat T ^ 0) a b * f a b
  | zero => simp [Matrix.one_apply]
  | succ L ih =>
    --> ih : ∀ (f : Y → Y → ℝ), ∑ x, (∏ x_1, mat T (x x_1.castSucc) (x x_1.succ)) * f (x 0) (x (Fin.last L)) = ∑ a, ∑ b, (mat T ^ L) a b * f a b
    --> a : Y;  a✝ : a ∈ univ
    --> ⊢ ∑ y, (∏ x, mat T ((Fin.consEquiv fun i => Y) (a, y) x.castSucc) ((Fin.consEquiv fun i => Y) (a, y) x.succ)) * f ((Fin.consEquiv fun i => Y) (a, y) 0) ((Fin.consEquiv fun i => Y) (a, y) (Fin.last (L + 1))) = ∑ b, (mat T ^ (L + 1)) a b * f a b
    simp only [pow_succ', Matrix.mul_apply, sum_mul]
    --> ⊢ … = ∑ x, ∑ i, mat T a i * (mat T ^ L) i x * f a x
    rw [sum_comm]
    --> ⊢ … = ∑ y, ∑ x, mat T a y * (mat T ^ L) y x * f a x
    convert ih fun c b => mat T a c * f a b using 2 <;> simp [Fin.prod_univ_succ, mul_assoc, mul_left_comm]

theorem cycle_sum (h : ∀ c, 0 ≤ T c) (f : Y → Y → ℝ) (f0 : ∀ a b, 0 ≤ f a b) : ∑ a, ∑ b, (mat T ^ n) a b ^ 2 * f a b ≤
    ∑ t : _ → Y, (∏ e, T fun i => t (ce e i)) * f (t (emb n false 0)) (t (emb n false n)) := by
  have e (a b) := path_sum T n fun c d => if d = b then if c = a then f a b else 0 else 0
  --> e : ∀ (a b : Y), (∑ t, (∏ e, T fun i => t (pe e i)) * if t (Fin.last n) = b then if t 0 = a then f a b else 0 else 0) = ∑ a_1, ∑ b_1, (mat T ^ n) a_1 b_1 * if b_1 = b then if a_1 = a then f a b else 0 else 0
  conv at e => intro a b; rhs; simp
  --> e : ∀ (a b : Y), … = (mat T ^ n) a b * f a b
  simp only [sq, mul_assoc]
  --> ⊢ ∑ x, ∑ x_1, (mat T ^ n) x x_1 * ((mat T ^ n) x x_1 * f x x_1) ≤ …
  rw [← path_sum]
  --> ⊢ ∑ t, (∏ e, T fun i => t (pe e i)) * ((mat T ^ n) (t 0) (t (Fin.last n)) * f (t 0) (t (Fin.last n))) ≤ …
  simp only [← e, mul_sum, mul_ite, mul_zero]
  --> ⊢ (∑ x, ∑ x_1, if x_1 (Fin.last n) = x (Fin.last n) then if x_1 0 = x 0 then (∏ e, T fun i => x (pe e i)) * ((∏ e, T fun i => x_1 (pe e i)) * f (x 0) (x (Fin.last n))) else 0 else 0) ≤ …
  rw [← sum_product', ← sum_filter, ← sum_filter]
  --> ⊢ ∑ a ∈ {a ∈ univ ×ˢ univ | a.2 (Fin.last n) = a.1 (Fin.last n)} with a.2 0 = a.1 0, (∏ e, T fun i => a.1 (pe e i)) * ((∏ e, T fun i => a.2 (pe e i)) * f (a.1 0) (a.1 (Fin.last n))) ≤ …
  let g (p : (Fin (n + 1) → Y) × _) (v : Fin (2 * n)) := if h : v ≤ n then p.1 ⟨v, by omega⟩ else (p.2 : Fin (n + 1) → Y) ⟨2 * n - v, by omega⟩
  have k {p : (Fin (n + 1) → Y) × (Fin (n + 1) → Y)} (m : p.2 (.last n) = p.1 (.last n) ∧ p.2 0 = p.1 0) (s) (x : Fin (n + 1)) : g p (emb n s x) = cond s p.2 p.1 x := by
    clear * - m; obtain ⟨x, _⟩ := x; change _ ∧ p.2 ⟨0, n.succ_pos⟩ = p.1 ⟨0, n.succ_pos⟩ at m
    --> x : ℕ;  isLt✝ : x < n + 1;  m : p.2 (Fin.last n) = p.1 (Fin.last n) ∧ p.2 ⟨0, ⋯⟩ = p.1 ⟨0, ⋯⟩
    --> ⊢ g p (emb n s ↑⟨x, isLt✝⟩) = (bif s then p.2 else p.1) ⟨x, isLt✝⟩
    cases s <;> simp +instances only [g, emb, Fin.last] at * <;> grind
  refine sum_le_inj g (fun p a r b e => ?_) (fun p a => ⟨mem_univ _, le_of_eq ?_⟩) (by simp [mul_nonneg, prod_nonneg, h, f0]) <;> simp at a
  --> p r : (Fin (n + 1) → Y) × (Fin (n + 1) → Y)
  --> b : r ∈ {a ∈ {a ∈ univ ×ˢ univ | a.2 (Fin.last n) = a.1 (Fin.last n)} | a.2 0 = a.1 0};  e : g p = g r
  --> a : p.2 (Fin.last n) = p.1 (Fin.last n) ∧ p.2 0 = p.1 0  ⊢ p = r
  · simp at b
    --> b : r.2 (Fin.last n) = r.1 (Fin.last n) ∧ r.2 0 = r.1 0
    have t (s) := funext fun x => (k a s x).symm.trans (e ▸ k b s x)
    --> t : ∀ (s : Bool), (bif s then p.2 else p.1) = bif s then r.2 else r.1
    exact Prod.ext (t false) (t true)
  --> p : (Fin (n + 1) → Y) × (Fin (n + 1) → Y);  a : p.2 (Fin.last n) = p.1 (Fin.last n) ∧ p.2 0 = p.1 0
  --> ⊢ (∏ e, T fun i => p.1 (pe e i)) * ((∏ e, T fun i => p.2 (pe e i)) * f (p.1 0) (p.1 (Fin.last n))) = (∏ e, T fun i => g p (ce e i)) * f (g p (emb n false 0)) (g p (emb n false n))
  · have t (e i) : g p (ce e i) = _ := k a e.1 (pe e.2 i)
    --> t : ∀ (e : Bool × Fin n) (i : Fin 2), g p (ce e i) = (bif e.1 then p.2 else p.1) (pe e.2 i)
    erw [k a false 0, k a false (.last n)]
    --> ⊢ … = (∏ e, T fun i => g p (ce e i)) * f ((bif false then p.2 else p.1) 0) ((bif false then p.2 else p.1) (Fin.last n))
    simp only [t, Fintype.prod_prod_type]; simp; /-> ⊢ … = ((∏ e, T fun i => p.2 (pe e i)) * ∏ e, T fun i => p.1 (pe e i)) * f (p.1 0) (p.1 (Fin.last n)) -/ ring

theorem growth (M : Matrix Y Y ℝ) (h : ∀ a b, 0 ≤ M a b) {r δ : ℝ} (r0 : 0 < r) (δ0 : 0 < δ) (m)
    (k : ∀ v : Y → ℝ, (∀ σ : Y ≃ Y, (∀ a b, M (σ a) (σ b) = M a b) → ∀ a, v (σ a) = v a) → ∑ a, ∑ b, v a * (M a b * v b) ≤ r * ∑ a, v a ^ 2) :
    ∑ a, ∑ b, (M ^ m) a b ≤ Fintype.card Y * ((1 + δ) / δ * ((1 + δ) * r) ^ m) := by
  let v := iter (fun m (v : Y → ℝ) a => ((1 + δ) * r) ^ (m + 1) + ∑ b, M a b * v b) 1
  have e (m a) : v (m + 1) a = ((1 + δ) * r) ^ (m + 1) + ∑ b, M a b * v m b := rfl
  have z (a) : v 0 a = 1 := rfl
  clear_value v
  have p (a) : ∑ b, (M ^ m) a b ≤ v m a ∧ (1 + δ) * r * v m a ≤ v (m + 1) a := by
    induction m generalizing a with
    --> ⊢ ∑ b, (M ^ 0) a b ≤ v 0 a ∧ (1 + δ) * r * v 0 a ≤ v (0 + 1) a
    | zero => simp [z, e, Matrix.one_apply, sum_nonneg, h]
    | succ m ih =>
      --> ih : ∀ (a : Y), ∑ b, (M ^ m) a b ≤ v m a ∧ (1 + δ) * r * v m a ≤ v (m + 1) a
      --> ⊢ ∑ b, (M ^ (m + 1)) a b ≤ v (m + 1) a ∧ (1 + δ) * r * v (m + 1) a ≤ v (m + 1 + 1) a
      rw [e, e]; constructor
      --> ⊢ ∑ b, (M ^ (m + 1)) a b ≤ ((1 + δ) * r) ^ (m + 1) + ∑ b, M a b * v m b
      · grw [← (ih _).1]; simp only [pow_succ' M, Matrix.mul_apply, mul_sum]; rw [sum_comm]; simp; positivity; /-> b : Y;  a✝ : b ∈ univ  ⊢ 0 ≤ M a b -/ apply h
      --> ⊢ (1 + δ) * r * (((1 + δ) * r) ^ (m + 1) + ∑ b, M a b * v m b) ≤ ((1 + δ) * r) ^ (m + 1 + 1) + ∑ b, M a b * v (m + 1) b
      · grw [← (ih _).2]; simp [mul_add, mul_sum, pow_succ', mul_left_comm (M _ _)]; apply h
  specialize k (v m) fun σ s a => by
    --> σ : Y ≃ Y;  s : ∀ (a b : Y), M (σ a) (σ b) = M a b;  a : Y  ⊢ v m (σ a) = v m a
    clear p; induction m generalizing a with
    --> ⊢ v 0 (σ a) = v 0 a
    | zero => simp [z]
    --> ih : ∀ (a : Y), v m (σ a) = v m a  ⊢ v (m + 1) (σ a) = v (m + 1) a
    | succ m ih => rw [e, e, ← σ.sum_comp]; /-> ⊢ ((1 + δ) * r) ^ (m + 1) + ∑ i, M (σ a) (σ i) * v m (σ i) = ((1 + δ) * r) ^ (m + 1) + ∑ b, M a b * v m b -/ simp [s, ih]
  --> k : ∑ a, ∑ b, v m a * (M a b * v m b) ≤ r * ∑ a, v m a ^ 2
  grw [sum_le_sum fun a _ => (p a).1]
  --> ⊢ ∑ i, v m i ≤ ↑(Fintype.card Y) * ((1 + δ) / δ * ((1 + δ) * r) ^ m)
  generalize hc : (1 + δ) / δ * _ = c
  --> c : ℝ;  hc : (1 + δ) / δ * ((1 + δ) * r) ^ m = c  ⊢ ∑ i, v m i ≤ ↑(Fintype.card Y) * c
  have c0 : 0 < c := hc ▸ by positivity
  have t (a) : δ * r * c * (v m a - c) ≤ v m a * ∑ b, M a b * v m b - r * v m a ^ 2 := by
    have := mul_le_mul_of_nonneg_left (p a).2 ((Fintype.sum_nonneg (Matrix.pow_apply_nonneg h _ _)).trans (p a).1)
    --> this : v m a * ((1 + δ) * r * v m a) ≤ v m a * v (m + 1) a
    rw [e, show _ ^ (m + 1) = δ * r * c by rw [← hc, pow_succ]; field_simp] at this
    --> this : v m a * ((1 + δ) * r * v m a) ≤ v m a * (δ * r * c + ∑ b, M a b * v m b)
    linarith [show 0 ≤ δ * r * (v m a - c) ^ 2 by positivity]
  replace t := sum_le_sum (s := univ) fun a _ => t a
  --> t : ∑ i, δ * r * c * (v m i - c) ≤ ∑ i, (v m i * ∑ b, M i b * v m b - r * v m i ^ 2)
  simp [← mul_sum] at t k
  --> t : δ * r * c * (∑ x, v m x - ↑(Fintype.card Y) * c) ≤ ∑ x, v m x * ∑ b, M x b * v m b - r * ∑ i, v m i ^ 2
  --> k : ∑ x, v m x * ∑ i, M x i * v m i ≤ r * ∑ a, v m a ^ 2
  exact le_of_mul_le_mul_left (by linarith) (show 0 < δ * r * c by positivity)

theorem reflect (h : ∀ c, 0 ≤ T c) (k) {R Z δ : ℝ} (R0 : 0 < R) (Z0 : 0 < Z) (δ0 : 0 < δ) (w : Y → Y → ℝ) (w0 : ∀ a b, 0 < w a b)
    (hZ : ∑ t : _ → Y, (∏ e, T fun i => t (ce e i)) * w (t (emb n false 0)) (t (emb n false n)) ≤ Z)
    (hR : ∀ v : Y → ℝ, (∀ a, 0 ≤ v a) → (∀ σ : Y ≃ Y, (∀ a b, mat T (σ a) (σ b) = mat T a b) → ∀ a, v (σ a) = v a) →
      ∑ a, ∑ b, v a * v b * (ind ((mat T ^ n) a b ≠ 0) / w a b) ≤ R * (∑ a, v a) ^ 2) :
    ∑ t : _ → Y, ∏ e : Fin (n * (2 * k)), T (fun i => t (pe e i)) ≤ Fintype.card Y * ((1 + δ) / δ * ((1 + δ) ^ 2 * (R * Z)) ^ k) := by
  have := path_sum T (n * (2 * k)) fun _ _ => 1
  --> this : ∑ t, (∏ e, T fun i => t (pe e i)) * 1 = ∑ a, ∑ b, (mat T ^ (n * (2 * k))) a b * 1
  simp only [mul_one, pow_mul _ n] at this
  --> this : (∑ x, ∏ e, T fun i => x (pe e i)) = ∑ x, ∑ x_1, ((mat T ^ n) ^ (2 * k)) x x_1
  grw [this, growth _ (Matrix.pow_apply_nonneg (A := mat T) (fun _ _ => h _) n) (sqrt_pos.2 (mul_pos R0 Z0)) δ0, pow_mul, mul_pow, sq_sqrt (by positivity)]
  --> ⊢ ∀ (v : Y → ℝ), (∀ (σ : Y ≃ Y), (∀ (a b : Y), (mat T ^ n) (σ a) (σ b) = (mat T ^ n) a b) → ∀ (a : Y), v (σ a) = v a) → ∑ a, ∑ b, v a * ((mat T ^ n) a b * v b) ≤ √(R * Z) * ∑ a, v a ^ 2
  refine fun v i => le_of_sq_le_sq ?_ (by positivity)
  --> v : Y → ℝ
  --> i : ∀ (σ : Y ≃ Y), (∀ (a b : Y), (mat T ^ n) (σ a) (σ b) = (mat T ^ n) a b) → ∀ (a : Y), v (σ a) = v a
  --> ⊢ (∑ a, ∑ b, v a * ((mat T ^ n) a b * v b)) ^ 2 ≤ (√(R * Z) * ∑ a, v a ^ 2) ^ 2
  rw [mul_pow, sq_sqrt (by positivity), mul_right_comm]
  --> ⊢ (∑ a, ∑ b, v a * ((mat T ^ n) a b * v b)) ^ 2 ≤ R * (∑ a, v a ^ 2) ^ 2 * Z
  refine le_trans ?_ (mul_le_mul (hR _ (fun _ => sq_nonneg _) fun σ s a => congrArg (· ^ 2) (i σ ?_ a))
    ((cycle_sum T h w fun a b => (w0 a b).le).trans hZ) (by grw [← w0]; simp) (by positivity))
  --> ⊢ … ≤ (∑ a, ∑ b, v a ^ 2 * v b ^ 2 * (ind ((mat T ^ n) a b ≠ 0) / w a b)) * ∑ a, ∑ b, (mat T ^ n) a b ^ 2 * w a b
  · simp only [← sum_product']
    --> ⊢ (∑ x ∈ univ ×ˢ univ, v x.1 * ((mat T ^ n) x.1 x.2 * v x.2)) ^ 2 ≤ (∑ x ∈ univ ×ˢ univ, v x.1 ^ 2 * v x.2 ^ 2 * (ind ((mat T ^ n) x.1 x.2 ≠ 0) / w x.1 x.2)) * ∑ x ∈ univ ×ˢ univ, (mat T ^ n) x.1 x.2 ^ 2 * w x.1 x.2
    refine sum_sq_le_sum_mul_sum_of_sq_eq_mul _ (by simp [div_nonneg, (w0 ..).le, mul_nonneg, sq_nonneg]) (by simp [mul_nonneg, (w0 ..).le, sq_nonneg]) fun ⟨a, b⟩ _ => ?_
    --> x✝¹ : Y × Y;  a b : Y;  x✝ : (a, b) ∈ univ ×ˢ univ
    --> ⊢ (v (a, b).1 * ((mat T ^ n) (a, b).1 (a, b).2 * v (a, b).2)) ^ 2 = v (a, b).1 ^ 2 * v (a, b).2 ^ 2 * (ind ((mat T ^ n) (a, b).1 (a, b).2 ≠ 0) / w (a, b).1 (a, b).2) * ((mat T ^ n) (a, b).1 (a, b).2 ^ 2 * w (a, b).1 (a, b).2)
    have := w0 a b
    --> this : 0 < w a b
    by_cases e : (mat T ^ n) a b = 0 <;> simp [e]; /-> e : ¬(mat T ^ n) a b = 0  ⊢ (v a * ((mat T ^ n) a b * v b)) ^ 2 = v a ^ 2 * v b ^ 2 * (w a b)⁻¹ * ((mat T ^ n) a b ^ 2 * w a b) -/ field_simp
  --> σ : Y ≃ Y;  s : ∀ (a b : Y), mat T (σ a) (σ b) = mat T a b;  a : Y
  --> ⊢ ∀ (a b : Y), (mat T ^ n) (σ a) (σ b) = (mat T ^ n) a b
  · clear * - s; induction n with intro a b
    --> b : Y  ⊢ (mat T ^ 0) (σ a) (σ b) = (mat T ^ 0) a b
    | zero => simp [Matrix.one_apply]
    --> ih : ∀ (a b : Y), (mat T ^ n) (σ a) (σ b) = (mat T ^ n) a b;  b : Y
    --> ⊢ (mat T ^ (n + 1)) (σ a) (σ b) = (mat T ^ (n + 1)) a b
    | succ n ih => rw [pow_succ, Matrix.mul_apply, ← σ.sum_comp]; /-> ⊢ ∑ i, (mat T ^ n) (σ a) (σ i) * mat T (σ i) (σ b) = (mat T ^ n * mat T) a b -/ simp [s, ih, Matrix.mul_apply]

theorem reflect_one (h : ∀ c, 0 ≤ T c) (k) {Z : ℝ} (hZ : ∑ t : Fin (2 * n) → Y, ∏ e, T (fun i => t (ce e i)) ≤ exp Z) :
    ∑ t : _ → Y, ∏ e : Fin (n * (2 * k)), T (fun i => t (pe e i)) ≤ exp (log (Fintype.card Y) + (1 + k * (2 + Z))) := by
  grw [reflect (n := n) T h k one_pos (exp_pos Z) one_pos 1 (by simp) (by simpa), exp_add, ← le_exp_log, add_one_le_exp, add_one_le_exp]
  --> ⊢ ↑(Fintype.card Y) * (rexp 1 / 1 * (rexp 1 ^ 2 * (1 * rexp Z)) ^ k) ≤ ↑(Fintype.card Y) * rexp (1 + ↑k * (2 + Z))
  · simp [← exp_add, ← exp_nat_mul]
  --> ⊢ ∀ (v : Y → ℝ), (∀ (a : Y), 0 ≤ v a) → (∀ (σ : Y ≃ Y), (∀ (a b : Y), mat T (σ a) (σ b) = mat T a b) → ∀ (a : Y), v (σ a) = v a) → ∑ a, ∑ b, v a * v b * (ind ((mat T ^ n) a b ≠ 0) / 1 a b) ≤ 1 * (∑ a, v a) ^ 2
  intro v p _
  --> v : Y → ℝ;  p : ∀ (a : Y), 0 ≤ v a
  --> a✝ : ∀ (σ : Y ≃ Y), (∀ (a b : Y), mat T (σ a) (σ b) = mat T a b) → ∀ (a : Y), v (σ a) = v a
  rw [one_mul, sq, sum_mul_sum]
  --> ⊢ ∑ a, ∑ b, v a * v b * (ind ((mat T ^ n) a b ≠ 0) / 1 a b) ≤ ∑ i, ∑ j, v i * v j
  gcongr 2 with a _ b; unfold ind; /-> a : Y;  a✝¹ : a ∈ univ;  b : Y;  a✝ : b ∈ univ  ⊢ v a * v b * ((if (mat T ^ n) a b ≠ 0 then 1 else 0) / 1 a b) ≤ v a * v b -/ split <;> simp [mul_nonneg, p]
end

def dv (a b : ZMod q) := (b - a).val
theorem dv_mod (a b c : ZMod q) : dv a c = (dv a b + dv b c) % q := by simp [dv, ← ZMod.val_add]
theorem dv_le (a b c : ZMod q) : dv a c ≤ dv a b + dv b c := dv_mod a b c ▸ Nat.mod_le ..

def okc (c : Fin 2 → Fin 2 → Fin 2 → ZMod q) := ∀ (i j k a b e : Fin 2) m, Nb i j k a b e m → dv (c i j k) (c a b e + m.toNat) ≤ 1
def cubeEn {α} (g1 g2 g3 : ℝ) (d : α → α → ℝ) (c : Fin 2 → Fin 2 → Fin 2 → α) :=
  ∑ i, ∑ j, (g1 / 4 * d (c 0 i j) (c 1 i j) + g2 / 4 * d (c j 0 i) (c j 1 i) + g3 / 4 * d (c i j 0) (c i j 1))
def cubeWt (g1 g2 g3) (c : Fin 2 → Fin 2 → Fin 2 → ZMod q) := ind (okc c) * exp (-cubeEn g1 g2 g3 (dv · ·) c)
variable {g1 g2 g3 : ℝ}

theorem cubeWt_nonneg (c) : 0 ≤ @cubeWt q g1 g2 g3 c := mul_nonneg (by simp) (exp_nonneg _)

theorem cubeWt_int (q1 : 1 < q) (c : Fin 2 → Fin 2 → Fin 2 → ℤ)
    (h : ∀ (i j k a b e : Fin 2) m, Nb i j k a b e m → c a b e - c i j k + m.toNat = 0 ∨ c a b e - c i j k + m.toNat = 1) :
    cubeWt g1 g2 g3 (fun i j k => (c i j k : ZMod q)) = exp (-cubeEn g1 g2 g3 (fun a b : ℤ => b - a) c) := by
  have : Fact _ := ⟨q1⟩
  --> this : Fact (1 < q)
  have t {a b m : ℤ} (h : b - a + m = 0 ∨ b - a + m = 1) : dv (a : ZMod q) (b + m) = b - a + m := by
    rw [dv, add_sub_right_comm]; norm_cast; /-> ⊢ ↑(↑(b - a + m)).val = b - a + m -/ obtain h | h := h <;> simp [h, ZMod.val_one]
  rw [cubeWt, ind, if_pos, one_mul, cubeEn, cubeEn]
  --> ⊢ rexp (-∑ i, ∑ j, (g1 / 4 * ↑(dv ↑(c 0 i j) ↑(c 1 i j)) + g2 / 4 * ↑(dv ↑(c j 0 i) ↑(c j 1 i)) + g3 / 4 * ↑(dv ↑(c i j 0) ↑(c i j 1)))) = rexp (-∑ i, ∑ j, (g1 / 4 * (↑(c 1 i j) - ↑(c 0 i j)) + g2 / 4 * (↑(c j 1 i) - ↑(c j 0 i)) + g3 / 4 * (↑(c i j 1) - ↑(c i j 0))))
  · congr! 4 with i _ j
    --> i : Fin 2;  a✝¹ : i ∈ univ;  j : Fin 2;  a✝ : j ∈ univ
    --> ⊢ … + … = … + g3 / 4 * (↑(c i j 1) - ↑(c i j 0))
    have := And.intro (t (h 0 i j 1 i j false (by simp [Nb]))) (And.intro (t (h j 0 i j 1 i false (by simp [Nb]))) (t (h i j 0 i j 1 false (by simp [Nb]))))
    --> this : ↑(dv (↑(c 0 i j)) (↑(c 1 i j) + ↑↑false.toNat)) = c 1 i j - c 0 i j + ↑false.toNat ∧ ↑(dv (↑(c j 0 i)) (↑(c j 1 i) + ↑↑false.toNat)) = c j 1 i - c j 0 i + ↑false.toNat ∧ ↑(dv (↑(c i j 0)) (↑(c i j 1) + ↑↑false.toNat)) = c i j 1 - c i j 0 + ↑false.toNat
    simp at this; rify at this; /-> this : ↑(dv ↑(c 0 i j) ↑(c 1 i j)) = ↑(c 1 i j) - ↑(c 0 i j) ∧ ↑(dv ↑(c j 0 i) ↑(c j 1 i)) = ↑(c j 1 i) - ↑(c j 0 i) ∧ ↑(dv ↑(c i j 0) ↑(c i j 1)) = ↑(c i j 1) - ↑(c i j 0) -/ simp only [this]
  --> ⊢ okc fun i j k => ↑(c i j k)
  · intro _ _ _ _ _ _ _ k; specialize h _ _ _ _ _ _ _ k; have := t h; rw [Int.cast_natCast] at this; dsimp only; /-> i✝ j✝ k✝ a✝ b✝ e✝ : Fin 2;  m✝ : Bool;  h : c a✝ b✝ e✝ - c i✝ j✝ k✝ + ↑m✝.toNat = 0 ∨ c a✝ b✝ e✝ - c i✝ j✝ k✝ + ↑m✝.toNat = 1;  k : Nb (↑i✝) (↑j✝) (↑k✝) (↑a✝) (↑b✝) (↑e✝) m✝;  this : ↑(dv (↑(c i✝ j✝ k✝)) (↑(c a✝ b✝ e✝) + ↑m✝.toNat)) = c a✝ b✝ e✝ - c i✝ j✝ k✝ + ↑m✝.toNat  ⊢ dv (↑(c i✝ j✝ k✝)) (↑(c a✝ b✝ e✝) + ↑m✝.toNat) ≤ 1 -/ omega

theorem sum_emb (f : Fin (2 * n) → ℝ) : ∑ v, f v = ∑ x ∈ range n, (f (emb n false x) + f (emb n true (x + 1))) := by
  let F (x) := f (.ofNat _ x)
  trans ∑ x ∈ range (2 * n), F x; /-> ⊢ ∑ v, f v = ∑ x ∈ range (2 * n), F x -/ simp [sum_range, F]
  --> ⊢ ∑ x ∈ range (2 * n), F x = ∑ x ∈ range n, (f (emb n false x) + f (emb n true (x + 1)))
  rw [congrArg range (two_mul n), sum_range_add, ← sum_range_reflect fun x => F (n + x), ← sum_add_distrib]
  --> ⊢ ∑ x ∈ range n, (F x + F (n + (n - 1 - x))) = ∑ x ∈ range n, (f (emb n false x) + f (emb n true (x + 1)))
  congr! 3 with x h <;> rw [mem_range] at h <;> refine Fin.ext ((Nat.mod_eq_of_lt (by omega)).trans ?_) <;> simp [emb] <;> grind

theorem sum_ce (f : Fin (2 * n) → ℝ) : ∑ e, ∑ i, f (ce e i) = 2 * ∑ v, f v := by
  have a (s) := sum_range_sub (fun x => f (emb n s x)) n
  --> a : ∀ (s : Bool), ∑ i ∈ range n, (f (emb n s (i + 1)) - f (emb n s i)) = f (emb n s n) - f (emb n s 0)
  have := (a true).trans (.trans (by simp [emb]) (a false).symm)
  --> this : ∑ i ∈ range n, (f (emb n true (i + 1)) - f (emb n true i)) = ∑ i ∈ range n, (f (emb n false (i + 1)) - f (emb n false i))
  simp [sum_emb f, sum_range, Fintype.sum_prod_type, ce, sum_add_distrib] at this ⊢; /-> this : ∑ i, f (emb n true (↑i + 1)) - ∑ i, f (emb n true ↑i) = ∑ i, f (emb n false (↑i + 1)) - ∑ i, f (emb n false ↑i)  ⊢ ∑ x, f (emb n true ↑x) + ∑ x, f (emb n false ↑x) + (∑ x, f (emb n true (↑x + 1)) + ∑ x, f (emb n false (↑x + 1))) = 2 * (∑ x, f (emb n false ↑x) + ∑ i, f (emb n true (↑i + 1))) -/ linarith

theorem sum_rise (t : Site n1 n2 n3 → ℤ) : ∑ x, ∑ y, ∑ z, ∑ i, ∑ j, (t (ce x i, ce y j, ce z 1) - t (ce x i, ce y j, ce z 0) : ℝ) = 8 * X3 t := by
  have a (x y) : ∑ z, (t (x, y, ce z 1) - t (x, y, ce z 0) : ℝ) = 2 * rise fun z => t (x, y, z) := by
    rw [Fintype.sum_prod_type]
    --> ⊢ ∑ x_1, ∑ y_1, (↑(t (x, y, ce (x_1, y_1) 1)) - ↑(t (x, y, ce (x_1, y_1) 0))) = 2 * ↑(rise fun z => t (x, y, z))
    exact (sum_congr rfl fun s _ => (sum_range _).symm.trans (sum_range_sub (fun z => (t (x, y, emb n3 s z) : ℝ)) n3)).trans (by simp [emb, rise]; /-> ⊢ ↑(t (x, y, ⟨n3, ⋯⟩)) + ↑(t (x, y, ⟨n3, ⋯⟩)) - 2 * ↑(t (x, y, 0)) = 2 * (↑(t (x, y, ⟨n3, ⋯⟩)) - ↑(t (x, y, 0))) -/ ring)
  conv_lhs => enter [2, x]; simp only [sum_comm (γ := Bool × Fin n3), a]; rw [sum_comm]; enter [2, i]; rw [sum_ce fun y => 2 * rise fun z => t (ce x i, y, z)]
  --> ⊢ ∑ x, ∑ i, 2 * ∑ v, 2 * ↑(rise fun z => t (ce x i, v, z)) = 8 * ↑(X3 t)
  rw [sum_ce fun x => 2 * ∑ y, 2 * (rise fun z => t (x, y, z) : ℝ)]; simp [X3, ← mul_sum]; /-> ⊢ 2 * (2 * (2 * ∑ i, ∑ i_1, ↑(rise fun z => t (i, i_1, z)))) = 8 * ∑ x, ∑ x_1, ↑(rise fun z => t (x, x_1, z)) -/ ring

theorem torus_sum (hq : n1 + n2 + n3 + 1 < q) (w : ℤ → ℝ) (w0 : ∀ i, 0 < w i) :
    ∑ t : Site n1 n2 n3 → ZMod q, (∏ x, ∏ y, ∏ z, cubeWt g1 g2 g3 fun i j k => t (ce x i, ce y j, ce z k)) *
      w (∑ s : _ × _, dv (t (s.1, s.2, emb n3 false 0)) (t (s.1, s.2, emb n3 false n3)) : ℕ) ≤
    q * ∑ t ∈ Hs n1 n2 n3, oh (-2 * g1) (-2 * g2) (-2 * g3) t * w (X3 t) := by
  rw [← sum_filter_ne_zero]
  --> ⊢ ∑ x with (∏ x_1, ∏ y, ∏ z, cubeWt g1 g2 g3 fun i j k => x (ce x_1 i, ce y j, ce z k)) * w ↑(∑ s, dv (x (s.1, s.2, emb n3 false 0)) (x (s.1, s.2, emb n3 false n3))) ≠ 0, (∏ x_1, ∏ y, ∏ z, cubeWt g1 g2 g3 fun i j k => x (ce x_1 i, ce y j, ce z k)) * w ↑(∑ s, dv (x (s.1, s.2, emb n3 false 0)) (x (s.1, s.2, emb n3 false n3))) ≤ …
  refine (sum_le_inj (t := univ ×ˢ Hs n1 n2 n3) (w := fun p => oh (-2 * g1) (-2 * g2) (-2 * g3) p.2 * w (X3 p.2))
    (fun t => (t 0, fun u => dv (t 0) (t u))) (fun a _ b _ e => funext fun u => ?_) (fun t h => ?_)
    fun _ => (mul_pos (exp_pos _) (w0 _)).le).trans_eq (by simp [sum_product])
  --> a : Site n1 n2 n3 → ZMod q
  --> x✝¹ : a ∈ {x | (∏ x_1, ∏ y, ∏ z, cubeWt g1 g2 g3 fun i j k => x (ce x_1 i, ce y j, ce z k)) * w ↑(∑ s, dv (x (s.1, s.2, emb n3 false 0)) (x (s.1, s.2, emb n3 false n3))) ≠ 0}
  --> b : Site n1 n2 n3 → ZMod q
  --> x✝ : b ∈ {x | (∏ x_1, ∏ y, ∏ z, cubeWt g1 g2 g3 fun i j k => x (ce x_1 i, ce y j, ce z k)) * w ↑(∑ s, dv (x (s.1, s.2, emb n3 false 0)) (x (s.1, s.2, emb n3 false n3))) ≠ 0}
  --> e : (a 0, fun u => ↑(dv (a 0) (a u))) = (b 0, fun u => ↑(dv (b 0) (b u)));  u : Site n1 n2 n3
  --> ⊢ a u = b u
  · simpa [dv] using congr($(e).1 + ($(e).2 u : ZMod q))
  --> t : Site n1 n2 n3 → ZMod q
  --> h : t ∈ {x | (∏ x_1, ∏ y, ∏ z, cubeWt g1 g2 g3 fun i j k => x (ce x_1 i, ce y j, ce z k)) * w ↑(∑ s, dv (x (s.1, s.2, emb n3 false 0)) (x (s.1, s.2, emb n3 false n3))) ≠ 0}
  --> ⊢ (t 0, fun u => ↑(dv (t 0) (t u))) ∈ univ ×ˢ Hs n1 n2 n3 ∧ (∏ x, ∏ y, ∏ z, cubeWt g1 g2 g3 fun i j k => t (ce x i, ce y j, ce z k)) * w ↑(∑ s, dv (t (s.1, s.2, emb n3 false 0)) (t (s.1, s.2, emb n3 false n3))) ≤ oh (-2 * g1) (-2 * g2) (-2 * g3) (t 0, fun u => ↑(dv (t 0) (t u))).2 * w (X3 (t 0, fun u => ↑(dv (t 0) (t u))).2)
  replace h (x y z) : okc fun i j k => t (ce x i, ce y j, ce z k) := by
    have := left_ne_zero_of_mul (mem_filter.1 h).2
    --> this : (∏ x, ∏ y, ∏ z, cubeWt g1 g2 g3 fun i j k => t (ce x i, ce y j, ce z k)) ≠ 0
    simp only [prod_ne_zero_iff, mem_univ, true_implies] at this
    --> this : ∀ (a : Bool × Fin n1) (a_1 : Bool × Fin n2) (a_2 : Bool × Fin n3), (cubeWt g1 g2 g3 fun i j k => t (ce a i, ce a_1 j, ce a_2 k)) ≠ 0
    simpa [cubeWt, ind] using this x y z
  have b (u) := reach (fun u k => dv (t 0) (t u) ≤ k) (by simp [dv]) (fun u v k e l => by
    --> u✝ u v : Site n1 n2 n3;  k : ℕ;  e : Edge u v false;  l : dv (t 0) (t u) ≤ k
    --> ⊢ dv (t 0) (t v) ≤ k + 1
    obtain ⟨x, y, z, _, _, _, _, _, _, rfl, rfl, n⟩ := e.cube
    --> x : Bool × Fin n1;  y : Bool × Fin n2;  z : Bool × Fin n3;  w✝⁵ w✝⁴ w✝³ w✝² w✝¹ w✝ : Fin 2
    --> l : dv (t 0) (t (ce x w✝⁵, ce y w✝⁴, ce z w✝³)) ≤ k
    --> n : Nb (↑w✝⁵) (↑w✝⁴) (↑w✝³) (↑w✝²) (↑w✝¹) (↑w✝) false
    --> e : Edge (ce x w✝⁵, ce y w✝⁴, ce z w✝³) (ce x w✝², ce y w✝¹, ce z w✝) false
    --> ⊢ dv (t 0) (t (ce x w✝², ce y w✝¹, ce z w✝)) ≤ k + 1
    exact (dv_le ..).trans (add_le_add l (by simpa using h x y z _ _ _ _ _ _ _ n))) u
  --> b : ∀ (u : Site n1 n2 n3), ∃ k ≤ n1 + n2 + n3, dv (t 0) (t u) ≤ k
  replace b (u) : dv (t 0) (t u) + 1 < q := by obtain ⟨_, _⟩ := b u; /-> h✝ : w✝ ≤ n1 + n2 + n3 ∧ dv (t 0) (t u) ≤ w✝ -/ omega
  generalize hr : (fun u => (dv (t 0) (t u) : ℤ)) = r
  --> r : Site n1 n2 n3 → ℤ;  hr : (fun u => ↑(dv (t 0) (t u))) = r
  --> ⊢ (t 0, r) ∈ univ ×ˢ Hs n1 n2 n3 ∧ … ≤ oh (-2 * g1) (-2 * g2) (-2 * g3) (t 0, r).2 * w (X3 (t 0, r).2)
  have ht : tor.Ht r := fun u v m e => by
    --> u v : Site n1 n2 n3;  m : Bool;  e : tor.R u v m  ⊢ r u ≤ r v + ↑m.toNat
    have l : dv (t u) (t v + m.toNat) ≤ 1 := by obtain ⟨x, y, z, _, _, _, _, _, _, rfl, rfl, n⟩ := e.cube; /-> x : Bool × Fin n1;  y : Bool × Fin n2;  z : Bool × Fin n3;  w✝⁵ w✝⁴ w✝³ w✝² w✝¹ w✝ : Fin 2;  n : Nb (↑w✝⁵) (↑w✝⁴) (↑w✝³) (↑w✝²) (↑w✝¹) (↑w✝) m;  e : tor.R (ce x w✝⁵, ce y w✝⁴, ce z w✝³) (ce x w✝², ce y w✝¹, ce z w✝) m  ⊢ dv (t (ce x w✝⁵, ce y w✝⁴, ce z w✝³)) (t (ce x w✝², ce y w✝¹, ce z w✝) + ↑m.toNat) ≤ 1 -/ exact h x y z _ _ _ _ _ _ _ n
    have k : (dv (t 0) (t u) + dv (t u) (t v + m.toNat) : ℕ) = ((dv (t 0) (t v) + m.toNat : ℕ) : ZMod q) := by simp [dv]; /-> ⊢ t v + ↑m.toNat - t 0 = t v - t 0 + ↑m.toNat -/ ring
    have := b u; have := b v; have := m.toNat_le
    --> this✝¹ : dv (t 0) (t u) + 1 < q;  this✝ : dv (t 0) (t v) + 1 < q;  this : m.toNat ≤ 1
    have := ((ZMod.natCast_eq_natCast_iff ..).1 k).eq_of_lt_of_lt
    --> this : dv (t 0) (t u) + dv (t u) (t v + ↑m.toNat) < q → dv (t 0) (t v) + m.toNat < q → dv (t 0) (t u) + dv (t u) (t v + ↑m.toNat) = dv (t 0) (t v) + m.toNat
    simp only [← hr]; /-> ⊢ ↑(dv (t 0) (t u)) ≤ ↑(dv (t 0) (t v)) + ↑m.toNat -/ omega
  have e (u) : (r u : ZMod q) = t u - t 0 := by simp [← hr, dv]
  refine ⟨by simp [mem_Hs, ht]; simp [← hr, dv], le_of_eq (congrArg₂ (· * w ·) ?_ ?_)⟩
  --> ⊢ (∏ x, ∏ y, ∏ z, cubeWt g1 g2 g3 fun i j k => t (ce x i, ce y j, ce z k)) = oh (-2 * g1) (-2 * g2) (-2 * g3) (t 0, r).2
  · trans ∏ x, ∏ y, ∏ z, exp (-cubeEn g1 g2 g3 (fun a b : ℤ => b - a) fun i j k => r (ce x i, ce y j, ce z k))
    --> ⊢ … = ∏ x, ∏ y, ∏ z, rexp (-cubeEn g1 g2 g3 (fun a b => ↑b - ↑a) fun i j k => r (ce x i, ce y j, ce z k))
    · congr! 3 with x _ y _ z
      --> x : Bool × Fin n1;  a✝² : x ∈ univ;  y : Bool × Fin n2;  a✝¹ : y ∈ univ;  z : Bool × Fin n3
      --> a✝ : z ∈ univ  ⊢ (cubeWt g1 g2 g3 …) = …
      rw [← cubeWt_int (q := q) (by omega)]; /-> ⊢ … = cubeWt g1 g2 g3 fun i j k => ↑(r (ce x i, ce y j, ce z k)) -/ simp [cubeWt, okc, cubeEn, dv, e, add_sub_right_comm]
      --> ⊢ ∀ (i j k a b e : Fin 2) (m : Bool), Nb (↑i) (↑j) (↑k) (↑a) (↑b) (↑e) m → r (ce x a, ce y b, ce z e) - r (ce x i, ce y j, ce z k) + ↑m.toNat = 0 ∨ r (ce x a, ce y b, ce z e) - r (ce x i, ce y j, ce z k) + ↑m.toNat = 1
      intro _ _ _ _ _ _ _ n; have := ht (edge_ce x y z n); have := ht.le (edge_ce x y z n); /-> i✝ j✝ k✝ a✝ b✝ e✝ : Fin 2;  m✝ : Bool;  n : Nb (↑i✝) (↑j✝) (↑k✝) (↑a✝) (↑b✝) (↑e✝) m✝;  this✝ : r (ce x i✝, ce y j✝, ce z k✝) ≤ r (ce x a✝, ce y b✝, ce z e✝) + ↑m✝.toNat;  this : r (ce x a✝, ce y b✝, ce z e✝) + ↑m✝.toNat ≤ r (ce x i✝, ce y j✝, ce z k✝) + 1  ⊢ r (ce x a✝, ce y b✝, ce z e✝) - r (ce x i✝, ce y j✝, ce z k✝) + ↑m✝.toNat = 0 ∨ r (ce x a✝, ce y b✝, ce z e✝) - r (ce x i✝, ce y j✝, ce z k✝) + ↑m✝.toNat = 1 -/ omega
    --> ⊢ ∏ x, ∏ y, ∏ z, rexp (-cubeEn g1 g2 g3 (fun a b => ↑b - ↑a) fun i j k => r (ce x i, ce y j, ce z k)) = …
    simp only [← exp_sum, sum_neg_distrib, cubeEn, sum_add_distrib, ← mul_sum, sum_rise]
    --> ⊢ rexp (-(g1 / 4 * ∑ i, ∑ i_1, ∑ i_2, ∑ i_3, ∑ i_4, (↑(r (ce i 1, ce i_1 i_3, ce i_2 i_4)) - ↑(r (ce i 0, ce i_1 i_3, ce i_2 i_4))) + g2 / 4 * ∑ i, ∑ i_1, ∑ i_2, ∑ i_3, ∑ i_4, (↑(r (ce i i_4, ce i_1 1, ce i_2 i_3)) - ↑(r (ce i i_4, ce i_1 0, ce i_2 i_3))) + g3 / 4 * (8 * ↑(X3 r)))) = oh (-2 * g1) (-2 * g2) (-2 * g3) r
    rw [← sum_comm_cycle, sum_rise fun p => r (p.2.2, p.1, p.2.1), sum_comm_cycle, sum_rise fun p => r (p.2.1, p.2.2, p.1)]
    --> ⊢ rexp (-(g1 / 4 * (8 * ↑(X3 fun p => r (p.2.2, p.1, p.2.1))) + g2 / 4 * (8 * ↑(X3 fun p => r (p.2.1, p.2.2, p.1))) + g3 / 4 * (8 * ↑(X3 r)))) = oh (-2 * g1) (-2 * g2) (-2 * g3) r
    simp only [oh, X1, X2, X3]; /-> ⊢ rexp (-(g1 / 4 * (8 * ↑(∑ x, ∑ x_1, rise fun z => r (z, x, x_1))) + g2 / 4 * (8 * ↑(∑ x, ∑ x_1, rise fun z => r (x_1, z, x))) + g3 / 4 * (8 * ↑(∑ x, ∑ y, rise fun z => r (x, y, z))))) = rexp (-2 * g1 * ↑(∑ x, ∑ x_1, rise fun z => r (z, x, x_1)) + -2 * g2 * ↑(∑ x, ∑ x_1, rise fun z => r (x_1, z, x)) + -2 * g3 * ↑(∑ x, ∑ y, rise fun z => r (x, y, z))) -/ ring_nf
  --> ⊢ ↑(∑ s, dv (t (s.1, s.2, emb n3 false 0)) (t (s.1, s.2, emb n3 false n3))) = X3 (t 0, r).2
  rw [Nat.cast_sum, Fintype.sum_prod_type, X3]
  --> ⊢ ∑ x, ∑ y, ↑(dv (t ((x, y).1, (x, y).2, emb n3 false 0)) (t ((x, y).1, (x, y).2, emb n3 false n3))) = ∑ x, ∑ y, rise fun z => (t 0, r).2 (x, y, z)
  congr! 2 with x _ y
  --> x : Fin (2 * n1);  a✝¹ : x ∈ univ;  y : Fin (2 * n2);  a✝ : y ∈ univ
  --> ⊢ … = rise fun z => (t 0, r).2 (x, y, z)
  have : r (x, y, emb n3 false 0) ≤ r (x, y, emb n3 false n3) := by
    obtain ⟨a, x, _, rfl⟩ := emb_surj x; obtain ⟨b, y, _, rfl⟩ := emb_surj y
    --> a : Bool;  x : ℕ;  left✝¹ : x ≤ n1;  a✝¹ : emb n1 a x ∈ univ;  b : Bool;  y : ℕ;  left✝ : y ≤ n2
    --> a✝ : emb n2 b y ∈ univ
    --> ⊢ r (emb n1 a x, emb n2 b y, emb n3 false 0) ≤ r (emb n1 a x, emb n2 b y, emb n3 false n3)
    exact sub_nonneg.1 ((sum_nonneg fun z m => by rw [mem_range] at m; simpa using ht (edge (a, b, false) x y z x y (z + 1) false)).trans_eq
      (sum_range_sub (fun z => r (st (a, b, false) x y z)) n3))
  have _ := b (x, y, emb n3 false n3)
  --> x✝ : dv (t 0) (t (x, y, emb n3 false n3)) + 1 < q
  rw [dv, ← sub_sub_sub_cancel_right _ _ (t 0), ← e, ← e, ← Int.cast_sub, ZMod.val_intCast]
  --> ⊢ (r … - r ((x, y).1, (x, y).2, emb n3 false 0)) % ↑q = rise fun z => (t 0, r).2 (x, y, z)
  apply Int.emod_eq_of_lt <;> simp only [← hr] at this ⊢ <;> omega

/-- `R` bounds the quadratic form of the sums of `1 / w` over residues modulo `A`, on nonnegative vectors. -/
def Radius (A n : ℕ) (w : ℤ → ℝ) (R : ℝ) := ∀ (Y : Type) [Fintype Y] (θ : Y → ZMod A) (v : Y → ℝ), (∀ a, 0 ≤ v a) →
  ∑ a, ∑ b, v a * v b * ∑ j ∈ range (n + 1), 1 / w (dv (θ a) (θ b) + j * A : ℕ) ≤ R * (∑ a, v a) ^ 2

theorem Radius.shift {S : Type} [Fintype S] [DecidableEq S] [Nonempty S] {w R} (h : Radius (Fintype.card S) n w R) (w0 : ∀ i, 0 < w i)
    (d : Fintype.card S ∣ q) (hq : 2 * n < q) (v : (S → ZMod q) → ℝ) (v0 : ∀ a, 0 ≤ v a) (inv : ∀ a c, v (a + fun _ => c) = v a) :
    ∑ a, ∑ b, v a * v b * (ind (∀ s, dv (a s) (b s) ≤ n) / w (∑ s, dv (a s) (b s) : ℕ)) ≤ R / q * (∑ a, v a) ^ 2 := by
  rw [div_mul_eq_mul_div, le_div_iff₀' (mod_cast NeZero.pos q), mul_sum]
  --> ⊢ ∑ i, ↑q * ∑ b, v i * v b * (ind (∀ (s : S), dv (i s) (b s) ≤ n) / w ↑(∑ s, dv (i s) (b s))) ≤ R * (∑ a, v a) ^ 2
  refine (sum_le_sum fun a _ => ?_).trans (h _ (fun a => ZMod.castHom d _ (∑ s, a s)) v v0)
  --> a : S → ZMod q;  x✝ : a ∈ univ
  --> ⊢ ↑q * ∑ b, v a * v b * (ind (∀ (s : S), dv (a s) (b s) ≤ n) / w ↑(∑ s, dv (a s) (b s))) ≤ ∑ b, v a * v b * ∑ j ∈ range (n + 1), 1 / w ↑(dv ((ZMod.castHom d (ZMod (Fintype.card S))) (∑ s, a s)) ((ZMod.castHom d (ZMod (Fintype.card S))) (∑ s, b s)) + j * Fintype.card S)
  have e (f : (S → ZMod q) → ℝ) : q * ∑ b, f b = ∑ b, ∑ c, f (Equiv.addRight (fun _ => c) b) := by
    rw [sum_comm]; simp only [Equiv.sum_comp]; /-> ⊢ ↑q * ∑ b, f b = ∑ x, ∑ b, f b -/ simp
  --> e : ∀ (f : (S → ZMod q) → ℝ), ↑q * ∑ b, f b = ∑ b, ∑ c, f ((Equiv.addRight fun x => c) b)
  simp only [e, Equiv.coe_addRight, inv, ← mul_sum, Pi.add_apply]
  --> ⊢ ∑ x, v a * v x * ∑ i, ind (∀ (s : S), dv (a s) (x s + i) ≤ n) / w ↑(∑ s, dv (a s) (x s + i)) ≤ …
  refine sum_le_sum fun b _ => mul_le_mul_of_nonneg_left ?_ (mul_nonneg (v0 a) (v0 b))
  --> b : S → ZMod q;  x✝ : b ∈ univ
  --> ⊢ ∑ i, ind (∀ (s : S), dv (a s) (b s + i) ≤ n) / w ↑(∑ s, dv (a s) (b s + i)) ≤ …
  have k (c) : dv (ZMod.castHom d (ZMod (Fintype.card S)) (∑ s, a s)) (ZMod.castHom d _ (∑ s, b s)) +
      (∑ s, dv (a s) (b s + c)) / Fintype.card S * Fintype.card S = ∑ s, dv (a s) (b s + c) := by
    convert Nat.mod_add_div' _ _
    --> ⊢ … = (∑ s, dv (a s) (b s + c)) % Fintype.card S
    generalize ZMod.castHom d (ZMod (Fintype.card S)) = φ
    --> φ : ZMod q →+* ZMod (Fintype.card S)
    --> ⊢ dv (φ (∑ s, a s)) (φ (∑ s, b s)) = (∑ s, dv (a s) (b s + c)) % Fintype.card S
    rw [← ZMod.val_natCast, ← map_natCast φ]; /-> ⊢ dv (φ (∑ s, a s)) (φ (∑ s, b s)) = (φ ↑(∑ s, dv (a s) (b s + c))).val -/ simp [dv, sum_add_distrib]
  --> k : ∀ (c : ZMod q), dv ((ZMod.castHom d (ZMod (Fintype.card S))) (∑ s, a s)) ((ZMod.castHom d (ZMod (Fintype.card S))) (∑ s, b s)) + (∑ s, dv (a s) (b s + c)) / Fintype.card S * Fintype.card S = ∑ s, dv (a s) (b s + c)
  simp only [ind_eq, ite_div, zero_div, ← sum_filter]
  --> ⊢ ∑ a_1 with ∀ (s : S), dv (a s) (b s + a_1) ≤ n, 1 / w ↑(∑ s, dv (a s) (b s + a_1)) ≤ …
  refine sum_le_inj (fun c => (∑ s, dv (a s) (b s + c)) / Fintype.card S) (fun c p e r l => ?_) (fun c p =>
    ⟨mem_range_succ_iff.2 (Nat.div_le_of_le_mul (sum_le_card_nsmul _ _ _ fun s _ => (mem_filter.1 p).2 s)), by rw [k]⟩) (by simp [(w0 _).le])
  --> c : ZMod q;  p : c ∈ {a_1 | ∀ (s : S), dv (a s) (b s + a_1) ≤ n};  e : ZMod q
  --> r : e ∈ {a_1 | ∀ (s : S), dv (a s) (b s + a_1) ≤ n}
  --> l : (∑ s, dv (a s) (b s + c)) / Fintype.card S = (∑ s, dv (a s) (b s + e)) / Fintype.card S  ⊢ c = e
  replace l := (k c).symm.trans (l ▸ k e)
  --> l : ∑ s, dv (a s) (b s + c) = ∑ s, dv (a s) (b s + e)
  simp at p r
  --> p : ∀ (s : S), dv (a s) (b s + c) ≤ n;  r : ∀ (s : S), dv (a s) (b s + e) ≤ n
  obtain ⟨s⟩ := ‹Nonempty S›
  --> s : S
  have := Fintype.sum_congr _ _ fun t => ((ZMod.natCast_eq_natCast_iff (dv (a t) (b t + c) + dv (a s) (b s + e))
    (dv (a t) (b t + e) + dv (a s) (b s + c)) q).1 (by simp [dv]; ring)).eq_of_lt_of_lt (by linarith [p t, r s]) (by linarith [p s, r t])
  --> this : ∑ a_1, (dv (a a_1) (b a_1 + c) + dv (a s) (b s + e)) = ∑ a_1, (dv (a a_1) (b a_1 + e) + dv (a s) (b s + c))
  simp [sum_add_distrib, l] at this
  --> this : dv (a s) (b s + e) = dv (a s) (b s + c)
  simpa using (ZMod.val_injective _ this).symm

theorem reflect3 {w R Z δ} (h : Radius (2 * n1 * (2 * n2)) n3 w R) (w0 : ∀ i, 0 < w i) (R0 : 0 < R) (Z0 : 0 < Z) (δ0 : 0 < δ)
    (hZ : ∑ t ∈ Hs n1 n2 n3, oh (-2 * g1) (-2 * g2) (-2 * g3) t * w (X3 t) ≤ Z) (d : 2 * n1 * (2 * n2) ∣ q) (hq : n1 + n2 + 2 * n3 + 1 < q) (k : ℕ) :
    ∑ t : _ → _ × _ → ZMod q, ∏ x : Fin (n1 * (2 * k)), ∏ y : Fin (n2 * (2 * k)), ∏ z : Fin (n3 * (2 * k)),
      cubeWt g1 g2 g3 (fun i j l => t (pe x i) (pe y j, pe z l)) ≤ exp ((n2 * (2 * k) + 1) * (n3 * (2 * k) + 1) * log q + (1 + k * (2 +
      (2 * n1 * (n3 * (2 * k) + 1) * log q + (1 + k * (2 + (log (q ^ (2 * n1 * (2 * n2)) * ((1 + δ) / δ)) + k * log ((1 + δ) ^ 2 * (R * Z))))))))) := by
  have q0 := NeZero.pos q
  --> q0 : 0 < q
  have p {A B : Type} [Fintype A] [Fintype B] (c : A → B → _) : 0 ≤ ∏ a, ∏ b, @cubeWt q g1 g2 g3 (c a b) := by grw [← cubeWt_nonneg] <;> intros <;> positivity
  refine (reflect_one (n := n1) (fun c => ∏ y, ∏ z, cubeWt g1 g2 g3 fun i j l => (c i : _ → ZMod q) (pe y j, pe z l)) (fun _ => p _) k ?_).trans_eq
    (congrArg exp (congrArg₂ _ (by simp) rfl))
  --> ⊢ (∑ t, ∏ e, ∏ y, ∏ z, cubeWt g1 g2 g3 fun i j l => (fun i => t (ce e i)) i (pe y j, pe z l)) ≤ rexp …
  refine le_trans (le_of_eq ?_) ((reflect_one (n := n2) (fun c => ∏ x, ∏ z, cubeWt g1 g2 g3 fun i j l =>
    (c j : _ → ZMod q) (@ce n1 _ x i, @pe (n3 * (2 * k)) z l)) (fun _ => p _) k ?_).trans_eq (congrArg exp (congrArg₂ _ (by simp) rfl)))
  --> ⊢ … = ∑ t, ∏ e, ∏ x, ∏ z, cubeWt g1 g2 g3 fun i j l => (fun i => t (pe e i)) j (ce x i, pe z l)
  · refine Fintype.sum_equiv ⟨fun t y p => t p.1 (y, p.2), fun t y p => t p.1 (y, p.2), fun _ => rfl, fun _ => rfl⟩ _ _ fun _ => ?_; rw [prod_comm]; /-> x✝ : Fin (2 * n1) → Fin (n2 * (2 * k) + 1) × Fin (n3 * (2 * k) + 1) → ZMod q  ⊢ (∏ y, ∏ x, ∏ z, cubeWt g1 g2 g3 fun i j l => (fun i => x✝ (ce x i)) i (pe y j, pe z l)) = ∏ e, ∏ x, ∏ z, cubeWt g1 g2 g3 fun i j l => (fun i => { toFun := fun t y p => t p.1 (y, p.2), invFun := fun t y p => t p.1 (y, p.2), left_inv := ⋯, right_inv := ⋯ } x✝ (pe e i)) j (ce x i, pe z l) -/ rfl
  --> ⊢ (∑ t, ∏ e, ∏ x, ∏ z, cubeWt g1 g2 g3 fun i j l => (fun i => t (ce e i)) j (ce x i, pe z l)) ≤ rexp …
  refine le_trans (le_of_eq ?_) ((reflect (n := n3) (R := R / q) (Z := q * Z) (fun c => ∏ x, ∏ y, cubeWt g1 g2 g3 fun i j l =>
    (c l : _ → ZMod q) (@ce n1 _ x i, @ce n2 _ y j)) (fun _ => p _) k (by positivity) (by positivity) δ0 (fun a b => w (∑ s, dv (a s) (b s) : ℕ))
    (fun _ _ => w0 _) ?_ fun v v0 inv => ?_).trans_eq ?_)
  --> ⊢ … = ∑ t, ∏ e, ∏ x, ∏ y, cubeWt g1 g2 g3 fun i j l => (fun i => t (pe e i)) l (ce x i, ce y j)
  · refine Fintype.sum_equiv ⟨fun t y p => t p.2 (p.1, y), fun t y p => t p.2 (p.1, y), fun _ => rfl, fun _ => rfl⟩ _ _ fun _ => ?_
    --> x✝ : Fin (2 * n2) → Fin (2 * n1) × Fin (n3 * (2 * k) + 1) → ZMod q
    --> ⊢ (∏ e, ∏ x, ∏ z, cubeWt g1 g2 g3 fun i j l => (fun i => x✝ (ce e i)) j (ce x i, pe z l)) = ∏ e, ∏ x, ∏ y, cubeWt g1 g2 g3 fun i j l => (fun i => { toFun := fun t y p => t p.2 (p.1, y), invFun := fun t y p => t p.2 (p.1, y), left_inv := ⋯, right_inv := ⋯ } x✝ (pe e i)) l (ce x i, ce y j)
    rw [prod_comm, prod_comm_cycle]; /-> ⊢ (∏ z, ∏ x, ∏ y, cubeWt g1 g2 g3 fun i j l => (fun i => x✝ (ce y i)) j (ce x i, pe z l)) = … -/ rfl
  --> ⊢ ∑ t, (∏ e, ∏ x, ∏ y, cubeWt g1 g2 g3 fun i j l => (fun i => t (ce e i)) l (ce x i, ce y j)) * w ↑(∑ s, dv (t (emb n3 false 0) s) (t (emb n3 false n3) s)) ≤ ↑q * Z
  · grw [← hZ, ← torus_sum (by omega) w w0]
    --> ⊢ … ≤ ∑ t, (∏ x, ∏ y, ∏ z, cubeWt g1 g2 g3 fun i j k => t (ce x i, ce y j, ce z k)) * w ↑(∑ s, dv (t (s.1, s.2, emb n3 false 0)) (t (s.1, s.2, emb n3 false n3)))
    refine (Fintype.sum_equiv ⟨fun t p => t p.2.2 (p.1, p.2.1), fun t y p => t (p.1, p.2, y), fun _ => rfl, fun _ => rfl⟩ _ _ fun _ => ?_).le
    --> x✝ : Fin (2 * n3) → Fin (2 * n1) × Fin (2 * n2) → ZMod q  ⊢ (long)
    rw [← prod_comm_cycle]; rfl
  rotate_left; rw [exp_add, exp_nat_mul, exp_log (by positivity), exp_log (by positivity), show R / q * (q * Z) = R * Z by field_simp]; /-> ⊢ ↑(Fintype.card (Fin (2 * n1) × Fin (2 * n2) → ZMod q)) * ((1 + δ) / δ * ((1 + δ) ^ 2 * (R * Z)) ^ k) = ↑q ^ (2 * n1 * (2 * n2)) * ((1 + δ) / δ) * ((1 + δ) ^ 2 * (R * Z)) ^ k -/ simp [mul_assoc]
  --> v : (Fin (2 * n1) × Fin (2 * n2) → ZMod q) → ℝ
  --> v0 : ∀ (a : Fin (2 * n1) × Fin (2 * n2) → ZMod q), 0 ≤ v a
  --> inv : ∀ (σ : (Fin (2 * n1) × Fin (2 * n2) → ZMod q) ≃ (Fin (2 * n1) × Fin (2 * n2) → ZMod q)), (∀ (a b : Fin (2 * n1) × Fin (2 * n2) → ZMod q), mat (fun c => ∏ x, ∏ y, cubeWt g1 g2 g3 fun i j l => c l (ce x i, ce y j)) (σ a) (σ b) = mat (fun c => ∏ x, ∏ y, cubeWt g1 g2 g3 fun i j l => c l (ce x i, ce y j)) a b) → ∀ (a : Fin (2 * n1) × Fin (2 * n2) → ZMod q), v (σ a) = v a
  --> ⊢ ∑ a, ∑ b, v a * v b * (ind (((mat fun c => ∏ x, ∏ y, cubeWt g1 g2 g3 fun i j l => c l (ce x i, ce y j)) ^ n3) a b ≠ 0) / w ↑(∑ s, dv (a s) (b s))) ≤ R / ↑q * (∑ a, v a) ^ 2
  refine le_trans ?_ (Radius.shift (n := n3) (by simpa) w0 (by simpa) (by omega) v v0 fun a c => inv (.addRight _) (fun a b => ?_) a)
  --> ⊢ … ≤ ∑ a, ∑ b, v a * v b * (ind (∀ (s : Fin (2 * n1) × Fin (2 * n2)), dv (a s) (b s) ≤ n3) / w ↑(∑ s, dv (a s) (b s)))
  · refine sum_le_sum fun a _ => sum_le_sum fun b _ => mul_le_mul_of_nonneg_left (div_le_div_of_nonneg_right ?_ (w0 _).le) (mul_nonneg (v0 a) (v0 b))
    --> a : Fin (2 * n1) × Fin (2 * n2) → ZMod q;  x✝¹ : a ∈ univ;  b : Fin (2 * n1) × Fin (2 * n2) → ZMod q
    --> x✝ : b ∈ univ
    --> ⊢ ind (((mat fun c => ∏ x, ∏ y, cubeWt g1 g2 g3 fun i j l => c l (ce x i, ce y j)) ^ n3) a b ≠ 0) ≤ ind (∀ (s : Fin (2 * n1) × Fin (2 * n2)), dv (a s) (b s) ≤ n3)
    refine (by grind [ind] : ∀ p q : Prop, (p → q) → ind p ≤ ind q) _ _ fun h s => ?_
    --> h : ((mat fun c => ∏ x, ∏ y, cubeWt g1 g2 g3 fun i j l => c l (ce x i, ce y j)) ^ n3) a b ≠ 0
    --> s : Fin (2 * n1) × Fin (2 * n2)  ⊢ dv (a s) (b s) ≤ n3
    clear * - h
    induction n3 generalizing b with
    --> h : ((mat fun c => ∏ x, ∏ y, cubeWt g1 g2 g3 fun i j l => c l (ce x i, ce y j)) ^ 0) a b ≠ 0
    --> ⊢ dv (a s) (b s) ≤ 0
    | zero => simp_all [Matrix.one_apply, dv]
    | succ n ih =>
      --> n : ℕ
      --> ih : ∀ (b : Fin (2 * n1) × Fin (2 * n2) → ZMod q), ((mat fun c => ∏ x, ∏ y, cubeWt g1 g2 g3 fun i j l => c l (ce x i, ce y j)) ^ n) a b ≠ 0 → dv (a s) (b s) ≤ n
      --> h : ((mat fun c => ∏ x, ∏ y, cubeWt g1 g2 g3 fun i j l => c l (ce x i, ce y j)) ^ (n + 1)) a b ≠ 0
      --> ⊢ dv (a s) (b s) ≤ n + 1
      obtain ⟨c, -, h⟩ := exists_ne_zero_of_sum_ne_zero h
      --> c : Fin (2 * n1) × Fin (2 * n2) → ZMod q
      --> h : (fun j => npowRec n … a j) c * (fun j => mat (fun c => ∏ x, ∏ y, cubeWt g1 g2 g3 fun i j l => c l (ce x i, ce y j)) j b) c ≠ 0
      refine (dv_le ..).trans (add_le_add (ih c (left_ne_zero_of_mul h)) ?_)
      --> ⊢ dv (c s) (b s) ≤ 1
      obtain ⟨_, _, e⟩ := tor.ex ((s.1, s.2, 0) : Site n1 n2 1)
      --> w✝¹ : Site n1 n2 1;  w✝ : Bool;  e : tor.R (s.1, s.2, 0) w✝¹ w✝
      obtain ⟨x, y, _, i, j, _, -, -, -, e, -⟩ := e.cube
      --> e✝ : tor.R (s.1, s.2, 0) w✝³ w✝²;  x : Bool × Fin n1;  y : Bool × Fin n2;  w✝¹ : Bool × Fin 1
      --> i j w✝ : Fin 2;  e : (s.1, s.2, 0) = (ce x i, ce y j, ce w✝¹ w✝)
      have := prod_ne_zero_iff.1 (prod_ne_zero_iff.1 (right_ne_zero_of_mul h) x (mem_univ _)) y (mem_univ _)
      --> this : (cubeWt g1 g2 g3 fun i j l => ![c, b] l (ce x i, ce y j)) ≠ 0
      simp [ind, cubeWt] at this e
      --> this : okc fun i j l => Matrix.vecCons (c (ce x i, ce y j)) (fun i_1 => b (ce x i, ce y j)) l
      --> e : s.1 = ce x i ∧ s.2 = ce y j ∧ 0 = ce w✝¹ w✝
      simpa [← e.1, ← e.2.1] using this i j 0 i j 1 false (by simp [Nb])
  --> a✝ : Fin (2 * n1) × Fin (2 * n2) → ZMod q;  c : ZMod q;  a b : Fin (2 * n1) × Fin (2 * n2) → ZMod q
  --> ⊢ mat (fun c => …) ((Equiv.addRight fun i => c) a) ((Equiv.addRight fun i => c) b) = mat (fun c => ∏ x, ∏ y, cubeWt g1 g2 g3 fun i j l => c l (ce x i, ce y j)) a b
  · have e (l : Fin 2) (s : Fin (2 * n1) × Fin (2 * n2)) : (![a + fun _ => c, b + fun _ => c] l : _ × _ → ZMod q) s = ![a, b] l s + c := by fin_cases l <;> rfl
    --> e : ∀ (l : Fin 2) (s : Fin (2 * n1) × Fin (2 * n2)), ![a + fun x => c, b + fun x => c] l s = ![a, b] l s + c
    simp only [mat, Matrix.of_apply, Equiv.coe_addRight, e, cubeWt, okc, cubeEn, dv, add_right_comm _ c, add_sub_add_right_eq_sub]

theorem refl_bound {w R Z} {y : ℝ} (h : Radius (2 * n1 * (2 * n2)) n3 w R) (w0 : ∀ i, 0 < w i) (R0 : 0 < R) (Z0 : 0 < Z)
    (hZ : ∑ t ∈ Hs n1 n2 n3, oh (-2 * g1) (-2 * g2) (-2 * g3) t * w (X3 t) ≤ Z) (hy : R * Z ≤ exp (8 * (n1 * n2 * n3) * y)) : PB ![g1, g2, g3, 0] y := by
  have := NeZero.pos n1; have := NeZero.pos n2; have := NeZero.pos n3
  --> this✝¹ : 0 < n1;  this✝ : 0 < n2;  this : 0 < n3
  obtain ⟨q, d, hq⟩ : ∃ q, 2 * n1 * (2 * n2) ∣ q ∧ n1 + n2 + 2 * n3 + 1 < q := ⟨_, dvd_mul_right .., Nat.le_mul_of_pos_left _ (by positivity)⟩
  have : NeZero q := .of_gt hq
  refine .of_boxes (.refl _) (fun i j => let a : ℤ := j.1 / 2; let b : ℤ := j.1 % 2; ![![0, a, b], ![b, 0, a], ![a, b, 0], 0] i) fun ε ε0 => ?_
  --> ε : ℝ;  ε0 : ε > 0  ⊢ (long)
  have r := reflect3 h w0 R0 Z0 ε0 hZ d hq
  --> r : ∀ (k : ℕ), (∑ t, ∏ x, ∏ y, ∏ z, cubeWt g1 g2 g3 fun i j l => t (pe x i) (pe y j, pe z l)) ≤ rexp ((↑n2 * (2 * ↑k) + 1) * (↑n3 * (2 * ↑k) + 1) * log ↑q + (1 + ↑k * (2 + (2 * ↑n1 * (↑n3 * (2 * ↑k) + 1) * log ↑q + (1 + ↑k * (2 + (log (↑q ^ (2 * n1 * (2 * n2)) * ((1 + ε) / ε)) + ↑k * log ((1 + ε) ^ 2 * (R * Z)))))))))
  --> ⊢ (long)
  generalize log (_ * (_ / ε)) = C at r
  --> C : ℝ
  --> r : ∀ (k : ℕ), … ≤ rexp (… + (1 + ↑k * (2 + (… + (1 + ↑k * (2 + (C + ↑k * log ((1 + ε) ^ 2 * (R * Z)))))))))
  --> ⊢ (long)
  refine (small (f := fun x => (8 * (n1 * n2 * n3) - 2) * ε - x * ((n2 * 2 + x) * (n3 * 2 + x) * log q + x ^ 2 + 3 * x + 2 * n1 * (n3 * 2 + x) * log q + 2 + C))
    (by fun_prop) (by simp [ε0]; norm_cast; have : 0 < n1 * n2 * n3 := (by positivity); omega)).frequently.mono fun k ⟨k0, hk⟩ =>
    ⟨![n1 * (2 * k), n2 * (2 * k), n3 * (2 * k)], by simp [all3]; and_intros <;> nlinarith, fun s l i => ?_⟩
  --> k : ℕ
  --> x✝ : 0 < k ∧ 0 < (8 * (↑n1 * ↑n2 * ↑n3) - 2) * ε - 1 / ↑k * ((↑n2 * 2 + 1 / ↑k) * (↑n3 * 2 + 1 / ↑k) * log ↑q + (1 / ↑k) ^ 2 + 3 * (1 / ↑k) + 2 * ↑n1 * (↑n3 * 2 + 1 / ↑k) * log ↑q + 2 + C)
  --> k0 : 0 < k
  --> hk : 0 < (8 * (↑n1 * ↑n2 * ↑n3) - 2) * ε - 1 / ↑k * ((↑n2 * 2 + 1 / ↑k) * (↑n3 * 2 + 1 / ↑k) * log ↑q + (1 / ↑k) ^ 2 + 3 * (1 / ↑k) + 2 * ↑n1 * (↑n3 * 2 + 1 / ↑k) * log ↑q + 2 + C)
  --> s : Finset (Pt → ℤ);  l : ∀ t ∈ s, Lip t ∧ t 0 = 0
  --> i : ∀ t ∈ s, ∀ r ∈ s, (∀ i < ![n1 * (2 * k), n2 * (2 * k), n3 * (2 * k)] 0, ∀ j < ![n1 * (2 * k), n2 * (2 * k), n3 * (2 * k)] 1, ∀ k_1 < ![n1 * (2 * k), n2 * (2 * k), n3 * (2 * k)] 2, t ((AddEquiv.refl Pt) ![↑i, ↑j, ↑k_1]) = r ((AddEquiv.refl Pt) ![↑i, ↑j, ↑k_1])) → t = r
  --> ⊢ ∑ t ∈ s, rexp (-∑ u ∈ box ![n1 * (2 * k), n2 * (2 * k), n3 * (2 * k)], dens ![g1, g2, g3, 0] (fun i j => let a := ↑↑j / 2; let b := ↑↑j % 2; ![![0, a, b], ![b, 0, a], ![a, b, 0], 0] i) t ((AddEquiv.refl Pt) u)) ≤ rexp ((y + ε) * (↑(![n1 * (2 * k), n2 * (2 * k), n3 * (2 * k)] 0) * ↑(![n1 * (2 * k), n2 * (2 * k), n3 * (2 * k)] 1) * ↑(![n1 * (2 * k), n2 * (2 * k), n3 * (2 * k)] 2)))
  refine (sum_le_inj (fun (t : Pt → ℤ) (x : Fin _) (p : Fin _ × Fin _) => (t ![x.1, p.1.1, p.2.1] : ZMod q)) (fun t a u b e => i t a u b ?_) (fun t a => ⟨mem_univ _, le_of_eq ?_⟩)
    fun _ => by grw [← cubeWt_nonneg] <;> intros <;> positivity).trans ((r k).trans ?_)
  --> t : Pt → ℤ;  a : t ∈ s;  u : Pt → ℤ;  b : u ∈ s
  --> e : (fun x p => ↑(t ![↑↑x, ↑↑p.1, ↑↑p.2])) = fun x p => ↑(u ![↑↑x, ↑↑p.1, ↑↑p.2])
  --> ⊢ ∀ i < … 0, ∀ j < … 1, ∀ k_1 < … 2, t ((AddEquiv.refl Pt) ![↑i, ↑j, ↑k_1]) = u ((AddEquiv.refl Pt) ![↑i, ↑j, ↑k_1])
  · replace e (x y z : ℕ) (h : x < n1 * (2 * k) ∧ y < n2 * (2 * k) ∧ z < n3 * (2 * k)) : (t ![x, y, z] : ZMod q) = u ![x, y, z] :=
      congrFun₂ e ⟨x, by omega⟩ (⟨y, by omega⟩, ⟨z, by omega⟩)
    have p {v w} (i) (h : t v = u v) (k : (t w : ZMod q) = u w) (e : v + E i = w := by simp [E]) : t w = u w := by
      have := Int.eq_zero_of_abs_lt_dvd ((ZMod.intCast_eq_intCast_iff_dvd_sub ..).1 k)
      --> this : |u w - t w| < ↑q → u w - t w = 0
      have a := (l t a).1.bit v i; have b := (l u b).1.bit v i
      --> a : inc t v i = 0 ∨ inc t v i = 1;  b : inc u v i = 0 ∨ inc u v i = 1
      simp only [inc, e, abs_lt] at a b this; /-> a : t w - t v + cc i = 0 ∨ t w - t v + cc i = 1;  b : u w - u v + cc i = 0 ∨ u w - u v + cc i = 1;  this : -↑q < u w - t w ∧ u w - t w < ↑q → u w - t w = 0 -/ omega
    intro x hx y hy z hz
    --> hy✝ : R * Z ≤ rexp (8 * (↑n1 * ↑n2 * ↑n3) * y✝);  x : ℕ
    --> hx : x < ![n1 * (2 * k), n2 * (2 * k), n3 * (2 * k)] 0;  y : ℕ
    --> hy : y < ![n1 * (2 * k), n2 * (2 * k), n3 * (2 * k)] 1;  z : ℕ
    --> hz : z < ![n1 * (2 * k), n2 * (2 * k), n3 * (2 * k)] 2
    --> ⊢ t ((AddEquiv.refl Pt) ![↑x, ↑y, ↑z]) = u ((AddEquiv.refl Pt) ![↑x, ↑y, ↑z])
    dsimp at hx hy hz ⊢
    --> hx : x < n1 * (2 * k);  hy : y < n2 * (2 * k);  hz : z < n3 * (2 * k)
    --> ⊢ t ![↑x, ↑y, ↑z] = u ![↑x, ↑y, ↑z]
    induction' z with z ih; induction' y with y ih; induction' x with x ih
    --> y : ℝ;  hz : 0 < n3 * (2 * k);  hy : 0 < n2 * (2 * k);  hx : 0 < n1 * (2 * k)
    --> ⊢ t ![↑0, ↑0, ↑0] = u ![↑0, ↑0, ↑0]
    · convert (l t a).2.trans (l u b).2.symm <;> decide
    --> y : ℝ;  hz : 0 < n3 * (2 * k);  hy : 0 < n2 * (2 * k)
    --> ih : x < n1 * (2 * k) → t ![↑x, ↑0, ↑0] = u ![↑x, ↑0, ↑0];  hx : x + 1 < n1 * (2 * k)
    --> ⊢ t ![↑(x + 1), ↑0, ↑0] = u ![↑(x + 1), ↑0, ↑0]
    exacts [p 0 (ih (by omega)) (e _ _ _ ⟨hx, hy, hz⟩), p 1 (ih (by omega)) (e _ _ _ ⟨hx, hy, hz⟩), p 2 (ih (by omega)) (e _ _ _ ⟨hx, hy, hz⟩)]
  --> t : Pt → ℤ;  a : t ∈ s
  --> ⊢ … = ∏ x, ∏ y, ∏ z, cubeWt g1 g2 g3 fun i j l => (fun x p => ↑(t ![↑↑x, ↑↑p.1, ↑↑p.2])) (pe x i) (pe y j, pe z l)
  · simp only [sum_box, sum_range, ← sum_neg_distrib, exp_sum]
    --> ⊢ ∏ x, ∏ x_1, ∏ x_2, rexp (-dens ![g1, g2, g3, 0] (fun i j => ![![0, ↑↑j / 2, ↑↑j % 2], ![↑↑j % 2, 0, ↑↑j / 2], ![↑↑j / 2, ↑↑j % 2, 0], 0] i) t ((AddEquiv.refl Pt) ![↑↑x, ↑↑x_1, ↑↑x_2])) = ∏ x, ∏ x_1, ∏ x_2, cubeWt g1 g2 g3 fun i j l => ↑(t ![↑↑(pe x i), ↑↑(pe x_1 j), ↑↑(pe x_2 l)])
    refine prod_congr rfl fun x _ => prod_congr rfl fun y _ => prod_congr rfl fun z _ => ?_
    --> hy : R * Z ≤ rexp (8 * (↑n1 * ↑n2 * ↑n3) * y✝)
    --> x : Fin (![n1 * (2 * k), n2 * (2 * k), n3 * (2 * k)] 0);  x✝² : x ∈ univ
    --> y : Fin (![n1 * (2 * k), n2 * (2 * k), n3 * (2 * k)] 1);  x✝¹ : y ∈ univ
    --> z : Fin (![n1 * (2 * k), n2 * (2 * k), n3 * (2 * k)] 2);  x✝ : z ∈ univ
    --> ⊢ rexp (-dens ![g1, g2, g3, 0] … t ((AddEquiv.refl Pt) ![↑↑x, ↑↑y, ↑↑z])) = cubeWt g1 g2 g3 fun i j l => ↑(t ![↑↑(pe x i), ↑↑(pe y j), ↑↑(pe z l)])
    rw [cubeWt_int (by omega)]
    --> ⊢ … = rexp (-cubeEn g1 g2 g3 (fun a b => ↑b - ↑a) fun i j l => t …)
    · simp [dens, cubeEn, Fin.sum_univ_four, inc, E, cc, pe]; ring
    --> ⊢ ∀ (i j k_1 a b e : Fin 2) (m : Bool), Nb (↑i) (↑j) (↑k_1) (↑a) (↑b) (↑e) m → t ![↑↑(pe x a), ↑↑(pe y b), ↑↑(pe z e)] - t ![↑↑(pe x i), ↑↑(pe y j), ↑↑(pe z k_1)] + ↑m.toNat = 0 ∨ t ![↑↑(pe x a), ↑↑(pe y b), ↑↑(pe z e)] - t ![↑↑(pe x i), ↑↑(pe y j), ↑↑(pe z k_1)] + ↑m.toNat = 1
    intro i j k p r e m n
    --> x✝³ : 0 < k✝ ∧ 0 < (8 * (↑n1 * ↑n2 * ↑n3) - 2) * ε - 1 / ↑k✝ * ((↑n2 * 2 + 1 / ↑k✝) * (↑n3 * 2 + 1 / ↑k✝) * log ↑q + (1 / ↑k✝) ^ 2 + 3 * (1 / ↑k✝) + 2 * ↑n1 * (↑n3 * 2 + 1 / ↑k✝) * log ↑q + 2 + C)
    --> k0 : 0 < k✝
    --> hk : 0 < (8 * (↑n1 * ↑n2 * ↑n3) - 2) * ε - 1 / ↑k✝ * ((↑n2 * 2 + 1 / ↑k✝) * (↑n3 * 2 + 1 / ↑k✝) * log ↑q + (1 / ↑k✝) ^ 2 + 3 * (1 / ↑k✝) + 2 * ↑n1 * (↑n3 * 2 + 1 / ↑k✝) * log ↑q + 2 + C)
    --> i✝ : ∀ t ∈ s, ∀ r ∈ s, (∀ i < ![n1 * (2 * k✝), n2 * (2 * k✝), n3 * (2 * k✝)] 0, ∀ j < ![n1 * (2 * k✝), n2 * (2 * k✝), n3 * (2 * k✝)] 1, ∀ k < ![n1 * (2 * k✝), n2 * (2 * k✝), n3 * (2 * k✝)] 2, t ((AddEquiv.refl Pt) ![↑i, ↑j, ↑k]) = r ((AddEquiv.refl Pt) ![↑i, ↑j, ↑k])) → t = r
    --> x : Fin (![n1 * (2 * k✝), n2 * (2 * k✝), n3 * (2 * k✝)] 0)
    --> y : Fin (![n1 * (2 * k✝), n2 * (2 * k✝), n3 * (2 * k✝)] 1)
    --> z : Fin (![n1 * (2 * k✝), n2 * (2 * k✝), n3 * (2 * k✝)] 2);  i j k p r e : Fin 2;  m : Bool
    --> n : Nb (↑i) (↑j) (↑k) (↑p) (↑r) (↑e) m
    --> ⊢ t ![↑↑(pe x p), ↑↑(pe y r), ↑↑(pe z e)] - t ![↑↑(pe x i), ↑↑(pe y j), ↑↑(pe z k)] + ↑m.toNat = 0 ∨ t ![↑↑(pe x p), ↑↑(pe y r), ↑↑(pe z e)] - t ![↑↑(pe x i), ↑↑(pe y j), ↑↑(pe z k)] + ↑m.toNat = 1
    have := (l t a).1.bit ![x + i, y + j, z + k]
    --> this : ∀ (i_1 : Fin 4), inc t ![↑↑x + ↑↑i, ↑↑y + ↑↑j, ↑↑z + ↑↑k] i_1 = 0 ∨ inc t ![↑↑x + ↑↑i, ↑↑y + ↑↑j, ↑↑z + ↑↑k] i_1 = 1
    obtain ⟨n, h | h | h⟩ | ⟨n, h⟩ := n <;> simp [all4, inc, E, cc, pe, n, h, add_assoc] at this ⊢ <;> omega
  --> ⊢ rexp ((↑n2 * (2 * ↑k) + 1) * (↑n3 * (2 * ↑k) + 1) * log ↑q + (1 + ↑k * (2 + (2 * ↑n1 * (↑n3 * (2 * ↑k) + 1) * log ↑q + (1 + ↑k * (2 + (C + ↑k * log ((1 + ε) ^ 2 * (R * Z))))))))) ≤ …
  · grw [hy, add_comm 1 ε, add_one_le_exp ε, ← exp_nat_mul, ← exp_add, log_exp]
    --> ⊢ rexp (… + (1 + ↑k * (2 + (… + (1 + ↑k * (2 + (C + ↑k * (↑2 * ε + 8 * (↑n1 * ↑n2 * ↑n3) * y)))))))) ≤ …
    simp; field_simp at hk; /-> hk : 0 * ↑k ^ 3 < (8 * ↑n1 * ↑n2 * ↑n3 - 2) * ε * ↑k ^ 3 - ((↑n2 * 2 * ↑k + 1) * (↑n3 * 2 * ↑k + 1) * log ↑q + 1 + ↑k * 3 + ↑n1 * 2 * ↑k * (↑n3 * 2 * ↑k + 1) * log ↑q + 2 * ↑k ^ 2 + ↑k ^ 2 * C)  ⊢ … + (1 + ↑k * (2 + (… + (1 + ↑k * (2 + (C + ↑k * (2 * ε + 8 * (↑n1 * ↑n2 * ↑n3) * y))))))) ≤ (y + ε) * (↑n1 * (2 * ↑k) * (↑n2 * (2 * ↑k)) * (↑n3 * (2 * ↑k))) -/ linarith

end
end SP
end

section -- C.Frozen

/-! The pressure vanishes where a single level surface, a lozenge tiling, has no free energy. -/
namespace SP
open Finset Real Matrix
noncomputable section
variable {n M : ℕ} {a b g1 g2 g3 C : ℝ}

theorem det_rows {S} [Fintype S] (c : Fin n → S → ℂ) (v : Fin n → S → Fin n → ℂ) :
    det (of fun i j => ∑ s, c i s * v i s j) = ∑ s : Fin n → S, (∏ i, c i (s i)) * det (of fun i => v i (s i)) := by
  simp only [← det_mul_column]
  --> ⊢ (of fun i j => ∑ s, c i s * v i s j).det = ∑ x, (of fun i j => c i (x i) * of (fun i => v i (x i)) i j).det
  exact .trans (congrArg _ (by ext; simp)) (detRowAlternating.map_sum fun i s j => c i s * v i s j)

def walk (a b : ℝ) (q : Fin n → ℤ) : (T : ℕ) → (Fin n → ℤ) → (Fin T → Fin n → Bool) → ℝ
  | 0, p, _ => ind (p = q)
  | T + 1, p, s => ind (StrictMono p) * (∏ i, cond (s 0 i) a b) * walk a b q T (fun i => p i + (s 0 i).toNat) (Fin.tail s)

/-- Lindström, Gessel and Viennot. -/
theorem walk_le [NeZero M] (a0 : 0 ≤ a) (b0 : 0 ≤ b) {Λ : ℝ} (L0 : 0 ≤ Λ) {q p : Fin n → ℤ} (T : ℕ) (hq : StrictMono q) (hp : Monotone p)
    (w : ∀ i j, q j < p i + M ∧ p i + T < q j + M) (h : ∀ k : Fin n → ZMod M, k.Injective → ∏ i, ‖b + a * ZMod.stdAddChar (k i)‖ ≤ Λ) :
    ∑ s, walk a b q T p s ≤ n.factorial * Λ ^ T := by
  have orth (x) := AddChar.sum_mulShift x (ZMod.isPrimitive_stdAddChar M)
  --> orth : ∀ (x : ZMod M), ∑ x_1, ZMod.stdAddChar (x_1 * x) = ↑(if x = 0 then Fintype.card (ZMod M) else 0)
  generalize (ZMod.stdAddChar : AddChar (ZMod M) ℂ) = ψ at *
  --> ψ : AddChar (ZMod M) ℂ
  --> h : ∀ (k : Fin n → ZMod M), Function.Injective k → ∏ i, ‖↑b + ↑a * ψ (k i)‖ ≤ Λ
  --> orth : ∀ (x : ZMod M), ∑ x_1, ψ (x_1 * x) = ↑(if x = 0 then Fintype.card (ZMod M) else 0)
  let K (T : ℕ) (x y : ℤ) := ∑ k, (b + a * ψ k) ^ T * ψ (k * x) / M * ψ (k * -y)
  trans (det (of fun i j => K T (p i) (q j))).re
  --> ⊢ ∑ s, walk a b q T p s ≤ (of fun i j => K T (p i) (q j)).det.re
  · have z (T p) (hp : Monotone p) (n : ¬StrictMono p) : det (of fun i j => K T (p i) (q j)) = 0 :=
      AlternatingMap.map_eq_zero_of_not_injective _ _ fun i => n (hp.strictMono_of_injective fun _ _ e => i (by simp [funext_iff, e]))
    induction T generalizing p with (by_cases s : StrictMono p; swap; simp [walk, s, z _ p hp s, show p ≠ q from fun e => s (e ▸ hq)])
    | zero =>
      --> w : ∀ (i j : Fin n), q j < p i + ↑M ∧ p i + ↑0 < q j + ↑M;  s : StrictMono p
      --> ⊢ ∑ s, walk a b q 0 p s ≤ (of fun i j => K 0 (p i) (q j)).det.re
      have e (i j) : K 0 (p i) (q j) = ind (p i = q j) := by
        have : (p i + -q j : ZMod M) = 0 ↔ p i = q j := add_neg_eq_zero.trans ⟨fun e => by
          --> e : ↑(p i) = ↑(q j)  ⊢ p i = q j
          have := Int.eq_zero_of_abs_lt_dvd ((ZMod.intCast_eq_intCast_iff_dvd_sub ..).1 e)
          --> this : |q j - p i| < ↑M → q j - p i = 0
          have _ := w i j; rw [abs_lt] at this; omega, congrArg _⟩
        simp only [K, pow_zero, one_mul, div_mul_eq_mul_div, ← ψ.map_add_eq_mul, ← mul_add, ← sum_div, orth, this, ind]
        --> ⊢ ↑(if p i = q j then Fintype.card (ZMod M) else 0) / ↑M = ↑(if p i = q j then 1 else 0)
        split <;> simp
      simp only [det_apply', of_apply, e, ← Complex.ofReal_prod, prod_ind]
      --> ⊢ ∑ s, walk a b q 0 p s ≤ (∑ x, ↑↑(Equiv.Perm.sign x) * ↑(ind (∀ i ∈ univ, p (x i) = q i))).re
      rw [Fintype.sum_eq_single (1 : Equiv.Perm (Fin n)) fun σ k => ?_]; /-> ⊢ ∑ s, walk a b q 0 p s ≤ (↑↑(Equiv.Perm.sign 1) * ↑(ind (∀ i ∈ univ, p (1 i) = q i))).re -/ simp [walk, funext_iff]
      --> σ : Equiv.Perm (Fin n);  k : σ ≠ 1  ⊢ ↑↑(Equiv.Perm.sign σ) * ↑(ind (∀ i ∈ univ, p (σ i) = q i)) = 0
      rw [ind, if_neg]; /-> ⊢ ↑↑(Equiv.Perm.sign σ) * ↑0 = 0 -/ simp
      --> ⊢ ¬∀ i ∈ univ, p (σ i) = q i
      intro e
      --> e : ∀ i ∈ univ, p (σ i) = q i  ⊢ False
      have m : StrictMono σ := fun i j l => s.lt_iff_lt.1 (by simpa [e] using hq l)
      exact k (Equiv.ext fun _ => m.apply_le.antisymm m.le_apply)
    | succ T ih =>
      --> ih : ∀ {p : Fin n → ℤ}, Monotone p → (∀ (i j : Fin n), q j < p i + ↑M ∧ p i + ↑T < q j + ↑M) → ∑ s, walk a b q T p s ≤ (of fun i j => K T (p i) (q j)).det.re
      --> w : ∀ (i j : Fin n), q j < p i + ↑M ∧ p i + ↑(T + 1) < q j + ↑M;  s : StrictMono p
      --> ⊢ ∑ s, walk a b q (T + 1) p s ≤ (of fun i j => K (T + 1) (p i) (q j)).det.re
      have e (x y) : K (T + 1) x y = ∑ s : Bool, (cond s a b : ℝ) * K T (x + s.toNat) y := by
        simp [K, mul_sum, ← sum_add_distrib, mul_add, ψ.map_add_eq_mul, pow_succ]; congr! 1; /-> x✝ : ZMod M;  a✝ : x✝ ∈ univ  ⊢ ((↑b + ↑a * ψ x✝) ^ T * ↑b + (↑b + ↑a * ψ x✝) ^ T * (↑a * ψ x✝)) * ψ (x✝ * ↑x) / ↑M * ψ (-(x✝ * ↑y)) = ↑a * ((↑b + ↑a * ψ x✝) ^ T * (ψ (x✝ * ↑x) * ψ x✝) / ↑M * ψ (-(x✝ * ↑y))) + ↑b * ((↑b + ↑a * ψ x✝) ^ T * ψ (x✝ * ↑x) / ↑M * ψ (-(x✝ * ↑y))) -/ ring
      simp only [e, det_rows, ← Complex.ofReal_prod, Complex.re_sum, Complex.re_ofReal_mul, ← (Fin.consEquiv _).sum_comp, Fintype.sum_prod_type]
      --> ⊢ ∑ x, ∑ y, walk a b q (T + 1) p ((Fin.consEquiv fun i => Fin n → Bool) (x, y)) ≤ ∑ x, (∏ i, bif x i then a else b) * (of fun i j => K T (p i + ↑(x i).toNat) (q j)).det.re
      gcongr with c
      --> c : Fin n → Bool;  a✝ : c ∈ univ
      --> ⊢ ∑ y, walk a b q (T + 1) p (… (c, y)) ≤ (∏ i, bif c i then a else b) * (of fun i j => K T (p i + ↑(c i).toNat) (q j)).det.re
      have : 0 ≤ ∏ i, cond (c i) a b := prod_nonneg fun i _ => by cases c i <;> assumption
      grw [← ih]; /-> ⊢ … ≤ (∏ i, bif c i then a else b) * ∑ s, walk a b q T (fun i => p i + ↑(c i).toNat) s -/ simp [walk, s, mul_sum, Fin.consEquiv]
      --> ⊢ Monotone fun i => p i + ↑(c i).toNat
      exacts [monotone_iff_forall_lt.2 fun i j l => by have := s l; have := (c i).toNat_le; /-> i j : Fin n;  l : i < j;  this✝ : p i < p j;  this : (c i).toNat ≤ 1  ⊢ p i + ↑(c i).toNat ≤ p j + ↑(c j).toNat -/ omega,
        fun i j => by have := w i j; have := (c i).toNat_le; /-> i j : Fin n;  this✝ : q j < p i + ↑M ∧ p i + ↑(T + 1) < q j + ↑M;  this : (c i).toNat ≤ 1  ⊢ q j < p i + ↑(c i).toNat + ↑M ∧ p i + ↑(c i).toNat + ↑T < q j + ↑M -/ omega]
  --> ⊢ (of fun i j => K T (p i) (q j)).det.re ≤ ↑n.factorial * Λ ^ T
  grw [Complex.re_le_norm, det_rows, norm_sum_le]
  --> ⊢ ∑ i, ‖(∏ i_1, (↑b + ↑a * ψ (i i_1)) ^ T * ψ (i i_1 * ↑(p i_1)) / ↑M) * (of fun i_1 j => ψ (i i_1 * -↑(q j))).det‖ ≤ ↑n.factorial * Λ ^ T
  refine (sum_le_card_nsmul _ _ (Λ ^ T / M ^ n * n.factorial) fun k _ => ?_).trans_eq (by have := NeZero.pos M; simp; /-> this : 0 < M  ⊢ ↑M ^ n * (Λ ^ T / ↑M ^ n * ↑n.factorial) = ↑n.factorial * Λ ^ T -/ field_simp)
  --> k : Fin n → ZMod M;  x✝ : k ∈ univ
  --> ⊢ ‖(∏ i, (↑b + ↑a * ψ (k i)) ^ T * ψ (k i * ↑(p i)) / ↑M) * (of fun i j => ψ (k i * -↑(q j))).det‖ ≤ Λ ^ T / ↑M ^ n * ↑n.factorial
  by_cases i : k.Injective
  --> i : Function.Injective k
  · grw [← h k i, norm_mul]; gcongr; /-> ⊢ ‖∏ i, (↑b + ↑a * ψ (k i)) ^ T * ψ (k i * ↑(p i)) / ↑M‖ ≤ (∏ i, ‖↑b + ↑a * ψ (k i)‖) ^ T / ↑M ^ n -/ simp [prod_pow]
    --> ⊢ ‖(of fun i j => ψ (k i * -↑(q j))).det‖ ≤ ↑n.factorial
    exact (det_le (abv := NormedField.toAbsoluteValue ℂ) (x := 1) fun _ _ => (ψ.norm_apply _).le).trans (by simp)
  --> i : ¬Function.Injective k
  · obtain ⟨i, j, e, n⟩ := Function.not_injective_iff.1 i
    --> q p : Fin n✝ → ℤ;  w : ∀ (i j : Fin n✝), q j < p i + ↑M ∧ p i + ↑T < q j + ↑M
    --> h : ∀ (k : Fin n✝ → ZMod M), Function.Injective k → ∏ i, ‖↑b + ↑a * ψ (k i)‖ ≤ Λ;  k : Fin n✝ → ZMod M
    --> i j : Fin n✝;  e : k i = k j;  n : i ≠ j  ⊢ … ≤ Λ ^ T / ↑M ^ n✝ * ↑n✝.factorial
    rw [det_zero_of_row_eq n (by simp [funext_iff, e]), mul_zero, norm_zero]; /-> ⊢ 0 ≤ Λ ^ T / ↑M ^ n✝ * ↑n✝.factorial -/ positivity

theorem riemann {A : ℕ} (A0 : 0 < A) (M0 : 0 < M) {f : ℝ → ℝ} (m : Monotone f) (h : ∑ j ∈ range A, f (cos (π * j / A)) ≤ 0) :
    ∑ j ∈ range M, f (cos (2 * π * j / M)) ≤ 2 * (f 1 - f (-1)) := by
  have an {i j a b : ℕ} (_ : 0 < a) (_ : 0 < b) (h : j ≤ b) (k : i * b ≤ j * a) : f (cos (π * j / b)) ≤ f (cos (π * i / a)) :=
    m (cos_le_cos_of_nonneg_of_le_pi (by positivity) (by field_simp; norm_cast) (by field_simp; norm_cast; /-> i j a b : ℕ;  x✝¹ : 0 < a;  x✝ : 0 < b;  h : j ≤ b;  k : i * b ≤ j * a  ⊢ i * b ≤ a * j -/ linarith))
  let u (j : ℕ) := f (cos (π * j / M))
  have s : ∑ j ∈ range M, u (j + 1) ≤ 0 := nonpos_of_mul_nonpos_right (a := (A : ℝ)) (calc
    _ ≤ ∑ i ∈ range (M * A), f (cos (π * i / (M * A : ℕ))) := by
      rw [sum_blocks, mul_sum]; gcongr with j a
      --> j : ℕ;  a : j ∈ range M  ⊢ ↑A * u (j + 1) ≤ ∑ w ∈ range A, f (cos (π * ↑(j * A + w) / ↑(M * A)))
      grw [← card_nsmul_le_sum _ _ (u (j + 1)) fun i b => an (by positivity) M0 (mem_range.1 a) (by nlinarith [mem_range.1 b])]; /-> ⊢ ↑A * u (j + 1) ≤ #(range A) • u (j + 1) -/ simp
    _ ≤ M * ∑ j ∈ range A, f (cos (π * j / A)) := by
      rw [mul_comm M, sum_blocks, mul_sum]; gcongr with j a
      --> j : ℕ;  a : j ∈ range A
      --> ⊢ ∑ w ∈ range M, f (cos (π * ↑(j * M + w) / ↑(A * M))) ≤ ↑M * f (cos (π * ↑j / ↑A))
      grw [sum_le_card_nsmul _ _ (f (cos (π * j / A))) fun i b => an A0 (by positivity) (by nlinarith [mem_range.1 a, mem_range.1 b]) (by nlinarith)]; /-> ⊢ #(range M) • f (cos (π * ↑j / ↑A)) ≤ ↑M * f (cos (π * ↑j / ↑A)) -/ simp
    _ ≤ 0 := by grw [h, mul_zero]) (by simpa)
  have r (i j) (h : i + j = M * 2) : u i = u j := by
    rify at h; /-> h : ↑i + ↑j = ↑M * 2 -/ exact congrArg f (.trans (congrArg cos (by field_simp; linarith)) (cos_two_pi_sub _))
  have e := sum_blocks u M 2
  --> e : ∑ k ∈ range (M * 2), u k = ∑ t ∈ range M, ∑ w ∈ range 2, u (t * 2 + w)
  rw [mul_two, sum_range_add, ← sum_range_reflect (fun j => u (M + j)), sum_congr rfl fun j _ => r (M + (M - 1 - j)) (j + 1) (by grind)] at e
  --> e : ∑ x ∈ range M, u x + ∑ j ∈ range M, u (j + 1) = ∑ t ∈ range M, ∑ w ∈ range 2, u (t * 2 + w)
  have v : ∑ j ∈ range M, (u (j * 2) - u (j * 2 + 1)) ≤ _ := (sum_le_sum fun j a => ?_).trans_eq (sum_range_sub' (fun j => u (min (j * 2) M)) M)
  --> v : ∑ j ∈ range M, (u (j * 2) - u (j * 2 + 1)) ≤ u (min (0 * 2) M) - u (min (M * 2) M)
  · have t := sum_range_sub' u M
    --> t : ∑ i ∈ range M, (u i - u (i + 1)) = u 0 - u M
    have z : u 0 = f 1 ∧ u M = f (-1) := by simp [u, M0.ne']
    simp [sum_range_succ, sum_add_distrib, z, show M ≤ M * 2 by omega] at e v t
    --> e : ∑ x ∈ range M, u x + ∑ j ∈ range M, u (j + 1) = ∑ x ∈ range M, u (x * 2) + ∑ x ∈ range M, u (x * 2 + 1)
    --> v : ∑ x ∈ range M, u (x * 2) ≤ f 1 - f (-1) + ∑ x ∈ range M, u (x * 2 + 1)
    --> t : ∑ x ∈ range M, u x - ∑ x ∈ range M, u (x + 1) = f 1 - f (-1)
    rw [sum_congr rfl (g := fun j => u (j * 2)) fun _ _ => by simp [u]; /-> x✝ : x✝¹ ∈ range M  ⊢ f (cos (2 * π * ↑x✝¹ / ↑M)) = f (cos (π * (↑x✝¹ * 2) / ↑M)) -/ ring_nf]
    --> ⊢ ∑ j ∈ range M, u (j * 2) ≤ 2 * (f 1 - f (-1))
    linarith [@m (-1) 1 (by simp)]
  --> j : ℕ;  a : j ∈ range M  ⊢ u (j * 2) - u (j * 2 + 1) ≤ u (min (j * 2) M) - u (min ((j + 1) * 2) M)
  have an {i j} (h : i ≤ j ∧ j ≤ M) : u j ≤ u i := an M0 M0 h.2 (by nlinarith)
  rw [mem_range] at a
  --> a : j < M
  by_cases c : j * 2 < M
  --> c : j * 2 < M
  · exact sub_le_sub (an (by omega)) (an (by omega))
  --> c : ¬j * 2 < M
  · rw [r _ (M * 2 - j * 2), r (_ + 1) (M * 2 - j * 2 - 1), min_eq_right, min_eq_right, sub_self, sub_nonpos]; apply an
    --> ⊢ M * 2 - j * 2 - 1 ≤ M * 2 - j * 2 ∧ M * 2 - j * 2 ≤ M
    all_goals omega

def Gapped (g1 g2 g3 C : ℝ) := ∀ (M n : ℕ) [NeZero M] (k : Fin n → ZMod M), k.Injective →
  ∏ i, ‖(exp (-g2) : ℝ) + (exp (-g1) : ℝ) * ZMod.stdAddChar (k i)‖ ≤ exp (C + g3 * (M - n))

theorem gapped {A : ℕ} (A0 : 0 < A) (h : ∏ j ∈ range A,
    max (exp (-g3) ^ 2) (exp (-g1) ^ 2 + exp (-g2) ^ 2 + 2 * exp (-g1) * exp (-g2) * cos (π * j / A)) ≤ 1) : ∃ C : ℕ, Gapped g1 g2 g3 C := by
  let f (x) := log (max (exp (-g3) ^ 2) (exp (-g1) ^ 2 + exp (-g2) ^ 2 + 2 * exp (-g1) * exp (-g2) * x))
  refine ⟨⌈f 1 - f (-1)⌉₊, fun M n _ k i => ?_⟩
  --> M n : ℕ;  x✝ : NeZero M;  k : Fin n → ZMod M;  i : Function.Injective k
  --> ⊢ ∏ i, ‖↑(rexp (-g2)) + ↑(rexp (-g1)) * ZMod.stdAddChar (k i)‖ ≤ rexp (↑⌈f 1 - f (-1)⌉₊ + g3 * (↑M - ↑n))
  have r := riemann (f := f) A0 (NeZero.pos M) (fun _ _ _ => by unfold f; /-> x✝ : x✝² ≤ x✝¹  ⊢ log (max (rexp (-g3) ^ 2) (rexp (-g1) ^ 2 + rexp (-g2) ^ 2 + 2 * rexp (-g1) * rexp (-g2) * x✝²)) ≤ log (max (rexp (-g3) ^ 2) (rexp (-g1) ^ 2 + rexp (-g2) ^ 2 + 2 * rexp (-g1) * rexp (-g2) * x✝¹)) -/ gcongr)
    ((log_prod fun _ _ => by positivity).ge.trans (log_nonpos (by positivity) h))
  --> r : ∑ j ∈ range M, f (cos (2 * π * ↑j / ↑M)) ≤ 2 * (f 1 - f (-1))
  rw [← sum_zmod] at r
  --> r : ∑ x, f (cos (2 * π * ↑x.val / ↑M)) ≤ 2 * (f 1 - f (-1))
  have s := sum_le_inj (s := univ) (t := univ) (w := fun j => f (cos (2 * π * j.val / M)) / 2 + g3) k (fun _ _ _ _ e => i e)
    (fun _ _ => ⟨mem_univ _, le_rfl⟩) fun _ => by unfold f; grw [← log_le_log (by positivity) (le_max_left ..)]; simp; /-> x✝ : ZMod M  ⊢ 0 ≤ -(2 * g3) / 2 + g3 -/ linarith
  --> s : ∑ a, (f (cos (2 * π * ↑(k a).val / ↑M)) / 2 + g3) ≤ ∑ b, (f (cos (2 * π * ↑b.val / ↑M)) / 2 + g3)
  trans ∏ i, exp (f (cos (2 * π * (k i).val / M)) / 2)
  --> ⊢ … ≤ ∏ i, rexp (f (cos (2 * π * ↑(k i).val / ↑M)) / 2)
  · gcongr with i
    --> i : Fin n;  a✝ : i ∈ univ
    --> ⊢ ‖↑(rexp (-g2)) + ↑(rexp (-g1)) * ZMod.stdAddChar (k i)‖ ≤ rexp (f (cos (2 * π * ↑(k i).val / ↑M)) / 2)
    rw [exp_half, exp_log (by positivity), Complex.norm_eq_sqrt_sq_add_sq, ZMod.stdAddChar_apply, ZMod.toCircle_apply,
      show (_ * _ / _ : ℂ) = (2 * π * (k i).val / M : ℝ) * Complex.I by push_cast; /-> ⊢ 2 * ↑π * Complex.I * ↑(k i).val / ↑M = 2 * ↑π * ↑(k i).val / ↑M * Complex.I -/ ring]
    --> ⊢ √((↑(rexp (-g2)) + ↑(rexp (-g1)) * Complex.exp (↑(2 * π * ↑(k i).val / ↑M) * Complex.I)).re ^ 2 + (↑(rexp (-g2)) + ↑(rexp (-g1)) * Complex.exp (↑(2 * π * ↑(k i).val / ↑M) * Complex.I)).im ^ 2) ≤ √(max (rexp (-g3) ^ 2) (rexp (-g1) ^ 2 + rexp (-g2) ^ 2 + 2 * rexp (-g1) * rexp (-g2) * cos (2 * π * ↑(k i).val / ↑M)))
    generalize (2 * π * (k i).val / M : ℝ) = x, exp (-g1) = a, exp (-g2) = b
    --> x a b : ℝ
    --> ⊢ √((↑b + ↑a * Complex.exp (↑x * Complex.I)).re ^ 2 + (↑b + ↑a * Complex.exp (↑x * Complex.I)).im ^ 2) ≤ √(max (rexp (-g3) ^ 2) (a ^ 2 + b ^ 2 + 2 * a * b * cos x))
    refine sqrt_le_sqrt (le_max_of_le_right ?_)
    --> ⊢ … + … ≤ a ^ 2 + b ^ 2 + 2 * a * b * cos x
    simp [mul_pow, sin_sq]; /-> ⊢ (b + a * cos x) ^ 2 + a ^ 2 * (1 - cos x ^ 2) ≤ a ^ 2 + b ^ 2 + 2 * a * b * cos x -/ linarith
  --> ⊢ ∏ i, rexp (f (cos (2 * π * ↑(k i).val / ↑M)) / 2) ≤ rexp (↑⌈f 1 - f (-1)⌉₊ + g3 * (↑M - ↑n))
  grw [← exp_sum, exp_le_exp, ← Nat.le_ceil]
  --> ⊢ ∑ x, f (cos (2 * π * ↑(k x).val / ↑M)) / 2 ≤ f 1 - f (-1) + g3 * (↑M - ↑n)
  simp [sum_add_distrib, ← sum_div] at r s ⊢; /-> r : ∑ x, f (cos (2 * π * x.cast / ↑M)) ≤ 2 * (f 1 - f (-1));  s : (∑ i, f (cos (2 * π * (k i).cast / ↑M))) / 2 + ↑n * g3 ≤ (∑ i, f (cos (2 * π * i.cast / ↑M))) / 2 + ↑M * g3  ⊢ (∑ i, f (cos (2 * π * (k i).cast / ↑M))) / 2 ≤ f 1 - f (-1) + g3 * (↑M - ↑n) -/ linarith

def Slow (f : ℕ → ℤ) := ∀ i, f i ≤ f (i + 1) ∧ f (i + 1) ≤ f i + 1
theorem Slow.le {f} (h : Slow f) (i j) (k : i ≤ j := by omega) : f i ≤ f j ∧ f j + i ≤ f i + j := by
  induction k with
  --> ⊢ f i ≤ f i ∧ f i + ↑i ≤ f i + ↑i
  | refl => simp
  --> a✝ : i.le j;  a_ih✝ : f i ≤ f j ∧ f j + ↑i ≤ f i + ↑j
  --> ⊢ f i ≤ f j.succ ∧ f j.succ + ↑i ≤ f i + ↑j.succ
  | @step j => have := h j; simp only [Nat.succ_eq_add_one]; /-> this : f j ≤ f (j + 1) ∧ f (j + 1) ≤ f j + 1  ⊢ f i ≤ f (j + 1) ∧ f (j + 1) + ↑i ≤ f i + ↑(j + 1) -/ omega

def Adm (Q : ℕ → ℕ → ℤ) := (∀ z, Slow (Q · z)) ∧ ∀ τ, Monotone (Q τ)
def steps (T n) (Q : ℕ → ℕ → ℤ) (τ : Fin T) (z : Fin n) : Bool := Q (τ + 1) z ≠ Q τ z

theorem one_level (h : Gapped g1 g2 g3 C) (g0 : 0 ≤ g3) (T : ℕ) (n0 : 0 < n) {P} (hP : Adm P) : ∃ w : _ → ℝ, (∀ s, 0 ≤ w s) ∧
    ∑ s, w s ≤ exp (n * log n + T * (C + 2 * T * g3)) ∧ ∀ Q, Adm Q → (∀ z ≤ n, Q 0 z = P 0 z ∧ Q T z = P T z) →
    exp (-∑ τ ∈ range T, ∑ z ∈ range n, ((g1 - g2) * (Q (τ + 1) z - Q τ z) + g2 + g3 * (Q τ (z + 1) - Q τ z))) ≤ w (steps T n Q) := by
  let X (Q : ℕ → ℤ) (i : Fin n) := Q i + i
  have m {Q} (h : Monotone Q) : StrictMono (X Q) := fun i j l => by have := @h i j; unfold X; /-> Q : ℕ → ℤ;  h : Monotone Q;  i j : Fin n;  l : i < j;  this : ↑i ≤ ↑j → Q ↑i ≤ Q ↑j  ⊢ Q ↑i + ↑↑i < Q ↑j + ↑↑j -/ omega
  refine ⟨fun s => walk (exp (-g1)) (exp (-g2)) (X (P T)) T (X (P 0)) s * exp (-(T * (g3 * (P 0 n - P 0 0 - T)))),
    fun s => mul_nonneg ?_ (exp_nonneg _), ?_, fun Q hQ e => ?_⟩
  --> s : Fin T → Fin n → Bool  ⊢ 0 ≤ walk (rexp (-g1)) (rexp (-g2)) (X (P T)) T (X (P 0)) s
  · generalize X (P T) = q, X (P 0) = p
    --> q p : Fin n → ℤ  ⊢ 0 ≤ walk (rexp (-g1)) (rexp (-g2)) q T p s
    induction T generalizing p <;> simp [walk, mul_nonneg, ← Bool.apply_cond exp, ← exp_sum, exp_nonneg, *]
  --> ⊢ ∑ s, (fun s => walk (rexp (-g1)) (rexp (-g2)) (X (P T)) T (X (P 0)) s * rexp (-(↑T * (g3 * (↑(P 0 n) - ↑(P 0 0) - ↑T))))) s ≤ …
  · have := @hP.2 0 0 n
    --> this : 0 ≤ n → P 0 0 ≤ P 0 n
    obtain ⟨M, e⟩ := Int.eq_succ_of_zero_lt (show 0 < P 0 n - P 0 0 + n + T by omega)
    --> M : ℕ;  e : P 0 n - P 0 0 + ↑n + ↑T = ↑M + 1
    grw [← sum_mul, walk_le (exp_nonneg _) (exp_nonneg _) (exp_nonneg _) T (m (hP.2 _)) (m (hP.2 _)).monotone _ (h (M + 1) n),
      n.factorial_le_pow, le_exp_log (n ^ n : ℕ), ← exp_nat_mul, ← exp_add, ← exp_add]
    --> ⊢ rexp (log ↑(n ^ n) + ↑T * (C + g3 * (↑(M + 1) - ↑n)) + -…) ≤ …
    · rify at e; simp [← e]; /-> e : ↑(P 0 n) - ↑(P 0 0) + ↑n + ↑T = ↑M + 1  ⊢ ↑n * log ↑n + ↑T * (C + g3 * (↑(P 0 n) - ↑(P 0 0) + ↑n + ↑T - ↑n)) ≤ ↑n * log ↑n + ↑T * (C + 2 * ↑T * g3) + ↑T * (g3 * (↑(P 0 n) - ↑(P 0 0) - ↑T)) -/ linarith
    --> ⊢ ∀ (i j : Fin n), X (P T) j < X (P 0) i + ↑(M + 1) ∧ X (P 0) i + ↑T < X (P T) j + ↑(M + 1)
    intro i j
    --> i j : Fin n
    have := @hP.2 0 0 i; have := @hP.2 0 i n; have := @hP.2 0 0 j; have := @hP.2 0 j n; have := (hP.1 j).le 0 T
    --> this✝³ : 0 ≤ ↑i → P 0 0 ≤ P 0 ↑i;  this✝² : ↑i ≤ n → P 0 ↑i ≤ P 0 n;  this✝¹ : 0 ≤ ↑j → P 0 0 ≤ P 0 ↑j
    --> this✝ : ↑j ≤ n → P 0 ↑j ≤ P 0 n;  this : P 0 ↑j ≤ P T ↑j ∧ P T ↑j + ↑0 ≤ P 0 ↑j + ↑T
    unfold X; /-> ⊢ P T ↑j + ↑↑j < P 0 ↑i + ↑↑i + ↑(M + 1) ∧ P 0 ↑i + ↑↑i + ↑T < P T ↑j + ↑↑j + ↑(M + 1) -/ omega
  --> Q : ℕ → ℕ → ℤ;  hQ : Adm Q;  e : ∀ z ≤ n, Q 0 z = P 0 z ∧ Q T z = P T z
  --> ⊢ … ≤ (fun s => walk (rexp (-g1)) (rexp (-g2)) (X (P T)) T (X (P 0)) s * rexp (-(↑T * (g3 * (↑(P 0 n) - ↑(P 0 0) - ↑T))))) (steps T n Q)
  dsimp only
  --> ⊢ … ≤ walk (rexp (-g1)) (rexp (-g2)) (X (P T)) T (X (P 0)) (steps T n Q) * …
  rw [show X (P T) = X (Q T) by simp [X, e], show X (P 0) = X (Q 0) by simp [X, e]]
  --> ⊢ … ≤ walk (rexp (-g1)) (rexp (-g2)) (X (Q T)) T (X (Q 0)) (steps T n Q) * …
  simp only [sum_add_distrib (g := fun _ => g3 * _), ← mul_sum, sum_range_sub fun z => (Q _ z : ℝ), neg_add, exp_add]
  --> ⊢ rexp (-∑ x ∈ range T, ∑ x_1 ∈ range n, ((g1 - g2) * (↑(Q (x + 1) x_1) - ↑(Q x x_1)) + g2)) * rexp (-(g3 * ∑ i ∈ range T, ∑ i_1 ∈ range n, (↑(Q i (i_1 + 1)) - ↑(Q i i_1)))) ≤ …
  refine mul_le_mul_of_nonneg (le_of_eq ?_) ?_ (exp_nonneg _) (exp_nonneg _)
  swap
  --> ⊢ rexp (-(g3 * ∑ i ∈ range T, ∑ i_1 ∈ range n, (↑(Q i (i_1 + 1)) - ↑(Q i i_1)))) ≤ rexp (-(↑T * (g3 * (↑(P 0 n) - ↑(P 0 0) - ↑T))))
  · grw [← card_nsmul_le_sum _ _ (P 0 n - P 0 0 - T : ℝ)]; simp; /-> ⊢ ↑T * (g3 * (↑(P 0 n) - ↑(P 0 0) - ↑T)) ≤ g3 * (↑T * (↑(P 0 n) - ↑(P 0 0) - ↑T)) -/ linarith
    --> ⊢ ∀ x ∈ range T, ↑(P 0 n) - ↑(P 0 0) - ↑T ≤ ∑ i ∈ range n, (↑(Q x (i + 1)) - ↑(Q x i))
    intro τ a; have := e 0; have := e n; have := (hQ.1 0).le 0 τ; have := (hQ.1 n).le 0 τ; rw [mem_range] at a; rw [sum_range_sub (Q τ · : ℕ → ℝ)]; norm_cast; /-> τ : ℕ;  a : τ < T;  this✝² : 0 ≤ n → Q 0 0 = P 0 0 ∧ Q T 0 = P T 0;  this✝¹ : n ≤ n → Q 0 n = P 0 n ∧ Q T n = P T n;  this✝ : Q 0 0 ≤ Q τ 0 ∧ Q τ 0 + ↑0 ≤ Q 0 0 + ↑τ;  this : Q 0 n ≤ Q τ n ∧ Q τ n + ↑0 ≤ Q 0 n + ↑τ  ⊢ P 0 n - P 0 0 - ↑T ≤ Q τ n - Q τ 0 -/ omega
  --> ⊢ rexp (-∑ x ∈ range T, ∑ x_1 ∈ range n, ((g1 - g2) * (↑(Q (x + 1) x_1) - ↑(Q x x_1)) + g2)) = walk (rexp (-g1)) (rexp (-g2)) (X (Q T)) T (X (Q 0)) (steps T n Q)
  clear e
  induction T generalizing Q with
  --> ⊢ rexp (-∑ x ∈ range 0, …) = walk (rexp (-g1)) (rexp (-g2)) (X (Q 0)) 0 (X (Q 0)) (steps 0 n Q)
  | zero => simp [walk]
  | succ T ih =>
    --> ih : ∀ (Q : ℕ → ℕ → ℤ), Adm Q → rexp (-∑ x ∈ range T, ∑ x_1 ∈ range n, ((g1 - g2) * (↑(Q (x + 1) x_1) - ↑(Q x x_1)) + g2)) = walk (rexp (-g1)) (rexp (-g2)) (X (Q T)) T (X (Q 0)) (steps T n Q)
    --> ⊢ rexp (-∑ x ∈ range (T + 1), …) = walk (rexp (-g1)) (rexp (-g2)) (X (Q (T + 1))) (T + 1) (X (Q 0)) (steps (T + 1) n Q)
    rw [sum_range_succ', neg_add_rev, exp_add, ih (fun τ => Q (τ + 1)) ⟨fun z τ => hQ.1 z _, fun _ => hQ.2 _⟩, walk,
      sum_range, ← sum_neg_distrib, exp_sum, ind, if_pos (m (hQ.2 0)), one_mul]
    --> ⊢ (∏ x, rexp (-((g1 - g2) * (↑(Q (0 + 1) ↑x) - ↑(Q 0 ↑x)) + g2))) * walk (rexp (-g1)) (rexp (-g2)) (X (Q (T + 1))) T (X (Q (0 + 1))) (steps T n fun τ => Q (τ + 1)) = (∏ i, bif steps (T + 1) n Q 0 i then rexp (-g1) else rexp (-g2)) * walk (rexp (-g1)) (rexp (-g2)) (X (Q (T + 1))) T (fun i => X (Q 0) i + ↑(steps (T + 1) n Q 0 i).toNat) (Fin.tail (steps (T + 1) n Q))
    have e (z) : Q 1 z = Q 0 z ∨ Q 1 z = Q 0 z + 1 := by have := hQ.1 z 0; /-> this : (fun x => Q x z) 0 ≤ (fun x => Q x z) (0 + 1) ∧ (fun x => Q x z) (0 + 1) ≤ (fun x => Q x z) 0 + 1 -/ grind
    refine congr((∏ i, $(?_)) * walk _ _ _ _ (fun i => $(?_)) _) <;> obtain e | e := e i <;> simp [steps, X, e]; /-> i : Fin n;  e : Q 1 ↑i = Q 0 ↑i + 1  ⊢ Q 0 ↑i + 1 + ↑↑i = Q 0 ↑i + ↑↑i + 1 -/ ring

def Stair (f : ℕ → ℕ → ℕ → ℤ) := f 0 0 0 = 0 ∧ ∀ τ z p, f τ z p ≤ f (τ + 1) z p ∧ f (τ + 1) z p ≤ f τ z (p + 1) ∧
  f τ z (p + 1) ≤ f τ z p + 1 ∧ f τ z p ≤ f τ (z + 1) p ∧ f τ (z + 1) p ≤ f τ z p + 1

theorem Stair.le {f} (h : Stair f) (a b c i j k) (l : a ≤ i ∧ b ≤ j ∧ c ≤ k := by omega) :
    f a b c ≤ f i j k ∧ f i j k + a + b + c ≤ f a b c + i + j + k := by
  have := Slow.le (f := (f · b c)) (fun i => by have := h.2 i b c; grind) a i
  --> this : f a b c ≤ f i b c ∧ f i b c + ↑a ≤ f a b c + ↑i
  have := Slow.le (f := (f i · c)) (fun j => (h.2 i j c).2.2.2) b j
  --> this : f i b c ≤ f i j c ∧ f i j c + ↑b ≤ f i b c + ↑j
  have := Slow.le (f := f i j) (fun k => by have := h.2 i j k; omega) c k
  --> this : f i j c ≤ f i j k ∧ f i j k + ↑c ≤ f i j c + ↑k
  omega

def lv (k x : ℤ) : ℤ := if k < x then 1 else 0
def sheet (H) (f : ℕ → ℕ → ℕ → ℤ) (k τ z) := ∑ p ∈ range H, lv k (f τ z p)

theorem Stair.adm {f} (h : Stair f) (H k) : Adm (sheet H f k) := by
  have m : Monotone (lv k) := fun _ _ _ => by unfold lv; /-> x✝ : x✝² ≤ x✝¹  ⊢ (if k < x✝² then 1 else 0) ≤ if k < x✝¹ then 1 else 0 -/ omega
  refine ⟨fun z τ => ⟨sum_le_sum fun p _ => m (h.2 ..).1, (sum_le_sum fun p _ => m (h.2 ..).2.1).trans ?_⟩,
    fun τ => monotone_nat_of_le_succ fun z => sum_le_sum fun p _ => m (h.2 ..).2.2.2.1⟩
  --> z τ : ℕ  ⊢ ∑ i ∈ range H, lv k (f τ z (i + 1)) ≤ (fun x => sheet H f k x z) τ + 1
  simp only [← sub_le_iff_le_add', sheet, ← sum_sub_distrib, sum_range_sub fun p => lv k (f τ z p)]; unfold lv; /-> ⊢ ((if k < f τ z H then 1 else 0) - if k < f τ z 0 then 1 else 0) ≤ 1 -/ omega

theorem Stair.sheet {f} (h : Stair f) {H p : ℕ} (l : p < H) (k τ z) : k < f τ z p ↔ H ≤ sheet H f k τ z + p := by
  simp only [SP.sheet, lv, sum_boole]
  --> ⊢ k < f τ z p ↔ ↑H ≤ ↑(#({x ∈ range H | k < f τ z x})) + ↑p
  refine ⟨fun a => ?_, not_imp_not.1 fun a => not_le.2 ?_⟩
  --> a : k < f τ z p  ⊢ ↑H ≤ ↑(#({x ∈ range H | k < f τ z x})) + ↑p
  · grw [← card_le_card (s := Ico p H) fun i => by have := @Stair.le f h τ z p τ z i; simp; omega]; simp; /-> ⊢ ↑H ≤ ↑(H - p) + ↑p -/ omega
  --> a : ¬k < f τ z p  ⊢ ↑(#({x ∈ range H | k < f τ z x})) + ↑p < ↑H
  · grw [card_le_card (t := Ioo p H) fun i => by have := @Stair.le f h τ z i τ z p; simp; omega]; simp; /-> ⊢ ↑(H - p - 1) + ↑p < ↑H -/ omega

def stairEn (g1 g2 g3 : ℝ) (T n H) (f : ℕ → ℕ → ℕ → ℤ) := ∑ τ ∈ range T, ∑ z ∈ range n, ∑ p ∈ range H,
  (g1 * (f (τ + 1) z p - f τ z p) + g2 * (f τ z (p + 1) - f (τ + 1) z p) + g3 * (f τ (z + 1) p - f τ z p))

set_option synthInstance.maxSize 1000 in
theorem stair_sum {ι} {s : Finset ι} {T H C : ℕ} {L} (h : Gapped g1 g2 g3 C) (_ : 0 ≤ g1) (_ : 0 ≤ g2) (g0 : 0 ≤ g3) (o : 0 < n ∧ n ≤ H ∧ T ≤ H)
    (hL : log (3 * H + 1 : ℕ) ≤ L) (f : ι → ℕ → ℕ → ℕ → ℤ) (st : ∀ a ∈ s, Stair (f a))
    (inj : ∀ a ∈ s, ∀ b ∈ s, (∀ τ < T, ∀ p < H, ∀ z < n, f a τ z p = f b τ z p) → a = b) :
    ∑ a ∈ s, exp (-stairEn g1 g2 g3 T n H (f a)) ≤ exp (2 * ((n + 1) * H + (T + n) * (T * n) + 1) * L + H * (n * L + T * (C + 2 * T * g3))) := by
  let key (f : ℕ → ℕ → ℕ → ℤ) : Bool × Option (Fin (n + 1) × Fin H ⊕ Fin (T + n) × Fin T × Fin n) → ℤ
    | (b, none) => cond b (f 0 0 H) (f T n 0)
    | (b, some (.inl (z, p))) => cond b (f T z p) (f 0 z p)
    | (b, some (.inr (j, τ, z))) => sheet H f (cond b (f 0 0 H) 0 + j) τ z
  refine sum_le_fiber (Fintype.piFinset fun _ => Ico 0 ((3 * H + 1 : ℕ) : ℤ)) (key ∘ f) (B := H * (n * L + T * (C + 2 * T * g3)))
    (fun a m => ?_) (fun b mb => ?_) (by simp only [Fintype.card_piFinset, Int.card_Ico, sub_zero, Int.toNat_natCast]; rw [add_le_add_iff_right]; grw [← hL]; /-> ⊢ log ↑(∏ x, (3 * H + 1)) ≤ 2 * ((↑n + 1) * ↑H + (↑T + ↑n) * (↑T * ↑n) + 1) * log ↑(3 * H + 1) -/ simp)
  --> a : ι;  m : a ∈ s  ⊢ (key ∘ f) a ∈ Fintype.piFinset fun x => Ico 0 ↑(3 * H + 1)
  · have b (i j k) := @Stair.le _ (st a m) 0 0 0 i j k (by simp)
    --> b : ∀ (i j k : ℕ), f a 0 0 0 ≤ f a i j k ∧ f a i j k + ↑0 + ↑0 + ↑0 ≤ f a 0 0 0 + ↑i + ↑j + ↑k
    have c (k τ z) : 0 ≤ sheet H (f a) k τ z ∧ sheet H (f a) k τ z ≤ H := by simpa [sheet, lv] using card_filter_le (range H) _
    simp [key, Option.forall, (st a m).1] at b ⊢; clear * - b c o; /-> b : ∀ (i j k : ℕ), 0 ≤ f a i j k ∧ f a i j k ≤ ↑i + ↑j + ↑k  ⊢ (long) -/ grind
  --> b : ι;  mb : b ∈ s
  --> ⊢ ∑ a ∈ s with (key ∘ f) a = (key ∘ f) b, … ≤ rexp (↑H * (↑n * L + ↑T * (↑C + 2 * ↑T * g3)))
  choose w w0 ws wl using fun k => one_level h g0 T o.1 ((st b mb).adm H k)
  --> w : ℤ → (Fin T → Fin n → Bool) → ℝ;  w0 : ∀ (k : ℤ) (s : Fin T → Fin n → Bool), 0 ≤ w k s
  --> ws : ∀ (k : ℤ), ∑ s, w k s ≤ rexp (↑n * log ↑n + ↑T * (↑C + 2 * ↑T * g3))
  --> wl : ∀ (k : ℤ) (Q : ℕ → ℕ → ℤ), Adm Q → (∀ z ≤ n, Q 0 z = sheet H (f b) k 0 z ∧ Q T z = sheet H (f b) k T z) → rexp (-∑ τ ∈ range T, ∑ z ∈ range n, ((g1 - g2) * (↑(Q (τ + 1) z) - ↑(Q τ z)) + g2 + g3 * (↑(Q τ (z + 1)) - ↑(Q τ z)))) ≤ w k (steps T n Q)
  let U := Ico (f b T n 0) (f b 0 0 H)
  trans ∏ k ∈ U, ∑ s, w k s
  swap
  --> ⊢ ∏ k ∈ U, ∑ s, w k s ≤ rexp (↑H * (↑n * L + ↑T * (↑C + 2 * ↑T * g3)))
  · have : #U ≤ H := by have := (st b mb).1; have := (st b mb).le 0 0 0 T n 0; have := (st b mb).le 0 0 0 0 0 H; simp [U]; /-> this✝¹ : f b 0 0 0 = 0;  this✝ : f b 0 0 0 ≤ f b T n 0 ∧ f b T n 0 + ↑0 + ↑0 + ↑0 ≤ f b 0 0 0 + ↑T + ↑n + ↑0;  this : f b 0 0 0 ≤ f b 0 0 H ∧ f b 0 0 H + ↑0 + ↑0 + ↑0 ≤ f b 0 0 0 + ↑0 + ↑0 + ↑H  ⊢ f b 0 0 H ≤ ↑H + f b T n 0 -/ omega
    grw [prod_le_prod (fun _ _ => Fintype.sum_nonneg (w0 _)) fun _ _ => ws _, prod_const, ← exp_nat_mul, this, ← hL]
    --> ⊢ rexp (↑H * (↑n * log ↑n + ↑T * (↑C + 2 * ↑T * g3))) ≤ rexp (↑H * (↑n * log ↑(3 * H + 1) + ↑T * (↑C + 2 * ↑T * g3)))
    gcongr <;> norm_cast <;> omega
  --> ⊢ ∑ a ∈ s with (key ∘ f) a = (key ∘ f) b, rexp (-stairEn g1 g2 g3 T n H (f a)) ≤ ∏ k ∈ U, ∑ s, w k s
  have e {a} (m : a ∈ {a ∈ s | (key ∘ f) a = (key ∘ f) b}) : a ∈ s ∧ f a 0 0 H = f b 0 0 H ∧ f a T n 0 = f b T n 0 ∧ ∀ j, key (f a) j = key (f b) j :=
    have ⟨m, e⟩ := mem_filter.1 m; ⟨m, congrFun e (true, none), congrFun e (false, none), congrFun e⟩
  rw [prod_sum]
  --> ⊢ … ≤ ∑ p ∈ U.pi fun k => univ, ∏ x ∈ U.attach, w (↑x) (p ↑x ⋯)
  refine sum_le_inj (fun a k _ => steps T n (sheet H (f a) k)) (fun a ma c mc q => inj a (e ma).1 c (e mc).1 fun τ hτ p hp z hz => ?_)
    (fun a m => ⟨by simp, ?_⟩) (by simp [prod_nonneg, w0])
  --> a : ι;  ma : a ∈ {a ∈ s | (key ∘ f) a = (key ∘ f) b};  c : ι
  --> mc : c ∈ {a ∈ s | (key ∘ f) a = (key ∘ f) b}
  --> q : (fun k x => steps T n (sheet H (f a) k)) = fun k x => steps T n (sheet H (f c) k);  τ : ℕ
  --> hτ : τ < T;  p : ℕ;  hp : p < H;  z : ℕ;  hz : z < n  ⊢ f a τ z p = f c τ z p
  · suffices ∀ a ∈ _, ∀ c ∈ _, (∀ k ∈ U, steps T n (sheet H (f a) k) = steps T n (sheet H (f c) k)) → f c τ z p ≤ f a τ z p from
      (this c mc a ma (congrFun₂ q.symm)).antisymm (this a ma c mc (congrFun₂ q))
    --> ⊢ ∀ a ∈ {a ∈ s | (key ∘ f) a = (key ∘ f) b}, ∀ c ∈ {a ∈ s | (key ∘ f) a = (key ∘ f) b}, (∀ k ∈ U, steps T n (sheet H (f a) k) = steps T n (sheet H (f c) k)) → f c τ z p ≤ f a τ z p
    clear! a c
    intro a ma c mc q
    --> q : ∀ k ∈ U, steps T n (sheet H (f a) k) = steps T n (sheet H (f c) k)
    obtain ⟨ma, a1, a2, a3⟩ := e ma; obtain ⟨mc, c1, c2, c3⟩ := e mc
    --> ma : a ∈ s;  a1 : f a 0 0 H = f b 0 0 H;  a2 : f a T n 0 = f b T n 0
    --> a3 : ∀ (j : Bool × Option (Fin (n + 1) × Fin H ⊕ Fin (T + n) × Fin T × Fin n)), key (f a) j = key (f b) j
    --> mc : c ∈ s;  c1 : f c 0 0 H = f b 0 0 H;  c2 : f c T n 0 = f b T n 0
    --> c3 : ∀ (j : Bool × Option (Fin (n + 1) × Fin H ⊕ Fin (T + n) × Fin T × Fin n)), key (f c) j = key (f b) j
    replace e (j) := (a3 j).trans (c3 j).symm
    --> e : ∀ (j : Bool × Option (Fin (n + 1) × Fin H ⊕ Fin (T + n) × Fin T × Fin n)), key (f a) j = key (f c) j
    have sa := st a ma
    --> sa : Stair (f a)
    suffices sheet H (f a) (f a τ z p) τ z = sheet H (f c) (f a τ z p) τ z by rw [← not_lt, (st c mc).sheet hp, ← this, ← sa.sheet hp]; /-> this : sheet H (f a) (f a τ z p) τ z = sheet H (f c) (f a τ z p) τ z  ⊢ ¬f a τ z p < f a τ z p -/ simp
    have := sa.1; have := sa.le 0 0 0 τ z p; have := sa.le 0 0 0 T n 0; have := sa.le 0 0 p τ z p; have := sa.le 0 0 p 0 0 H
    --> this✝³ : f a 0 0 0 = 0
    --> this✝² : f a 0 0 0 ≤ f a τ z p ∧ f a τ z p + ↑0 + ↑0 + ↑0 ≤ f a 0 0 0 + ↑τ + ↑z + ↑p
    --> this✝¹ : f a 0 0 0 ≤ f a T n 0 ∧ f a T n 0 + ↑0 + ↑0 + ↑0 ≤ f a 0 0 0 + ↑T + ↑n + ↑0
    --> this✝ : f a 0 0 p ≤ f a τ z p ∧ f a τ z p + ↑0 + ↑0 + ↑p ≤ f a 0 0 p + ↑τ + ↑z + ↑p
    --> this : f a 0 0 p ≤ f a 0 0 H ∧ f a 0 0 H + ↑0 + ↑0 + ↑p ≤ f a 0 0 p + ↑0 + ↑0 + ↑H
    generalize f a τ z p = k at *
    --> k : ℤ;  this✝ : f a 0 0 0 ≤ k ∧ k + ↑0 + ↑0 + ↑0 ≤ f a 0 0 0 + ↑τ + ↑z + ↑p
    --> this : f a 0 0 p ≤ k ∧ k + ↑0 + ↑0 + ↑p ≤ f a 0 0 p + ↑τ + ↑z + ↑p
    --> ⊢ sheet H (f a) k τ z = sheet H (f c) k τ z
    by_cases m : k ∈ U
    --> m : k ∈ U
    · clear * - m q e hτ hz sa st mc
      induction τ with
      --> hτ : 0 < T  ⊢ sheet H (f a) k 0 z = sheet H (f c) k 0 z
      | zero => exact sum_congr rfl fun p h => congrArg (lv k) (e (false, some (.inl (⟨z, by omega⟩, ⟨p, mem_range.1 h⟩))))
      | succ τ ih =>
        --> ih : τ < T → sheet H (f a) k τ z = sheet H (f c) k τ z;  hτ : τ + 1 < T
        --> ⊢ sheet H (f a) k (τ + 1) z = sheet H (f c) k (τ + 1) z
        have a := (sa.adm H k).1 z τ; have b := ((st c mc).adm H k).1 z τ; have c := congrFun₂ (q k m) ⟨τ, by omega⟩ ⟨z, hz⟩
        --> q : ∀ k ∈ U, steps T n (sheet H (f a✝) k) = steps T n (sheet H (f c✝) k);  mc : c✝ ∈ s
        --> e : ∀ (j : Bool × Option (Fin (n + 1) × Fin H ⊕ Fin (T + n) × Fin T × Fin n)), key (f a✝) j = key (f c✝) j
        --> sa : Stair (f a✝);  ih : τ < T → sheet H (f a✝) k τ z = sheet H (f c✝) k τ z
        --> a : (fun x => sheet H (f a✝) k x z) τ ≤ (fun x => sheet H (f a✝) k x z) (τ + 1) ∧ (fun x => sheet H (f a✝) k x z) (τ + 1) ≤ (fun x => sheet H (f a✝) k x z) τ + 1
        --> b : (fun x => sheet H (f c✝) k x z) τ ≤ (fun x => sheet H (f c✝) k x z) (τ + 1) ∧ (fun x => sheet H (f c✝) k x z) (τ + 1) ≤ (fun x => sheet H (f c✝) k x z) τ + 1
        --> c : steps T n (sheet H (f a✝) k) ⟨τ, ⋯⟩ ⟨z, hz⟩ = steps T n (sheet H (f c✝) k) ⟨τ, ⋯⟩ ⟨z, hz⟩
        --> ⊢ sheet H (f a✝) k (τ + 1) z = sheet H (f c✝) k (τ + 1) z
        simp [steps] at a b c; /-> a : sheet H (f a✝) k τ z ≤ sheet H (f a✝) k (τ + 1) z ∧ sheet H (f a✝) k (τ + 1) z ≤ sheet H (f a✝) k τ z + 1;  b : sheet H (f c✝) k τ z ≤ sheet H (f c✝) k (τ + 1) z ∧ sheet H (f c✝) k (τ + 1) z ≤ sheet H (f c✝) k τ z + 1;  c : sheet H (f a✝) k (τ + 1) z = sheet H (f a✝) k τ z ↔ sheet H (f c✝) k (τ + 1) z = sheet H (f c✝) k τ z -/ omega
    --> m : k ∉ U
    obtain ⟨v, j, l, r⟩ : ∃ v j, j < T + n ∧ k = cond v (f b 0 0 H) 0 + j := by
      rw [mem_Ico] at m
      --> m : ¬(f b T n 0 ≤ k ∧ k < f b 0 0 H)
      by_cases f b 0 0 H ≤ k
      --> h✝ : f b 0 0 H ≤ k
      exacts [⟨true, (k - f b 0 0 H).toNat, by dsimp; omega⟩, ⟨false, k.toNat, by dsimp; /-> h✝ : ¬f b 0 0 H ≤ k  ⊢ k.toNat < T + n ∧ k = 0 + ↑k.toNat -/ omega⟩]
    simpa [key, r, a1, c1] using e (v, some (.inr (⟨j, l⟩, ⟨τ, hτ⟩, ⟨z, hz⟩)))
  --> a : ι;  m : a ∈ {a ∈ s | (key ∘ f) a = (key ∘ f) b}
  --> ⊢ rexp (-stairEn g1 g2 g3 T n H (f a)) ≤ ∏ x ∈ U.attach, w (↑x) ((fun k x => steps T n (sheet H (f a) k)) ↑x ⋯)
  obtain ⟨m, a1, a2, e⟩ := e m
  --> m : a ∈ s;  a1 : f a 0 0 H = f b 0 0 H;  a2 : f a T n 0 = f b T n 0
  --> e : ∀ (j : Bool × Option (Fin (n + 1) × Fin H ⊕ Fin (T + n) × Fin T × Fin n)), key (f a) j = key (f b) j
  replace st := st a m
  --> st : Stair (f a)
  rw [prod_attach U fun k => w k (steps T n (sheet H (f a) k))]
  --> ⊢ rexp (-stairEn g1 g2 g3 T n H (f a)) ≤ ∏ x ∈ U, w x (steps T n (sheet H (f a) x))
  refine le_trans ?_ (prod_le_prod (fun _ _ => exp_nonneg _) fun k _ => wl k _ (st.adm H k) fun z hz => ?_)
  swap
  --> k : ℤ;  x✝ : k ∈ U;  z : ℕ;  hz : z ≤ n
  --> ⊢ sheet H (f a) k 0 z = sheet H (f b) k 0 z ∧ sheet H (f a) k T z = sheet H (f b) k T z
  · have t (v p h) := congrArg (lv k) (e (v, some (.inl (⟨z, by omega⟩, ⟨p, mem_range.1 h⟩))))
    --> t : ∀ (v : Bool) (p : ℕ) (h : p ∈ range H), lv k (key (f a) (v, some (Sum.inl (⟨z, ⋯⟩, ⟨p, ⋯⟩)))) = lv k (key (f b) (v, some (Sum.inl (⟨z, ⋯⟩, ⟨p, ⋯⟩))))
    exact ⟨sum_congr rfl (t false), sum_congr rfl (t true)⟩
  --> ⊢ … ≤ ∏ i ∈ U, rexp (-∑ τ ∈ range T, ∑ z ∈ range n, ((g1 - g2) * (↑(sheet H (f a) i (τ + 1) z) - ↑(sheet H (f a) i τ z)) + g2 + g3 * (↑(sheet H (f a) i τ (z + 1)) - ↑(sheet H (f a) i τ z))))
  rw [← exp_sum, exp_le_exp, sum_neg_distrib, neg_le_neg_iff]
  --> ⊢ ∑ x ∈ U, ∑ τ ∈ range T, ∑ z ∈ range n, ((g1 - g2) * (↑(sheet H (f a) x (τ + 1) z) - ↑(sheet H (f a) x τ z)) + g2 + g3 * (↑(sheet H (f a) x τ (z + 1)) - ↑(sheet H (f a) x τ z))) ≤ stairEn g1 g2 g3 T n H (f a)
  trans ∑ k ∈ U, stairEn g1 g2 g3 T n H fun τ z p => lv k (f a τ z p)
  --> ⊢ … ≤ ∑ k ∈ U, stairEn g1 g2 g3 T n H fun τ z p => lv k (f a τ z p)
  · refine sum_le_sum fun k hk => sum_le_sum fun τ hτ => sum_le_sum fun z hz => ?_
    --> k : ℤ;  hk : k ∈ U;  τ : ℕ;  hτ : τ ∈ range T;  z : ℕ;  hz : z ∈ range n  ⊢ (long)
    simp [U] at hk hτ hz
    --> hk : f b T n 0 ≤ k ∧ k < f b 0 0 H;  hτ : τ < T;  hz : z < n  ⊢ (long)
    have := st.le τ z 0 T n 0; have := st.le 0 0 H τ z H
    --> this✝ : f a τ z 0 ≤ f a T n 0 ∧ f a T n 0 + ↑τ + ↑z + ↑0 ≤ f a τ z 0 + ↑T + ↑n + ↑0
    --> this : f a 0 0 H ≤ f a τ z H ∧ f a τ z H + ↑0 + ↑0 + ↑H ≤ f a 0 0 H + ↑τ + ↑z + ↑H  ⊢ (long)
    have := sum_range_sub (fun p => (lv k (f a τ z p) : ℝ)) H
    --> this : ∑ i ∈ range H, (↑(lv k (f a τ z (i + 1))) - ↑(lv k (f a τ z i))) = ↑(lv k (f a τ z H)) - ↑(lv k (f a τ z 0))
    --> ⊢ (long)
    rw [lv, if_pos (by omega), lv, if_neg (by omega)] at this
    --> this : ∑ i ∈ range H, (↑(lv k (f a τ z (i + 1))) - ↑(lv k (f a τ z i))) = ↑1 - ↑0  ⊢ (long)
    simp [sheet, sum_add_distrib, ← mul_sum] at this ⊢; /-> this : ∑ x ∈ range H, ↑(lv k (f a τ z (x + 1))) - ∑ x ∈ range H, ↑(lv k (f a τ z x)) = 1  ⊢ (g1 - g2) * (∑ x ∈ range H, ↑(lv k (f a (τ + 1) z x)) - ∑ x ∈ range H, ↑(lv k (f a τ z x))) + g2 ≤ g1 * (∑ x ∈ range H, ↑(lv k (f a (τ + 1) z x)) - ∑ x ∈ range H, ↑(lv k (f a τ z x))) + g2 * (∑ x ∈ range H, ↑(lv k (f a τ z (x + 1))) - ∑ x ∈ range H, ↑(lv k (f a (τ + 1) z x))) -/ linear_combination -g2 * this
  --> ⊢ (∑ k ∈ U, stairEn g1 g2 g3 T n H fun τ z p => lv k (f a τ z p)) ≤ stairEn g1 g2 g3 T n H (f a)
  have t {x y} (h : x ≤ y) : ∑ k ∈ U, (lv k y - lv k x : ℝ) ≤ y - x := by
    norm_cast
    --> ⊢ ∑ x_1 ∈ U, (lv x_1 y - lv x_1 x) ≤ y - x
    grw [sum_le_sum (g := fun k => if k ∈ Ico x y then 1 else 0) (by clear * -; grind [lv]), sum_ite_mem, sum_const, nsmul_one, inter_subset_right]; /-> ⊢ ↑(#(Ico x y)) ≤ y - x -/ simpa
  simp only [stairEn, sum_comm (s := U), sum_add_distrib (s := U), ← mul_sum U]
  gcongr <;> apply t <;> simp [st.2]

theorem frozen {C : ℕ} (h : Gapped g1 g2 g3 C) (a : 0 ≤ g1) (b : 0 ≤ g2) (c : 0 ≤ g3) : PB ![g1, g2, g3, 0] 0 := by
  refine .of_boxes ⟨⟨fun u => ![u 0 + u 1, u 1, u 2], fun u => ![u 0 - u 1, u 1, u 2], fun _ => ?_, fun _ => ?_⟩, by simp; /-> ⊢ ∀ (x y : Pt), x 0 + y 0 + (x 1 + y 1) = x 0 + x 1 + (y 0 + y 1) -/ omega⟩
    (fun i _ => if i = 1 then E 0 else 0) fun ε ε0 => ?_
  --> x✝ : Pt  ⊢ (fun u => ![u 0 - u 1, u 1, u 2]) ((fun u => ![u 0 + u 1, u 1, u 2]) x✝) = x✝
  iterate 2 simp [funext_iff, all3]
  --> ε : ℝ;  ε0 : ε > 0  ⊢ (long)
  refine (small (f := fun x => ε - (16 * (x + x ^ 4 + x ^ 2 + x + x ^ 9) + 8 * x + C * x ^ 3 + 2 * g3 * x)) (by fun_prop) (by simpa)).frequently.mono
    fun x ⟨x0, hx⟩ => ⟨![x ^ 2, x ^ 5, x ^ 3], by simp [all3, Nat.le_self_pow], fun s l i => le_trans (le_of_eq ?_)
      ((stair_sum (s := s) (L := 8 * x) (T := x ^ 2) (n := x ^ 3) (H := x ^ 5) h a b c (by simp [x0, Nat.pow_le_pow_right]) ?_ (fun t τ z p => t ![τ + p, p, z]) (fun t m => ?_) i).trans ?_)⟩
  --> x : ℕ
  --> x✝ : 0 < x ∧ 0 < ε - (16 * (1 / ↑x + (1 / ↑x) ^ 4 + (1 / ↑x) ^ 2 + 1 / ↑x + (1 / ↑x) ^ 9) + 8 * (1 / ↑x) + ↑C * (1 / ↑x) ^ 3 + 2 * g3 * (1 / ↑x))
  --> x0 : 0 < x
  --> hx : 0 < ε - (16 * (1 / ↑x + (1 / ↑x) ^ 4 + (1 / ↑x) ^ 2 + 1 / ↑x + (1 / ↑x) ^ 9) + 8 * (1 / ↑x) + ↑C * (1 / ↑x) ^ 3 + 2 * g3 * (1 / ↑x))
  --> s : Finset (Pt → ℤ);  l : ∀ t ∈ s, Lip t ∧ t 0 = 0
  --> ⊢ ∑ t ∈ s, rexp (-∑ u ∈ box ![x ^ 2, x ^ 5, x ^ 3], dens ![g1, g2, g3, 0] (fun i x => if i = 1 then E 0 else 0) t ({ toFun := fun u => ![u 0 + u 1, u 1, u 2], invFun := fun u => ![u 0 - u 1, u 1, u 2], left_inv := ⋯, right_inv := ⋯, map_add' := ⋯ } u)) = ∑ a ∈ s, rexp (-stairEn g1 g2 g3 (x ^ 2) (x ^ 3) (x ^ 5) fun τ z p => a ![↑τ + ↑p, ↑p, ↑z])
  · congr! 3
    --> x✝ : Pt → ℤ;  a✝ : x✝ ∈ s
    --> ⊢ ∑ u ∈ box ![x ^ 2, x ^ 5, x ^ 3], dens ![g1, g2, g3, 0] … x✝ … = stairEn g1 g2 g3 (x ^ 2) (x ^ 3) (x ^ 5) fun τ z p => x✝ ![↑τ + ↑p, ↑p, ↑z]
    rw [sum_box]; refine sum_congr rfl fun _ _ => sum_comm.trans (sum_congr rfl fun _ _ => sum_congr rfl fun _ _ => ?_)
    --> a✝ : x✝⁶ ∈ s;  x✝⁴ : x✝⁵ ∈ range (x ^ 2);  x✝² : x✝³ ∈ range (x ^ 3);  x✝ : x✝¹ ∈ range (x ^ 5)
    --> ⊢ (long)
    simp [dens, Fin.sum_univ_four, inc, E, cc]; ring_nf
  --> x : ℕ
  --> x✝ : 0 < x ∧ 0 < ε - (16 * (1 / ↑x + (1 / ↑x) ^ 4 + (1 / ↑x) ^ 2 + 1 / ↑x + (1 / ↑x) ^ 9) + 8 * (1 / ↑x) + ↑C * (1 / ↑x) ^ 3 + 2 * g3 * (1 / ↑x))
  --> x0 : 0 < x
  --> hx : 0 < ε - (16 * (1 / ↑x + (1 / ↑x) ^ 4 + (1 / ↑x) ^ 2 + 1 / ↑x + (1 / ↑x) ^ 9) + 8 * (1 / ↑x) + ↑C * (1 / ↑x) ^ 3 + 2 * g3 * (1 / ↑x))
  --> s : Finset (Pt → ℤ);  l : ∀ t ∈ s, Lip t ∧ t 0 = 0  ⊢ log ↑(3 * x ^ 5 + 1) ≤ 8 * ↑x
  · have := pow_pos x0 5
    --> this : 0 < x ^ 5
    grw [show 3 * x ^ 5 + 1 ≤ 4 * x ^ 5 by omega]
    --> ⊢ log ↑(4 * x ^ 5) ≤ 8 * ↑x
    simp [log_mul, x0.ne']; /-> ⊢ log 4 + 5 * log ↑x ≤ 8 * ↑x -/ linarith [log_le_self x.cast_nonneg, log_le_sub_one_of_pos four_pos, Nat.one_le_cast (α := ℝ).2 x0]
  --> x : ℕ
  --> x✝ : 0 < x ∧ 0 < ε - (16 * (1 / ↑x + (1 / ↑x) ^ 4 + (1 / ↑x) ^ 2 + 1 / ↑x + (1 / ↑x) ^ 9) + 8 * (1 / ↑x) + ↑C * (1 / ↑x) ^ 3 + 2 * g3 * (1 / ↑x))
  --> x0 : 0 < x
  --> hx : 0 < ε - (16 * (1 / ↑x + (1 / ↑x) ^ 4 + (1 / ↑x) ^ 2 + 1 / ↑x + (1 / ↑x) ^ 9) + 8 * (1 / ↑x) + ↑C * (1 / ↑x) ^ 3 + 2 * g3 * (1 / ↑x))
  --> s : Finset (Pt → ℤ);  l : ∀ t ∈ s, Lip t ∧ t 0 = 0;  t : Pt → ℤ;  m : t ∈ s
  --> ⊢ Stair fun τ z p => t ![↑τ + ↑p, ↑p, ↑z]
  · obtain ⟨l, z⟩ := l t m
    --> l : Lip t;  z : t 0 = 0
    refine ⟨(congrArg t (by decide)).trans z, fun τ z p => ?_⟩
    --> τ z p : ℕ  ⊢ (long)
    have := And.intro (l.bit ![τ + p, p, z]) (And.intro (l ![τ + p + 1, p, z] 1) (And.intro (l ![τ + p + 1, p + 1, z] 2) (l ![τ + p + 1, p + 1, z + 1] 3)))
    --> this : (∀ (i : Fin 4), inc t ![↑τ + ↑p, ↑p, ↑z] i = 0 ∨ inc t ![↑τ + ↑p, ↑p, ↑z] i = 1) ∧ 0 ≤ inc t ![↑τ + ↑p + 1, ↑p, ↑z] 1 ∧ 0 ≤ inc t ![↑τ + ↑p + 1, ↑p + 1, ↑z] 2 ∧ 0 ≤ inc t ![↑τ + ↑p + 1, ↑p + 1, ↑z + 1] 3
    --> ⊢ (long)
    simp [all4, inc, E, cc, ← add_assoc, add_right_comm _ (1 : ℤ) p] at this ⊢; /-> ⊢ t ![↑τ + ↑p, ↑p, ↑z] ≤ t ![↑τ + ↑p + 1, ↑p, ↑z] ∧ t ![↑τ + ↑p + 1, ↑p, ↑z] ≤ t ![↑τ + ↑p + 1, ↑p + 1, ↑z] ∧ t ![↑τ + ↑p + 1, ↑p + 1, ↑z] ≤ t ![↑τ + ↑p, ↑p, ↑z] + 1 ∧ t ![↑τ + ↑p, ↑p, ↑z] ≤ t ![↑τ + ↑p, ↑p, ↑z + 1] ∧ t ![↑τ + ↑p, ↑p, ↑z + 1] ≤ t ![↑τ + ↑p, ↑p, ↑z] + 1 -/ omega
  --> x : ℕ
  --> x✝ : 0 < x ∧ 0 < ε - (16 * (1 / ↑x + (1 / ↑x) ^ 4 + (1 / ↑x) ^ 2 + 1 / ↑x + (1 / ↑x) ^ 9) + 8 * (1 / ↑x) + ↑C * (1 / ↑x) ^ 3 + 2 * g3 * (1 / ↑x))
  --> x0 : 0 < x
  --> hx : 0 < ε - (16 * (1 / ↑x + (1 / ↑x) ^ 4 + (1 / ↑x) ^ 2 + 1 / ↑x + (1 / ↑x) ^ 9) + 8 * (1 / ↑x) + ↑C * (1 / ↑x) ^ 3 + 2 * g3 * (1 / ↑x))
  --> s : Finset (Pt → ℤ);  l : ∀ t ∈ s, Lip t ∧ t 0 = 0
  --> ⊢ rexp (2 * ((↑(x ^ 3) + 1) * ↑(x ^ 5) + (↑(x ^ 2) + ↑(x ^ 3)) * (↑(x ^ 2) * ↑(x ^ 3)) + 1) * (8 * ↑x) + ↑(x ^ 5) * (↑(x ^ 3) * (8 * ↑x) + ↑(x ^ 2) * (↑C + 2 * ↑(x ^ 2) * g3))) ≤ rexp ((0 + ε) * (↑(![x ^ 2, x ^ 5, x ^ 3] 0) * ↑(![x ^ 2, x ^ 5, x ^ 3] 1) * ↑(![x ^ 2, x ^ 5, x ^ 3] 2)))
  · simp; field_simp at hx; /-> hx : 0 * ↑x ^ 9 < ε * ↑x ^ 9 - (16 * (↑x ^ 5 * (↑x ^ 3 + 1 + ↑x ^ 2 + ↑x ^ 3) + 1) + ↑x ^ 8 * 8 + ↑x ^ 6 * ↑C + ↑x ^ 8 * 2 * g3)  ⊢ 2 * ((↑x ^ 3 + 1) * ↑x ^ 5 + (↑x ^ 2 + ↑x ^ 3) * (↑x ^ 2 * ↑x ^ 3) + 1) * (8 * ↑x) + ↑x ^ 5 * (↑x ^ 3 * (8 * ↑x) + ↑x ^ 2 * (↑C + 2 * ↑x ^ 2 * g3)) ≤ ε * (↑x ^ 2 * ↑x ^ 5 * ↑x ^ 3) -/ linarith [mul_lt_mul_of_pos_left hx (Nat.cast_pos.2 x0)]

end
end SP
end

section -- U.Trial



/-! One test of a bound on the pressure. -/
namespace SP
open Numerics Chance Finset Real
open scoped BigOperators
noncomputable section
attribute [local irreducible] plan Numerics.get retry gap shift run target effort hurdle
variable {g1 g2 g3 y z N : ℝ} {n sh : ℕ} {u v : ℕ → ℕ} {m m' : ℕ}

def P3 (g1 g2 g3 y) := PB ![g1, g2, g3, 0] y
theorem P3.mono {a b c} (h : P3 a b c y) (l : y ≤ z) (_ : a ≤ g1) (_ : b ≤ g2) (_ : c ≤ g3) : P3 g1 g2 g3 z := PB.mono h (by simp [all4, *]) l

theorem ZT_rot {i j k} [NeZero i] [NeZero j] [NeZero k] : ZT i j k g1 g2 g3 ≤ ZT k i j g3 g1 g2 := by
  refine sum_le_inj (fun t p => t (p.2.1, p.2.2, p.1)) (fun _ _ _ _ e => funext fun p => congrFun e (p.2.2, p.1, p.2.1)) (fun t m => ?_) fun _ => exp_nonneg _
  --> t : Site i j k → ℤ;  m : t ∈ Hs i j k
  --> ⊢ (fun p => t (p.2.1, p.2.2, p.1)) ∈ Hs k i j ∧ oh g1 g2 g3 t ≤ oh g3 g1 g2 fun p => t (p.2.1, p.2.2, p.1)
  rw [mem_Hs] at *
  --> m : tor.Ht t ∧ t 0 = 0  ⊢ ((tor.Ht fun p => t (p.2.1, p.2.2, p.1)) ∧ t (0.2.1, 0.2.2, 0.1) = 0) ∧ …
  refine ⟨⟨?_, m.2⟩, (congrArg exp (add_rotate ..)).ge⟩
  --> ⊢ tor.Ht fun p => t (p.2.1, p.2.2, p.1)
  rintro _ _ _ ⟨s, x, y, z, a, b, c, rfl, rfl, h⟩
  --> c✝ : Bool;  s : Bool × Bool × Bool;  x y z a b c : ℕ
  --> h : (x ≤ k ∧ y ≤ i ∧ z ≤ j) ∧ (a ≤ k ∧ b ≤ i ∧ c ≤ j) ∧ Nb x y z a b c c✝
  --> ⊢ (fun p => t (p.2.1, p.2.2, p.1)) (st s x y z) ≤ (fun p => t (p.2.1, p.2.2, p.1)) (st s a b c) + ↑c✝.toNat
  exact m.1 (edge (s.2.1, s.2.2, s.1) y z x b c a _ (by unfold Nb at *; /-> h : (x ≤ k ∧ y ≤ i ∧ z ≤ j) ∧ (a ≤ k ∧ b ≤ i ∧ c ≤ j) ∧ (c✝.toNat = 0 ∧ (a = x + 1 ∧ b = y ∧ c = z ∨ a = x ∧ b = y + 1 ∧ c = z ∨ a = x ∧ b = y ∧ c = z + 1) ∨ c✝.toNat = 1 ∧ x = a + 1 ∧ y = b + 1 ∧ z = c + 1)  ⊢ (y ≤ i ∧ z ≤ j ∧ x ≤ k) ∧ (b ≤ i ∧ c ≤ j ∧ a ≤ k) ∧ (c✝.toNat = 0 ∧ (b = y + 1 ∧ c = z ∧ a = x ∨ b = y ∧ c = z + 1 ∧ a = x ∨ b = y ∧ c = z ∧ a = x + 1) ∨ c✝.toNat = 1 ∧ y = b + 1 ∧ z = c + 1 ∧ x = a + 1) -/ omega))

def wsum (s t D : ℝ) (x : ℤ) := (exp (s * (x - D)) + exp (t * (x - D))) / 2

theorem radius_ok {A s t D b1 b2 b3 b4 R} [NeZero A] (h : radius A n s t D b1 b2 b3 b4 = R) : 0 < R ∧ Radius A n (wsum s t D) R := by
  simp only [radius, if_true, one_ne_zero, if_false, ← exp_add, ← mul_add, add_sub] at h
  --> h : radius.top A b1 b2 b3 b4 (fun i => ∑ x ∈ range (n + 1), 2 / (rexp (s * (↑i + ↑(x * A) - D)) + rexp (t * (↑i + ↑(x * A) - D)))) A = R
  let K (i : ℕ) := ∑ j ∈ range (n + 1), 2 / (exp (s * (i + (j * A : ℕ) - D)) + exp (t * (i + (j * A : ℕ) - D)))
  change radius.top A b1 b2 b3 b4 K A = R at h
  let C (k i : ℕ) := cos (k * (2 * π * i / A))
  have k {i} (l : i + 1 ≤ A) : K i + K ((A - i) % A) + (C 1 i * (b1 / 512) + C 2 i * (b2 / 512) + C 3 i * (b3 / 512) + C 4 i * (b4 / 512)) ≤ 2 * R := by
    grw [← h, ← monotone_nat_of_le_succ (f := radius.top A b1 b2 b3 b4 K) (fun i => by rw [radius.top.eq_1 (i := i + 1)]; simp) l,
      radius.top, if_neg (by simp), ← le_max_right]
    --> ⊢ … ≤ 2 * ((K (i + 1 - 1) + K ((A - (i + 1 - 1)) % A)) / 2 + (↑b1 * cos (2 * π * ↑(i + 1 - 1) / ↑A) + ↑b2 * cos (2 * (2 * π * ↑(i + 1 - 1) / ↑A)) + ↑b3 * cos (3 * (2 * π * ↑(i + 1 - 1) / ↑A)) + ↑b4 * cos (4 * (2 * π * ↑(i + 1 - 1) / ↑A))) / 1024)
    simp [C]; /-> ⊢ K i + K ((A - i) % A) + (cos (2 * π * ↑i / ↑A) * (↑b1 / 512) + cos (2 * (2 * π * ↑i / ↑A)) * (↑b2 / 512) + cos (3 * (2 * π * ↑i / ↑A)) * (↑b3 / 512) + cos (4 * (2 * π * ↑i / ↑A)) * (↑b4 / 512)) ≤ 2 * ((K i + K ((A - i) % A)) / 2 + (↑b1 * cos (2 * π * ↑i / ↑A) + ↑b2 * cos (2 * (2 * π * ↑i / ↑A)) + ↑b3 * cos (3 * (2 * π * ↑i / ↑A)) + ↑b4 * cos (4 * (2 * π * ↑i / ↑A))) / 1024) -/ linarith
  refine ⟨pos_of_mul_pos_right ((k NeZero.one_le).trans_lt' (by simp [K, C]; positivity)) two_pos.le, fun Y _ θ v p => ?_⟩
  --> Y : Type;  x✝ : Fintype Y;  θ : Y → ZMod A;  v : Y → ℝ;  p : ∀ (a : Y), 0 ≤ v a
  --> ⊢ ∑ a, ∑ b, v a * v b * ∑ j ∈ range (n + 1), 1 / wsum s t D ↑(dv (θ a) (θ b) + j * A) ≤ R * (∑ a, v a) ^ 2
  have c (k b : ℕ) : 0 ≤ (∑ a, ∑ b, v a * v b * C k (dv (θ a) (θ b))) * (b / 512) := by
    let φ (a) := k * (2 * π * (θ a).val / A)
    convert show 0 ≤ ((∑ a, v a * cos (φ a)) ^ 2 + (∑ a, v a * sin (φ a)) ^ 2) * (b / 512) by positivity using 2
    --> ⊢ ∑ a, ∑ b, v a * v b * C k (dv (θ a) (θ b)) = (∑ a, v a * cos (φ a)) ^ 2 + (∑ a, v a * sin (φ a)) ^ 2
    simp only [sq, sum_mul_sum, ← sum_add_distrib]; congr! 2 with a _ b
    --> a : Y;  a✝¹ : a ∈ univ;  b : Y;  a✝ : b ∈ univ
    --> ⊢ v a * v b * C k (dv (θ a) (θ b)) = v a * cos (φ a) * (v b * cos (φ b)) + v a * sin (φ a) * (v b * sin (φ b))
    obtain ⟨j, e⟩ := (ZMod.intCast_eq_intCast_iff_dvd_sub ((θ b).val - (θ a).val) (dv (θ a) (θ b)) A).1 (by simp [dv])
    --> j : ℤ;  e : ↑(dv (θ a) (θ b)) - (↑(θ b).val - ↑(θ a).val) = ↑A * j
    rify at e
    --> e : ↑(dv (θ a) (θ b)) - (↑(θ b).val - ↑(θ a).val) = ↑A * ↑j
    rw [show C _ _ = cos (φ b - φ a + (k * j : ℤ) * (2 * π)) from (by unfold C; congr 1; rw [eq_add_of_sub_eq e]; push_cast [φ]; have := NeZero.pos A; field_simp; /-> this : 0 < A  ⊢ ↑k * (↑A * ↑j + (↑(θ b).val - ↑(θ a).val)) = ↑k * (↑(θ b).val - ↑(θ a).val + ↑A * ↑j) -/ ring),
      cos_add_int_mul_two_pi, cos_sub]; /-> ⊢ v a * v b * (cos (φ b) * cos (φ a) + sin (φ b) * sin (φ a)) = … -/ ring
  have e (a b : ZMod A) : (A - dv a b) % A = dv b a := by rw [dv, ← ZMod.neg_val', neg_sub, dv]
  have := sum_le_sum (s := univ) fun a _ => sum_le_sum (s := univ) fun b _ =>
    mul_le_mul_of_nonneg_left (@k (dv (θ a) (θ b)) (ZMod.val_lt _)) (mul_nonneg (p a) (p b))
  --> this : ∑ i, ∑ i_1, v i * v i_1 * (K (dv (θ i) (θ i_1)) + K ((A - dv (θ i) (θ i_1)) % A) + (C 1 (dv (θ i) (θ i_1)) * (↑b1 / 512) + C 2 (dv (θ i) (θ i_1)) * (↑b2 / 512) + C 3 (dv (θ i) (θ i_1)) * (↑b3 / 512) + C 4 (dv (θ i) (θ i_1)) * (↑b4 / 512))) ≤ ∑ i, ∑ i_1, v i * v i_1 * (2 * R)
  have f := @sum_comm _ _ _ _ univ univ fun a b => v a * v b * K (dv (θ a) (θ b))
  --> f : ∑ x, ∑ y, v x * v y * K (dv (θ x) (θ y)) = ∑ y, ∑ x, v x * v y * K (dv (θ x) (θ y))
  conv_rhs at f => enter [2, a, 2, b, 1]; rw [mul_comm]
  --> f : ∑ x, ∑ y, v x * v y * K (dv (θ x) (θ y)) = ∑ a, ∑ b, v a * v b * K (dv (θ b) (θ a))
  simp only [e, mul_add, sum_add_distrib, ← mul_assoc, ← sum_mul, ← mul_sum] at this
  --> this : ∑ x, ∑ x_1, v x * v x_1 * K (dv (θ x) (θ x_1)) + ∑ x, ∑ x_1, v x * v x_1 * K (dv (θ x_1) (θ x)) + ((∑ i, ∑ i_1, v i * v i_1 * C 1 (dv (θ i) (θ i_1))) * (↑b1 / 512) + (∑ i, ∑ i_1, v i * v i_1 * C 2 (dv (θ i) (θ i_1))) * (↑b2 / 512) + (∑ i, ∑ i_1, v i * v i_1 * C 3 (dv (θ i) (θ i_1))) * (↑b3 / 512) + (∑ i, ∑ i_1, v i * v i_1 * C 4 (dv (θ i) (θ i_1))) * (↑b4 / 512)) ≤ ((∑ i, v i) * ∑ i, v i) * 2 * R
  simp only [wsum, one_div_div, Int.cast_natCast]; simp only [Nat.cast_add]
  --> ⊢ ∑ x, ∑ x_1, v x * v x_1 * ∑ x_2 ∈ range (n + 1), 2 / (rexp (s * (↑(dv (θ x) (θ x_1)) + ↑(x_2 * A) - D)) + rexp (t * (↑(dv (θ x) (θ x_1)) + ↑(x_2 * A) - D))) ≤ R * (∑ a, v a) ^ 2
  change ∑ a, ∑ b, v a * v b * K (dv (θ a) (θ b)) ≤ _
  --> ⊢ ∑ a, ∑ b, v a * v b * K (dv (θ a) (θ b)) ≤ R * (∑ a, v a) ^ 2
  linarith [c 1 b1, c 2 b2, c 3 b3, c 4 b4]

theorem trial_eq (g1 g2 g3 y N eff) : ∃ (G : ℕ → Par) (_ : ∀ t, (G t).Ok) (c : ℕ → ℝ), (∀ t, 0 ≤ c t) ∧
    (∀ n u d m sh τ, trial n u d m sh τ g1 g2 g3 y N eff = let v (t) := (G t).go n u d (t % 2) m sh * c t; if eff = 0 then v (τ % 2) else harm (v 0) (v 1)) ∧
    ∀ z ≥ y, ∀ a > 0, ∀ b > 0, a ≤ 1 / (G 0).ZZ * c 0 → b ≤ 1 / (G 1).ZZ * c 1 → a + b ≤ 2 * exp (max (N * (z - y)) 0) * (a * b) → P3 g1 g2 g3 z := by
  unfold trial; generalize p g1 g2 g3 y N eff = p
  --> p : ℕ → ℕ  ⊢ (long)
  simp only [ite_eq_iff' (b := (0 : ℝ))]
  generalize hC : (n1 p % 4 = 3 ∧ _) = C
  --> C : Prop
  --> hC : (n1 p % 4 = 3 ∧ 7 ≤ n1 p ∧ 0 < n2 p ∧ 0 < n3 p ∧ (n1 p + 1) / 4 * (n2 p + 1) * (n3 p + 1) ≤ 16384 ∧ (∀ k < 4, 0 < p (4 + k) ∧ p (4 + k) < 2097152) ∧ N ≤ ↑(8 * (p 1 * p 2 * p 3)) ∧ rexp (-2 * g1) ≤ odds (p 4) ∧ rexp (-2 * g2) ≤ odds (p 5)) = C
  --> ⊢ (long)
  by_cases h : C; swap
  --> h : ¬C  ⊢ (long)
  · exact ⟨fun _ => ⟨2, 2, 2, 1, 1, 1, 0, 0, 0, 0⟩, fun _ => by constructor <;> simp [Kok, Par.W], 0, by simp, by simp [h, harm], by simp +contextual [not_le_of_gt]⟩
  --> h : C  ⊢ (long)
  obtain ⟨h1, h2, h3, h4, h5, k, hN, o1, o2⟩ := hC ▸ h
  --> h1 : n1 p % 4 = 3;  h2 : 7 ≤ n1 p;  h3 : 0 < n2 p;  h4 : 0 < n3 p
  --> h5 : (n1 p + 1) / 4 * (n2 p + 1) * (n3 p + 1) ≤ 16384
  --> k : ∀ k < 4, 0 < p (4 + k) ∧ p (4 + k) < 2097152;  hN : N ≤ ↑(8 * (p 1 * p 2 * p 3))
  --> o1 : rexp (-2 * g1) ≤ odds (p 4);  o2 : rexp (-2 * g2) ≤ odds (p 5)  ⊢ (long)
  clear hC
  unfold worth; generalize hR : radius .. = R
  --> R : ℝ
  --> hR : radius (2 * p 1 * (2 * p 2)) (p 3) (tilt g3 p 0) (tilt g3 p 1) (↑(p 8) / 1024) (p 9) (p 10) (p 11) (p 12) = R
  --> ⊢ (long)
  let G (t) : Par := ⟨(n1 p + 1) / 4, n2 p + 1, n3 p + 1, pickN (p 0 % 3) (p 4) (p (6 + t)) (p 5), pickN (p 0 % 3) (p 5) (p 4) (p (6 + t)),
    pickN (p 0 % 3) (p (6 + t)) (p 5) (p 4), p (13 + t), p (15 + t), p (17 + t), target eff / (exp ((8 * (p 1 * p 2 * p 3) : ℕ) * y + tilt g3 p t * (p 8 / 1024)) / R)⟩
  replace k (j) (l : 4 ≤ j ∧ j < 8) : Kok (p j) := Nat.add_sub_cancel' l.1 ▸ k _ (by omega)
  have ok (t) : (G (t % 2)).Ok := by
    refine ⟨⟨?_, ?_, ?_, h5⟩, ?_, ?_, ?_⟩ <;> dsimp only [G, pickN] <;> first | omega | split_ifs <;> exact k _ (by omega)
  have ax : p 0 % 3 = 0 ∨ p 0 % 3 = 1 ∨ p 0 % 3 = 2 := by omega
  obtain ⟨_, _, _⟩ : NeZero (p 1) ∧ NeZero (p 2) ∧ NeZero (p 3) := by clear * - h2 h3 h4; grind [neZero_iff, n1, n2, n3, pickN]
  obtain ⟨R0, r⟩ := radius_ok hR
  --> R0 : 0 < R
  --> r : Radius (2 * p 1 * (2 * p 2)) (p 3) (wsum (tilt g3 p 0) (tilt g3 p 1) (↑(p 8) / 1024)) R  ⊢ (long)
  set D : ℝ := p 8 / 1024
  refine ⟨_, ok, fun t => exp ((8 * (p 1 * p 2 * p 3) : ℕ) * y + tilt g3 p (t % 2) * D) / R, fun _ => by positivity,
    by simp [h, Par.go, G, D], fun z l a a0 b b0 ha hb e => ?_⟩
  --> z : ℝ;  l : z ≥ y;  a : ℝ;  a0 : a > 0;  b : ℝ;  b0 : b > 0
  --> ha : a ≤ 1 / (G (0 % 2)).ZZ * (fun t => rexp (↑(8 * (p 1 * p 2 * p 3)) * y + tilt g3 p (t % 2) * D) / R) 0
  --> hb : b ≤ 1 / (G (1 % 2)).ZZ * (fun t => rexp (↑(8 * (p 1 * p 2 * p 3)) * y + tilt g3 p (t % 2) * D) / R) 1
  --> e : a + b ≤ 2 * rexp (max (N * (z - y)) 0) * (a * b)
  have Z (t) {a c} (_ : 0 < a) (h : a ≤ 1 / (G (t % 2)).ZZ * c) : ZT (p 1) (p 2) (p 3) (log (odds (p 4))) (log (odds (p 5))) (log (odds (p (6 + t % 2)))) ≤ c / a := by
    refine le_trans ?_ ((le_div_comm₀ ‹_› ZT_pos).1 (h.trans_eq (one_div_mul_eq_div ..)))
    --> ⊢ … ≤ ZT (G (t % 2)).n1 (G (t % 2)).n2 (G (t % 2)).n3 (log (odds (G (t % 2)).k1)) (log (odds (G (t % 2)).k2)) (log (odds (G (t % 2)).k3))
    have e : (G (t % 2)).n1 = n1 p := by simp only [G, Par.n1]; /-> ⊢ 4 * ((n1 p + 1) / 4) - 1 = n1 p -/ omega
    obtain x | x | x := ax <;> [skip; apply ZT_rot.trans; apply (ZT_rot.trans ZT_rot).trans]
    --> x : p 0 % 3 = 0
    all_goals apply le_of_eq; congr! 1 <;> (try rw [e]) <;> simp [G, Par.n2, Par.n3, n1, n2, n3, x, pickN]
  rw [← le_log_iff_exp_le (k _ (by simp)).odds] at o1 o2
  --> o1 : -2 * g1 ≤ log (odds (p 4));  o2 : -2 * g2 ≤ log (odds (p 5))
  refine P3.mono (a := -log (odds (p 4)) / 2) (b := -log (odds (p 5)) / 2) (refl_bound (Z := exp ((8 * (p 1 * p 2 * p 3) : ℕ) * y) / R * ((a + b) / (a * b) / 2))
    r (fun _ => by unfold wsum; positivity) R0 (by positivity) ?_ ?_) le_rfl (by linarith) (by linarith) le_rfl
  --> ⊢ ∑ t ∈ Hs (p 1) (p 2) (p 3), oh (-2 * (-log (odds (p 4)) / 2)) (-2 * (-log (odds (p 5)) / 2)) (-2 * g3) t * wsum (tilt g3 p 0) (tilt g3 p 1) D (X3 t) ≤ rexp (↑(8 * (p 1 * p 2 * p 3)) * y) / R * ((a + b) / (a * b) / 2)
  · refine le_trans (le_of_eq ?_) ((add_le_add (div_le_div_of_nonneg_right (Z 0 a0 ha) (by positivity : 0 ≤ 2 * exp (tilt g3 p 0 * D)))
      (div_le_div_of_nonneg_right (Z 1 b0 hb) (by positivity : 0 ≤ 2 * exp (tilt g3 p 1 * D)))).trans_eq ?_)
    --> ⊢ … = ZT (p 1) (p 2) (p 3) (log (odds (p 4))) (log (odds (p 5))) (log (odds (p (6 + 0 % 2)))) / (2 * rexp (tilt g3 p 0 * D)) + ZT (p 1) (p 2) (p 3) (log (odds (p 4))) (log (odds (p 5))) (log (odds (p (6 + 1 % 2)))) / (2 * rexp (tilt g3 p 1 * D))
    · simp only [ZT, sum_div, ← sum_add_distrib]; congr! 1
      --> x✝ : Site (p 1) (p 2) (p 3) → ℤ;  a✝ : x✝ ∈ Hs (p 1) (p 2) (p 3)
      --> ⊢ oh (-2 * (-log (odds (p 4)) / 2)) (-2 * (-log (odds (p 5)) / 2)) (-2 * g3) x✝ * wsum (tilt g3 p 0) (tilt g3 p 1) D (X3 x✝) = oh (log (odds (p 4))) (log (odds (p 5))) (log (odds (p (6 + 0 % 2)))) x✝ / (2 * rexp (tilt g3 p 0 * D)) + oh (log (odds (p 4))) (log (odds (p 5))) (log (odds (p (6 + 1 % 2)))) x✝ / (2 * rexp (tilt g3 p 1 * D))
      simp only [oh, wsum, mul_comm 2 (exp _), ← div_div, ← mul_div_assoc, mul_add, ← exp_add, ← exp_sub, tilt]; ring_nf
    --> ⊢ (fun t => rexp (↑(8 * (p 1 * p 2 * p 3)) * y + tilt g3 p (t % 2) * D) / R) 0 / a / (2 * rexp (tilt g3 p 0 * D)) + (fun t => rexp (↑(8 * (p 1 * p 2 * p 3)) * y + tilt g3 p (t % 2) * D) / R) 1 / b / (2 * rexp (tilt g3 p 1 * D)) = …
    · simp [exp_add]; field_simp; /-> ⊢ b + a = a + b -/ ring
  --> ⊢ R * (rexp (↑(8 * (p 1 * p 2 * p 3)) * y) / R * ((a + b) / (a * b) / 2)) ≤ rexp (8 * (↑(p 1) * ↑(p 2) * ↑(p 3)) * z)
  have := sub_nonneg.2 l
  --> this : 0 ≤ z - y
  grw [e, hN, max_eq_left (by positivity), mul_sub, exp_sub]; push_cast; field_simp; /-> ⊢ 1 ≤ 1 -/ rfl

theorem trial_same (h : Same n sh u v m m') (d τ g1 g2 g3 y N eff) : trial n u d m sh τ g1 g2 g3 y N eff = trial n v d m' sh τ g1 g2 g3 y N eff := by
  obtain ⟨G, _, c, -, e, -⟩ := trial_eq g1 g2 g3 y N eff
  --> G : ℕ → Par;  w✝ : ∀ (t : ℕ), (G t).Ok;  c : ℕ → ℝ
  --> e : ∀ (n : ℕ) (u : ℕ → ℕ) (d : Draw) (m sh τ : ℕ), trial n u d m sh τ g1 g2 g3 y N eff = have v := fun t => (G t).go n u d (t % 2) m sh * c t; if eff = 0 then v (τ % 2) else harm (v 0) (v 1)
  simp only [e, Par.go_same _ h]

theorem harm_le {a b : ℝ} (_ : 0 ≤ a) (_ : 0 ≤ b) (t) : 0 ≤ harm a b ∧ harm a b ≤ 2 * t ^ 2 * a + 2 * (1 - t) ^ 2 * b := by
  unfold harm
  --> ⊢ 0 ≤ 2 * a * b / (a + b + 1e-6) ∧ 2 * a * b / (a + b + 1e-6) ≤ 2 * t ^ 2 * a + 2 * (1 - t) ^ 2 * b
  refine ⟨by positivity, (div_le_iff₀ (by positivity)).2 ?_⟩
  --> ⊢ 2 * a * b ≤ (2 * t ^ 2 * a + 2 * (1 - t) ^ 2 * b) * (a + b + 1e-6)
  grw [← le_add_of_nonneg_right (a := a + b) (by positivity)]; /-> ⊢ 2 * a * b ≤ (2 * t ^ 2 * a + 2 * (1 - t) ^ 2 * b) * (a + b) -/ linarith [sq_nonneg (t * a - (1 - t) * b)]

theorem mean_lin {f g h : Pool n → Draw → ℝ} {a b} (r : ∀ p, Sim (f p)) (s : ∀ p, Sim (g p)) (t : ∀ p, Sim (h p)) (l : ∀ p d, f p d ≤ a * g p d + b * h p d) :
    𝔼 p, Ex (f p) ≤ a * 𝔼 p, Ex (g p) + b * 𝔼 p, Ex (h p) := by
  simp only [mul_expect, ← expect_add_distrib, ← Ex_const_mul, ← Ex_add ((s _).map (a * ·)) ((t _).map (b * ·))]
  --> ⊢ 𝔼 p, Ex (f p) ≤ 𝔼 i, Ex fun d => a * g i d + b * h i d
  exact expect_le_expect fun p _ => Ex_mono (r p) ((s p).map2 (t p) (a * · + b * ·)) (l p)

theorem go_nonneg (G : Par) (d t) : 0 ≤ G.go n u d t m sh := by unfold Par.go run; /-> ⊢ 0 ≤ max (main.cftp G.t2 { m := G.m, R := G.R, Q := G.Q, k1 := G.k1, k2 := G.k2, k3 := G.k3, t1 := G.t1, t2 := G.t2, t3 := G.t3, aim := G.aim }.W ({ m := G.m, R := G.R, Q := G.Q, k1 := G.k1, k2 := G.k2, k3 := G.k3, t1 := G.t1, t2 := G.t2, t3 := G.t3, aim := G.aim }.attempt { pool := u, lim := if sh = 1 then n else 0, off1 := n + m / 33554432, off2 := m % 33554432 + 1 } (part d t) (part d (t + 2))) (tuneK G.t2)) 0 -/ exact le_max_right ..

variable [Slim n]
abbrev Var (f) := Est f (Ex f)
theorem trial_est (g1 g2 g3 y N eff sh τ) : (∀ u, Var (trial n u · 0 sh τ g1 g2 g3 y N eff)) ∧
    (eff ≠ 0 → ∀ z ≥ y, ¬P3 g1 g2 g3 z → 𝔼 p : Pool n, Ex (trial n (pl p) · 0 sh τ g1 g2 g3 y N eff) ≤ exp (-max (N * (z - y)) 0)) := by
  obtain ⟨G, _, c, c0, e, k⟩ := trial_eq g1 g2 g3 y N eff
  --> G : ℕ → Par;  w✝ : ∀ (t : ℕ), (G t).Ok;  c : ℕ → ℝ;  c0 : ∀ (t : ℕ), 0 ≤ c t
  --> e : ∀ (n : ℕ) (u : ℕ → ℕ) (d : Draw) (m sh τ : ℕ), trial n u d m sh τ g1 g2 g3 y N eff = have v := fun t => (G t).go n u d (t % 2) m sh * c t; if eff = 0 then v (τ % 2) else harm (v 0) (v 1)
  --> k : ∀ z ≥ y, ∀ a > 0, ∀ b > 0, a ≤ 1 / (G 0).ZZ * c 0 → b ≤ 1 / (G 1).ZZ * c 1 → a + b ≤ 2 * rexp (max (N * (z - y)) 0) * (a * b) → P3 g1 g2 g3 z
  have s (t u) := (Est.mk ((G t).go_dep (n := n) u (t % 2) 0 sh).sim (go_nonneg _ · _) le_rfl).mul (c0 t)
  --> s : ∀ (t : ℕ) (u : ℕ → ℕ), Est (fun d => (G t).go n u d (t % 2) 0 sh * c t) ((Ex fun x => (G t).go n u x (t % 2) 0 sh) * c t)
  simp only [e]; split_ifs with z
  --> z : eff = 0
  --> ⊢ (∀ (u : ℕ → ℕ), Var fun x => (G (τ % 2)).go n u x (τ % 2 % 2) 0 sh * c (τ % 2)) ∧ (eff ≠ 0 → ∀ z ≥ y, ¬P3 g1 g2 g3 z → (𝔼 i, Ex fun x => (G (τ % 2)).go n (pl i) x (τ % 2 % 2) 0 sh * c (τ % 2)) ≤ rexp (-max (N * (z - y)) 0))
  · exact ⟨fun u => ⟨(s ..).1, fun _ => (s ..).2 _, le_rfl⟩, by simp [z]⟩
  --> z : ¬eff = 0
  --> ⊢ (∀ (u : ℕ → ℕ), Var fun x => harm ((G 0).go n u x (0 % 2) 0 sh * c 0) ((G 1).go n u x (1 % 2) 0 sh * c 1)) ∧ (eff ≠ 0 → ∀ z ≥ y, ¬P3 g1 g2 g3 z → (𝔼 i, Ex fun x => harm ((G 0).go n (pl i) x (0 % 2) 0 sh * c 0) ((G 1).go n (pl i) x (1 % 2) 0 sh * c 1)) ≤ rexp (-max (N * (z - y)) 0))
  have r (u) := (s 0 u).1.map2 (s 1 u).1 harm
  --> r : ∀ (u : ℕ → ℕ), Dep Set.univ fun d => harm ((G 0).go n u d (0 % 2) 0 sh * c 0) ((G 1).go n u d (1 % 2) 0 sh * c 1)
  have w (u d) := harm_le ((s 0 u).2 d) ((s 1 u).2 d)
  --> w : ∀ (u : ℕ → ℕ) (d : Draw) (t : ℝ), 0 ≤ harm ((G 0).go n u d (0 % 2) 0 sh * c 0) ((G 1).go n u d (1 % 2) 0 sh * c 1) ∧ harm ((G 0).go n u d (0 % 2) 0 sh * c 0) ((G 1).go n u d (1 % 2) 0 sh * c 1) ≤ 2 * t ^ 2 * ((G 0).go n u d (0 % 2) 0 sh * c 0) + 2 * (1 - t) ^ 2 * ((G 1).go n u d (1 % 2) 0 sh * c 1)
  refine ⟨fun u => ⟨r u, (w u · 0 |>.1), le_rfl⟩, fun _ x h p => not_lt.1 fun l => p ?_⟩
  --> x✝ : eff ≠ 0;  x : ℝ;  h : x ≥ y;  p : ¬P3 g1 g2 g3 x
  --> l : rexp (-max (N * (x - y)) 0) < 𝔼 i, Ex fun x => harm ((G 0).go n (pl i) x (0 % 2) 0 sh * c 0) ((G 1).go n (pl i) x (1 % 2) 0 sh * c 1)
  --> ⊢ P3 g1 g2 g3 x
  replace l (t) := l.trans_le (mean_lin (fun _ => r _) (fun p => (s 0 (pl p)).1) (fun p => (s 1 (pl p)).1) fun _ d => (w _ d t).2)
  --> l : ∀ (t : ℝ), rexp (-max (N * (x - y)) 0) < (2 * t ^ 2 * 𝔼 p, Ex fun d => (G 0).go n (pl p) d (0 % 2) 0 sh * c 0) + 2 * (1 - t) ^ 2 * 𝔼 p, Ex fun d => (G 1).go n (pl p) d (1 % 2) 0 sh * c 1
  have m (t) := mul_le_mul_of_nonneg_right ((G t).go_mean (n := n) (t % 2) sh) (c0 t)
  --> m : ∀ (t : ℕ), (𝔼 p, Ex fun x => (G t).go n (pl p) x (t % 2) 0 sh) * c t ≤ 1 / (G t).ZZ * c t
  simp only [Ex_mul_const, ← expect_mul] at l
  --> l : ∀ (t : ℝ), rexp (-max (N * (x - y)) 0) < 2 * t ^ 2 * ((𝔼 i, Ex fun d => (G 0).go n (pl i) d (0 % 2) 0 sh) * c 0) + 2 * (1 - t) ^ 2 * ((𝔼 i, Ex fun d => (G 1).go n (pl i) d (1 % 2) 0 sh) * c 1)
  have o (t) := mul_nonneg (expect_nonneg (s := univ) fun (p : Pool n) _ => Ex_nonneg (@go_nonneg n sh (pl p) 0 (G t) · (t % 2))) (c0 t)
  --> o : ∀ (t : ℕ), 0 ≤ (𝔼 i, Ex fun x => (G t).go n (pl i) x (t % 2) 0 sh) * c t
  have a := o 0; have b := o 1
  --> a : 0 ≤ (𝔼 i, Ex fun x => (G 0).go n (pl i) x (0 % 2) 0 sh) * c 0
  --> b : 0 ≤ (𝔼 i, Ex fun x => (G 1).go n (pl i) x (1 % 2) 0 sh) * c 1
  replace k (a b) := k x h _ a _ b (m 0) (m 1)
  --> k : (𝔼 p, Ex fun x => (G 0).go n (pl p) x (0 % 2) 0 sh) * c 0 > 0 → (𝔼 p, Ex fun x => (G 1).go n (pl p) x (1 % 2) 0 sh) * c 1 > 0 → (𝔼 p, Ex fun x => (G 0).go n (pl p) x (0 % 2) 0 sh) * c 0 + (𝔼 p, Ex fun x => (G 1).go n (pl p) x (1 % 2) 0 sh) * c 1 ≤ 2 * rexp (max (N * (x - y)) 0) * ((𝔼 p, Ex fun x => (G 0).go n (pl p) x (0 % 2) 0 sh) * c 0 * ((𝔼 p, Ex fun x => (G 1).go n (pl p) x (1 % 2) 0 sh) * c 1)) → P3 g1 g2 g3 x
  generalize expect _ _ * c 0 = A, expect _ _ * c 1 = B, max _ (0 : ℝ) = E at a b k l
  --> A B E : ℝ;  a : 0 ≤ A;  b : 0 ≤ B;  k : A > 0 → B > 0 → A + B ≤ 2 * rexp E * (A * B) → P3 g1 g2 g3 x
  --> l : ∀ (t : ℝ), rexp (-E) < 2 * t ^ 2 * A + 2 * (1 - t) ^ 2 * B
  replace l := (l (B / (A + B))).trans_le (c := 2 * A * B / (A + B)) (by
    --> ⊢ 2 * (B / (A + B)) ^ 2 * A + 2 * (1 - B / (A + B)) ^ 2 * B ≤ 2 * A * B / (A + B)
    by_cases z : A + B = 0; simp [z]; /-> z : A + B = 0  ⊢ 2 * B ≤ 0 -/ linarith
    --> z : ¬A + B = 0
    exact le_of_eq (by field_simp; /-> ⊢ B * (B * A + (A + B - B) ^ 2) = B * A * (A + B) -/ ring))
  --> l : rexp (-E) < 2 * A * B / (A + B)
  replace a := a.lt_of_ne (by rintro rfl; simp [(exp_pos _).not_gt] at l); replace b := b.lt_of_ne (by rintro rfl; /-> a : 0 < A;  b : 0 ≤ 0;  k : A > 0 → 0 > 0 → A + 0 ≤ 2 * rexp E * (A * 0) → P3 g1 g2 g3 x;  l : rexp (-E) < 2 * A * 0 / (A + 0)  ⊢ False -/ simp [(exp_pos _).not_gt] at l)
  --> a : 0 < A;  b : 0 < B
  exact k a b (by rw [exp_neg] at l; field_simp at l; /-> l : A + B < rexp E * 2 * A * B  ⊢ A + B ≤ 2 * rexp E * (A * B) -/ linarith)

theorem trial_mean (l : y ≤ z) (h : ¬P3 g1 g2 g3 z) : let a (τ) := 𝔼 p : Pool n, Ex fun d => min (trial n (pl p) d 0 sh τ g1 g2 g3 y N 0) 1
    2 - 2 / (2 - exp (-max (N * (z - y)) 0)) ≤ 1 - a 0 * a 1 := by
  obtain ⟨G, _, c, c0, e, k⟩ := trial_eq g1 g2 g3 y N 0
  --> G : ℕ → Par;  w✝ : ∀ (t : ℕ), (G t).Ok;  c : ℕ → ℝ;  c0 : ∀ (t : ℕ), 0 ≤ c t
  --> e : ∀ (n : ℕ) (u : ℕ → ℕ) (d : Draw) (m sh τ : ℕ), trial n u d m sh τ g1 g2 g3 y N 0 = have v := fun t => (G t).go n u d (t % 2) m sh * c t; if 0 = 0 then v (τ % 2) else harm (v 0) (v 1)
  --> k : ∀ z ≥ y, ∀ a > 0, ∀ b > 0, a ≤ 1 / (G 0).ZZ * c 0 → b ≤ 1 / (G 1).ZZ * c 1 → a + b ≤ 2 * rexp (max (N * (z - y)) 0) * (a * b) → P3 g1 g2 g3 z
  have s (p : Pool n) (t) (f : _ → ℝ) : Dep {4}ᶜ _ := (((G t).go_dep (n := n) (pl p) (t % 2) 0 sh).map f).mono (by grind)
  --> s : ∀ (p : Pool n) (t : ℕ) (f : ℝ → ℝ), Dep {4}ᶜ fun d => f ((G t).go n (pl p) d (t % 2) 0 sh)
  let a (t) := 𝔼 p : Pool n, Ex fun d => min ((G t).go n (pl p) d (t % 2) 0 sh * c t) 1
  simp only [e, if_true]; change _ ≤ 1 - a 0 * a 1
  --> ⊢ 2 - 2 / (2 - rexp (-max (N * (z - y)) 0)) ≤ 1 - a 0 * a 1
  have m (t) : 0 ≤ a t ∧ a t ≤ 1 ∧ a t ≤ 1 / (G t).ZZ * c t := by
    have := c0 t
    --> this : 0 ≤ c t
    grw [← (G t).go_mean (n := n) (t % 2) sh, expect_mul]
    --> ⊢ 0 ≤ a t ∧ a t ≤ 1 ∧ a t ≤ 𝔼 i, (Ex fun x => (G t).go n (pl i) x (t % 2) 0 sh) * c t
    exact ⟨expect_nonneg fun _ _ => Ex_nonneg (by simp [mul_nonneg, c0, go_nonneg]), expect_le univ_nonempty fun p _ => Ex_le (s p t fun x => min (x * _) 1) (by simp),
      expect_le_expect fun p _ => (Ex_mono (s p t fun x => min (x * _) 1) (s p t (· * _)) (by simp)).trans_eq (Ex_mul_const ..)⟩
  obtain ⟨a0, a1, a2⟩ := m 0; obtain ⟨b0, b1, b2⟩ := m 1
  --> a0 : 0 ≤ a 0;  a1 : a 0 ≤ 1;  a2 : a 0 ≤ 1 / (G 0).ZZ * c 0;  b0 : 0 ≤ a 1;  b1 : a 1 ≤ 1
  --> b2 : a 1 ≤ 1 / (G 1).ZZ * c 1
  replace k (x y) := mt (k z l _ x _ y a2 b2) h
  --> k : a 0 > 0 → a 1 > 0 → ¬a 0 + a 1 ≤ 2 * rexp (max (N * (z - y)) 0) * (a 0 * a 1)
  have := one_le_exp (le_max_right (N * (z - y)) 0)
  --> this : 1 ≤ rexp (max (N * (z - y)) 0)
  rw [exp_neg]; clear_value a; generalize exp _ = E at k this
  --> E : ℝ;  k : a 0 > 0 → a 1 > 0 → ¬a 0 + a 1 ≤ 2 * E * (a 0 * a 1);  this : 1 ≤ E
  --> ⊢ 2 - 2 / (2 - E⁻¹) ≤ 1 - a 0 * a 1
  clear * - k this a0 a1 b0 b1
  replace k : 2 * E * (a 0 * a 1) ≤ a 0 + a 1 := by
    obtain x | x := a0.eq_or_lt'; /-> x : a 0 = 0 -/ simpa [x]
    --> x : 0 < a 0
    obtain y | y := b0.eq_or_lt'; /-> y : a 1 = 0 -/ simpa [y]
    --> y : 0 < a 1
    exact le_of_not_ge (k x y)
  rw [sub_le_comm, le_div_iff₀ (by linarith [inv_le_one_of_one_le₀ this])]; field_simp
  --> ⊢ (2 - (1 - a 0 * a 1)) * (2 * E - 1) ≤ 2 * E
  nlinarith [mul_nonneg (sub_nonneg.2 a1) (sub_nonneg.2 b1)]

theorem chain_same (h : Same n sh u v m m') (d g1 g2 g3 y N a b) : chain n u d m sh g1 g2 g3 y N a b = chain n v d m' sh g1 g2 g3 y N a b := by
  unfold chain
  --> ⊢ main.won (trial n u) d m sh g1 g2 g3 y N a b 6 = main.won (trial n v) d m' sh g1 g2 g3 y N a b 6
  induction 6 with unfold main.won
  | zero => simp
  --> k : ℕ
  --> ih : main.won (trial n u) d m sh g1 g2 g3 y N a b k = main.won (trial n v) d m' sh g1 g2 g3 y N a b k
  --> ⊢ (long)
  | succ k ih => simp only [Nat.add_sub_cancel, ih, trial_same h]

theorem chain_mean (sh g1 g2 g3 y N a b) : (∀ u, Var (chain n u · 0 sh g1 g2 g3 y N a b)) ∧
    ∀ z ≥ y, ¬P3 g1 g2 g3 z → 𝔼 p : Pool n, Ex (chain n (pl p) · 0 sh g1 g2 g3 y N a b) ≤ exp (-max (N * (z - y)) 0) := by
  choose t m using fun k => trial_est (n := n) g1 g2 g3 y N (effort a (k + 1) + 1) sh 0
  --> t : ∀ (k : ℕ) (u : ℕ → ℕ), Var fun x => trial n u x 0 sh 0 g1 g2 g3 y N (effort a (k + 1) + 1)
  --> m : ∀ (k : ℕ), effort a (k + 1) + 1 ≠ 0 → ∀ z ≥ y, ¬P3 g1 g2 g3 z → (𝔼 p, Ex fun x => trial n (pl p) x 0 sh 0 g1 g2 g3 y N (effort a (k + 1) + 1)) ≤ rexp (-max (N * (z - y)) 0)
  replace t (u k) := ((t k u).part k).mul (b := 9 / 10 ^ (k + 1)) (by positivity)
  --> t : ∀ (u : ℕ → ℕ) (k : ℕ), Est (fun d => trial n u (part d k) 0 sh 0 g1 g2 g3 y N (effort a (k + 1) + 1) * (9 / 10 ^ (k + 1))) ((Ex …) * (9 / 10 ^ (k + 1)))
  have s (u) := (stop_sum (g := fun k d => main.won (trial n u) d 0 sh g1 g2 g3 y N a b k) (fun x => retry g1 g2 g3 y N (x / a) b = 0) (fun _ => by rw [main.won]; /-> u : ℕ → ℕ;  x✝ : Draw  ⊢ (if 0 = 0 then 0 else if retry g1 g2 g3 y N (main.won (trial n u) x✝ 0 sh g1 g2 g3 y N a b (0 - 1) / a) b = 0 then main.won (trial n u) x✝ 0 sh g1 g2 g3 y N a b (0 - 1) else main.won (trial n u) x✝ 0 sh g1 g2 g3 y N a b (0 - 1) + trial n u (part x✝ (0 - 1)) 0 sh 0 g1 g2 g3 y N (effort a 0 + 1) * (9 / ↑(10 ^ 0))) = 0 -/ simp)
    (fun _ _ => by rw [main.won]; simp) (t u · |>.1) (t u · |>.2) 6).2
  --> s : ∀ (u : ℕ → ℕ), Est (fun d => main.won (trial n u) d 0 sh g1 g2 g3 y N a b 6) (∑ k ∈ range 6, Ex fun d => trial n u (part d k) 0 sh 0 g1 g2 g3 y N (effort a (k + 1) + 1) * (9 / 10 ^ (k + 1)))
  refine ⟨fun u => ⟨(s u).1, (s u).2, le_rfl⟩, fun z l p => (expect_le_expect fun _ _ => (s _).3.trans (sum_le_sum fun _ _ => (t ..).3)).trans ?_⟩
  --> z : ℝ;  l : z ≥ y;  p : ¬P3 g1 g2 g3 z
  --> ⊢ 𝔼 i, ∑ i_1 ∈ range 6, (Ex fun x => trial n (pl i) x 0 sh 0 g1 g2 g3 y N (effort a (i_1 + 1) + 1)) * (9 / 10 ^ (i_1 + 1)) ≤ rexp (-max (N * (z - y)) 0)
  simp only [expect_sum_comm, ← expect_mul]
  --> ⊢ ∑ x ∈ range 6, (𝔼 i, Ex fun x_1 => trial n (pl i) x_1 0 sh 0 g1 g2 g3 y N (effort a (x + 1) + 1)) * (9 / 10 ^ (x + 1)) ≤ rexp (-max (N * (z - y)) 0)
  grw [m _ (by simp) z l p, ← mul_sum]; /-> ⊢ rexp (-max (N * (z - y)) 0) * ∑ i ∈ range 6, 9 / 10 ^ (i + 1) ≤ rexp (-max (N * (z - y)) 0) -/ exact mul_le_of_le_one_right (exp_nonneg _) (by norm_num [sum_range_succ])

theorem chain_est (g1 g2 g3 y N a b) : ∃ T, Est (chain n 0 · 0 0 g1 g2 g3 y N a b) T ∧ ∀ z ≥ y, ¬P3 g1 g2 g3 z → T ≤ exp (-max (N * (z - y)) 0) :=
  have h := chain_mean (n := n) 0 g1 g2 g3 y N a b
  ⟨_, h.1 0, by simpa only [fun p : Pool n => @chain_same n 0 (pl p) 0 0 0 _ (absurd · zero_ne_one), Fintype.expect_const] using h.2⟩

def duoMean (n) (f : (ℕ → ℕ) → Draw → ℕ → ℕ → ℕ → ℝ) (sh) := (𝔼 p : Pool n, Ex (f (pl p) · 0 sh 0)) * 𝔼 p : Pool n, Ex (f (pl p) · 0 sh 1)

structure Soft (n : ℕ) (P : ℝ → Prop) (y N : ℝ) (f : (ℕ → ℕ) → Draw → ℕ → ℕ → ℕ → ℝ) : Prop where
  same : ∀ {sh u v m m'}, Same n sh u v m m' → ∀ d τ, f u d m sh τ = f v d m' sh τ
  sim : ∀ u sh τ, Sim (f u · 0 sh τ)
  mem : ∀ u d m sh τ, 0 ≤ f u d m sh τ ∧ f u d m sh τ ≤ 1
  le : ∀ sh, ∀ z ≥ y, ¬P z → evidence (N * (z - y)) ≤ 1 - duoMean n f sh

theorem Soft.map {P Q f x M} (h : Soft n P x M f) (φ : ℝ → ℝ) (a : ∀ z, P (φ z) → Q z) (b : ∀ z ≥ y, x ≤ φ z ∧ M * (φ z - x) = N * (z - y)) : Soft n Q y N f :=
  ⟨h.1, h.2, h.3, fun sh z l n => (b z l).2 ▸ h.4 sh _ (b z l).1 (mt (a z) n)⟩

theorem soft_const {P} (c) [Decidable c] (h : c → ∀ z ≥ y, P z) : Soft n P y N fun _ _ _ _ _ => if c then 1 else 0 := by
  split_ifs with k <;> refine ⟨by simp, by simp [Dep.const], by simp, fun _ z l p => ?_⟩
  --> k : c;  z : ℝ;  l : z ≥ y;  p : ¬P z
  --> ⊢ evidence (N * (z - y)) ≤ 1 - duoMean n (fun x x_1 x_2 x_3 x_4 => 1) x✝
  · cases p (h k z l)
  --> k : ¬c;  z : ℝ;  l : z ≥ y;  p : ¬P z
  --> ⊢ evidence (N * (z - y)) ≤ 1 - duoMean n (fun x x_1 x_2 x_3 x_4 => 0) x✝
  have := exp_le_one_iff.2 (neg_nonpos.2 (le_max_right (N * (z - y)) 0))
  --> this : rexp (-max (N * (z - y)) 0) ≤ 1
  simpa [evidence, duoMean] using mul_le_one₀ (sub_le_comm.1 ((by norm_num : (2 - 1 : ℝ) ≤ 1).trans ((one_le_div (sub_pos.2 (this.trans_lt one_lt_two))).2 (sub_le_self _ (exp_nonneg _)))))
    (sub_nonneg.2 (div_le_one_of_le₀ (this.trans (by simp)) (by positivity : 0 ≤ (hurdle + 1 : ℝ)))) (sub_le_self _ (by positivity))

theorem liquid_tests (g1 g2 g3 y N) : Soft n (P3 g1 g2 g3) y N (liquid n · · · · · g1 g2 g3 y N) := by
  choose T s l using chain_est (n := n) g1 g2 g3 y N (hurdle + 1 : ℕ)
  --> T : ℝ → ℝ;  s : ∀ (b : ℝ), Est (fun x => chain n 0 x 0 0 g1 g2 g3 y N (↑(hurdle + 1)) b) (T b)
  --> l : ∀ (b z : ℝ), z ≥ y → ¬P3 g1 g2 g3 z → T b ≤ rexp (-max (N * (z - y)) 0)
  let F (v d) := if retry g1 g2 g3 y N v 1 = 0 then v else v + (1 - v) * min (chain n 0 (part d 1) 0 0 g1 g2 g3 y N (hurdle + 1 : ℕ) (1 - v) / (hurdle + 1 : ℕ)) 1
  simp only [show ∀ u d m sh τ, liquid n u d m sh τ g1 g2 g3 y N = F (min (trial n u (part d 0) m sh τ g1 g2 g3 y N 0) 1) d from fun u _ _ _ _ => by rw [liquid, @chain_same n 0 u 0 0 0 _ (absurd · zero_ne_one)]]
  --> ⊢ Soft n (P3 g1 g2 g3) y N fun x1 x2 x3 x4 x5 => F (min (trial n x1 (part x2 0) x3 x4 x5 g1 g2 g3 y N 0) 1) x2
  have t (u sh τ) := ((trial_est (n := n) g1 g2 g3 y N 0 sh τ).1 u).1.map (min · 1)
  --> t : ∀ (u : ℕ → ℕ) (sh τ : ℕ), Dep Set.univ fun d => min (trial n u d 0 sh τ g1 g2 g3 y N 0) 1
  have f (v) : Dep {1} (F v) := .ite _ (.const _) (((s _).1.at 1).map fun x => _ + _ * min (x / _) 1)
  have mem (u d m sh τ) : F (min (trial n u (part d 0) m sh τ g1 g2 g3 y N 0) 1) d ∈ Set.Icc 0 1 := by
    obtain ⟨G, _, c, c0, e, -⟩ := trial_eq g1 g2 g3 y N 0
    --> G : ℕ → Par;  w✝ : ∀ (t : ℕ), (G t).Ok;  c : ℕ → ℝ;  c0 : ∀ (t : ℕ), 0 ≤ c t
    --> e : ∀ (n : ℕ) (u : ℕ → ℕ) (d : Draw) (m sh τ : ℕ), trial n u d m sh τ g1 g2 g3 y N 0 = have v := fun t => (G t).go n u d (t % 2) m sh * c t; if 0 = 0 then v (τ % 2) else harm (v 0) (v 1)
    suffices ∀ v ≥ 0, v ≤ 1 → 0 ≤ F v d ∧ F v d ≤ 1 from this _ (by simp [e, mul_nonneg, c0, go_nonneg]) (by simp)
    --> ⊢ ∀ v ≥ 0, v ≤ 1 → 0 ≤ F v d ∧ F v d ≤ 1
    intro v a b; have := sub_nonneg.2 b; have := (s (1 - v)).2 (part d 1)
    --> v : ℝ;  a : v ≥ 0;  b : v ≤ 1;  this✝ : 0 ≤ 1 - v
    --> this : 0 ≤ chain n 0 (part d 1) 0 0 g1 g2 g3 y N (↑(hurdle + 1)) (1 - v)
    unfold F; split; /-> h✝ : retry g1 g2 g3 y N v 1 = 0  ⊢ 0 ≤ v ∧ v ≤ 1 -/ exacts [⟨a, b⟩, ⟨by positivity, by grw [min_le_right]; /-> h✝ : ¬retry g1 g2 g3 y N v 1 = 0  ⊢ v + (1 - v) * 1 ≤ 1 -/ simp⟩]
  refine ⟨fun h _ _ => by simp only [trial_same h], fun _ _ _ => ((t ..).at 0).sim.bind F (f · |>.sim), mem, fun sh z a b => ?_⟩
  --> sh : ℕ;  z : ℝ;  a : z ≥ y;  b : ¬P3 g1 g2 g3 z
  --> ⊢ evidence (N * (z - y)) ≤ 1 - duoMean n (fun x1 x2 x3 x4 x5 => …) sh
  have e := exp_le_one_iff.2 (neg_nonpos.2 (le_max_right (N * (z - y)) 0))
  --> e : rexp (-max (N * (z - y)) 0) ≤ 1
  replace s (v) := (s v).mono (l v z a b)
  --> s : ∀ (v : ℝ), Est (fun x => chain n 0 x 0 0 g1 g2 g3 y N (↑(hurdle + 1)) v) (rexp (-max (N * (z - y)) 0))
  have e0 := div_nonneg (s 0).nonneg (hurdle + 1).cast_nonneg
  --> e0 : 0 ≤ rexp (-max (N * (z - y)) 0) / ↑(hurdle + 1)
  replace e := sub_nonneg.2 (div_le_one_of_le₀ (e.trans (by simp)) (hurdle + 1).cast_nonneg)
  --> e : 0 ≤ 1 - rexp (-max (N * (z - y)) 0) / ↑(hurdle + 1)
  refine (mul_le_mul_of_nonneg_right (trial_mean (n := n) (sh := sh) a b) e).trans (le_sub_comm.1 ?_)
  --> ⊢ … ≤ 1 - (1 - (fun τ => 𝔼 p, Ex fun d => min (trial n (pl p) d 0 sh τ g1 g2 g3 y N 0) 1) 0 * (fun τ => 𝔼 p, Ex fun d => min (trial n (pl p) d 0 sh τ g1 g2 g3 y N 0) 1) 1) * (1 - rexp (-max (N * (z - y)) 0) / ↑(hurdle + 1))
  generalize exp _ = E at s e e0 ⊢
  --> E : ℝ;  s : ∀ (v : ℝ), Est (fun x => chain n 0 x 0 0 g1 g2 g3 y N (↑(hurdle + 1)) v) E
  --> e : 0 ≤ 1 - E / ↑(hurdle + 1);  e0 : 0 ≤ E / ↑(hurdle + 1)  ⊢ … ≤ 1 - … * (1 - E / ↑(hurdle + 1))
  have k (v) (h : 0 ≤ 1 - v) : Ex (F v) ≤ 1 - (1 - v) * (1 - E / (hurdle + 1 : ℕ)) := by
    replace s := (((s (1 - v)).part 1).mul (b := (hurdle + 1 : ℕ)⁻¹) (by positivity)).smul h
    --> s : Est (fun d => (1 - v) * (chain n 0 (part d 1) 0 0 g1 g2 g3 y N (↑(hurdle + 1)) (1 - v) * (↑(hurdle + 1))⁻¹)) ((1 - v) * (E * (↑(hurdle + 1))⁻¹))
    grw [Ex_mono (f v) (s.1.map (v + ·)), Ex_add (.const (S := ∅) v) s.1, s.3, Ex_const]; /-> ⊢ v + (1 - v) * (E * (↑(hurdle + 1))⁻¹) ≤ 1 - (1 - v) * (1 - E / ↑(hurdle + 1)) -/ exact le_of_eq (by ring)
    --> ⊢ ∀ (d : Draw), F v d ≤ v + (1 - v) * (chain n 0 (part d 1) 0 0 g1 g2 g3 y N (↑(hurdle + 1)) (1 - v) * (↑(hurdle + 1))⁻¹)
    intro d; unfold F; split; exact le_add_of_nonneg_right (s.2 d); grw [min_le_left]; /-> d : Draw;  h✝ : ¬retry g1 g2 g3 y N v 1 = 0  ⊢ v + (1 - v) * (… / ↑(hurdle + 1)) ≤ v + (1 - v) * (chain n 0 (part d 1) 0 0 g1 g2 g3 y N (↑(hurdle + 1)) (1 - v) * (↑(hurdle + 1))⁻¹) -/ rfl
  generalize E / _ = η at e e0 k ⊢
  --> η : ℝ;  e : 0 ≤ 1 - η;  e0 : 0 ≤ η;  k : ∀ (v : ℝ), 0 ≤ 1 - v → Ex (F v) ≤ 1 - (1 - v) * (1 - η)
  --> ⊢ … ≤ 1 - … * (1 - η)
  let A (τ) := 𝔼 p : Pool n, Ex fun d => min (trial n (pl p) d 0 sh τ g1 g2 g3 y N 0) 1
  have a (τ) : 0 ≤ 1 - A τ := sub_nonneg.2 (expect_le univ_nonempty fun _ _ => Ex_le (t ..) (by simp))
  suffices h : ∀ τ, 𝔼 p : Pool n, Ex (fun d => F (min (trial n (pl p) (part d 0) 0 sh τ g1 g2 g3 y N 0) 1) d) ≤ 1 - (1 - A τ) * (1 - η) by
    --> h : ∀ (τ : ℕ), (𝔼 p, Ex fun d => F (min (trial n (pl p) (part d 0) 0 sh τ g1 g2 g3 y N 0) 1) d) ≤ 1 - (1 - A τ) * (1 - η)
    have o (τ) := expect_nonneg (s := univ) fun (p : Pool n) _ => Ex_nonneg (mem (pl p) · 0 sh τ |>.1)
    --> o : ∀ (τ : ℕ), 0 ≤ 𝔼 i, Ex fun x => F (min (trial n (pl i) (part x 0) 0 sh τ g1 g2 g3 y N 0) 1) x
    refine (mul_le_mul (h 0) (h 1) (o 1) ((o 0).trans (h 0))).trans (show _ ≤ 1 - (1 - A 0 * A 1) * _ from ?_)
    --> ⊢ (1 - (1 - A 0) * (1 - η)) * (1 - (1 - A 1) * (1 - η)) ≤ 1 - (1 - A 0 * A 1) * (1 - η)
    linarith only [mul_nonneg (mul_nonneg (a 0) (a 1)) (mul_nonneg e e0)]
  refine fun τ => (expect_le_expect (g := fun p => 1 - (1 - Ex fun d => min (trial n (pl p) d 0 sh τ g1 g2 g3 y N 0) 1) * (1 - η)) fun p _ => ?_).trans
    (by simp [expect_sub_distrib, ← expect_mul, A])
  --> τ : ℕ;  p : Pool n;  x✝ : p ∈ univ
  --> ⊢ (Ex …) ≤ 1 - (1 - Ex fun d => min (trial n (pl p) d 0 sh τ g1 g2 g3 y N 0) 1) * (1 - η)
  specialize t (pl p) sh τ
  --> t : Dep Set.univ fun d => min (trial n (pl p) d 0 sh τ g1 g2 g3 y N 0) 1
  grw [Ex_bind (t.at 0) F f (by simp), Ex_part (t.map (Ex <| F ·)), Ex_mono (t.map (Ex <| F ·)) (t.map fun v => 1 - (1 - v) * _) fun _ => k _ (by simp),
    Ex_const_sub (t.map fun v => (1 - v) * _), Ex_mul_const, Ex_const_sub t]

theorem ronkin_ok (h : ronkin g1 g2 g3 ≤ 1) : 0 ≤ g1 → 0 ≤ g2 → 0 ≤ g3 → P3 g1 g2 g3 0 :=
  frozen (@gapped g1 g2 g3 8192 (by simp) (by simpa only [ronkin, cosine, Nat.cast_ofNat] using h)).choose_spec

theorem bound_tests (y N) (_ : 0 ≤ g1) (_ : 0 ≤ g2) (_ : 0 ≤ g3) : Soft n (P3 g1 g2 g3) y N (bound n · · · · · g1 g2 g3 y N) := by
  unfold bound
  generalize shift .. = s, gap .. = t
  --> s t : ℕ  ⊢ (long)
  by_cases a : s = 0; /-> a : s = 0  ⊢ (long) -/ simpa only [a, if_true] using liquid_tests ..
  --> a : ¬s = 0  ⊢ (long)
  generalize hu : (t / 16777216 : ℝ) = u, hv : (s / 16777216 : ℝ) = v
  --> u v : ℝ;  hu : ↑t / 16777216 = u;  hv : ↑s / 16777216 = v
  --> ⊢ Soft n (P3 g1 g2 g3) y N fun x1 x2 x3 x4 x5 => if s = 0 then liquid n x1 x2 x3 x4 x5 g1 g2 g3 y N else if 1 < ronkin (g1 + u) (g2 + u) (g3 + u) then 0 else if t = 0 then ↑(if 0 ≤ y then 1 else 0) else liquid n x1 x2 x3 x4 x5 (g1 - v) (g2 - v) (g3 - v) (y / (u / (u + v))) (N * (u / (u + v)))
  by_cases b : 1 < ronkin (g1 + u) (g2 + u) (g3 + u) <;> simp only [a, b, if_true, if_false]
  --> b : 1 < ronkin (g1 + u) (g2 + u) (g3 + u)  ⊢ Soft n (P3 g1 g2 g3) y N fun x1 x2 x3 x4 x5 => 0
  · simpa using soft_const False nofun
  --> b : ¬1 < ronkin (g1 + u) (g2 + u) (g3 + u)  ⊢ Soft n (P3 g1 g2 g3) y N fun x1 x2 x3 x4 x5 => …
  have f := ronkin_ok (not_lt.1 b) (hu ▸ by positivity) (hu ▸ by positivity) (hu ▸ by positivity)
  --> f : P3 (g1 + u) (g2 + u) (g3 + u) 0
  by_cases c : t = 0 <;> simp only [c, if_true, if_false]
  --> c : t = 0  ⊢ Soft n (P3 g1 g2 g3) y N fun x1 x2 x3 x4 x5 => ↑(if 0 ≤ y then 1 else 0)
  · simpa using soft_const (0 ≤ y) fun h z l => f.mono (h.trans l) (by simp [← hu, c]) (by simp [← hu, c]) (by simp [← hu, c])
  --> c : ¬t = 0  ⊢ Soft n (P3 g1 g2 g3) y N fun x1 x2 x3 x4 x5 => …
  have : 0 < u := hu ▸ by positivity
  have : 0 < v := hv ▸ by positivity
  have k (z) (h : P3 (g1 - v) (g2 - v) (g3 - v) (z / (u / (u + v)))) : P3 g1 g2 g3 z :=
    (PB.mix f (l := u / (u + v)) h (by positivity) (by field_simp; linarith) (by simp [all4]; and_intros <;> field_simp <;> ring)).mono (fun _ => le_rfl) (by simp; field_simp; /-> z : ℝ;  h : P3 (g1 - v) (g2 - v) (g3 - v) (z / (u / (u + v)))  ⊢ z ≤ z -/ rfl)
  exact (liquid_tests ..).map _ k fun _ _ => ⟨by gcongr, by field_simp⟩

end
end SP
end

section -- C.Dual

/-! The upper bound that a divergence-free field gives. -/
namespace SP
open Finset Real
noncomputable section

theorem surface {L M : ℕ} (LM : L ≤ M) (h : {h : Fin L × Fin L × Fin L → Fin (L + 1) // Antitone h}) : ∃ G : (Fin 4 → ℤ) → ℤ,
    (∀ x y s, (∀ i, x i ≤ y i + s) → G x ≤ G y + s) ∧ (∀ (x : Fin 4 → ℤ) i j, (∀ k, x k ≤ M) → x i = 0 → x j = M → G x = 1) ∧
    ∀ (a b c : Fin L) (e : ℕ), G ![a, b, c, e] ≤ 0 ↔ e < h.1 (a, b, c) := by
  let I (x : Fin 4 → ℤ) (s) := (∀ i, x i < M + s) ∧ ((∃ i, x i < s) ∨
    ∃ p, x 3 < h.1 p + s ∧ x 0 ≤ p.1 + s ∧ x 1 ≤ p.2.1 + s ∧ x 2 ≤ p.2.2 + s)
  have m {x y s t} (k : I y t) (l : ∀ i, x i - s ≤ y i - t) : I x s :=
    ⟨fun i => by linarith [l i, k.1 i], k.2.imp (.imp fun i _ => by linarith [l i]) (.imp fun _ _ => by rw [all4] at l; /-> x y : Fin 4 → ℤ;  s t : ℤ;  k : I y t;  l : x 0 - s ≤ y 0 - t ∧ x 1 - s ≤ y 1 - t ∧ x 2 - s ≤ y 2 - t ∧ x 3 - s ≤ y 3 - t;  x✝¹ : Fin L × Fin L × Fin L;  x✝ : y 3 < ↑↑(↑h x✝¹) + t ∧ y 0 ≤ ↑↑x✝¹.1 + t ∧ y 1 ≤ ↑↑x✝¹.2.1 + t ∧ y 2 ≤ ↑↑x✝¹.2.2 + t  ⊢ x 3 < ↑↑(↑h x✝¹) + s ∧ x 0 ≤ ↑↑x✝¹.1 + s ∧ x 1 ≤ ↑↑x✝¹.2.1 + s ∧ x 2 ≤ ↑↑x✝¹.2.2 + s -/ omega)⟩
  choose G a b using fun x => Int.exists_least_of_bdd (P := I x) ⟨x 0 - M, fun _ k => by linarith [k.1 0]⟩
    (by obtain ⟨i, k⟩ := Finite.exists_max x; /-> x : Fin 4 → ℤ;  i : Fin 4;  k : ∀ (x_1 : Fin 4), x x_1 ≤ x i  ⊢ ∃ z, I x z -/ exact ⟨x i + 1, fun j => by linarith [k j], .inl ⟨i, by simp⟩⟩)
  --> G : (Fin 4 → ℤ) → ℤ;  a : ∀ (x : Fin 4 → ℤ), I x (G x)
  --> b : ∀ (x : Fin 4 → ℤ) (z : ℤ), I x z → G x ≤ z
  refine ⟨G, fun x y s k => b _ _ (m (a y) fun i => by linarith [k i]), fun x i j k _ _ =>
    (b _ _ ⟨fun i => by linarith [k i], .inl ⟨i, by omega⟩⟩).antisymm (by linarith [(a x).1 j]), fun x y z e => ⟨fun k => ?_,
    fun k => b _ _ ⟨by simp [all4]; omega, .inr ⟨(x, y, z), by simpa⟩⟩⟩⟩
  --> x y z : Fin L;  e : ℕ;  k : G ![↑↑x, ↑↑y, ↑↑z, ↑e] ≤ 0  ⊢ e < ↑(↑h (x, y, z))
  obtain ⟨i, l⟩ | ⟨p, l⟩ := (a ![x, y, z, e]).2
  --> i : Fin 4;  l : ![↑↑x, ↑↑y, ↑↑z, ↑e] i < G ![↑↑x, ↑↑y, ↑↑z, ↑e]
  · fin_cases i <;> simp at l <;> omega
  --> p : Fin L × Fin L × Fin L
  --> l : ![↑↑x, ↑↑y, ↑↑z, ↑e] 3 < ↑↑(↑h p) + G ![↑↑x, ↑↑y, ↑↑z, ↑e] ∧ ![↑↑x, ↑↑y, ↑↑z, ↑e] 0 ≤ ↑↑p.1 + G ![↑↑x, ↑↑y, ↑↑z, ↑e] ∧ ![↑↑x, ↑↑y, ↑↑z, ↑e] 1 ≤ ↑↑p.2.1 + G ![↑↑x, ↑↑y, ↑↑z, ↑e] ∧ ![↑↑x, ↑↑y, ↑↑z, ↑e] 2 ≤ ↑↑p.2.2 + G ![↑↑x, ↑↑y, ↑↑z, ↑e]
  · simp at l; have := @h.2 (x, y, z) p (by simp [Prod.le_def]; omega); /-> l : ↑e < ↑↑(↑h p) + G ![↑↑x, ↑↑y, ↑↑z, ↑e] ∧ ↑↑x ≤ ↑↑p.1 + G ![↑↑x, ↑↑y, ↑↑z, ↑e] ∧ ↑↑y ≤ ↑↑p.2.1 + G ![↑↑x, ↑↑y, ↑↑z, ↑e] ∧ ↑↑z ≤ ↑↑p.2.2 + G ![↑↑x, ↑↑y, ↑↑z, ↑e];  this : ↑h p ≤ ↑h (x, y, z) -/ omega

theorem count_le_FE {L M : ℕ} (LM : L ≤ M) {e} (h : ∀ t : Pt → ℤ, (∀ (u : Pt) i, (∀ j, u j ≤ M) → u i = M → t u = 1) → En (cube 0 M) e t = 0) :
    log (Problem.count L) ≤ 4 * FE (cube 0 M) e := by
  classical
  choose G mono one spec using surface LM
  --> G : { h // Antitone h } → (Fin 4 → ℤ) → ℤ
  --> mono : ∀ (h : { h // Antitone h }) (x y : Fin 4 → ℤ) (s : ℤ), (∀ (i : Fin 4), x i ≤ y i + s) → G h x ≤ G h y + s
  --> one : ∀ (h : { h // Antitone h }) (x : Fin 4 → ℤ) (i j : Fin 4), (∀ (k : Fin 4), x k ≤ ↑M) → x i = 0 → x j = ↑M → G h x = 1
  --> spec : ∀ (h : { h // Antitone h }) (a b c : Fin L) (e : ℕ), G h ![↑↑a, ↑↑b, ↑↑c, ↑e] ≤ 0 ↔ e < ↑(↑h (a, b, c))
  let t (h f u) := G h fun i => ext4 u (Equiv.swap f 3 i)
  have l (h f) : Lip (t h f) := fun u i => by
    --> h : { h // Antitone h };  f : Fin 4;  u : Pt;  i : Fin 4  ⊢ 0 ≤ inc (t h f) u i
    rw [inc, sub_add_eq_add_sub, sub_nonneg]; /-> ⊢ t h f u ≤ t h f (u + E i) + cc i -/ exact mono _ _ _ _ fun j => by simp [ext4_E]; /-> j : Fin 4  ⊢ ext4 u ((Equiv.swap f 3) j) ≤ ext4 u ((Equiv.swap f 3) j) + ((if (Equiv.swap f 3) j = i then 1 else 0) - cc i) + cc i -/ omega
  have o (h f) (u : Pt) (i) (a : ∀ j, u j ≤ M) (b : u i = M) : t h f u = 1 := one _ _ f (Equiv.swap f 3 i.castSucc)
    (fun _ => (show ∀ k, ext4 u k ≤ M by simp [all4, ext4, a]) _) (by simp [ext4]) (by simp [← b]; /-> h : { h // Antitone h };  f : Fin 4;  u : Pt;  i : Fin 3;  a : ∀ (j : Fin 3), u j ≤ ↑M;  b : u i = ↑M  ⊢ ext4 u i.castSucc = u i -/ fin_cases i <;> rfl)
  let s := {P ∈ pats (cube 0 M) | ∑ p ∈ P, e p.1 p.2 = 0}
  have a : #s ≤ exp (FE (cube 0 M) e) := by rw [natCast_card_filter, exp_FE]; gcongr; /-> a : Finset (Pt × Fin 4);  a✝ : a ∈ pats (cube 0 ↑M)  ⊢ (if ∑ p ∈ a, e p.1 p.2 = 0 then 1 else 0) ≤ rexp (-∑ p ∈ a, e p.1 p.2) -/ split <;> simp only [*, neg_zero, exp_zero, le_refl, exp_nonneg]
  grw [log_le_iff_le_exp (mod_cast count_pos L), ← Nat.cast_ofNat, exp_nat_mul, ← a]
  --> ⊢ ↑(Problem.count L) ≤ ↑(#s) ^ 4
  norm_cast
  --> ⊢ Problem.count L ≤ #s ^ 4
  refine (Nat.card_le_card_of_injective (β := Fin 4 → s) (fun a f => ⟨_, mem_filter.2
    ⟨mem_pats.2 ⟨_, l a f, rfl⟩, ((l a f).en e).trans (h _ (o a f))⟩⟩) fun a b k => ?_).trans_eq (by simp)
  --> a b : { h // Antitone h }
  --> k : (fun a f => ⟨patt (cube 0 ↑M) (t a f), ⋯⟩) a = (fun a f => ⟨patt (cube 0 ↑M) (t a f), ⋯⟩) b
  --> ⊢ a = b
  replace k (f) (n : ℕ) (u : Pt) (c : u 0 + n = M ∧ 0 ≤ u 0 ∧ 0 ≤ u 1 ∧ 0 ≤ u 2 ∧ u 1 < M ∧ u 2 < M) : t a f u = t b f u := by
    induction n generalizing u with
    --> c : u 0 + ↑0 = ↑M ∧ 0 ≤ u 0 ∧ 0 ≤ u 1 ∧ 0 ≤ u 2 ∧ u 1 < ↑M ∧ u 2 < ↑M
    | zero => rw [o _ _ u 0, o _ _ u 0] <;> (try rw [all3]) <;> omega
    | succ n ih =>
      --> ih : ∀ (u : Pt), u 0 + ↑n = ↑M ∧ 0 ≤ u 0 ∧ 0 ≤ u 1 ∧ 0 ≤ u 2 ∧ u 1 < ↑M ∧ u 2 < ↑M → t a f u = t b f u
      --> c : u 0 + ↑(n + 1) = ↑M ∧ 0 ≤ u 0 ∧ 0 ≤ u 1 ∧ 0 ≤ u 2 ∧ u 1 < ↑M ∧ u 2 < ↑M
      have := ih (u + E 0) (by simp [E, -Matrix.add_cons]; /-> ⊢ u 0 + 1 + ↑n = ↑M ∧ 0 ≤ u 0 + 1 ∧ 0 ≤ u 1 ∧ 0 ≤ u 2 ∧ u 1 < ↑M ∧ u 2 < ↑M -/ omega)
      --> this : t a f (u + E 0) = t b f (u + E 0)
      have := ((l a f).patt (l b f)).1 congr(($k f).1) u (by simp [all3]; omega) 0
      --> this : inc (t a f) u 0 = inc (t b f) u 0
      simp only [inc] at this; /-> this : t a f (u + E 0) - t a f u + cc 0 = t b f (u + E 0) - t b f u + cc 0 -/ omega
  replace k (x : Fin 4 → ℤ) (c : ∀ i, 0 ≤ x i ∧ x i < M) : G a x = G b x := by
    obtain ⟨f, m⟩ := Finite.exists_min x
    --> f : Fin 4;  m : ∀ (x_1 : Fin 4), x f ≤ x x_1
    have e (a) : G a x = t a f (pr3 (x ∘ Equiv.swap f 3)) + x f :=
      (mono _ _ _ _ (by simp)).antisymm (le_add_neg_iff_add_le.1 (mono _ _ _ _ (by simp)))
    rw [e, e, k f (M - pr3 (x ∘ Equiv.swap f 3) 0).toNat]
    --> ⊢ pr3 (x ∘ ⇑(Equiv.swap f 3)) 0 + ↑(↑M - pr3 (x ∘ ⇑(Equiv.swap f 3)) 0).toNat = ↑M ∧ 0 ≤ pr3 (x ∘ ⇑(Equiv.swap f 3)) 0 ∧ 0 ≤ pr3 (x ∘ ⇑(Equiv.swap f 3)) 1 ∧ 0 ≤ pr3 (x ∘ ⇑(Equiv.swap f 3)) 2 ∧ pr3 (x ∘ ⇑(Equiv.swap f 3)) 1 < ↑M ∧ pr3 (x ∘ ⇑(Equiv.swap f 3)) 2 < ↑M
    replace c (i) : x i - x f < M := by linarith [(c i).2, (c f).1]
    simp [pr3, m, c, (c _).le, -tsub_le_iff_right]
  ext ⟨x, y, z⟩
  --> x y z : Fin L  ⊢ ↑(↑a (x, y, z)) = ↑(↑b (x, y, z))
  have this (e) (_ : e < L) : e < a.1 (x, y, z) ↔ e < b.1 (x, y, z) := by rw [← spec, ← spec, k]; simp [all4]; /-> ⊢ ↑x < M ∧ ↑y < M ∧ ↑z < M ∧ e < M -/ omega
  have := And.intro (this (a.1 (x, y, z))) (this (b.1 (x, y, z))); /-> this : (↑(↑a (x, y, z)) < L → (↑(↑a (x, y, z)) < ↑(↑a (x, y, z)) ↔ ↑(↑a (x, y, z)) < ↑(↑b (x, y, z)))) ∧ (↑(↑b (x, y, z)) < L → (↑(↑b (x, y, z)) < ↑(↑a (x, y, z)) ↔ ↑(↑b (x, y, z)) < ↑(↑b (x, y, z)))) -/ omega

/-- The half cell that `x` is in, when cells of length `l` are cut at `j`. -/
def piece (l j x : ℕ) := x / l + (x + 1 + j) / l

theorem piece_div {l j} (h : j < l) (x) : piece l j x / 2 = x / l ∧ (piece l j x + 1) / 2 = (x + 1 + j) / l := by
  have : x / l ≤ (x + 1 + j) / l := by gcongr; /-> ⊢ x ≤ x + 1 + j -/ omega
  have : (x + 1 + j) / l ≤ x / l + 1 := by rw [← Nat.add_div_right _ (by omega)]; gcongr 1; /-> ⊢ x + 1 + j ≤ x + l -/ omega
  unfold piece; /-> ⊢ (x / l + (x + 1 + j) / l) / 2 = x / l ∧ (x / l + (x + 1 + j) / l + 1) / 2 = (x + 1 + j) / l -/ omega

theorem piece_sum (n l) (f : ℕ → ℝ) (h : ∀ c, 0 ≤ f c) :
    ∑ j ∈ range l, ∑ x ∈ range (n * l), f (piece l j x) ≤ l * (l + 1) / 2 * ∑ c ∈ range (2 * n), f c := by
  rw [sum_comm, sum_blocks, mul_comm 2, sum_blocks, mul_sum]
  --> ⊢ ∑ t ∈ range n, ∑ w ∈ range l, ∑ x ∈ range l, f (piece l x (t * l + w)) ≤ ∑ i ∈ range n, ↑l * (↑l + 1) / 2 * ∑ w ∈ range 2, f (i * 2 + w)
  gcongr with c
  --> c : ℕ;  a✝ : c ∈ range n
  --> ⊢ ∑ w ∈ range l, ∑ x ∈ range l, f (piece l x (c * l + w)) ≤ ↑l * (↑l + 1) / 2 * ∑ w ∈ range 2, f (c * 2 + w)
  trans ∑ x ∈ range l, ((l - x) * f (c * 2) + (x + 1) * f (c * 2 + 1))
  --> ⊢ … ≤ ∑ x ∈ range l, ((↑l - ↑x) * f (c * 2) + (↑x + 1) * f (c * 2 + 1))
  · refine sum_le_sum fun x hx => ?_
    --> x : ℕ;  hx : x ∈ range l
    --> ⊢ ∑ x_1 ∈ range l, f (piece l x_1 (c * l + x)) ≤ (↑l - ↑x) * f (c * 2) + (↑x + 1) * f (c * 2 + 1)
    obtain ⟨a, e⟩ := Nat.exists_eq_add_of_le' (mem_range.1 hx)
    --> a : ℕ;  e : l = a + x.succ
    have k (j) (_ : j < l) : piece l j (c * l + x) = c * 2 + if j < a then 0 else 1 := by
      rw [piece, (block_div (mem_range.1 hx)).1, Nat.div_eq_of_lt_le (k := c + if j < a then 0 else 1)] <;> grind
    conv_lhs => arg 1; rw [e]
    --> ⊢ ∑ x_1 ∈ range (a + x.succ), f (piece l x_1 (c * l + x)) ≤ (↑l - ↑x) * f (c * 2) + (↑x + 1) * f (c * 2 + 1)
    rw [sum_range_add, sum_eq_card_nsmul (b := f (c * 2)) (by grind), sum_eq_card_nsmul (b := f (c * 2 + 1)) (by grind)]
    --> ⊢ #(range a) • f (c * 2) + #(range x.succ) • f (c * 2 + 1) ≤ (↑l - ↑x) * f (c * 2) + (↑x + 1) * f (c * 2 + 1)
    simp [e]; /-> ⊢ ↑a * f (c * 2) ≤ (↑a + (↑x + 1) - ↑x) * f (c * 2) -/ linarith [h (c * 2)]
  --> ⊢ ∑ x ∈ range l, ((↑l - ↑x) * f (c * 2) + (↑x + 1) * f (c * 2 + 1)) ≤ …
  · have : ∑ x ∈ range l, (x : ℝ) = l * (l - 1) / 2 := by induction l <;> simp [sum_range_succ, *]; /-> a✝ : ∑ x ∈ range n✝, ↑x = ↑n✝ * (↑n✝ - 1) / 2  ⊢ ↑n✝ * (↑n✝ - 1) / 2 + ↑n✝ = (↑n✝ + 1) * ↑n✝ / 2 -/ ring
    simp [sum_add_distrib, ← sum_mul, this, sum_range_succ]; /-> ⊢ (↑l * ↑l - ↑l * (↑l - 1) / 2) * f (c * 2) + (↑l * (↑l - 1) / 2 + ↑l) * f (c * 2 + 1) ≤ ↑l * (↑l + 1) / 2 * (f (c * 2) + f (c * 2 + 1)) -/ linarith

theorem by_parts {n l : ℕ} (f t : ℕ → ℝ) (f0 : f 0 = 0) (t1 : t (n * l) = 1) :
    ∑ x ∈ range (n * l), (∑ j ∈ range l, f ((x + 1 + j) / l)) * (t (x + 1) - t x) =
      ∑ x ∈ range (n * l), (f (x / l + 1) - f (x / l)) * (1 - t x) := by
  rcases l.eq_zero_or_pos with rfl | l0; /-> t1 : t (n * 0) = 1  ⊢ ∑ x ∈ range (n * 0), (∑ j ∈ range 0, f ((x + 1 + j) / 0)) * (t (x + 1) - t x) = ∑ x ∈ range (n * 0), (f (x / 0 + 1) - f (x / 0)) * (1 - t x) -/ simp
  --> l0 : l > 0
  rw [← sub_eq_zero, ← sum_sub_distrib]
  --> ⊢ ∑ x ∈ range (n * l), (… - …) = 0
  convert sum_range_sub (fun x => (∑ j ∈ range l, f ((x + j) / l)) * (t x - 1)) (n * l) using 2 with x
  --> x : ℕ;  a✝ : x ∈ range (n * l)
  --> ⊢ … - … = (∑ j ∈ range l, f ((x + 1 + j) / l)) * (t (x + 1) - 1) - (∑ j ∈ range l, f ((x + j) / l)) * (t x - 1)
  · have := sum_range_sub (fun j => f ((x + j) / l)) l
    --> this : ∑ i ∈ range l, (f ((x + (i + 1)) / l) - f ((x + i) / l)) = f ((x + l) / l) - f ((x + 0) / l)
    simp [l0, ← add_assoc, add_right_comm _ _ 1] at this; rw [← this]; /-> this : ∑ x_1 ∈ range l, f ((x + 1 + x_1) / l) - ∑ x_1 ∈ range l, f ((x + x_1) / l) = f (x / l + 1) - f (x / l)  ⊢ … - (∑ x_1 ∈ range l, f ((x + 1 + x_1) / l) - ∑ x_1 ∈ range l, f ((x + x_1) / l)) * (1 - t x) = … -/ ring
  --> ⊢ 0 = (∑ j ∈ range l, f ((n * l + j) / l)) * (t (n * l) - 1) - (∑ j ∈ range l, f ((0 + j) / l)) * (t 0 - 1)
  · rw [t1, sum_eq_zero (f := fun j => f ((0 + j) / l))] <;> simp +contextual [Nat.div_eq_of_lt, f0]

theorem dual_bound {n} (n0 : 0 < n) (f y : ℕ → ℕ → ℕ → ℝ) (f0 : ∀ j < n, ∀ k < n, f 0 j k = 0)
    (div : ∀ i < n, ∀ j < n, ∀ k < n, f (i + 1) j k + f (j + 1) k i + f (k + 1) i j = f i j k + f j k i + f k i j)
    (y0 : ∀ i j k, 0 ≤ y i j k) (h : ∀ i < 2 * n, ∀ j < 2 * n, ∀ k < 2 * n,
      PB ![f ((i + 1) / 2) (j / 2) (k / 2), f ((j + 1) / 2) (k / 2) (i / 2), f ((k + 1) / 2) (i / 2) (j / 2), 0] (y i j k)) :
    value ≤ 4 * avg3 (2 * n) y := by
  let g (c : ℕ × ℕ × ℕ) := let (i, j, k) := c; ![f ((i + 1) / 2) (j / 2) (k / 2), f ((j + 1) / 2) (k / 2) (i / 2), f ((k + 1) / 2) (i / 2) (j / 2), 0]
  let C (n) := range n ×ˢ range n ×ˢ range n
  suffices ∀ ε > 0, value ≤ 4 * avg3 (2 * n) fun i j k => y i j k + ε from le_of_forall_pos_le_add fun ε _ =>
    (this (ε / 4) (by positivity)).trans_eq (by simp [avg3, sum_add_distrib]; /-> this : ∀ ε > 0, value ≤ 4 * avg3 (2 * n) fun i j k => y i j k + ε;  ε : ℝ;  x✝ : 0 < ε  ⊢ 4 * ((∑ x ∈ range (2 * n), ∑ x_1 ∈ range (2 * n), ∑ x_2 ∈ range (2 * n), y x x_1 x_2 + 2 * ↑n * (2 * ↑n * (2 * ↑n * (ε / 4)))) / (2 * ↑n) ^ 3) = 4 * ((∑ x ∈ range (2 * n), ∑ x_1 ∈ range (2 * n), ∑ x_2 ∈ range (2 * n), y x x_1 x_2) / (2 * ↑n) ^ 3) + ε -/ field_simp)
  --> ⊢ ∀ ε > 0, value ≤ 4 * avg3 (2 * n) fun i j k => y i j k + ε
  intro ε ε0
  --> ε : ℝ;  ε0 : ε > 0
  replace h (c) (m : c ∈ C (2 * n)) : PB (g c) (y c.1 c.2.1 c.2.2) := by simp [C] at m; /-> m : c.1 < 2 * n ∧ c.2.1 < 2 * n ∧ c.2.2 < 2 * n -/ exact h _ m.1 _ m.2.1 _ m.2.2
  choose! K hK using fun c m => h c m ε ε0
  --> K : ℕ × ℕ × ℕ → ℝ
  --> hK : ∀ c ∈ C (2 * n), ∀ (S : Finset Pt), (FE S fun x => g c) ≤ (y c.1 c.2.1 c.2.2 + ε) * ↑(#S) + K c * rim S
  let Y (i j k) := y i j k + ε
  have Y0 (i j k) : 0 ≤ Y i j k := add_nonneg (y0 ..) ε0.le
  obtain ⟨D, key⟩ : ∃ D : ℝ, ∀ l L, 0 < l → L ≤ n * l → log (Problem.count L) ≤ 4 * (avg3 (2 * n) Y * (n * l + n) ^ 3 + D * (n * l) ^ 2) := by
    refine ⟨6 * ∑ c ∈ C (2 * n), |K c|, fun l L l0 hL => ?_⟩
    --> l L : ℕ;  l0 : 0 < l;  hL : L ≤ n * l
    --> ⊢ log ↑(Problem.count L) ≤ 4 * (avg3 (2 * n) Y * (↑n * ↑l + ↑n) ^ 3 + (6 * ∑ c ∈ C (2 * n), |K c|) * (↑n * ↑l) ^ 2)
    let lab (j : ℕ × ℕ × ℕ) (u : Pt) := (piece l j.1 (u 0).toNat, piece l j.2.1 (u 1).toNat, piece l j.2.2 (u 2).toNat)
    have dn {x} (h : x ∈ range (n * l)) := (Nat.div_lt_iff_lt_mul l0).2 (mem_range.1 h)
    --> dn : ∀ {x : ℕ}, x ∈ range (n * l) → x / l < n
    grw [count_le_FE hL (e := fun u i => ∑ j ∈ C l, 1 / l ^ 3 * g (lab j u) i), FE_convex _ _ _ (by simp) (by simp [C]; /-> ⊢ ↑l * (↑l * ↑l) * (↑l ^ 3)⁻¹ = 1 -/ field_simp)]
    --> ⊢ (4 * ∑ j ∈ C l, 1 / ↑l ^ 3 * FE (cube 0 ↑(n * l)) fun u => g (lab j u)) ≤ …
    · gcongr
      --> ⊢ (∑ j ∈ C l, …) ≤ avg3 (2 * n) Y * (↑n * ↑l + ↑n) ^ 3 + …
      have this (j) (m : j ∈ C l) : FE (cube 0 (n * l : ℕ)) (fun u i => g (lab j u) i) ≤
          ∑ u ∈ cube 0 (n * l : ℕ), Y (lab j u).1 (lab j u).2.1 (lab j u).2.2 + (∑ c ∈ C (2 * n), |K c|) * (6 * (n * l) ^ 2) := by
        have t (u) (a : u ∈ cube 0 (n * l : ℕ)) : lab j u ∈ C (2 * n) := by
          have this (i j) (b : j < l) : piece l j (u i).toNat < 2 * n := by
            have := mem_cube.1 a i; have := piece_div b (u i).toNat; have := @dn (u i).toNat (mem_range.2 (by omega)); /-> this✝¹ : 0 ≤ u i ∧ u i < ↑(n * l);  this✝ : piece l j (u i).toNat / 2 = (u i).toNat / l ∧ (piece l j (u i).toNat + 1) / 2 = ((u i).toNat + 1 + j) / l;  this : (u i).toNat / l < n -/ omega
          simp [C] at m; /-> m : j.1 < l ∧ j.2.1 < l ∧ j.2.2 < l -/ simp [C, lab, this, m]
        grw [FE_parts _ t, ← sum_fiberwise_of_maps_to t, sum_mul, ← sum_add_distrib]
        --> ⊢ (∑ c ∈ C (2 * n), FE ({u ∈ cube 0 ↑(n * l) | lab j u = c}) fun u i => g (lab j u) i) ≤ ∑ x ∈ C (2 * n), (∑ i ∈ cube 0 ↑(n * l) with lab j i = x, Y (lab j i).1 (lab j i).2.1 (lab j i).2.2 + |K x| * (6 * (↑n * ↑l) ^ 2))
        gcongr with c hc
        --> c : ℕ × ℕ × ℕ;  hc : c ∈ C (2 * n)
        --> ⊢ (FE … fun u i => g (lab j u) i) ≤ ∑ i ∈ cube 0 ↑(n * l) with lab j i = c, … + |K c| * (6 * (↑n * ↑l) ^ 2)
        have := rim_nonneg {u ∈ cube 0 (n * l : ℕ) | lab j u = c}
        --> this : 0 ≤ rim ({u ∈ cube 0 ↑(n * l) | lab j u = c})
        grw [FE_le (e' := fun _ => g c) (y := 0) fun _ _ => by rw [add_zero]; exact sum_le_sum (by simp +contextual), hK c hc,
          sum_eq_card_nsmul (b := Y c.1 c.2.1 c.2.2) (by simp +contextual), nsmul_eq_mul', add_zero]
        --> ⊢ (y c.1 c.2.1 c.2.2 + ε) * ↑(#…) + K c * rim ({u ∈ cube 0 ↑(n * l) | lab j u = c}) ≤ Y c.1 c.2.1 c.2.2 * ↑(#({i ∈ cube 0 ↑(n * l) | lab j i = c})) + |K c| * (6 * (↑n * ↑l) ^ 2)
        gcongr; /-> ⊢ K c ≤ |K c| -/ exact le_abs_self _
        --> ⊢ rim ({u ∈ cube 0 ↑(n * l) | lab j u = c}) ≤ 6 * (↑n * ↑l) ^ 2
        refine (rim_le (n := fun _ => n * l) (filter_subset ..) fun u a w b v o => ?_).trans_eq (by simp; /-> ⊢ 2 * (↑n * ↑l * (↑n * ↑l) + ↑n * ↑l * (↑n * ↑l) + ↑n * ↑l * (↑n * ↑l)) = 6 * (↑n * ↑l) ^ 2 -/ ring)
        --> u : Pt;  a : u ∈ {u ∈ box fun x => n * l | lab j u = c};  w : Pt
        --> b : w ∈ {u ∈ box fun x => n * l | lab j u = c};  v : Pt;  o : ∀ (j : Fin 3), u j ≤ v j ∧ v j ≤ w j
        --> ⊢ v ∈ {u ∈ box fun x => n * l | lab j u = c}
        have p (j i) : piece l j (u i).toNat ≤ piece l j (v i).toNat ∧ piece l j (v i).toNat ≤ piece l j (w i).toNat := by
          have := o i; unfold piece; /-> this : u i ≤ v i ∧ v i ≤ w i  ⊢ (u i).toNat / l + ((u i).toNat + 1 + j) / l ≤ (v i).toNat / l + ((v i).toNat + 1 + j) / l ∧ (v i).toNat / l + ((v i).toNat + 1 + j) / l ≤ (w i).toNat / l + ((w i).toNat + 1 + j) / l -/ constructor <;> gcongr ?_ / _ + ?_ / _ <;> omega
        have := p j.1 0; have := p j.2.1 1; have := p j.2.2 2
        --> this✝¹ : piece l j.1 (u 0).toNat ≤ piece l j.1 (v 0).toNat ∧ piece l j.1 (v 0).toNat ≤ piece l j.1 (w 0).toNat
        --> this✝ : piece l j.2.1 (u 1).toNat ≤ piece l j.2.1 (v 1).toNat ∧ piece l j.2.1 (v 1).toNat ≤ piece l j.2.1 (w 1).toNat
        --> this : piece l j.2.2 (u 2).toNat ≤ piece l j.2.2 (v 2).toNat ∧ piece l j.2.2 (v 2).toNat ≤ piece l j.2.2 (w 2).toNat
        rw [mem_filter] at a b ⊢; simp only [mem_box, all3, lab, Prod.ext_iff] at a b o ⊢; omega
      grw [← mul_sum, sum_le_sum this, sum_add_distrib]
      --> ⊢ 1 / ↑l ^ 3 * (∑ x ∈ C l, ∑ u ∈ cube 0 ↑(n * l), Y (lab x u).1 (lab x u).2.1 (lab x u).2.2 + ∑ x ∈ C l, (∑ c ∈ C (2 * n), |K c|) * (6 * (↑n * ↑l) ^ 2)) ≤ …
      trans 1 / l ^ 3 * ((l * (l + 1) / 2) ^ 3 * (avg3 (2 * n) Y * (2 * n : ℕ) ^ 3) + ∑ _ ∈ C l, (∑ c ∈ C (2 * n), |K c|) * (6 * (n * l) ^ 2))
      swap; generalize ∑ c ∈ C (2 * n), |K c| = D, avg3 _ _ = A; simp [C]; field_simp; /-> D A : ℝ  ⊢ (↑l + 1) ^ 3 * A * ↑n + ↑l ^ 2 * D * 6 ≤ (↑l + 1) ^ 3 * A * ↑n + ↑l ^ 2 * D * 6 -/ rfl
      --> ⊢ … ≤ 1 / ↑l ^ 3 * ((↑l * (↑l + 1) / 2) ^ 3 * (avg3 (2 * n) Y * ↑(2 * n) ^ 3) + ∑ x ∈ C l, (∑ c ∈ C (2 * n), |K c|) * (6 * (↑n * ↑l) ^ 2))
      gcongr
      --> ⊢ ∑ x ∈ C l, ∑ u ∈ cube 0 ↑(n * l), Y (lab x u).1 (lab x u).2.1 (lab x u).2.2 ≤ (↑l * (↑l + 1) / 2) ^ 3 * (avg3 (2 * n) Y * ↑(2 * n) ^ 3)
      rw [avg3, div_mul_cancel₀ _ (by positivity), pow_three, mul_assoc, mul_assoc, mul_sum, mul_sum]
      --> ⊢ … ≤ ↑l * (↑l + 1) / 2 * ∑ i ∈ range (2 * n), ↑l * (↑l + 1) / 2 * (↑l * (↑l + 1) / 2 * ∑ j ∈ range (2 * n), ∑ k ∈ range (2 * n), Y i j k)
      simp only [C, sum_product, sum_cube]
      --> ⊢ ∑ x ∈ range l, ∑ x_1 ∈ range l, ∑ y ∈ range l, ∑ i ∈ range (n * l), ∑ j ∈ range (n * l), ∑ k ∈ range (n * l), Y (lab (x, x_1, y) ![↑i, ↑j, ↑k]).1 (lab (x, x_1, y) ![↑i, ↑j, ↑k]).2.1 (lab (x, x_1, y) ![↑i, ↑j, ↑k]).2.2 ≤ …
      iterate 3
        refine le_trans (sum_le_sum fun _ _ => ?_) (piece_sum n l _ fun _ => by grw [← Y0] <;> simp)
        first | refine sum_le_sum fun _ _ => ?_ | rw [sum_comm]; refine sum_le_sum fun _ _ => ?_ | rw [sum_comm_cycle]; refine sum_le_sum fun _ _ => ?_
        try conv_rhs => arg 2; rw [mul_sum]
      --> x✝¹⁰ : x✝¹¹ ∈ range l;  x✝⁸ : x✝⁹ ∈ range (n * l);  x✝⁶ : x✝⁷ ∈ range l;  x✝⁴ : x✝⁵ ∈ range (n * l)
      --> x✝² : x✝³ ∈ range l;  x✝ : x✝¹ ∈ range (n * l)
      --> ⊢ Y (lab (x✝¹¹, x✝⁷, x✝³) ![↑x✝⁹, ↑x✝⁵, ↑x✝¹]).1 (lab (x✝¹¹, x✝⁷, x✝³) ![↑x✝⁹, ↑x✝⁵, ↑x✝¹]).2.1 (lab (x✝¹¹, x✝⁷, x✝³) ![↑x✝⁹, ↑x✝⁵, ↑x✝¹]).2.2 ≤ Y (piece l x✝¹¹ x✝⁹) (piece l x✝⁷ x✝⁵) (piece l x✝³ x✝¹)
      rfl
    --> ⊢ ∀ (t : Pt → ℤ), (∀ (u : Pt) (i : Fin 3), (∀ (j : Fin 3), u j ≤ ↑(n * l)) → u i = ↑(n * l) → t u = 1) → En (cube 0 ↑(n * l)) (fun u i => ∑ j ∈ C l, 1 / ↑l ^ 3 * g (lab j u) i) t = 0
    · intro t ht
      --> t : Pt → ℤ;  ht : ∀ (u : Pt) (i : Fin 3), (∀ (j : Fin 3), u j ≤ ↑(n * l)) → u i = ↑(n * l) → t u = 1
      let T (x y z : ℕ) : ℝ := t ![x, y, z]
      let F (x y z) := ∑ j ∈ range l, f ((x + 1 + j) / l) (y / l) (z / l)
      let S (f : ℕ → ℕ → ℕ → ℝ) := ∑ x ∈ range (n * l), ∑ y ∈ range (n * l), ∑ z ∈ range (n * l), f x y z
      have rot (f) : S f = S fun x y z => f z x y := sum_comm_cycle.symm
      have p (T : ℕ → ℕ → ℕ → ℝ) (h : ∀ x < n * l, ∀ y < n * l, T x y (n * l) = 1) : S (fun x y z => F z x y * (T x y (z + 1) - T x y z)) =
          S fun x y z => (f (z / l + 1) (x / l) (y / l) - f (z / l) (x / l) (y / l)) * (1 - T x y z) :=
        sum_congr rfl fun x a => sum_congr rfl fun y b => by_parts (f · _ _) _ (f0 _ (dn a) _ (dn b)) (h _ (mem_range.1 a) _ (mem_range.1 b))
      have o {x y z} (i) (a : x ≤ n * l ∧ y ≤ n * l ∧ z ≤ n * l) (b : ![(x : ℤ), y, z] i = (n * l : ℕ)) : T x y z = 1 := Int.cast_eq_one.2 (ht _ i (by simp [all3]; omega) b)
      have a := p T fun _ _ _ _ => o 2 (by omega) rfl
      --> a : (S fun x y z => F z x y * (T x y (z + 1) - T x y z)) = S fun x y z => (f (z / l + 1) (x / l) (y / l) - f (z / l) (x / l) (y / l)) * (1 - T x y z)
      have b := p (fun x y z => T z x y) fun _ _ _ _ => o 0 (by omega) rfl
      --> b : (S fun x y z => F z x y * (T (z + 1) x y - T z x y)) = S fun x y z => (f (z / l + 1) (x / l) (y / l) - f (z / l) (x / l) (y / l)) * (1 - T z x y)
      have c := p (fun x y z => T y z x) fun _ _ _ _ => o 1 (by omega) rfl
      --> c : (S fun x y z => F z x y * (T y (z + 1) x - T y z x)) = S fun x y z => (f (z / l + 1) (x / l) (y / l) - f (z / l) (x / l) (y / l)) * (1 - T y z x)
      conv at b => congr <;> rw [rot, rot]
      --> b : (S fun x y z => F x y z * (T (x + 1) y z - T x y z)) = S fun x y z => (f (x / l + 1) (y / l) (z / l) - f (x / l) (y / l) (z / l)) * (1 - T x y z)
      conv at c => congr <;> rw [rot]
      --> c : (S fun x y z => F y z x * (T x (y + 1) z - T x y z)) = S fun x y z => (f (y / l + 1) (z / l) (x / l) - f (y / l) (z / l) (x / l)) * (1 - T x y z)
      have := congr(($b + $c + $a) / l)
      simp only [S, ← sum_add_distrib, sum_div] at this
      rw [En, sum_cube]
      --> ⊢ ∑ i ∈ range (n * l), ∑ j ∈ range (n * l), ∑ k ∈ range (n * l), ∑ i_1, (∑ j_1 ∈ C l, 1 / ↑l ^ 3 * g (lab j_1 ![↑i, ↑j, ↑k]) i_1) * ↑(inc t ![↑i, ↑j, ↑k] i_1) = 0
      refine .trans ?_ (this.trans (sum_eq_zero fun x a => sum_eq_zero fun y b => sum_eq_zero fun z c => ?_))
      --> ⊢ … = ∑ x ∈ range (n * l), ∑ x_1 ∈ range (n * l), ∑ i ∈ range (n * l), (F x x_1 i * (T (x + 1) x_1 i - T x x_1 i) + F x_1 i x * (T x (x_1 + 1) i - T x x_1 i) + F i x x_1 * (T x x_1 (i + 1) - T x x_1 i)) / ↑l
      · congr! 3 with x _ y _ z _
        --> y0 : ∀ (i j k : ℕ), 0 ≤ y✝ i j k;  h : ∀ c ∈ C (2 * n), PB (g c) (y✝ c.1 c.2.1 c.2.2)
        --> hK : ∀ c ∈ C (2 * n), ∀ (S : Finset Pt), (FE S fun x => g c) ≤ (y✝ c.1 c.2.1 c.2.2 + ε) * ↑(#S) + K c * rim S
        --> x : ℕ;  a✝² : x ∈ range (n * l);  y : ℕ;  a✝¹ : y ∈ range (n * l);  z : ℕ;  a✝ : z ∈ range (n * l)
        --> ⊢ ∑ i, (∑ j ∈ C l, 1 / ↑l ^ 3 * g (lab j ![↑x, ↑y, ↑z]) i) * ↑(inc t ![↑x, ↑y, ↑z] i) = (F x y z * (T (x + 1) y z - T x y z) + F y z x * (T x (y + 1) z - T x y z) + F z x y * (T x y (z + 1) - T x y z)) / ↑l
        simp +contextual [Fin.sum_univ_four, C, sum_product, g, lab, fun j (h : j ∈ range l) => piece_div (mem_range.1 h), ← mul_sum, inc, E, cc]
        --> ⊢ (↑l ^ 3)⁻¹ * (↑l * (↑l * ∑ i ∈ range l, f ((x + 1 + i) / l) (y / l) (z / l))) * (↑(t ![↑x + 1, ↑y, ↑z]) - ↑(t ![↑x, ↑y, ↑z])) + (↑l ^ 3)⁻¹ * (↑l * (↑l * ∑ i ∈ range l, f ((y + 1 + i) / l) (z / l) (x / l))) * (↑(t ![↑x, ↑y + 1, ↑z]) - ↑(t ![↑x, ↑y, ↑z])) + (↑l ^ 3)⁻¹ * (↑l * (↑l * ∑ x_1 ∈ range l, f ((z + 1 + x_1) / l) (x / l) (y / l))) * (↑(t ![↑x, ↑y, ↑z + 1]) - ↑(t ![↑x, ↑y, ↑z])) = …
        simp [F, T]; /-> ⊢ … = ((∑ j ∈ range l, f ((x + 1 + j) / l) (y / l) (z / l)) * (↑(t ![↑x + 1, ↑y, ↑z]) - ↑(t ![↑x, ↑y, ↑z])) + (∑ j ∈ range l, f ((y + 1 + j) / l) (z / l) (x / l)) * (↑(t ![↑x, ↑y + 1, ↑z]) - ↑(t ![↑x, ↑y, ↑z])) + (∑ j ∈ range l, f ((z + 1 + j) / l) (x / l) (y / l)) * (↑(t ![↑x, ↑y, ↑z + 1]) - ↑(t ![↑x, ↑y, ↑z]))) / ↑l -/ field_simp
      --> y0 : ∀ (i j k : ℕ), 0 ≤ y✝ i j k;  h : ∀ c ∈ C (2 * n), PB (g c) (y✝ c.1 c.2.1 c.2.2)
      --> hK : ∀ c ∈ C (2 * n), ∀ (S : Finset Pt), (FE S fun x => g c) ≤ (y✝ c.1 c.2.1 c.2.2 + ε) * ↑(#S) + K c * rim S
      --> x : ℕ;  a : x ∈ range (n * l);  y : ℕ;  b : y ∈ range (n * l);  z : ℕ;  c : z ∈ range (n * l)
      --> ⊢ ((f (x / l + 1) (y / l) (z / l) - f (x / l) (y / l) (z / l)) * (1 - T x y z) + (f (y / l + 1) (z / l) (x / l) - f (y / l) (z / l) (x / l)) * (1 - T x y z) + (f (z / l + 1) (x / l) (y / l) - f (z / l) (x / l) (y / l)) * (1 - T x y z)) / ↑l = 0
      · linear_combination (1 - T x y z) / l * div _ (dn a) _ (dn b) _ (dn c)
  refine le_of_forall_gt_imp_ge_of_dense fun b hb => value_le ?_
  --> b : ℝ;  hb : (4 * avg3 (2 * n) fun i j k => y i j k + ε) < b
  --> ⊢ ∀ᶠ (L : ℕ) in Filter.atTop, log ↑(Problem.count L) / ↑L ^ 3 ≤ b
  filter_upwards [small (f := fun x => b - 4 * (avg3 (2 * n) Y * (1 + 2 * n * x) ^ 3 + |D| * (1 + n * x) ^ 2 * x)) (by fun_prop) (by simpa)] with L ⟨_, k⟩
  --> L : ℕ;  left✝ : 0 < L
  --> k : 0 < b - 4 * (avg3 (2 * n) Y * (1 + 2 * ↑n * (1 / ↑L)) ^ 3 + |D| * (1 + ↑n * (1 / ↑L)) ^ 2 * (1 / ↑L))
  have a : (n * (L / n + 1 : ℕ) : ℝ) ≤ L + n := by norm_cast; /-> ⊢ n * (L / n + 1) ≤ L + n -/ simp [mul_add, Nat.mul_div_le]
  have : 0 ≤ avg3 (2 * n) Y := by grw [avg3, ← Y0]; /-> ⊢ 0 ≤ (∑ i ∈ range (2 * n), ∑ j ∈ range (2 * n), ∑ k ∈ range (2 * n), 0) / ↑(2 * n) ^ 3 -/ simp
  grw [key _ L (Nat.add_one_pos _) (Nat.lt_mul_div_succ L n0).le, le_abs_self D, a]
  --> ⊢ 4 * (avg3 (2 * n) Y * (↑L + ↑n + ↑n) ^ 3 + |D| * (↑L + ↑n) ^ 2) / ↑L ^ 3 ≤ b
  generalize avg3 _ Y = A at k
  --> A : ℝ;  k : 0 < b - 4 * (A * (1 + 2 * ↑n * (1 / ↑L)) ^ 3 + |D| * (1 + ↑n * (1 / ↑L)) ^ 2 * (1 / ↑L))
  --> ⊢ 4 * (A * (↑L + ↑n + ↑n) ^ 3 + |D| * (↑L + ↑n) ^ 2) / ↑L ^ 3 ≤ b
  field_simp at k ⊢; /-> k : 0 * ↑L ^ 3 < b * ↑L ^ 3 - 4 * (A * (↑L + 2 * ↑n) ^ 3 + |D| * (↑L + ↑n) ^ 2)  ⊢ 4 * (A * (↑L + ↑n + ↑n) ^ 3 + |D| * (↑L + ↑n) ^ 2) ≤ b * ↑L ^ 3 -/ linarith

end
end SP
end

section -- U.Main


/-! The upper bound. -/
namespace SP
open Numerics Chance Finset Real
open scoped BigOperators
noncomputable section
attribute [local irreducible] mesh NC NJ NG rate slack penalty goal grid boost count sharp excess base flux claim klass poolSize pooled bound NV NF NB NS site own load damp mass simplex vertex chain
instance slim1 : Slim (poolSize % 2147483648) := ⟨by omega⟩

theorem top_ok (F : Facts) {a b c : ℕ} {y} (h : grid NG ≤ y) : P3 (a / 65536) (b / 65536) (c / 65536) y := by
  obtain ⟨T, e, l⟩ := chain_est (n := 0) 0 0 0 (grid NG - 0.1) 300 1 1
  --> T : ℝ;  e : Est (fun x => chain 0 0 x 0 0 0 0 0 (grid NG - 0.1) 300 1 1) T
  --> l : ∀ z ≥ grid NG - 0.1, ¬P3 0 0 0 z → T ≤ rexp (-max (300 * (z - (grid NG - 0.1))) 0)
  refine P3.mono (by_contra fun n => F.2.2.2.2.2.2.2.1.not_ge (((e.part 0).markov (b := 0.001) (by norm_num) fun d (p : Passes d) => ?_).trans ?_)) h
    (a := 0) (b := 0) (c := 0) (by positivity) (by positivity) (by positivity)
  --> n : ¬P3 0 0 0 (grid NG);  d : Draw;  p : Passes d
  --> ⊢ 1e-3 ≤ chain 0 0 (part d 0) 0 0 0 0 0 (grid NG - 0.1) 300 1 1
  · simpa [main_eq, fun d => @chain_same 0 0 (pool d) 0 0 0 _ (absurd · zero_ne_one)] using p.1.2
  --> n : ¬P3 0 0 0 (grid NG)  ⊢ T / 1e-3 ≤ 1 / 10 ^ 9
  · grw [l _ (by norm_num) n, show -max _ 0 = (30 : ℕ) * (-1 : ℝ) by norm_num, exp_nat_mul, exp_neg_one_lt_d9]; /-> ⊢ 0.3678794412 ^ 30 / 1e-3 ≤ 1 / 10 ^ 9 -/ norm_num

abbrev PS := poolSize % 2147483648
abbrev nod (v) (p : Pool PS) (d) := damped (chain PS (pl p) d 0 1 (site v 0 / 65536) (site v 1 / 65536) (site v 2 / 65536) (base v / 4294967296) (rate * load v / damp v) 1 (damp v)) (damp v)

theorem nod_est (v p) : Est (nod v p) 1 :=
  (Est.const zero_le_one).of_le (((chain_mean ..).1 _).1.map (damped · _)) fun _ => by unfold nod damped; split <;> simp [exp_nonneg]

theorem node_ok (F : Facts) (v) : ∃ e ≥ 0, (¬v < NB → e = 0) ∧ (v < NF → P3 (site v 0 / 65536) (site v 1 / 65536) (site v 2 / 65536) (base v / 4294967296 + e)) ∧
    0 ≤ rate * (load v * e) ∧ 𝔼 p, Ex (nod v p) ≤ exp (-(rate * (load v * e))) := by
  obtain ⟨s, l⟩ := chain_mean (n := PS) 1 (site v 0 / 65536) (site v 1 / 65536) (site v 2 / 65536) (base v / 4294967296) (rate * load v / damp v) 1 (damp v)
  --> s : ∀ (u : ℕ → ℕ), Var fun x => chain PS u x 0 1 (↑(site v 0) / 65536) (↑(site v 1) / 65536) (↑(site v 2) / 65536) (↑(base v) / 4294967296) (rate * load v / damp v) 1 (damp v)
  --> l : ∀ z ≥ ↑(base v) / 4294967296, ¬P3 (↑(site v 0) / 65536) (↑(site v 1) / 65536) (↑(site v 2) / 65536) z → (𝔼 p, Ex fun x => chain PS (pl p) x 0 1 (↑(site v 0) / 65536) (↑(site v 1) / 65536) (↑(site v 2) / 65536) (↑(base v) / 4294967296) (rate * load v / damp v) 1 (damp v)) ≤ rexp (-max (rate * load v / damp v * (z - ↑(base v) / 4294967296)) 0)
  generalize hT : 𝔼 _ : Pool PS, Ex _ = T at l
  --> T : ℝ
  --> hT : (𝔼 x, Ex fun x_1 => chain PS (pl x) x_1 0 1 (↑(site v 0) / 65536) (↑(site v 1) / 65536) (↑(site v 2) / 65536) (↑(base v) / 4294967296) (rate * load v / damp v) 1 (damp v)) = T
  --> l : ∀ z ≥ ↑(base v) / 4294967296, … → T ≤ …
  have z := expect_le univ_nonempty fun p _ => (nod_est v p).3
  --> z : 𝔼 i, Ex (nod v i) ≤ 1
  obtain ⟨-, -, f, g⟩ := F.2.2.2.2.2.2.1
  --> f : ∀ v < NF, v < NB ∨ ronkin (↑(site v 0) / 65536) (↑(site v 1) / 65536) (↑(site v 2) / 65536) ≤ 1
  --> g : ∀ v < NB, 0 < load v ∧ 0 < damp v ∧ damp v ≤ 1
  by_cases h : v < NB; swap
  --> h : ¬v < NB
  · exact ⟨0, le_rfl, by simp, fun k => by refine (ronkin_ok ((f v k).resolve_left h) ?_ ?_ ?_).mono ?_ le_rfl le_rfl le_rfl <;> positivity, by simpa⟩
  --> h : v < NB
  obtain ⟨a, b, c⟩ := g v h; have := F.2.2.2.1.2.2.1
  --> a : 0 < load v;  b : 0 < damp v;  c : damp v ≤ 1;  this : 0 < rate
  set N := rate * load v / damp v with hN
  have N0 : 0 < N := by positivity
  obtain ⟨e, p, t⟩ : ∃ e, P3 (site v 0 / 65536) (site v 1 / 65536) (site v 2 / 65536) (base v / 4294967296 + max e 0) ∧ T * exp (N * e) ≤ 1 := by
    obtain rfl | t := (hT ▸ expect_nonneg fun _ _ => (s _).nonneg : 0 ≤ T).eq_or_lt
    --> hT : (𝔼 x, Ex fun x_1 => chain PS (pl x) x_1 0 1 (↑(site v 0) / 65536) (↑(site v 1) / 65536) (↑(site v 2) / 65536) (↑(base v) / 4294967296) N 1 (damp v)) = 0
    --> l : ∀ z ≥ ↑(base v) / 4294967296, … → 0 ≤ …  ⊢ ∃ e, … ∧ 0 * rexp (N * e) ≤ 1
    · exact ⟨grid NG, top_ok F (le_add_of_nonneg_of_le (by positivity) (by simp)), by simp⟩
    --> t : 0 < T
    refine ⟨-log T / N, fun ε ε0 => ?_, by rw [mul_div_cancel₀ _ N0.ne', exp_neg, exp_log t]; /-> ⊢ T * T⁻¹ ≤ 1 -/ exact mul_inv_le_one⟩
    --> ε : ℝ;  ε0 : ε > 0
    --> ⊢ ∃ K, ∀ (S : Finset Pt), (FE S fun x => ![↑(site v 0) / 65536, ↑(site v 1) / 65536, ↑(site v 2) / 65536, 0]) ≤ (↑(base v) / 4294967296 + max (-log T / N) 0 + ε) * ↑(#S) + K * rim S
    rw [← add_halves ε, ← add_assoc]
    --> ⊢ ∃ K, ∀ (S : Finset Pt), … ≤ (… + ε / 2 + ε / 2) * ↑(#S) + K * rim S
    refine not_imp_comm.1 (l _ (by grw [← le_max_right]; linarith)) (not_le.2 ((lt_log_iff_exp_lt t).1 ?_)) _ (half_pos ε0)
    --> ⊢ -max (N * (↑(base v) / 4294967296 + max (-log T / N) 0 + ε / 2 - ↑(base v) / 4294967296)) 0 < log T
    grw [← le_max_left, ← le_max_left]; field_simp; /-> ⊢ -((N * ↑(base v) + -(4294967296 * log T)) * 2 + N * 4294967296 * ε - N * ↑(base v) * 2) < 4294967296 * log T * 2 -/ linarith [mul_pos N0 ε0]
  refine ⟨_, by simp, by simp [h], fun _ => p, by positivity, ?_⟩
  --> ⊢ 𝔼 p, Ex (nod v p) ≤ rexp (-(rate * (load v * max e 0)))
  rw [max_def]; split; /-> h✝ : e ≤ 0  ⊢ 𝔼 p, Ex (nod v p) ≤ rexp (-(rate * (load v * 0))) -/ simpa
  --> h✝ : ¬e ≤ 0  ⊢ 𝔼 p, Ex (nod v p) ≤ rexp (-(rate * (load v * e)))
  refine (mean_lin (a := (1 - damp v) * exp (-(rate * (load v * e)))) (b := damp v * exp (-(rate * (load v * e))) * exp (N * e)) (nod_est v · |>.1)
    (fun _ => .const 1) (fun p => (s (pl p)).1) fun p d => ?_).trans (by grw [hT, mul_assoc _ _ T, mul_comm _ T, t]; simp; /-> ⊢ (1 - damp v) * rexp (-(rate * (load v * e))) + damp v * rexp (-(rate * (load v * e))) ≤ rexp (-(rate * (load v * e))) -/ linarith)
  --> p : Pool PS;  d : Draw
  --> ⊢ nod v p d ≤ (1 - damp v) * rexp (-(rate * (load v * e))) * 1 + damp v * rexp (-(rate * (load v * e))) * rexp (N * e) * chain PS (pl p) d 0 1 (↑(site v 0) / 65536) (↑(site v 1) / 65536) (↑(site v 2) / 65536) (↑(base v) / 4294967296) N 1 (damp v)
  have := (s (pl p)).2 d; replace c := sub_nonneg.2 c
  --> this : 0 ≤ chain PS (pl p) d 0 1 (↑(site v 0) / 65536) (↑(site v 1) / 65536) (↑(site v 2) / 65536) (↑(base v) / 4294967296) N 1 (damp v)
  --> c : 0 ≤ 1 - damp v
  rw [nod, ← hN, damped]; split_ifs with x; /-> x : chain PS (pl p) d 0 1 (↑(site v 0) / 65536) (↑(site v 1) / 65536) (↑(site v 2) / 65536) (↑(base v) / 4294967296) N 1 (damp v) ≤ 0  ⊢ 0 ≤ (1 - damp v) * rexp (-(rate * (load v * e))) * 1 + damp v * rexp (-(rate * (load v * e))) * rexp (N * e) * chain PS (pl p) d 0 1 (↑(site v 0) / 65536) (↑(site v 1) / 65536) (↑(site v 2) / 65536) (↑(base v) / 4294967296) N 1 (damp v) -/ positivity
  --> x : ¬chain PS (pl p) d 0 1 (↑(site v 0) / 65536) (↑(site v 1) / 65536) (↑(site v 2) / 65536) (↑(base v) / 4294967296) N 1 (damp v) ≤ 0
  --> ⊢ min (rexp (log (chain PS (pl p) d 0 1 (↑(site v 0) / 65536) (↑(site v 1) / 65536) (↑(site v 2) / 65536) (↑(base v) / 4294967296) N 1 (damp v)) * damp v)) 1 ≤ …
  have := convexOn_exp.2 (Set.mem_univ 0) (Set.mem_univ (log (chain PS (pl p) d 0 1 (site v 0 / 65536) (site v 1 / 65536) (site v 2 / 65536) (base v / 4294967296) N 1 (damp v)) + N * e)) c b.le (by simp)
  --> this : rexp ((1 - damp v) • 0 + damp v • (log (chain PS (pl p) d 0 1 (↑(site v 0) / 65536) (↑(site v 1) / 65536) (↑(site v 2) / 65536) (↑(base v) / 4294967296) N 1 (damp v)) + N * e)) ≤ (1 - damp v) • rexp 0 + damp v • rexp (log (chain PS (pl p) d 0 1 (↑(site v 0) / 65536) (↑(site v 1) / 65536) (↑(site v 2) / 65536) (↑(base v) / 4294967296) N 1 (damp v)) + N * e)
  simp [exp_add, exp_log (not_le.1 x)] at this
  --> this : rexp (damp v * …) ≤ 1 - damp v + damp v * (chain PS (pl p) d 0 1 (↑(site v 0) / 65536) (↑(site v 1) / 65536) (↑(site v 2) / 65536) (↑(base v) / 4294967296) N 1 (damp v) * rexp (N * e))
  refine le_trans ?_ ((mul_le_mul_of_nonneg_right this (exp_nonneg (-(rate * (load v * e))))).trans_eq (by ring))
  --> ⊢ … ≤ rexp (damp v * (log (chain PS (pl p) d 0 1 (↑(site v 0) / 65536) (↑(site v 1) / 65536) (↑(site v 2) / 65536) (↑(base v) / 4294967296) N 1 (damp v)) + N * e)) * rexp (-(rate * (load v * e)))
  grw [min_le_left, ← exp_add, exp_le_exp, hN]; field_simp; /-> ⊢ damp v * log (chain PS (pl p) d 0 1 (↑(site v 0) / 65536) (↑(site v 1) / 65536) (↑(site v 2) / 65536) (↑(base v) / 4294967296) (rate * load v / damp v) 1 (damp v)) ≤ damp v * log (chain PS (pl p) d 0 1 (↑(site v 0) / 65536) (↑(site v 1) / 65536) (↑(site v 2) / 65536) (↑(base v) / 4294967296) (rate * load v / damp v) 1 (damp v)) + rate * load v * e + -(rate * load v * e) -/ simp

theorem PB.sorted (f : ℕ → ℝ) (a b c e : ℕ) {y} (h : let p := max (min a b) (min c e); let q := min (max a b) (max c e)
    PB (fun i => f (![max (max a b) (max c e), max p q, min p q, min (min a b) (min c e)] i)) y) : PB (fun i => f (![a, b, c, e] i)) y :=
  (@sort_inv a b (fun a b c e => PB (fun i => f (![e, c, b, a] i)) y)
    (fun _ _ _ _ h => h.perm (.swap 2 3) (all4.2 ⟨rfl, rfl, rfl, rfl⟩)) (fun _ _ _ _ h => h.perm (.swap 1 2) (all4.2 ⟨rfl, rfl, rfl, rfl⟩))
    (fun _ _ _ _ h => h.perm (.swap 0 1) (all4.2 ⟨rfl, rfl, rfl, rfl⟩)) c e h).perm Fin.revPerm (all4.2 ⟨rfl, rfl, rfl, rfl⟩)

theorem blend_sum (a b c s) : ∑ l ∈ range 4, blend a b c s l = 1048576 := by simp [sum_range_succ, blend, pickN]

def Nodes (e : ℕ → ℝ) := ∀ v < NF, P3 (site v 0 / 65536) (site v 1 / 65536) (site v 2 / 65536) (base v / 4294967296 + e v)

theorem lookup_ok (F : Facts) {e} (h : Nodes e) (a b c : ℕ) : P3 (a / 65536) (b / 65536) (c / 65536)
    (lookup a b c + ∑ l ∈ range 4, blend a b c (simplex a b c) l / 1048576 * e (own (vertex (simplex a b c) l % NV))) := by
  obtain ⟨n, f, -⟩ := F.2.2.2.2.2.2.1
  --> n : 0 < NV;  f : ∀ v < NV, own v < NF ∧ mirror v = 1
  have v (v) (l : v < NV) : PB (site v · / 65536) (base (own v) / 4294967296 + e (own v)) := by
    obtain ⟨a, b⟩ := f v l
    --> a : own v < NF;  b : mirror v = 1
    simp only [mirror, ite_eq_left_iff, zero_ne_one, imp_false, not_not] at b
    exact (PB.sorted (· / 65536) (site v 0) (site v 1) (site v 2) (site v 3) ((h _ a).perm 1 (by simp only [b]; simp [all4]))).perm 1 (by simp [all4])
  have k : Convex ℝ {p : _ × _ | PB p.1 p.2} := fun x p y q s t a b e => by
    --> h : Nodes e✝
    --> v : ∀ v < NV, PB (fun x => ↑(site v ↑x) / 65536) (↑(base (own v)) / 4294967296 + e✝ (own v))
    --> x : (Fin 4 → ℝ) × ℝ;  p : x ∈ {p | PB p.1 p.2};  y : (Fin 4 → ℝ) × ℝ;  q : y ∈ {p | PB p.1 p.2}
    --> s t : ℝ;  a : 0 ≤ s;  b : 0 ≤ t;  e : s + t = 1  ⊢ s • x + t • y ∈ {p | PB p.1 p.2}
    obtain rfl := eq_sub_of_add_eq e; /-> a : 0 ≤ 1 - t;  e : 1 - t + t = 1  ⊢ (1 - t) • x + t • y ∈ {p | PB p.1 p.2} -/ exact PB.mix p q b (by linarith) fun _ => rfl
  --> k : Convex ℝ {p | PB p.1 p.2}
  unfold lookup; generalize simplex a b c = s
  --> s : ℕ  ⊢ (long)
  extract_lets _ C
  --> C : ℕ → ℝ
  --> ⊢ P3 (↑a / 65536) (↑b / 65536) (↑c / 65536) (↑(∑ k ∈ range 4, blend a b c s✝ k * base (own (vertex s✝ k % NV))) / 4503599627370496 + max (max (C 0 - ↑a / 65536) (C 1 - ↑b / 65536)) (max (C 2 - ↑c / 65536) (C 3)) + ∑ l ∈ range 4, ↑(blend a b c s l) / 1048576 * e (own (vertex s l % NV)))
  have m : PB (C ·) (_ : _ × _).2 := PB.mono (k.sum_mem (t := range 4) (w := fun l => (blend a b c s l : ℝ) / 1048576) (z := fun l => let v := vertex s l % NV; (fun i : Fin 4 => (site v i : ℝ) / 65536, base (own v) / 4294967296 + e (own v))) (by intros; /-> a✝ : i✝ ∈ range 4  ⊢ 0 ≤ ↑(blend a b c s i✝) / 1048576 -/ positivity)
    (by rw [← sum_div, ← Nat.cast_sum, blend_sum]; simp) fun l _ => v _ (Nat.mod_lt (vertex s l) n)) (fun i => by simp +zetaDelta [sum_range_succ]; linarith) le_rfl
  --> m : PB (fun x => C ↑x) (∑ i ∈ range 4, (↑(blend a b c s i) / 1048576) • let v := vertex s i % NV; (fun i => ↑(site v ↑i) / 65536, ↑(base (own v)) / 4294967296 + e (own v))).2
  clear_value C; generalize hz : max (max (C 0 - _) _) _ = z
  --> z : ℝ;  hz : max (max (C 0 - ↑a / 65536) (C 1 - ↑b / 65536)) (max (C 2 - ↑c / 65536) (C 3)) = z
  --> ⊢ P3 (↑a / 65536) (↑b / 65536) (↑c / 65536) (… + z + …)
  replace hz := hz.le; simp only [max_le_iff] at hz
  --> hz : (C 0 - ↑a / 65536 ≤ z ∧ C 1 - ↑b / 65536 ≤ z) ∧ C 2 - ↑c / 65536 ≤ z ∧ C 3 ≤ z
  refine (m.gauge (z := z) (g' := (C · - z)) (by simp)).mono (by simp [all4]; and_intros <;> linarith [hz.1.1, hz.1.2, hz.2.1, hz.2.2]) ?_
  --> ⊢ (∑ i ∈ range 4, (↑(blend a b c s i) / 1048576) • let v := vertex s i % NV; (fun i => ↑(site v ↑i) / 65536, ↑(base (own v)) / 4294967296 + e (own v))).2 + z ≤ … + …
  simp +zetaDelta [sum_range_succ]; linarith

def use (v i j k : ℕ) : ℝ := (∑ l ∈ range 4, if uses i j k l / 2097152 = v then uses i j k l % 2097152 else 0 : ℕ) / 1048576

theorem uses_eq {a b c s l} (h : l ∈ range 4) (v) : let x := blend a b c s l; (v * 2097152 + x) / 2097152 = v ∧ (v * 2097152 + x) % 2097152 = x :=
  block_div (((single_le_sum (by simp) h).trans_eq (blend_sum ..)).trans_lt (by simp))

theorem survey_le (F : Facts) {u : ℕ → ℕ → ℕ → ℝ} (b : ∀ i j k, 0 ≤ u i j k ∧ u i j k ≤ 1) (t κ : ℝ) (N : ℕ) {L} (k : 0 ≤ t ∧ 0 ≤ κ ∧ (1 + t + t ^ 2 / 2)⁻¹ ≤ 1 - κ)
    (h : ∀ d, Passes d → (∑ i ∈ range N, let r := (randint (part (part d 3) i) · (2 * mesh)); u (r 0) (r 1) (r 2)) * t + 20.75 ≤ κ * N * L) : avg3 (2 * mesh) u ≤ L := by
  have n2 := mul_pos two_pos F.2.2.2.1.1
  --> n2 : 0 < 2 * mesh
  obtain ⟨t0, k0, k⟩ := k
  --> t0 : 0 ≤ t;  k0 : 0 ≤ κ;  k : (1 + t + t ^ 2 / 2)⁻¹ ≤ 1 - κ
  replace k : exp (-t) ≤ 1 - κ := by grw [exp_neg, ← quadratic_le_exp_of_nonneg t0, k]
  have e (i j l) : exp (-(u i j l * t)) ≤ 1 - κ * u i j l := by
    obtain ⟨a, b⟩ := b i j l
    --> a : 0 ≤ u i j l;  b : u i j l ≤ 1
    have c := convexOn_exp.2 (Set.mem_univ (-t)) (Set.mem_univ 0) a (sub_nonneg.2 b) (by simp)
    --> c : rexp (u i j l • -t + (1 - u i j l) • 0) ≤ u i j l • rexp (-t) + (1 - u i j l) • rexp 0
    simp at c; /-> c : rexp (-(u i j l * t)) ≤ u i j l * rexp (-t) + (1 - u i j l) -/ nlinarith
  have s := Est.prod (range N) fun _ => (Est.pick n2 (F := fun i j k _ => exp (-(u i j k * t))) (fun _ _ _ => .const _) fun _ _ _ _ => exp_nonneg _).mono
    (b := exp (-(κ * avg3 (2 * mesh) u))) (by
      --> ⊢ (avg3 (2 * mesh) fun i j k => Ex fun x => rexp (-(u i j k * t))) ≤ rexp (-(κ * avg3 (2 * mesh) u))
      clear h; generalize 2 * mesh = n at n2; simp only [Ex_const, avg3]; grw [e, ← one_sub_le_exp_neg]; simp [← mul_sum]; field_simp; /-> n : ℕ;  n2 : 0 < n  ⊢ ↑n ^ 3 - κ * ∑ i ∈ range n, ∑ i_1 ∈ range n, ∑ i_2 ∈ range n, u i i_1 i_2 ≤ ↑n ^ 3 - κ * ∑ i ∈ range n, ∑ i_1 ∈ range n, ∑ i_2 ∈ range n, u i i_1 i_2 -/ simp)
  --> s : Est (fun d => ∏ i ∈ range N, rexp (-(u (randint (part d i) 0 (2 * mesh)) (randint (part d i) 1 (2 * mesh)) (randint (part d i) 2 (2 * mesh)) * t))) (∏ i ∈ range N, rexp (-(κ * avg3 (2 * mesh) u)))
  refine le_of_not_ge fun l => F.2.2.2.2.2.2.2.1.not_ge (((s.part 3).markov (exp_pos (20.75 - κ * N * L)) fun d (p : Passes d) => ?_).trans ?_)
  --> l : L ≤ avg3 (2 * mesh) u;  d : Draw;  p : Passes d
  --> ⊢ rexp (20.75 - κ * ↑N * L) ≤ ∏ i ∈ range N, rexp (-(u (randint (part (part d 3) i) 0 (2 * mesh)) (randint (part (part d 3) i) 1 (2 * mesh)) (randint (part (part d 3) i) 2 (2 * mesh)) * t))
  · simp only [← exp_sum, exp_le_exp, sum_neg_distrib, ← sum_mul] at h ⊢; /-> h : ∀ (d : Draw), Passes d → (∑ x ∈ range N, u (randint (part (part d 3) x) 0 (2 * mesh)) (randint (part (part d 3) x) 1 (2 * mesh)) (randint (part (part d 3) x) 2 (2 * mesh))) * t + 20.75 ≤ κ * ↑N * L  ⊢ 20.75 - κ * ↑N * L ≤ -((∑ i ∈ range N, …) * t) -/ linarith only [h d p]
  --> l : L ≤ avg3 (2 * mesh) u
  --> ⊢ (∏ i ∈ range N, rexp (-(κ * avg3 (2 * mesh) u))) / rexp (20.75 - κ * ↑N * L) ≤ 1 / 10 ^ 9
  grw [← l, ← exp_sum, ← exp_sub, show _ - _ = (-20.75 : ℝ) by simp; ring, tiny]; /-> ⊢ 0.98 / 10 ^ 9 ≤ 1 / 10 ^ 9 -/ norm_num

theorem survey_ok (F : Facts) {v} (h : v ∈ range NB) : avg3 (2 * mesh) (use v) ≤ load v := by
  refine survey_le F (fun i j k => ⟨by unfold use; positivity, ?_⟩) 0.1 0.095 NS (by norm_num) fun d p => ?_
  --> i j k : ℕ  ⊢ use v i j k ≤ 1
  · grw [use, ite_le_sup]; simp +contextual only [uses, uses_eq]; simp [-Nat.cast_sum, blend_sum]
  --> d : Draw;  p : Passes d
  --> ⊢ (∑ i ∈ range NS, have r := fun x => randint (part (part d 3) i) x (2 * mesh); use v (r 0) (r 1) (r 2)) * 0.1 + 20.75 ≤ 95e-3 * ↑NS * load v
  have := not_imp_comm.1 (ite_eq_left_iff.1 (sum_eq_zero_iff.1 p.1.1 v h)) one_ne_zero
  --> this : ↑(∑ i ∈ range NS, ∑ l ∈ range 4, if (fun i l => uses (randint (part (part d 3) i) 0 (2 * mesh)) (randint (part (part d 3) i) 1 (2 * mesh)) (randint (part (part d 3) i) 2 (2 * mesh)) l) i l / 2097152 = v then (fun i l => uses (randint (part (part d 3) i) 0 (2 * mesh)) (randint (part (part d 3) i) 1 (2 * mesh)) (randint (part (part d 3) i) 2 (2 * mesh)) l) i l % 2097152 else 0) / 1048576 + 210 ≤ 0.95 * ↑NS * load v
  simp only [use, ← sum_div, ← Nat.cast_sum]; dsimp only at this; linarith

theorem busy_le (i j k) : busy i j k ≤ 1 := (ite_le_sup ..).trans (by simp)

theorem test_idle {i j k} (h : busy i j k = 0) (n u d m sh τ a) : test n u d m sh τ a i j k = 1 := by
  have e (c) : -0.00000006 ≤ excess c a := by unfold excess; /-> ⊢ -6e-8 ≤ max (excessD c a) (-6e-8) -/ exact le_max_right ..
  refine if_pos (le_trans ?_ (add_le_add (not_imp_comm.1 (ite_eq_left_iff.1 h) one_ne_zero).2 (e _)))
  exact (add_neg_cancel_right ..).ge

attribute [local irreducible] busy
theorem busy_ok (F : Facts) : avg3 (2 * mesh) (busy · · ·) ≤ 0.785 := by
  refine survey_le F (by simp [busy_le]) 0.02 0.0198 300000 (by norm_num) fun d p => ?_
  --> d : Draw;  p : Passes d
  --> ⊢ (∑ i ∈ range 300000, have r := fun x => randint (part (part d 3) i) x (2 * mesh); ↑(busy (r 0) (r 1) (r 2))) * 2e-2 + 20.75 ≤ 198e-4 * ↑300000 * 0.785
  have := (Nat.cast_le (α := ℝ)).2 p.2.2.1
  --> this : ↑(∑ i ∈ range 300000, busy (randint (part (part d 3) i) 0 (2 * mesh)) (randint (part (part d 3) i) 1 (2 * mesh)) (randint (part (part d 3) i) 2 (2 * mesh))) ≤ ↑232000
  rw [Nat.cast_sum] at this
  --> this : ∑ x ∈ range 300000, ↑(busy (randint (part (part d 3) x) 0 (2 * mesh)) (randint (part (part d 3) x) 1 (2 * mesh)) (randint (part (part d 3) x) 2 (2 * mesh))) ≤ ↑232000
  exact (add_le_add_left (mul_le_mul_of_nonneg_right this (by norm_num)) _).trans (by norm_num)

def field (i j k : ℕ) : ℝ := flux i j k / 65536 - 16
def Good (i j k) (ε : ℝ) := P3 (field ((i + 1) / 2) (j / 2) (k / 2)) (field ((j + 1) / 2) (k / 2) (i / 2)) (field ((k + 1) / 2) (i / 2) (j / 2)) (term i j k / 4294967296 + ε)

theorem Soft.shift {n P Q c y N f} [Slim n] (h : Soft n P (c + y) N f) (k : ∀ z, P (c + z) → Q z) : Soft n Q y N f := h.map _ k (by simp)

def drift (e : ℕ → ℝ) (i j k) := ∑ l ∈ range 4, (uses i j k l % 2097152 : ℕ) / 1048576 * e (uses i j k l / 2097152)

theorem test_soft (F : Facts) {e} (ok : Nodes e) (e0 : ∀ v, 0 ≤ e v) (n) [Slim n] (i j k) : Good i j k (grid NG + drift e i j k) ∧
    ∃ c < NC, ∀ a, Soft n (Good i j k <| · + drift e i j k) (excess c a) (sharp c a) (test n · · · · · a i j k) := by
  simp +contextual only [drift, uses, uses_eq]
  unfold Good field term test
  generalize flux ((i + 1) / 2) .. = a, flux ((j + 1) / 2) .. = b, flux ((k + 1) / 2) .. = c
  --> a b c : ℕ  ⊢ (long)
  have t (p : ℕ) := fun y => @PB.sorted (fun x => (x - p) / 65536) a b c 1048576 y
  --> t : ∀ (p : ℕ) (y : ℝ), (have p_1 := max (min a b) (min c 1048576); have q := min (max a b) (max c 1048576); PB (fun i => (↑(![max (max a b) (max c 1048576), max p_1 q, min p_1 q, min (min a b) (min c 1048576)] i) - ↑p) / 65536) y) → PB (fun i => (↑(![a, b, c, 1048576] i) - ↑p) / 65536) y
  --> ⊢ (long)
  dsimp only at t ⊢
  --> t : ∀ (p : ℕ) (y : ℝ), PB (fun i => (↑(![max (max a b) (max c 1048576), max (max (min a b) (min c 1048576)) (min (max a b) (max c 1048576)), min (max (min a b) (min c 1048576)) (min (max a b) (max c 1048576)), min (min a b) (min c 1048576)] i) - ↑p) / 65536) y → …
  --> ⊢ (long)
  set p := min (min a b) (min c 1048576); set s := max (max a b) (max c 1048576)
  set q := min (max (min a b) (min c 1048576)) (min (max a b) (max c 1048576)); set r := max (max (min a b) (min c 1048576)) (min (max a b) (max c 1048576))
  have o : p ≤ q ∧ p ≤ r ∧ p ≤ s ∧ p ≤ 1048576 := by omega
  clear_value p q r s
  have L := lookup_ok F ok (s - p) (r - p) (q - p)
  --> L : P3 (↑(s - p) / 65536) (↑(r - p) / 65536) (↑(q - p) / 65536) (lookup (s - p) (r - p) (q - p) + ∑ l ∈ range 4, ↑(blend (s - p) (r - p) (q - p) (simplex (s - p) (r - p) (q - p)) l) / 1048576 * e (own (vertex (simplex (s - p) (r - p) (q - p)) l % NV)))
  --> ⊢ (long)
  generalize claim .. = y, hδ : ∑ l ∈ range 4, (_ : ℝ) = δ at L ⊢
  --> y : ℕ;  δ : ℝ
  --> hδ : ∑ l ∈ range 4, ↑(blend (s - p) (r - p) (q - p) (simplex (s - p) (r - p) (q - p)) l) / 1048576 * e (own (vertex (simplex (s - p) (r - p) (q - p)) l % NV)) = δ
  --> L : P3 (↑(s - p) / 65536) (↑(r - p) / 65536) (↑(q - p) / 65536) (lookup (s - p) (r - p) (q - p) + δ)
  --> ⊢ (long)
  replace hδ : 0 ≤ δ := hδ ▸ sum_nonneg fun _ _ => mul_nonneg (by positivity) (e0 _)
  refine (fun g : ∀ z, P3 ((s - p : ℕ) / 65536) ((r - p : ℕ) / 65536) ((q - p : ℕ) / 65536) (y / 4294967296 + z) →
    P3 (a / 65536 - 16) (b / 65536 - 16) (c / 65536 - 16) ((y + 65536 * (1048576 - p) : ℕ) / 4294967296 + z) =>
    ⟨g _ (top_ok F (le_add_of_nonneg_of_le (by positivity) (by simpa))), _, Nat.mod_lt (klass (s - p) (r - p) (q - p)) F.2.2.2.1.2.1, fun a => ?_⟩) fun z h => ?_
  swap; split_ifs with h
  --> t : ∀ (p_1 : ℕ) (y : ℝ), … → PB (fun i => (↑(![a✝, b, c, 1048576] i) - ↑p_1) / 65536) y
  --> g : ∀ (z : ℝ), P3 (↑(s - p) / 65536) (↑(r - p) / 65536) (↑(q - p) / 65536) (↑y / 4294967296 + z) → P3 (↑a✝ / 65536 - 16) (↑b / 65536 - 16) (↑c / 65536 - 16) (↑(y + 65536 * (1048576 - p)) / 4294967296 + z)
  --> h : lookup (s - p) (r - p) (q - p) ≤ ↑y / 4294967296 + excess (klass (s - p) (r - p) (q - p) % NC) a
  --> ⊢ Soft n (fun x => P3 (↑a✝ / 65536 - 16) (↑b / 65536 - 16) (↑c / 65536 - 16) (↑(y + 65536 * (1048576 - p)) / 4294967296 + (x + δ))) (excess (klass (s - p) (r - p) (q - p) % NC) a) ↑(sharp (klass (s - p) (r - p) (q - p) % NC) a) fun x1 x2 x3 x4 x5 => 1
  · exact soft_const True fun _ z l => g _ (L.mono (by linarith) le_rfl le_rfl le_rfl)
  --> t : ∀ (p_1 : ℕ) (y : ℝ), … → PB (fun i => (↑(![a✝, b, c, 1048576] i) - ↑p_1) / 65536) y
  --> g : ∀ (z : ℝ), P3 (↑(s - p) / 65536) (↑(r - p) / 65536) (↑(q - p) / 65536) (↑y / 4294967296 + z) → P3 (↑a✝ / 65536 - 16) (↑b / 65536 - 16) (↑c / 65536 - 16) (↑(y + 65536 * (1048576 - p)) / 4294967296 + z)
  --> h : ¬lookup (s - p) (r - p) (q - p) ≤ ↑y / 4294967296 + excess (klass (s - p) (r - p) (q - p) % NC) a
  --> ⊢ (long)
  · exact (bound_tests _ _ (by positivity) (by positivity) (by positivity)).shift fun z (h : P3 _ _ _ _) => g _ (h.mono (by simpa) le_rfl le_rfl le_rfl)
  --> z : ℝ;  h : P3 (↑(s - p) / 65536) (↑(r - p) / 65536) (↑(q - p) / 65536) (↑y / 4294967296 + z)
  --> ⊢ P3 (↑a / 65536 - 16) (↑b / 65536 - 16) (↑c / 65536 - 16) (↑(y + 65536 * (1048576 - p)) / 4294967296 + z)
  refine (((t p _ (h.perm 1 (by simp [all4, o])))).gauge (z := 16 - p / 65536) (by simp [all4]; and_intros <;> ring)).mono (fun _ => le_rfl) (by simp [o]; /-> ⊢ ↑y / 4294967296 + z + (16 - ↑p / 65536) ≤ (↑y + 65536 * (1048576 - ↑p)) / 4294967296 + z -/ linarith)

theorem Soft.range {n P y N f} (h : Soft n P y N f) (u sh τ) : 0 ≤ Ex (f u · 0 sh τ) ∧ Ex (f u · 0 sh τ) ≤ 1 :=
  ⟨Ex_nonneg fun _ => (h.3 ..).1, Ex_le (h.2 ..) fun _ => (h.3 ..).2⟩

theorem Soft.duo {n P y N f} (h : Soft n P y N f) (sh) : duoMean n f sh ≤ 1 :=
  mul_le_one₀ (expect_le univ_nonempty fun _ _ => (h.range ..).2) (expect_nonneg fun _ _ => (h.range ..).1) (expect_le univ_nonempty fun _ _ => (h.range ..).2)

theorem Soft.tight {n P y N f} [Slim n] (h : Soft n P y N f) (sh τ) : ∃ c : Big n → ℝ,
    (∀ p, Est (fun d => f (big p) (part d 3) (randint d 4 1125899906842624) sh τ) (c p)) ∧ Tight c (𝔼 p : Pool n, Ex (f (pl p) · 0 sh τ)) (if sh = 1 then 1 / 33554432 else 0) := by
  split_ifs with z; swap
  --> z : ¬sh = 1  ⊢ ∃ c, … ∧ Tight c … 0
  · simp only [fun (p : Pool n) => @h.1 sh (pl p) 0 0 0 (absurd · z), fun (p : Big n) m => @h.1 sh (big p) 0 m 0 (absurd · z), Fintype.expect_const]
    --> ⊢ ∃ c, (∀ (p : Big n), Est (fun d => f 0 (part d 3) 0 sh τ) (c p)) ∧ Tight c (Ex fun x => f 0 x 0 sh τ) 0
    exact ⟨_, fun _ => (Est.mk (h.2 0 sh τ) (fun _ => (h.3 ..).1) le_rfl).part 3, fun _ => (h.range ..).1, h.range .., by simp, by simp⟩
  --> z : sh = 1  ⊢ ∃ c, … ∧ Tight c … (1 / 33554432)
  refine ⟨_, fun p => ?_, pair_var (viewHom n) (by norm_num) (view_pair n Slim.lt) fun _ => h.range ..⟩
  --> p : Big n
  --> ⊢ Est … ((∑ r ∈ Finset.range 1125899906842624, Ex fun x => f (pl ((viewHom n r) p)) x 0 sh τ) / ↑1125899906842624)
  have r := (Dep.num 4 1125899906842624).map (viewHom n · p)
  --> r : Dep {4} fun d => (viewHom n (randint d 4 1125899906842624)) p
  have s (p : Pool n) := (h.2 (pl p) sh τ).at 3
  --> s : ∀ (p : Pool n), Dep {3} fun d => f (pl p) (part d 3) 0 sh τ
  simp only [fun m => @h.1 sh (big p) (pl (viewHom n m p)) m 0 (by simp [Same, big, viewHom])]
  --> ⊢ Est (fun d => f (pl ((viewHom n (randint d 4 1125899906842624)) p)) (part d 3) 0 sh τ) …
  refine ⟨(r.sim.bind _ (s · |>.sim) :), fun _ => (h.3 ..).1, (Ex_bind r _ s (by simp)).trans_le ?_⟩
  --> ⊢ (Ex fun d => Ex fun d_1 => f … (part d_1 3) 0 sh τ) ≤ … / ↑1125899906842624
  rw [← Ex_randint 4 (by simp)]; /-> ⊢ … ≤ Ex fun d => Ex fun x => f (pl ((viewHom n (randint d 4 1125899906842624)) p)) x 0 sh τ -/ exact (Ex_congr fun _ => Ex_part (h.2 ..) 3).le

attribute [local irreducible] test
theorem one_est (F : Facts) {n a} [Slim n] {P y N : ℕ → ℕ → ℕ → _} (n0 : 0 < 2 * mesh) (h : ∀ i j k, Soft n (P i j k) (y i j k) (N i j k) (test n · · · · · a i j k)) (sh : ℕ) :
    ∃ c : Big n → ℝ, (∀ p, Est (one n (big p) a · sh) (c p)) ∧
      Near c (max (1 + boost a - exp (boost a) * avg3 (2 * mesh) fun i j k => 1.215 * duoMean n (test n · · · · · a i j k) sh - 0.215) 0) (3 * if sh = 1 then 1 / 33554432 else 0) := by
  choose c e t using fun τ i j k => (h i j k).tight sh τ
  --> c : ℕ → ℕ → ℕ → ℕ → Big n → ℝ
  --> e : ∀ (τ i j k : ℕ) (p : Big n), Est (fun d => test n (big p) (part d 3) (randint d 4 1125899906842624) sh τ a i j k) (c τ i j k p)
  --> t : ∀ (τ i j k : ℕ), Tight (c τ i j k) (𝔼 p, Ex fun x => test n (pl p) x 0 sh τ a i j k) (if sh = 1 then 1 / 33554432 else 0)
  let ρ {α} (f : ℕ → ℕ → ℕ → α) (x : (ℕ × ℕ × ℕ) × ℕ × ℕ × ℕ) := let s := ite (busy x.1.1 x.1.2.1 x.1.2.2 = 0); f (s x.2.1 x.1.1) (s x.2.2.1 x.1.2.1) (s x.2.2.2 x.1.2.2)
  let S := range (2 * mesh) ×ˢ range (2 * mesh) ×ˢ range (2 * mesh)
  have s : S.Nonempty := ⟨0, by simpa [S] using n0⟩
  let M (i j k) := duoMean n (test n · · · · · a i j k) sh
  have l : 𝔼 x ∈ S ×ˢ S, ρ M x ≤ avg3 (2 * mesh) (1.215 * M · · · - 0.215) := by
    have b := busy_ok F
    --> b : (avg3 (2 * mesh) fun x1 x2 x3 => ↑(busy x1 x2 x3)) ≤ 0.785
    rw [avg3_eq, show _ ×ˢ _ = S from rfl] at b ⊢; clear_value S
    --> b : 𝔼 c ∈ S, ↑(busy c.1 c.2.1 c.2.2) ≤ 0.785
    --> ⊢ 𝔼 x ∈ S ×ˢ S, ρ M x ≤ 𝔼 c ∈ S, (1.215 * M c.1 c.2.1 c.2.2 - 0.215)
    have m : 𝔼 x ∈ S, M x.1 x.2.1 x.2.2 ≤ 1 := expect_le s fun _ _ => (h ..).duo _
    rw [expect_product, expect_congr rfl (g := fun x => M x.1 x.2.1 x.2.2 + (busy x.1 x.2.1 x.2.2 - 1) * (1 - 𝔼 x ∈ S, M x.1 x.2.1 x.2.2)) fun x _ => ?_]
    --> ⊢ 𝔼 i ∈ S, (M i.1 i.2.1 i.2.2 + (↑(busy i.1 i.2.1 i.2.2) - 1) * (1 - 𝔼 x ∈ S, M x.1 x.2.1 x.2.2)) ≤ …
    · simp only [expect_add_distrib, expect_sub_distrib, ← expect_mul, ← mul_expect, expect_const s]; clear * - b m; /-> ⊢ 𝔼 x ∈ S, M x.1 x.2.1 x.2.2 + (𝔼 i ∈ S, ↑(busy i.1 i.2.1 i.2.2) - 1) * (1 - 𝔼 x ∈ S, M x.1 x.2.1 x.2.2) ≤ 1.215 * 𝔼 x ∈ S, M x.1 x.2.1 x.2.2 - 0.215 -/ nlinarith
    --> x : ℕ × ℕ × ℕ;  x✝ : x ∈ S
    --> ⊢ 𝔼 j ∈ S, ρ M (x, j) = M x.1 x.2.1 x.2.2 + (↑(busy x.1 x.2.1 x.2.2) - 1) * (1 - 𝔼 x ∈ S, M x.1 x.2.1 x.2.2)
    obtain z | z := Nat.le_one_iff_eq_zero_or_eq_one.1 (busy_le x.1 x.2.1 x.2.2)
    --> z : busy x.1 x.2.1 x.2.2 = 0
    · simp [ρ, z, show M x.1 x.2.1 x.2.2 = 1 by simp [M, duoMean, test_idle z]]
    --> z : busy x.1 x.2.1 x.2.2 = 1
    simp [ρ, z, s]
  refine ⟨_, fun p => ?_, .two (s.product s) (F := ρ (c 0)) (G := ρ (c 1)) (fun _ => t ..) (fun _ => t ..) (by positivity) (le_max_right ..) ?_ (l.trans (le_tangent _ ?_))⟩
  --> p : Big n  ⊢ Est (fun x => one n (big p) a x sh) (𝔼 i ∈ S ×ˢ S, ρ (c 0) i p * ρ (c 1) i p)
  · have u (i j k) := (e 0 i j k p).part 3; have v (i j k) := (e 1 i j k p).part 4
    --> u : ∀ (i j k : ℕ), Est (fun d => test n (big p) (part (part d 3) 3) (randint (part d 3) 4 1125899906842624) sh 0 a i j k) (c 0 i j k p)
    --> v : ∀ (i j k : ℕ), Est (fun d => test n (big p) (part (part d 4) 3) (randint (part d 4) 4 1125899906842624) sh 1 a i j k) (c 1 i j k p)
    have w (i j k) := (Ex_mul ((e 0 i j k p).1.at 3) ((e 1 i j k p).1.at 4) (by simp)).trans_le (mul_le_mul (u i j k).3 (v i j k).3 (Ex_nonneg (v ..).2) (u ..).nonneg)
    --> w : ∀ (i j k : ℕ), (Ex fun d => test n (big p) (part (part d 3) 3) (randint (part d 3) 4 1125899906842624) sh 0 a i j k * test n (big p) (part (part d 4) 3) (randint (part d 4) 4 1125899906842624) sh 1 a i j k) ≤ c 0 i j k p * c 1 i j k p
    have d (i j k) : Dep (Set.Ici 3) _ := ((e 0 i j k p).1.part (i := 3) (by simp)).map2 ((e 1 i j k p).1.part (i := 4) (by simp)) (· * ·)
    --> d : ∀ (i j k : ℕ), Dep (Set.Ici 3) fun d => test n (big p) (part (part d 3) 3) (randint (part d 3) 4 1125899906842624) sh 0 a i j k * test n (big p) (part (part d 4) 3) (randint (part d 4) 4 1125899906842624) sh 1 a i j k
    rw [expect_product]
    --> ⊢ Est (fun x => one n (big p) a x sh) (𝔼 i ∈ S, 𝔼 j ∈ S, ρ (c 0) (i, j) p * ρ (c 1) (i, j) p)
    refine (Est.cell n0 fun i j k => (Est.pick n0 (fun x y z => d (ite (busy i j k = 0) x i) (ite (busy i j k = 0) y j) (ite (busy i j k = 0) z k))
      fun _ _ _ d => mul_nonneg ((u ..).2 d) ((v ..).2 d)).mono (avg3_mono fun _ _ _ _ _ _ => w ..)).mono (le_of_eq ?_)
    --> ⊢ (avg3 (2 * mesh) fun i j k => avg3 (2 * mesh) fun x x_1 x_2 => c 0 (if busy i j k = 0 then x else i) (if busy i j k = 0 then x_1 else j) (if busy i j k = 0 then x_2 else k) p * c 1 (if busy i j k = 0 then x else i) (if busy i j k = 0 then x_1 else j) (if busy i j k = 0 then x_2 else k) p) = 𝔼 i ∈ S, …
    simp only [avg3_eq, S, ρ]
  --> ⊢ max … 0 ≤ 2
  · grw [← l, ← expect_nonneg (f := ρ M) fun _ _ => mul_nonneg (t ..).2.1 (t ..).2.1, mul_zero, boost, min_le_right]; /-> ⊢ max (1 + 1 - 0) 0 ≤ 2 -/ norm_num
  --> ⊢ (avg3 (2 * mesh) fun x1 x2 x3 => 1.215 * M x1 x2 x3 - 0.215) ≤ 1
  rw [avg3_eq]; /-> ⊢ 𝔼 c ∈ range (2 * mesh) ×ˢ range (2 * mesh) ×ˢ range (2 * mesh), (1.215 * M c.1 c.2.1 c.2.2 - 0.215) ≤ 1 -/ exact expect_le s fun _ _ => by grw [show M _ _ _ ≤ 1 from (h ..).duo _]; /-> x✝¹ : ℕ × ℕ × ℕ;  x✝ : x✝¹ ∈ range (2 * mesh) ×ˢ range (2 * mesh) ×ˢ range (2 * mesh)  ⊢ 1.215 * 1 - 0.215 ≤ 1 -/ norm_num

theorem node_est {v c} (c0 : 0 ≤ c) (h : 𝔼 p, Ex (nod v p) ≤ exp (-c)) : ∃ F : Big PS → ℝ, (∀ p, Est (node PS (big p) · v) (F p)) ∧ Near F c (1 / 33554432) := by
  refine ⟨_, fun p => ?_, .pair (viewHom PS) (by norm_num) (view_pair PS Slim.lt) (fun p => ⟨Ex_nonneg (nod_est v p).2, (nod_est v p).3⟩) c0 h⟩
  --> p : Big PS
  --> ⊢ Est (fun x => node PS (big p) x v) ((∑ r ∈ range 1125899906842624, Ex (nod v ((viewHom PS r) p))) / ↑1125899906842624)
  have r := (Dep.num 4 1125899906842624).map (viewHom PS · p)
  --> r : Dep {4} fun d => (viewHom PS (randint d 4 1125899906842624)) p
  have s (p) := (nod_est v p).1.at 3
  --> s : ∀ (p : Pool PS), Dep {3} fun d => nod v p (part d 3)
  simp only [node, fun m => @chain_same PS 1 (big p) (pl (viewHom PS m p)) m 0 _ (by simp [Same, big, viewHom])]
  --> ⊢ Est (fun x => damped (chain PS (pl ((viewHom PS (randint x 4 1125899906842624)) p)) (part x 3) 0 1 (↑(site v 0) / 65536) (↑(site v 1) / 65536) (↑(site v 2) / 65536) (↑(base v) / 4294967296) (rate * load v / damp v) 1 (damp v)) (damp v)) …
  refine ⟨(r.sim.bind _ (s · |>.sim) :), fun _ => (nod_est ..).2 _, (Ex_bind r _ s (by simp)).trans_le ?_⟩
  --> ⊢ (Ex fun d => Ex fun d_1 => nod v ((viewHom PS (randint d 4 1125899906842624)) p) (part d_1 3)) ≤ … / ↑1125899906842624
  rw [← Ex_randint 4 (by simp)]; /-> ⊢ … ≤ Ex fun d => Ex (nod v ((viewHom PS (randint d 4 1125899906842624)) p)) -/ exact (Ex_congr fun _ => Ex_part (nod_est ..).1 3).le

theorem sum_cyclic {f : ℕ → ℕ → ℕ → ℕ} (h : ∀ i j k, f j k i = f i j k) (n) : ∑ i ∈ range n, (f i i i + 3 * ∑ j ∈ range (i + 1), ∑ k ∈ range i, f i j k) =
    ∑ i ∈ range n, ∑ j ∈ range n, ∑ k ∈ range n, f i j k := by
  induction n with
  --> ⊢ ∑ i ∈ range 0, … = ∑ i ∈ range 0, ∑ j ∈ range 0, ∑ k ∈ range 0, f i j k
  | zero => rfl
  | succ n ih =>
    --> ih : ∑ i ∈ range n, (f i i i + 3 * ∑ j ∈ range (i + 1), ∑ k ∈ range i, f i j k) = ∑ i ∈ range n, ∑ j ∈ range n, ∑ k ∈ range n, f i j k
    --> ⊢ ∑ i ∈ range (n + 1), … = ∑ i ∈ range (n + 1), ∑ j ∈ range (n + 1), ∑ k ∈ range (n + 1), f i j k
    rw [sum_range_succ, ih]
    --> ⊢ ∑ i ∈ range n, ∑ j ∈ range n, ∑ k ∈ range n, f i j k + (f n n n + 3 * ∑ j ∈ range (n + 1), ∑ k ∈ range n, f n j k) = …
    have a : ∑ i ∈ range n, ∑ j ∈ range n, f i n j = ∑ j ∈ range n, ∑ i ∈ range n, f n j i := by rw [sum_comm]; congr! 2; /-> a✝¹ : x✝¹ ∈ range n;  a✝ : x✝ ∈ range n  ⊢ f x✝ n x✝¹ = f n x✝¹ x✝ -/ exact (h ..).symm
    simp only [sum_range_succ, sum_add_distrib, a]; simp only [h n]; /-> ⊢ … + (f n n n + 3 * (∑ j ∈ range n, ∑ k ∈ range n, f n j k + ∑ k ∈ range n, f n n k)) = ∑ i ∈ range n, ∑ j ∈ range n, ∑ k ∈ range n, f i j k + ∑ j ∈ range n, ∑ k ∈ range n, f n j k + (∑ j ∈ range n, ∑ k ∈ range n, f n j k + ∑ k ∈ range n, f n n k) + (∑ j ∈ range n, ∑ k ∈ range n, f n j k + ∑ k ∈ range n, f n n k + (∑ k ∈ range n, f n n k + f n n n)) -/ ring

theorem term_cyclic (i j k) : term j k i = term i j k := by
  unfold term; generalize flux ((i + 1) / 2) .. = a, flux ((j + 1) / 2) .. = b, flux ((k + 1) / 2) .. = c
  --> a b c : ℕ  ⊢ (long)
  refine congr(claim ($(?a) - $(?b)) ($(?_) - $(?b)) ($(?_) - $(?b)) + _ * (_ - $(?b))) <;> omega

theorem upper (F : Facts) : _root_.value ≤ goal := by
  choose E E0 Ez ok c0 nd using node_ok F
  --> E : ℕ → ℝ;  E0 : ∀ (v : ℕ), E v ≥ 0;  Ez : ∀ (v : ℕ), ¬v < NB → E v = 0
  --> ok : ∀ v < NF, P3 (↑(site v 0) / 65536) (↑(site v 1) / 65536) (↑(site v 2) / 65536) (↑(base v) / 4294967296 + E v)
  --> c0 : ∀ (v : ℕ), 0 ≤ rate * (load v * E v)
  --> nd : ∀ (v : ℕ), 𝔼 p, Ex (nod v p) ≤ rexp (-(rate * (load v * E v)))
  choose T nd near using fun v => node_est (c0 v) (nd v)
  --> T : ℕ → Big PS → ℝ;  nd : ∀ (v : ℕ) (p : Big PS), Est (fun x => node PS (big p) x v) (T v p)
  --> near : ∀ (v : ℕ), Near (T v) (rate * (load v * E v)) (1 / 33554432)
  choose top C hC soft using test_soft F ok E0 (poolSize % 2147483648)
  --> top : ∀ (i j k : ℕ), Good i j k (grid NG + drift E i j k);  C : ℕ → ℕ → ℕ → ℕ
  --> hC : ∀ (i j k : ℕ), C i j k < NC
  --> soft : ∀ (i j k a : ℕ), Soft (poolSize % 2147483648) (fun x => Good i j k (x + drift E i j k)) (excess (C i j k) a) ↑(sharp (C i j k) a) fun x1 x2 x3 x4 x5 => test (poolSize % 2147483648) x1 x2 x3 x4 x5 a i j k
  have dr : avg3 (2 * mesh) (drift E) ≤ ∑ v ∈ range NB, load v * E v := by
    refine le_trans (le_of_eq ?_) (sum_le_sum fun v m => mul_le_mul_of_nonneg_right (survey_ok F m) (E0 v))
    --> ⊢ avg3 (2 * mesh) (drift E) = ∑ i ∈ range NB, avg3 (2 * mesh) (use i) * E i
    rw [avg3_swap (∑ v ∈ range NB, · v * E v) use _ (by simp [sum_mul, mul_right_comm]) fun _ => by simp only [sum_mul]; /-> x✝ : Finset (ℕ × ℕ × ℕ)  ⊢ ∑ x ∈ range NB, ∑ i ∈ x✝, use x i.1 i.2.1 i.2.2 * E x = ∑ x ∈ x✝, ∑ x_1 ∈ range NB, use x_1 x.1 x.2.1 x.2.2 * E x_1 -/ exact sum_comm]
    --> ⊢ avg3 (2 * mesh) (drift E) = avg3 (2 * mesh) fun i j k => ∑ v ∈ range NB, (fun x => use x i j k) v * E v
    congr! 4; simp only [drift, use, Nat.cast_sum, sum_div, sum_mul]; rw [sum_comm]; congr! 1
    --> x✝³ x✝² x✝¹ x✝ : ℕ;  a✝ : x✝ ∈ range 4
    --> ⊢ ↑(uses x✝³ x✝² x✝¹ x✝ % 2097152) / 1048576 * E (uses x✝³ x✝² x✝¹ x✝ / 2097152) = ∑ x ∈ range NB, ↑(if uses x✝³ x✝² x✝¹ x✝ / 2097152 = x then uses x✝³ x✝² x✝¹ x✝ % 2097152 else 0) / 1048576 * E x
    simp +contextual [ite_div, Ez]
  replace nd (p) := (Est.prod (range NB) (nd · p))
  --> nd : ∀ (p : Big PS), Est (fun d => ∏ i ∈ range NB, node PS (big p) (part d i) i) (∏ i ∈ range NB, T i p)
  replace near := Near.prod near NB
  --> near : Near (fun x => ∏ i ∈ range NB, T i x) (∑ i ∈ range NB, rate * (load i * E i)) (∑ i ∈ range NB, 1 / 33554432)
  rw [← mul_sum] at near
  --> near : Near (fun x => ∏ i ∈ range NB, T i x) (rate * ∑ i ∈ range NB, load i * E i) (∑ i ∈ range NB, 1 / 33554432)
  generalize ∑ v ∈ range NB, load v * E v = S at near dr
  --> S : ℝ;  near : Near (fun x => ∏ i ∈ range NB, T i x) (rate * S) (∑ i ∈ range NB, 1 / 33554432)
  --> dr : avg3 (2 * mesh) (drift E) ≤ S
  obtain ⟨f0, dv, sum, ⟨n0, -, r0, g0, sl⟩, pr, ⟨few, nb, pen⟩, -, pass, -⟩ := id F
  --> f0 : ∀ j < mesh, ∀ k < mesh, flux 0 j k = 1048576
  --> dv : ∀ i < mesh, ∀ j < mesh, ∀ k < mesh, flux (i + 1) j k + flux (j + 1) k i + flux (k + 1) i j = flux i j k + flux j k i + flux k i j
  --> sum : ↑(4 * ∑ i ∈ range (2 * mesh), (term i i i + 3 * ∑ j ∈ range (i + 1), ∑ k ∈ range i, term i j k)) / 4294967296 / ↑((2 * mesh) ^ 3) + slack ≤ goal
  --> n0 : 0 < mesh;  r0 : 0 < rate;  g0 : grid 0 ≤ 0
  --> sl : 4 * (20.75 + penalty + ∑ j ∈ range NJ, ↑(count j) * (rexp (boost j) - 1 - boost j)) ≤ rate * slack
  --> pr : ∀ k < NG, ∀ c < NC, rate * grid (k + 1) ≤ 1.215 * ∑ j ∈ range NJ, heft j * evidence (↑(sharp c j) * (grid k - excess c j))
  --> few : (∑ j ∈ range NJ, if j < pooled then count j else 0) ≤ 682;  nb : NB ≤ 128;  pen : penalty ≤ 4
  --> pass : 1 / 10 ^ 9 < law.real {d | Passes d}
  have n2 := mul_pos two_pos n0
  --> n2 : 0 < 2 * mesh
  let sh (a) := if a < pooled then 1 else 0
  choose c est sd using fun a => one_est F n2 (soft · · · a) (sh a)
  --> c : ℕ → Big (poolSize % 2147483648) → ℝ
  --> est : ∀ (a : ℕ) (p : Big (poolSize % 2147483648)), Est (fun x => one (poolSize % 2147483648) (big p) a x (sh a)) (c a p)
  --> sd : ∀ (a : ℕ), Near (c a) (max (1 + boost a - rexp (boost a) * avg3 (2 * mesh) fun i j k => 1.215 * duoMean (poolSize % 2147483648) (fun x1 x2 x3 x4 x5 => test (poolSize % 2147483648) x1 x2 x3 x4 x5 a i j k) (sh a) - 0.215) 0) (3 * if sh a = 1 then 1 / 33554432 else 0)
  let n := poolSize % 2147483648
  let m (s a i j k) := 1.215 * duoMean n (test n · · · · · a i j k) s - 0.215
  have m1 (s a i j k) : m s a i j k ≤ 1 := by linarith only [(soft i j k a).duo s, show m s a i j k = 1.215 * duoMean (_ % _) _ s - _ from rfl]
  obtain ⟨e, g, s⟩ := sprinkle (count := count) (β := boost) (NJ := NJ) (pen := penalty - rate * S) (slack := slack - 4 * S) n2 r0 g0 (by linarith) (fun a i j k => max (m 0 a i j k) (m 1 a i j k))
    (fun i j k z => Good i j k (z + drift E i j k)) (by simp [m1]) (fun i _ j _ k _ =>
    ⟨top i j k, fun l a n => (pr l a _ (hC i j k)).trans (by
      --> i : ℕ;  x✝² : i < 2 * mesh;  j : ℕ;  x✝¹ : j < 2 * mesh;  k : ℕ;  x✝ : k < 2 * mesh;  l : ℕ
      --> a : l < NG;  n : ¬Good i j k (grid l + drift E i j k)
      --> ⊢ 1.215 * ∑ j_1 ∈ range NJ, heft j_1 * evidence (↑(sharp (C i j k) j_1) * (grid l - excess (C i j k) j_1)) ≤ ∑ a ∈ range NJ, ↑(count a) * rexp (boost a) * (1 - max (m 0 a i j k) (m 1 a i j k))
      rw [mul_sum]; gcongr 1 with a; rw [mul_left_comm, heft]; gcongr
      --> a : ℕ;  a✝ : a ∈ range NJ
      --> ⊢ 1.215 * evidence (↑(sharp (C i j k) a) * (grid l - excess (C i j k) a)) ≤ 1 - max (m 0 a i j k) (m 1 a i j k)
      obtain h | h := le_total (excess (C i j k) a) (grid l)
      --> h : excess (C i j k) a ≤ grid l
      · rw [max_def]; /-> ⊢ … ≤ 1 - if m 0 a i j k ≤ m 1 a i j k then m 1 a i j k else m 0 a i j k -/ split <;> [grw [(soft i j k a).4 1 _ h n]; grw [(soft i j k a).4 0 _ h n]] <;> exact le_of_eq (by simp +zetaDelta only; ring)
      --> h : grid l ≤ excess (C i j k) a
      · rw [evidence, max_eq_right (by grw [h]; simp)]; norm_num [m1])⟩) (by
    --> ⊢ ∑ a ∈ range NJ, ↑(count a) * max (1 + boost a - rexp (boost a) * avg3 (2 * mesh) fun i j k => max (m 0 a i j k) (m 1 a i j k)) 0 ≤ 20.75 + (penalty - rate * S)
    have j (p) := Est.prod (range NJ) fun a => .prod (range (count a)) fun _ => est a p
    --> j : ∀ (p : Big (poolSize % 2147483648)), Est (fun d => ∏ i ∈ range NJ, ∏ i_1 ∈ range (count i), one (poolSize % 2147483648) (big p) i (part (part d i) i_1) (sh i)) (∏ i ∈ range NJ, ∏ i_1 ∈ range (count i), c i p)
    have s (p) : Dep (Set.Iio NJ) _ := Dep.prod (s := range NJ) fun a m => (Dep.prod (s := range (count a)) fun i _ => ((est a p).part i).1).part (mem_range.1 m)
    --> s : ∀ (p : Big (poolSize % 2147483648)), Dep (Set.Iio NJ) fun d => ∏ i ∈ range NJ, ∏ i_1 ∈ range (count i), one (poolSize % 2147483648) (big p) i (part (part d i) i_1) (sh i)
    have u (p) := (nd p).part (NJ + 1)
    --> u : ∀ (p : Big PS), Est (fun d => ∏ i ∈ range NB, node PS (big p) (part (part d (NJ + 1)) i) i) (∏ i ∈ range NB, T i p)
    have w (p) : Dep {NJ}ᶜ _ := ((s p).mono (by simp)).map2 ((nd p).1.part (i := NJ + 1) (by simp)) (· * ·)
    --> w : ∀ (p : Big (poolSize % 2147483648)), Dep {NJ}ᶜ fun d => (∏ i ∈ range NJ, ∏ i_1 ∈ range (count i), one (poolSize % 2147483648) (big p) i (part (part d i) i_1) (sh i)) * ∏ i ∈ range NB, node PS (big p) (part (part d (NJ + 1)) i) i
    replace j (p) := Est.mk (w p).sim (fun d => mul_nonneg ((j p).2 d) ((u p).2 d))
      ((Ex_mul (s p) ((nd p).1.at _) (by simp)).trans_le (mul_le_mul (j p).3 (u p).3 (Ex_nonneg (u p).2) (j p).nonneg))
    --> j : ∀ (p : Big (poolSize % 2147483648)), Est (fun d => (∏ i ∈ range NJ, …) * ∏ i ∈ range NB, node PS (big p) (part (part d (NJ + 1)) i) i) (… * ∏ i ∈ range NB, T i p)
    replace s (p) := (w p).map (1.06 * exp (-penalty) ≤ ·)
    --> s : ∀ (p : Big (poolSize % 2147483648)), Dep {NJ}ᶜ fun d => 1.06 * rexp (-penalty) ≤ (∏ i ∈ range NJ, …) * ∏ i ∈ range NB, node PS (big p) (part (part d (NJ + 1)) i) i
    have v := Dep.pi fun q : Fin (2 * n + 67108864) => (Dep.num q K63).sim.map (Nat.cast (R := ZMod K63))
    --> v : Dep Set.univ fun d i => ↑(randint d (↑i) 9223372036854775808)
    refine le_of_not_ge fun l => pass.not_ge (le_trans ?_ (((Near.prod (fun a => .prod (fun _ => sd a) (count a)) NJ).mul near).tail ?_ (fun _ => MeasureTheory.measureReal_le_one)
      (fun p => (j p).markov (by positivity) fun _ h => h) ?_ pen))
    --> l : 20.75 + (penalty - rate * S) ≤ ∑ a ∈ range NJ, ↑(count a) * max (1 + boost a - rexp (boost a) * avg3 (2 * mesh) fun i j k => max (m 0 a i j k) (m 1 a i j k)) 0
    --> ⊢ law.real {d | Passes d} ≤ 𝔼 p, law.real {d | 1.06 * rexp (-penalty) ≤ (∏ i ∈ range NJ, ∏ i_1 ∈ range (count i), one (poolSize % 2147483648) (big p) i (part (part d i) i_1) (sh i)) * ∏ i ∈ range NB, node PS (big p) (part (part d (NJ + 1)) i) i}
    · have t := ((v.at NJ).sim.bind _ fun p => (s p).sim).map ind
      --> t : Dep Set.univ fun d => ind (1.06 * rexp (-penalty) ≤ (∏ i ∈ range NJ, ∏ i_1 ∈ range (count i), one (poolSize % 2147483648) (big fun i => ↑(randint (part d NJ) (↑i) 9223372036854775808)) i (part (part d i) i_1) (sh i)) * ∏ i ∈ range NB, node PS (big fun i => ↑(randint (part d NJ) (↑i) 9223372036854775808)) (part (part d (NJ + 1)) i) i)
      refine (markov (t.at 1) (by simp) fun d (p : Passes d) => (if_pos (p.2.1.trans_eq ?_)).ge).trans_eq ?_
      --> d : Draw;  p : Passes d
      --> ⊢ main (part d 1) 1 = (∏ i ∈ range NJ, ∏ i_1 ∈ range (count i), one (poolSize % 2147483648) (big fun i => ↑(randint (part (part d 1) NJ) (↑i) 9223372036854775808)) i (part (part (part d 1) i) i_1) (sh i)) * ∏ i ∈ range NB, node PS (big fun i => ↑(randint (part (part d 1) NJ) (↑i) 9223372036854775808)) (part (part (part d 1) (NJ + 1)) i) i
      · simp only [main_eq, if_true, jobs, one, duo, nodes, node]
        suffices k : ∀ e sh, Same PS sh (pool (part d 1)) (@big PS fun q => pool (part d 1) q) (randint e 4 1125899906842624) (randint e 4 1125899906842624) from
          congrArg₂ (· * ·) (prod_congr rfl fun a _ => prod_congr rfl fun i _ => congrArg₂ (· * ·) ((soft ..).1 (k _ _) _ _) ((soft ..).1 (k _ _) _ _)) (prod_congr rfl fun _ _ => congrArg (damped · _) (chain_same (k _ _) ..))
        --> ⊢ ∀ (e : Draw) (sh : ℕ), Same PS sh (pool (part d 1)) (big fun q => ↑(pool (part d 1) ↑q)) (randint e 4 1125899906842624) (randint e 4 1125899906842624)
        intro e _ _; ext q; unfold PS at q ⊢
        --> e : Draw;  a✝ : sh✝ = 1;  q : Fin (poolSize % 2147483648)
        --> ⊢ view (poolSize % 2147483648) (randint e 4 1125899906842624) (fun x => ↑(pool (part d 1) x)) q = view (poolSize % 2147483648) (randint e 4 1125899906842624) (fun x => ↑(big (fun q => ↑(pool (part d 1) ↑q)) x)) q
        have := randint_lt e 4 (n := 1125899906842624) (by simp); clear * - this; generalize randint _ 4 _ = r at *
        --> r : ℕ;  this : r < 1125899906842624
        --> ⊢ view (poolSize % 2147483648) r (fun x => ↑(pool (part d 1) x)) q = view (poolSize % 2147483648) r … q
        simp (disch := omega) only [view, big, pool, ZMod.natCast_zmod_val, Fin.val_ofNat, @Nat.mod_eq_of_lt _ (2 * _ + _), @Nat.mod_eq_of_lt _ 4294967296]
      --> ⊢ (Ex fun d => ind (1.06 * rexp (-penalty) ≤ (∏ i ∈ range NJ, ∏ i_1 ∈ range (count i), one (poolSize % 2147483648) (big fun i => ↑(randint (part (part d 1) NJ) (↑i) 9223372036854775808)) i (part (part (part d 1) i) i_1) (sh i)) * ∏ i ∈ range NB, node PS (big fun i => ↑(randint (part (part d 1) NJ) (↑i) 9223372036854775808)) (part (part (part d 1) (NJ + 1)) i) i)) = …
      rw [Ex_part t, Ex_bind (v.at NJ) _ (fun p => (s p).map ind) (by simp), ← Ex_vector Fin.val_injective]
      simp only [← fun p => Ex_ind (s p)]
      exact Ex_part (v.map fun p : Big n => Ex fun d => ind (1.06 * exp (-penalty) ≤ (∏ a ∈ range NJ, ∏ i ∈ range (count a), one n (big p) a (part (part d a) i) (sh a)) * ∏ i ∈ range NB, node n (big p) (part (part d (NJ + 1)) i) i)) _
    --> l : 20.75 + (penalty - rate * S) ≤ ∑ a ∈ range NJ, ↑(count a) * max (1 + boost a - rexp (boost a) * avg3 (2 * mesh) fun i j k => max (m 0 a i j k) (m 1 a i j k)) 0
    --> ⊢ (∑ i ∈ range NJ, ∑ i_1 ∈ range (count i), 3 * if sh i = 1 then 1 / 33554432 else 0) + ∑ i ∈ range NB, 1 / 33554432 ≤ 2176 / 2 ^ 25
    · replace few := (Nat.cast_le (α := ℝ)).2 few; push_cast at few; grw [sum_le_sum (s := range NJ) (g := fun a => (if a < pooled then count a else 0 : ℝ) / (33554432 / 3)), ← sum_div]
      --> few : (∑ x ∈ range NJ, if x < pooled then ↑(count x) else 0) ≤ 682
      --> ⊢ (∑ i ∈ range NJ, if i < pooled then ↑(count i) else 0) / (33554432 / 3) + ∑ i ∈ range NB, 1 / 33554432 ≤ 2176 / 2 ^ 25
      · grw [few, sum_const, card_range, nb]; /-> ⊢ 682 / (33554432 / 3) + 128 • (1 / 33554432) ≤ 2176 / 2 ^ 25 -/ norm_num
      --> few : (∑ x ∈ range NJ, if x < pooled then ↑(count x) else 0) ≤ 682
      --> ⊢ ∀ i ∈ range NJ, (∑ i_1 ∈ range (count i), …) ≤ (if i < pooled then ↑(count i) else 0) / (33554432 / 3)
      intro a _; /-> a : ℕ;  a✝ : a ∈ range NJ  ⊢ (∑ i ∈ range (count a), 3 * if sh a = 1 then 1 / 33554432 else 0) ≤ (if a < pooled then ↑(count a) else 0) / (33554432 / 3) -/ by_cases x : a < pooled <;> simp [sh, x, div_eq_mul_inv]
    --> l : 20.75 + (penalty - rate * S) ≤ ∑ a ∈ range NJ, ↑(count a) * max (1 + boost a - rexp (boost a) * avg3 (2 * mesh) fun i j k => max (m 0 a i j k) (m 1 a i j k)) 0
    --> ⊢ 20.75 + penalty ≤ ∑ i ∈ range NJ, ∑ i_1 ∈ range (count i), max (1 + boost i - rexp (boost i) * avg3 (2 * mesh) fun i_2 j k => 1.215 * duoMean (poolSize % 2147483648) (fun x1 x2 x3 x4 x5 => test (poolSize % 2147483648) x1 x2 x3 x4 x5 i i_2 j k) (sh i) - 0.215) 0 + rate * S
    grw [← sub_le_iff_le_add, add_sub_assoc, l]
    --> ⊢ ∑ a ∈ range NJ, ↑(count a) * max (1 + boost a - rexp (boost a) * avg3 (2 * mesh) fun i j k => max (m 0 a i j k) (m 1 a i j k)) 0 ≤ …
    refine sum_le_sum fun a _ => le_trans (by rw [card_range, nsmul_eq_mul]) (card_nsmul_le_sum _ _ _ fun i _ => max_le_max_right 0 (sub_le_sub_left (mul_le_mul_of_nonneg_left (avg3_mono ?_) (exp_nonneg _)) _))
    --> a : ℕ;  x✝¹ : a ∈ range NJ;  i : ℕ;  x✝ : i ∈ range (count a)
    --> ⊢ ∀ i < 2 * mesh, ∀ j < 2 * mesh, ∀ k < 2 * mesh, 1.215 * duoMean (poolSize % 2147483648) (fun x1 x2 x3 x4 x5 => test (poolSize % 2147483648) x1 x2 x3 x4 x5 a i j k) (sh a) - 0.215 ≤ max (m 0 a i j k) (m 1 a i j k)
    intros; unfold sh; split; /-> a✝² : i✝ < 2 * mesh;  a✝¹ : j✝ < 2 * mesh;  a✝ : k✝ < 2 * mesh;  h✝ : a < pooled  ⊢ 1.215 * duoMean (poolSize % 2147483648) (fun x1 x2 x3 x4 x5 => test (poolSize % 2147483648) x1 x2 x3 x4 x5 a i✝ j✝ k✝) 1 - 0.215 ≤ max (m 0 a i✝ j✝ k✝) (m 1 a i✝ j✝ k✝) -/ exacts [le_max_right .., le_max_left ..])
  --> e : ℕ → ℕ → ℕ → ℝ
  --> g : ∀ i < 2 * mesh, ∀ j < 2 * mesh, ∀ k < 2 * mesh, Good i j k (e i j k + drift E i j k)
  --> s : (4 * avg3 (2 * mesh) fun i j k => max (e i j k) 0) ≤ slack - 4 * S
  refine (dual_bound n0 field (fun i j k => term i j k / 4294967296 + (max (e i j k) 0 + drift E i j k)) (by norm_num +contextual [field, f0]) (fun i a j b k c => ?_)
    (by intros; grw [drift, ← (E0 _).le]; positivity) fun i a j b k c => (g i a j b k c).mono (by simp) le_rfl le_rfl le_rfl).trans ?_
  --> est : ∀ (a : ℕ) (p : Big (poolSize % 2147483648)), Est … (c✝ a p);  sd : ∀ (a : ℕ), Near (c✝ a) … …
  --> i : ℕ;  a : i < mesh;  j : ℕ;  b : j < mesh;  k : ℕ;  c : k < mesh
  --> ⊢ field (i + 1) j k + field (j + 1) k i + field (k + 1) i j = field i j k + field j k i + field k i j
  · have := dv i a j b k c; rify at this; unfold field; /-> this : ↑(flux (i + 1) j k) + ↑(flux (j + 1) k i) + ↑(flux (k + 1) i j) = ↑(flux i j k) + ↑(flux j k i) + ↑(flux k i j)  ⊢ ↑(flux (i + 1) j k) / 65536 - 16 + (↑(flux (j + 1) k i) / 65536 - 16) + (↑(flux (k + 1) i j) / 65536 - 16) = ↑(flux i j k) / 65536 - 16 + (↑(flux j k i) / 65536 - 16) + (↑(flux k i j) / 65536 - 16) -/ linarith
  --> ⊢ (4 * avg3 (2 * mesh) fun i j k => ↑(term i j k) / 4294967296 + (max (e i j k) 0 + drift E i j k)) ≤ goal
  rw [sum_cyclic term_cyclic] at sum
  --> sum : ↑(4 * ∑ i ∈ range (2 * mesh), ∑ j ∈ range (2 * mesh), ∑ k ∈ range (2 * mesh), term i j k) / 4294967296 / ↑((2 * mesh) ^ 3) + slack ≤ goal
  simp only [avg3, sum_add_distrib, ← sum_div] at s dr ⊢; push_cast at s sum dr ⊢
  --> s : 4 * ((∑ x ∈ range (2 * mesh), ∑ x_1 ∈ range (2 * mesh), ∑ x_2 ∈ range (2 * mesh), max (e x x_1 x_2) 0) / (2 * ↑mesh) ^ 3) ≤ slack - 4 * S
  --> sum : (4 * ∑ x ∈ range (2 * mesh), ∑ x_1 ∈ range (2 * mesh), ∑ x_2 ∈ range (2 * mesh), ↑(term x x_1 x_2)) / 4294967296 / (2 * ↑mesh) ^ 3 + slack ≤ goal
  --> dr : (∑ i ∈ range (2 * mesh), ∑ j ∈ range (2 * mesh), ∑ k ∈ range (2 * mesh), drift E i j k) / (2 * ↑mesh) ^ 3 ≤ S
  --> ⊢ 4 * (((∑ i ∈ range (2 * mesh), ∑ i_1 ∈ range (2 * mesh), ∑ i_2 ∈ range (2 * mesh), ↑(term i i_1 i_2)) / 4294967296 + (∑ x ∈ range (2 * mesh), ∑ x_1 ∈ range (2 * mesh), ∑ x_2 ∈ range (2 * mesh), max (e x x_1 x_2) 0 + ∑ x ∈ range (2 * mesh), ∑ x_1 ∈ range (2 * mesh), ∑ x_2 ∈ range (2 * mesh), drift E x x_1 x_2)) / (2 * ↑mesh) ^ 3) ≤ goal
  linear_combination s + sum + 4 * dr

end
end SP
end

section -- U.Final


theorem main : Facts → Upper (0.583278122) :=
  SP.upper

end
```
